# Capacity of a two-dimensional ternary code with no three in a row: bounds proved in Lean

## Problem

Let N(L) be the number of L by L arrays of three symbols in which no three consecutive entries are all equal along a row, a column or a diagonal of either direction. The number is the capacity of this constraint: the limit of log N(L) / L², with the natural logarithm.

## Result

The exact value is between 0.654715 and 0.6547667. The gap is 0.0079% of its size. This result is probabilistic: some of the numerical facts use random numbers, and the proof shows that the chance of a false bound passing is at most 10⁻⁹.

## The claim in Lean 4

```lean
import Mathlib

namespace Problem

noncomputable section

abbrev Site := ℤ × ℤ

def square (L : ℕ) : Finset Site := Finset.Ico (0 : ℤ) L ×ˢ Finset.Ico (0 : ℤ) L

def steps : Finset Site := {(1, 0), (0, 1), (1, 1), (1, -1)}

def Allowed {L : ℕ} (c : square L → Fin 3) : Prop :=
  ∀ x y z : square L, ∀ d ∈ steps, y.val = x.val + d → z.val = y.val + d → ¬(c x = c y ∧ c y = c z)

def count (L : ℕ) : ℕ := Nat.card {c : square L → Fin 3 // Allowed c}

end

end Problem

noncomputable def value : ℝ :=
  Filter.limsup (fun L : ℕ => Real.log (Problem.count L) / (L : ℝ) ^ 2) Filter.atTop

def Lower (b : ℝ) : Prop := b ≤ value

def Upper (b : ℝ) : Prop := value ≤ b
```

## Numerical facts for the lower bound

The proof assumes some finite numerical facts, as the proposition `Facts`, with their definitions in the namespace `Numerics`. They were checked in ball arithmetic by a generated program, which isn't shown.

Some assertions are random. `Passes d` says that those hold for a draw `d` of independent uniform numbers, whose law is `Chance.law`. Of them, `Facts` says only that they hold with probability above 10⁻⁹.

## Proof for the lower bound

Comments that start with `-->` or `/->` are Lean's own output: what is new in the first goal and its hypotheses before the next tactic, apart from very long entries. In them, … is a subterm that hasn't changed since that goal or hypothesis was last shown.

```lean
section -- Lib.Prob

/-! Random variables with finitely many values, and their expectations. -/
noncomputable section
open Chance MeasureTheory Finset Classical

variable {α β γ : Type}

structure Simple (f : Draw → α) : Prop where
  fin : (Set.range f).Finite
  meas : ∀ a, MeasurableSet {d | f d = a}

namespace Simple

theorem const (a : α) : Simple fun _ => a := ⟨Set.finite_range_const, fun _ => MeasurableSet.const _⟩

theorem bind {f : Draw → α} (hf : Simple f) (g : α → Draw → β) (hg : ∀ a, Simple (g a)) :
    Simple fun d => g (f d) d := by
  refine ⟨(hf.fin.biUnion fun a _ => (hg a).fin).subset ?_, fun b => ?_⟩
  --> ⊢ (Set.range fun d => g (f d) d) ⊆ ⋃ i ∈ Set.range f, Set.range (g i)
  · rintro _ ⟨d, rfl⟩; /-> d : Draw  ⊢ (fun d => g (f d) d) d ∈ ⋃ i ∈ Set.range f, Set.range (g i) -/ exact Set.mem_biUnion ⟨d, rfl⟩ ⟨d, rfl⟩
  --> b : β  ⊢ MeasurableSet {d | g (f d) d = b}
  · convert hf.fin.measurableSet_biUnion fun a _ => (hf.meas a).inter ((hg a).meas b) using 1
    --> ⊢ {d | g (f d) d = b} = ⋃ b_1 ∈ Set.range f, {d | f d = b_1} ∩ {d | g b_1 d = b}
    ext d; simp; /-> d : Draw  ⊢ g (f d) d = b ↔ ∃ i, f d = f i ∧ g (f i) d = b -/ grind

theorem map {f : Draw → α} (hf : Simple f) (g : α → β) : Simple fun d => g (f d) :=
  hf.bind (fun a _ => g a) fun _ => const _

theorem app {f : Draw → α → β} {g : Draw → α} (hf : Simple f) (hg : Simple g) :
    Simple fun d => f d (g d) := hf.bind (fun a d => a (g d)) fun _ => hg.map _

theorem pair {f : Draw → α} {g : Draw → β} (hf : Simple f) (hg : Simple g) :
    Simple fun d => (f d, g d) := (hf.map Prod.mk).app hg

theorem sub1 {f : Draw → α} (hf : Simple f) (i : ℕ) : Simple fun d => f (part d i) :=
  ⟨hf.fin.subset (by rintro _ ⟨d, rfl⟩; exact ⟨_, rfl⟩), fun a => measurable_part i (hf.meas a)⟩

theorem sub2 {f : Draw → α} (hf : Simple f) (i j : ℕ) : Simple fun d => f (part (part d j) i) :=
  (hf.sub1 i).sub1 j

theorem cond {p : Draw → Prop} {_ : ∀ d, Decidable (p d)} {f g : Draw → α} (hp : Simple p)
    (hf : Simple f) (hg : Simple g) : Simple fun d => if p d then f d else g d := by
  convert ((hp.map fun p (x y : α) => if p then x else y).app hf).app hg

@[to_additive bigsum] theorem bigprod [CommMonoid α] {s : Finset β} {f : β → Draw → α}
    (h : ∀ i ∈ s, Simple (f i)) : Simple fun d => ∏ i ∈ s, f i d := by
  induction s using Finset.induction with
  --> h : ∀ i ∈ ∅, Simple (f i)  ⊢ Simple fun d => ∏ i ∈ ∅, f i d
  | empty => exact const _
  | insert a s ha ih =>
    --> a : β;  ha : a ∉ s;  ih : (∀ i ∈ s, Simple (f i)) → Simple fun d => ∏ i ∈ s, f i d
    --> h : ∀ i ∈ insert a s, Simple (f i)  ⊢ Simple fun d => ∏ i ∈ insert a s, f i d
    simp only [prod_insert ha]
    --> ⊢ Simple fun d => f a d * ∏ i ∈ s, f i d
    exact ((h a (by simp)).map _).app (ih fun i hi => h i (by simp [hi]))

theorem pi [Fintype β] {f : β → Draw → α} (h : ∀ i, Simple (f i)) : Simple fun d i => f i d := by
  refine ⟨(Set.Finite.pi fun i => (h i).fin).subset ?_, fun a => ?_⟩
  --> ⊢ (Set.range fun d i => f i d) ⊆ Set.univ.pi fun i => Set.range (f i)
  · rintro _ ⟨d, rfl⟩ i _; /-> d : Draw;  i : β;  a✝ : i ∈ Set.univ  ⊢ (fun d i => f i d) d i ∈ (fun i => Set.range (f i)) i -/ exact ⟨d, rfl⟩
  --> a : β → α  ⊢ MeasurableSet {d | (fun i => f i d) = a}
  · simpa only [funext_iff, Set.setOf_forall] using MeasurableSet.iInter fun i => (h i).meas (a i)

theorem rand (j n : ℕ) : Simple fun d => randint d j n := by
  refine ⟨(Set.finite_Iic n).subset ?_, fun a => measurable_randint j n (measurableSet_singleton a)⟩
  --> ⊢ (Set.range fun d => randint d j n) ⊆ Set.Iic n
  rintro _ ⟨d, rfl⟩
  --> d : Draw  ⊢ (fun d => randint d j n) d ∈ Set.Iic n
  rcases n.eq_zero_or_pos with rfl | h
  --> ⊢ (fun d => randint d j 0) d ∈ Set.Iic 0
  · simp [randint]
  --> h : n > 0
  · exact (randint_lt d j h).le

theorem ofSet {p : Draw → Prop} (h : MeasurableSet {d | p d}) : Simple p :=
  ⟨Set.toFinite _, fun a => measurableSet_setOf.1 h (measurableSet_singleton a)⟩

theorem unif (j : ℕ) (x y : ℝ) : Simple fun d => uniform d j * x < y :=
  ofSet (measurableSet_lt (by fun_prop) (by fun_prop))

theorem set {p : Draw → Prop} (h : Simple p) : MeasurableSet {d | p d} := by simpa using h.meas True

theorem factor {f : Draw → α} {g : Draw → β} (hf : Simple f) (h : ∀ d e, f d = f e → g d = g e) :
    Simple g := by
  convert hf.map fun a => g (Function.invFun f a) using 2 with d
  --> d : Draw  ⊢ g d = g (Function.invFun f (f d))
  exact h _ _ (Function.invFun_eq ⟨d, rfl⟩).symm

theorem measurable {f : Draw → ℝ} (h : Simple f) : Measurable f := fun s _ => (h.map (· ∈ s)).set

theorem int {f : Draw → ℝ} (h : Simple f) : Integrable f law :=
  (SimpleFunc.mk f h.meas h.fin).integrable_of_isFiniteMeasure

end Simple

open Lean Elab Tactic Meta in
/-- Closes the goal with an instance of a hypothesis. -/
elab "hyp" : tactic => liftMetaTactic fun g => do
  for h in ← getLCtx do
    if h.isImplementationDetail || !(← isProp h.type) then continue
    let s ← Meta.saveState
    try
      for k in ← g.apply h.toExpr do unless ← k.isAssigned do k.assumption
      return []
    catch _ => s.restore
  throwError "no hypothesis fits"

syntax "simple_atom" : tactic
macro_rules | `(tactic| simple_atom) => `(tactic| first | exact Simple.rand _ _ | exact Simple.unif _ _ _)
macro "simple" : tactic => `(tactic| solve | repeat' with_reducible first
  | exact Simple.const _ | assumption | simple_atom | hyp | intro _
  | apply Simple.sub1 | apply Simple.sub2 | apply Simple.cond | apply Simple.bigsum | apply Simple.bigprod
  | apply Simple.app)

def Ex (f : Draw → ℝ) : ℝ := ∫ d, f d ∂law
def Pr (p : Draw → Prop) : ℝ := law.real {d | p d}
/-- The indicator of a proposition. -/
def ind (p : Prop) : ℝ := if p then 1 else 0

@[simp] theorem ind_true : ind True = 1 := by simp [ind]
@[simp] theorem ind_false : ind False = 0 := by simp [ind]
theorem ind_nonneg (p : Prop) : 0 ≤ ind p := by by_cases h : p <;> simp [h]
theorem ind_le (p : Prop) : ind p ≤ 1 := by by_cases h : p <;> simp [h]
theorem ind_and (p q : Prop) : ind (p ∧ q) = ind p * ind q := by by_cases h : p <;> simp [h]
theorem ind_not (p : Prop) : ind (¬p) = 1 - ind p := by by_cases h : p <;> simp [h]
theorem ind_mono {p q : Prop} (h : p → q) : ind p ≤ ind q := by by_cases p <;> simp_all [ind_nonneg]
theorem Pr_nonneg (p) : 0 ≤ Pr p := measureReal_nonneg
theorem Pr_le (p) : Pr p ≤ 1 := measureReal_le_one
theorem Pr_mono {p q : Draw → Prop} (h : ∀ d, p d → q d) : Pr p ≤ Pr q := measureReal_mono h
theorem Ex_nonneg {f : Draw → ℝ} (h : ∀ d, 0 ≤ f d) : 0 ≤ Ex f := integral_nonneg h

syntax "pos_atom" : tactic
macro_rules | `(tactic| pos_atom) => `(tactic| first | exact ind_nonneg _ | exact Pr_nonneg _ | apply Ex_nonneg)
/-- Like `positivity`, but it also uses quantified hypotheses. -/
macro "pos" : tactic => `(tactic| solve | repeat' first
  | with_reducible first
    | assumption | pos_atom | hyp | intro _ | exact sq_nonneg _
    | exact Real.sqrt_nonneg _ | exact Real.exp_nonneg _ | exact Nat.cast_nonneg _
    | apply mul_nonneg | apply add_nonneg | apply div_nonneg | apply Finset.sum_nonneg
    | apply Finset.prod_nonneg | apply pow_nonneg | apply le_min | apply ite_nonneg
  | positivity | linarith)

@[simp] theorem Ex_const (c : ℝ) : Ex (fun _ => c) = c := by simp [Ex]
theorem Ex_mul_left (c : ℝ) (f : Draw → ℝ) : Ex (fun d => c * f d) = c * Ex f := integral_const_mul _ _
theorem Ex_mul_right (c : ℝ) (f : Draw → ℝ) : Ex (fun d => f d * c) = Ex f * c := integral_mul_const _ _
theorem Ex_div (c : ℝ) (f : Draw → ℝ) : Ex (fun d => f d / c) = Ex f / c := integral_div _ _
theorem Ex_add {f g : Draw → ℝ} (hf : Simple f := by simple) (hg : Simple g := by simple) :
    Ex (fun d => f d + g d) = Ex f + Ex g := integral_add hf.int hg.int
theorem Ex_sub {f g : Draw → ℝ} (hf : Simple f := by simple) (hg : Simple g := by simple) :
    Ex (fun d => f d - g d) = Ex f - Ex g := integral_sub hf.int hg.int
theorem Ex_sum {s : Finset α} {f : α → Draw → ℝ} (hf : ∀ i, Simple (f i) := by simple) :
    Ex (fun d => ∑ i ∈ s, f i d) = ∑ i ∈ s, Ex (f i) := integral_finset_sum _ fun i _ => (hf i).int
theorem Ex_mono {f g : Draw → ℝ} (h : ∀ d, f d ≤ g d) (hf : Simple f := by simple) (hg : Simple g := by simple) :
    Ex f ≤ Ex g := integral_mono hf.int hg.int h
theorem Ex_congr {f g : Draw → ℝ} (h : ∀ d, f d = g d) : Ex f = Ex g := congrArg _ (funext h)
theorem Ex_ind {p : Draw → Prop} (h : Simple p := by simple) : Ex (fun d => ind (p d)) = Pr p :=
  integral_indicator_one h.set
theorem Ex_part (f : Draw → ℝ) (i : ℕ) (hf : Simple f := by simple) : Ex (fun d => f (part d i)) = Ex f := by
  unfold Ex
  --> ⊢ ∫ (d : Draw), (fun d => f (part d i)) d ∂law = ∫ (d : Draw), f d ∂law
  … (left out)
theorem Pr_part (p : Draw → Prop) (i : ℕ) (hp : Simple p := by simple) : Pr (fun d => p (part d i)) = Pr p :=
  (law_part i).measureReal_preimage hp.set.nullMeasurableSet

theorem Ex_finset {f : Draw → α} (hf : Simple f) (φ : α → ℝ) (s : Finset α) (h : ∀ d, f d ∉ s → φ (f d) = 0) :
    Ex (fun d => φ (f d)) = ∑ a ∈ s, Pr (f · = a) * φ a := by
  rw [Ex_congr (g := fun d => ∑ a ∈ s, ind (f d = a) * φ a) fun d => by simp [ind]; grind, Ex_sum]
  --> ⊢ (∑ i ∈ s, Ex fun d => ind (f d = i) * φ i) = ∑ a ∈ s, (Pr fun x => f x = a) * φ a
  exact sum_congr rfl fun a _ => by rw [Ex_mul_right, Ex_ind]

theorem Ex_fintype [Fintype α] {f : Draw → α} (hf : Simple f) (φ : α → ℝ) :
    Ex (fun d => φ (f d)) = ∑ a, Pr (f · = a) * φ a := Ex_finset hf φ univ (by simp)

def mixd (S : List ℕ × ℕ → Prop) (e d : Draw) : Draw := fun k => if S k then e k else d k

theorem law_mixd (S) : MeasurePreserving (fun p : Draw × Draw => mixd S p.1 p.2) (law.prod law) law := by
  have m : Measurable fun p : Draw × Draw => mixd S p.1 p.2 :=
    measurable_pi_iff.2 fun k => by unfold mixd; /-> k : List ℕ × ℕ  ⊢ Measurable fun x => if S k then x.1 k else x.2 k -/ split_ifs <;> fun_prop
  refine ⟨m, Measure.eq_infinitePi _ fun s t ht => ?_⟩
  --> s : Finset (List ℕ × ℕ);  t : List ℕ × ℕ → Set ↑unitInterval
  --> ht : ∀ (i : List ℕ × ℕ), MeasurableSet (t i)
  --> ⊢ (Measure.map (fun p => mixd S p.1 p.2) (law.prod law)) ((↑s).pi t) = ∏ i ∈ s, volume (t i)
  have : (fun p : Draw × Draw => mixd S p.1 p.2) ⁻¹' Set.pi s t
      = Set.pi (s.filter S) t ×ˢ Set.pi (s.filter (¬S ·)) t := by
    ext p; simp only [Set.mem_preimage, Set.mem_pi, Set.mem_prod, mem_coe, mem_filter, mixd]; /-> p : Draw × Draw  ⊢ (∀ i ∈ s, (if S i then p.1 i else p.2 i) ∈ t i) ↔ (∀ (i : List ℕ × ℕ), i ∈ s ∧ S i → p.1 i ∈ t i) ∧ ∀ (i : List ℕ × ℕ), i ∈ s ∧ ¬S i → p.2 i ∈ t i -/ grind
  rw [Measure.map_apply m (.pi s.countable_toSet fun i _ => ht i), this, Measure.prod_prod, law,
    Measure.infinitePi_pi _ fun i _ => ht i, Measure.infinitePi_pi _ fun i _ => ht i, prod_filter_mul_prod_filter_not]

theorem Ex_mixd (S) {F : Draw → ℝ} (h : Simple F) : Ex F = Ex fun e => Ex fun d => F (mixd S e d) := by
  refine .trans ?_ (integral_prod _ ((law_mixd S).integrable_comp_of_integrable h.int))
  --> ⊢ Ex F = ∫ (z : Draw × Draw), (F ∘ fun p => mixd S p.1 p.2) z ∂law.prod law
  rw [Ex, Function.comp_def, ← integral_map (law_mixd S).aemeasurable h.measurable.aestronglyMeasurable, (law_mixd S).map_eq]

/-- Conditioning on a function of one part. -/
theorem Ex_bind (i : ℕ) (f : Draw → α) (g : α → Draw → ℝ)
    (h : ∀ a d e, (∀ j, j ≠ i → part d j = part e j) → uniform d = uniform e → randint d = randint e → g a d = g a e := by
      intro a d e h1 h2 h3; simp (disch := omega) only [h1, h2, h3])
    (hf : Simple f := by simple) (hg : ∀ a, Simple (g a) := by simple) :
    Ex (fun d => g (f (part d i)) d) = Ex fun e => Ex (g (f e)) := by
  rw [Ex_mixd (·.1.head? = some i) ((hf.sub1 i).bind g hg), ← Ex_part _ i (hf.map fun a => Ex (g a))]
  --> ⊢ (Ex fun e => Ex fun d => g (f (part (mixd (fun x => x.1.head? = some i) e d) i)) (mixd (fun x => x.1.head? = some i) e d)) = Ex fun d => Ex (g (f (part d i)))
  refine Ex_congr fun e => Ex_congr fun d => ?_
  --> e d : Draw  ⊢ … = g (f (part e i)) d
  rw [show part (mixd _ e d) i = part e i by ext1; /-> x✝ : List ℕ × ℕ  ⊢ part (mixd (fun x => x.1.head? = some i) e d) i x✝ = part e i x✝ -/ simp [part, mixd]]
  --> ⊢ g (f (part e i)) (mixd (fun x => x.1.head? = some i) e d) = g (f (part e i)) d
  exact h _ _ _ (fun j hj => by ext1; simp [part, mixd, hj]) (by ext; simp [uniform, mixd]) (by ext; /-> ⊢ randint (mixd (fun x => x.1.head? = some i) e d) x✝¹ x✝ = randint d x✝¹ x✝ -/ simp [randint, uniform, mixd])

/-- Conditioning on a function of one number. -/
theorem Ex_bind_unif (i : ℕ) (f : ℝ → α) (g : α → Draw → ℝ)
    (h : ∀ a d e, part d = part e → (∀ j, j ≠ i → uniform d j = uniform e j) → g a d = g a e := by
      intro a d e h1 h2; simp (disch := omega) only [randint, h1, h2])
    (hf : Simple fun d => f (uniform d i) := by simple) (hg : ∀ a, Simple (g a) := by simple) :
    Ex (fun d => g (f (uniform d i)) d) = Ex fun e => Ex (g (f (uniform e i))) := by
  rw [Ex_mixd (· = ([], i)) (hf.bind g hg)]
  --> ⊢ (Ex fun e => Ex fun d => g (f (uniform (mixd (fun x => x = ([], i)) e d) i)) (mixd (fun x => x = ([], i)) e d)) = …
  refine Ex_congr fun e => Ex_congr fun d => ?_
  --> e d : Draw
  --> ⊢ g (f (uniform (mixd (fun x => x = ([], i)) e d) i)) (mixd (fun x => x = ([], i)) e d) = g (f (uniform e i)) d
  rw [show uniform (mixd _ e d) i = uniform e i by simp [uniform, mixd]]
  --> ⊢ g (f (uniform e i)) (mixd (fun x => x = ([], i)) e d) = g (f (uniform e i)) d
  exact h _ _ _ (by ext : 2; simp [part, mixd]) (fun j hj => by simp [uniform, mixd, hj])

theorem Ex_prod (s : Finset ℕ) (f : ℕ → Draw → ℝ) (hf : ∀ i, Simple (f i) := by simple) :
    Ex (fun d => ∏ i ∈ s, f i (part d i)) = ∏ i ∈ s, Ex (f i) := by
  induction s using Finset.induction with
  --> ⊢ (Ex fun d => ∏ i ∈ ∅, f i (part d i)) = ∏ i ∈ ∅, Ex (f i)
  | empty => simp
  | insert a s ha ih =>
    --> a : ℕ;  ha : a ∉ s;  ih : (Ex fun d => ∏ i ∈ s, f i (part d i)) = ∏ i ∈ s, Ex (f i)
    --> ⊢ (Ex fun d => ∏ i ∈ insert a s, f i (part d i)) = ∏ i ∈ insert a s, Ex (f i)
    simp only [prod_insert ha]
    --> ⊢ (Ex fun d => f a (part d a) * ∏ i ∈ s, f i (part d i)) = Ex (f a) * ∏ i ∈ s, Ex (f i)
    rw [Ex_bind a (f a) (fun x d => x * ∏ i ∈ s, f i (part d i)) fun _ d e h _ _ =>
      congrArg _ (prod_congr rfl fun i hi => by rw [h i (by grind)])]
    --> ⊢ (Ex fun e => Ex fun d => f a e * ∏ i ∈ s, f i (part d i)) = Ex (f a) * ∏ i ∈ s, Ex (f i)
    simp only [Ex_mul_left, Ex_mul_right, ih]

theorem Pr_all (s : Finset ℕ) (p : ℕ → ℝ → Prop) (h : ∀ k, MeasurableSet {u | p k u}) :
    Pr (fun d => ∀ k ∈ s, p k (uniform d k)) = ∏ k ∈ s, Pr fun d => p k (uniform d k) := by
  have := congrArg ENNReal.toReal (indep_uniform.measure_inter_preimage_eq_mul s fun k _ => h k)
  --> this : (law (⋂ i ∈ s, (fun d => uniform d i) ⁻¹' {u | p i u})).toReal = (∏ i ∈ s, law ((fun d => uniform d i) ⁻¹' {u | p i u})).toReal
  simpa [Pr, Measure.real, Set.setOf_forall] using this

theorem Pr_interval (j : ℕ) {n a b : ℕ} (h : b ≤ n) :
    Pr (fun d => randint d j n ∈ Ico a b) = (b - a : ℕ) / n := by
  rw [← Ex_ind, Ex_finset (.rand j n) (fun x => ind (x ∈ Ico a b)) (Ico a b) fun d h => by simp only [h, ind_false],
    sum_congr rfl (g := fun _ => 1 / (n : ℝ)) fun x hx => by rw [Pr, law_randint j (by grind)]; /-> x : ℕ;  hx : x ∈ Ico a b  ⊢ 1 / ↑n * ind (x ∈ Ico a b) = 1 / ↑n -/ simp [hx]]
  --> ⊢ ∑ x ∈ Ico a b, 1 / ↑n = ↑(b - a) / ↑n
  simp [div_eq_mul_inv]

theorem meas_floor (n : ℕ) (p : ℕ → Prop) : MeasurableSet {u : ℝ | p (⌊n * u⌋₊ % n)} :=
  (measurable_const_mul _).nat_floor (t := {x | p (x % n)}) trivial

theorem Pr_intervals (s : Finset ℕ) (n a b : ℕ → ℕ) (h : ∀ k ∈ s, b k ≤ n k) :
    Pr (fun d => ∀ k ∈ s, randint d k (n k) ∈ Ico (a k) (b k)) = ∏ k ∈ s, ((b k - a k : ℕ) / n k : ℝ) :=
  (Pr_all s _ fun k => meas_floor (n k) (· ∈ Ico (a k) (b k))).trans (prod_congr rfl fun k hk => Pr_interval k (h k hk))

theorem markov {f : Draw → ℝ} (hf : Simple f) (h : ∀ d, 0 ≤ f d) (c : ℝ) : c * Pr (c ≤ f ·) ≤ Ex f :=
  mul_meas_ge_le_integral_of_nonneg (.of_forall h) hf.int c

end
end

section -- Lib.Grid

/-! Configurations as functions on ℕ × ℕ. -/
noncomputable section
open Finset Classical

abbrev Grid := ℕ → ℕ → Fin 3
def N3 {α : Type} (a b c : α) : Prop := ¬(a = b ∧ b = c)
theorem N3_comm {α : Type} {a b c : α} : N3 a b c ↔ N3 c b a := by unfold N3; /-> ⊢ ¬(a = b ∧ b = c) ↔ ¬(c = b ∧ b = a) -/ grind

structure Valid (w h : ℕ) (c : Grid) : Prop where
  hor : ∀ i j, i + 2 < w → j < h → N3 (c i j) (c (i + 1) j) (c (i + 2) j)
  ver : ∀ i j, i < w → j + 2 < h → N3 (c i j) (c i (j + 1)) (c i (j + 2))
  dia : ∀ i j, i + 2 < w → j + 2 < h → N3 (c i j) (c (i + 1) (j + 1)) (c (i + 2) (j + 2))
  ant : ∀ i j, i + 2 < w → j + 2 < h → N3 (c i (j + 2)) (c (i + 1) (j + 1)) (c (i + 2) j)

def Agree (w h : ℕ) (c e : Grid) : Prop := ∀ i j, i < w → j < h → c i j = e i j

theorem Valid.flip {w h c} (v : Valid w h c) : Valid h w fun i j => c j i :=
  ⟨fun i j a b => v.ver j i b a, fun i j a b => v.hor j i b a, fun i j a b => v.dia j i b a,
    fun i j a b => N3_comm.1 (v.ant j i b a)⟩

theorem Valid.congr {w h c e} (v : Valid w h c) (H : Agree w h e c) : Valid w h e := by
  obtain ⟨_, _, _, _⟩ := v
  --> hor✝ : ∀ (i j : ℕ), i + 2 < w → j < h → N3 (c i j) (c (i + 1) j) (c (i + 2) j)
  --> ver✝ : ∀ (i j : ℕ), i < w → j + 2 < h → N3 (c i j) (c i (j + 1)) (c i (j + 2))
  --> dia✝ : ∀ (i j : ℕ), i + 2 < w → j + 2 < h → N3 (c i j) (c (i + 1) (j + 1)) (c (i + 2) (j + 2))
  --> ant✝ : ∀ (i j : ℕ), i + 2 < w → j + 2 < h → N3 (c i (j + 2)) (c (i + 1) (j + 1)) (c (i + 2) j)
  constructor <;> intro i j a b <;> rw [H, H, H] <;> first | omega | apply_assumption <;> assumption

def crop (w h : ℕ) (c : Grid) : Grid := fun i j => if i < w ∧ j < h then c i j else 0
theorem agree_crop (w h c) : Agree w h (crop w h c) c := fun i j a b => if_pos ⟨a, b⟩
theorem crop_eq {w h c e} : crop w h c = crop w h e ↔ Agree w h c e := by
  simp only [funext_iff, crop, Agree]; /-> ⊢ (∀ (x x_1 : ℕ), (if x < w ∧ x_1 < h then c x x_1 else 0) = if x < w ∧ x_1 < h then e x x_1 else 0) ↔ ∀ (i j : ℕ), i < w → j < h → c i j = e i j -/ exact forall₂_congr (by grind)

def cutout (w h : ℕ) (c : Grid) : Fin w → Fin h → Fin 3 := fun i j => c i j
theorem cutout_eq {w h c e} : cutout w h c = cutout w h e ↔ Agree w h c e := by
  simp only [funext_iff, cutout, Agree, Fin.forall_iff]; /-> ⊢ (∀ i < w, ∀ i_1 < h, c i i_1 = e i i_1) ↔ ∀ (i j : ℕ), i < w → j < h → c i j = e i j -/ grind

/-- The valid configurations with a property, each represented once. -/
def confs (w h : ℕ) (P : Grid → Prop) : Finset (Fin w → Fin h → Fin 3) :=
  {x | ∃ c, Valid w h c ∧ P c ∧ cutout w h c = x}

theorem le_confs {ι : Type} {w h P} (s : Finset ι) (F : ι → Grid) (h1 : ∀ t ∈ s, Valid w h (F t) ∧ P (F t))
    (h2 : ∀ t ∈ s, ∀ u ∈ s, Agree w h (F t) (F u) → t = u) : #s ≤ #(confs w h P) :=
  card_le_card_of_injOn (fun t => cutout w h (F t)) (fun t ht => by simp [confs]; /-> ⊢ ∃ c, Valid w h c ∧ P c ∧ cutout w h c = cutout w h (F t) -/ grind)
    fun t ht u hu e => h2 t ht u hu (cutout_eq.1 e)

theorem confs_rep (w h P) : ∃ F : _ → Grid, ∀ x ∈ confs w h P, Valid w h (F x) ∧ P (F x) ∧ cutout w h (F x) = x := by
  have : ∀ x ∈ confs w h P, ∃ c, Valid w h c ∧ P c ∧ cutout w h c = x := by simp [confs]
  choose! F h using this
  --> F : (Fin w → Fin h✝ → Fin 3) → Grid
  --> h : ∀ x ∈ confs w h✝ P, Valid w h✝ (F x) ∧ P (F x) ∧ cutout w h✝ (F x) = x
  --> ⊢ ∃ F, ∀ x ∈ confs w h✝ P, Valid w h✝ (F x) ∧ P (F x) ∧ cutout w h✝ (F x) = x
  exact ⟨F, h⟩

open Problem

theorem mem_square {L : ℕ} {p : Site} : p ∈ square L ↔ 0 ≤ p.1 ∧ p.1 < L ∧ 0 ≤ p.2 ∧ p.2 < L := by
  simp [square, and_assoc]

def toSq (L : ℕ) (c : Grid) : square L → Fin 3 := fun p => c p.1.1.toNat p.1.2.toNat

theorem allowed_iff {L c} : Allowed (toSq L c) ↔ Valid L L c := by
  constructor
  --> ⊢ Allowed (toSq L c) → Valid L L c
  · intro H
    --> H : Allowed (toSq L c)
    have K (a b c' d e f : ℕ) (s : Site) (hs : s ∈ steps) (h : a < L ∧ b < L ∧ c' < L ∧ d < L ∧ e < L ∧ f < L ∧
        c' = a + s.1 ∧ d = b + s.2 ∧ e = c' + s.1 ∧ f = d + s.2) : N3 (c a b) (c c' d) (c e f) :=
      H ⟨(a, b), by simp [mem_square]; omega⟩ ⟨(c', d), by simp [mem_square]; /-> a b c' d e f : ℕ;  s : Site;  hs : s ∈ steps;  h : a < L ∧ b < L ∧ c' < L ∧ d < L ∧ e < L ∧ f < L ∧ ↑c' = ↑a + s.1 ∧ ↑d = ↑b + s.2 ∧ ↑e = ↑c' + s.1 ∧ ↑f = ↑d + s.2  ⊢ c' < L ∧ d < L -/ omega⟩
        ⟨(e, f), by simp [mem_square]; omega⟩ s hs (by ext <;> simp <;> omega) (by ext <;> simp <;> omega)
    constructor <;> intro i j a b <;>
      [apply K (s := (1, 0)); apply K (s := (0, 1)); apply K (s := (1, 1)); apply K (s := (1, -1))] <;>
      simp [steps] <;> omega
  --> ⊢ Valid L L c → Allowed (toSq L c)
  · rintro v ⟨⟨i, j⟩, hx⟩ ⟨y, hy⟩ ⟨z, hz⟩ d hd (rfl : y = _) (rfl : z = _)
    --> v : Valid L L c;  i j : ℤ;  hx : (i, j) ∈ square L;  d : Site;  hd : d ∈ steps
    --> hy : ↑⟨(i, j), hx⟩ + d ∈ square L;  hz : ↑⟨↑⟨(i, j), hx⟩ + d, hy⟩ + d ∈ square L
    --> ⊢ ¬(toSq L c ⟨(i, j), hx⟩ = toSq L c ⟨↑⟨(i, j), hx⟩ + d, hy⟩ ∧ toSq L c ⟨↑⟨(i, j), hx⟩ + d, hy⟩ = toSq L c ⟨↑⟨↑⟨(i, j), hx⟩ + d, hy⟩ + d, hz⟩)
    simp only [steps, mem_insert, mem_singleton] at hd
    --> hd : d = (1, 0) ∨ d = (0, 1) ∨ d = (1, 1) ∨ d = (1, -1)
    change N3 _ _ _
    --> ⊢ N3 (toSq L c ⟨(i, j), hx⟩) (toSq L c ⟨↑⟨(i, j), hx⟩ + d, hy⟩) (toSq L c ⟨↑⟨↑⟨(i, j), hx⟩ + d, hy⟩ + d, hz⟩)
    simp only [toSq]
    --> ⊢ N3 (c i.toNat j.toNat) (c ((i, j) + d).1.toNat ((i, j) + d).2.toNat) (c ((i, j) + d + d).1.toNat ((i, j) + d + d).2.toNat)
    rcases hd with rfl | rfl | rfl | rfl <;> simp [mem_square] at hx hz ⊢
    --> hy : ↑⟨(i, j), hx✝⟩ + (1, 0) ∈ square L;  hx : 0 ≤ i ∧ i < ↑L ∧ 0 ≤ j ∧ j < ↑L
    --> hz : 0 ≤ i + 1 + 1 ∧ i + 1 + 1 < ↑L ∧ 0 ≤ j ∧ j < ↑L
    --> ⊢ N3 (c i.toNat j.toNat) (c (i + 1).toNat j.toNat) (c (i + 1 + 1).toNat j.toNat)
    · convert v.hor i.toNat j.toNat (by omega) (by omega) using 2 <;> omega
    --> hy : ↑⟨(i, j), hx✝⟩ + (0, 1) ∈ square L;  hx : 0 ≤ i ∧ i < ↑L ∧ 0 ≤ j ∧ j < ↑L
    --> hz : 0 ≤ i ∧ i < ↑L ∧ 0 ≤ j + 1 + 1 ∧ j + 1 + 1 < ↑L
    --> ⊢ N3 (c i.toNat j.toNat) (c i.toNat (j + 1).toNat) (c i.toNat (j + 1 + 1).toNat)
    · convert v.ver i.toNat j.toNat (by omega) (by omega) using 2 <;> omega
    --> hy : ↑⟨(i, j), hx✝⟩ + (1, 1) ∈ square L;  hx : 0 ≤ i ∧ i < ↑L ∧ 0 ≤ j ∧ j < ↑L
    --> hz : 0 ≤ i + 1 + 1 ∧ i + 1 + 1 < ↑L ∧ 0 ≤ j + 1 + 1 ∧ j + 1 + 1 < ↑L
    --> ⊢ N3 (c i.toNat j.toNat) (c (i + 1).toNat (j + 1).toNat) (c (i + 1 + 1).toNat (j + 1 + 1).toNat)
    · convert v.dia i.toNat j.toNat (by omega) (by omega) using 2 <;> omega
    --> hy : ↑⟨(i, j), hx✝⟩ + (1, -1) ∈ square L;  hx : 0 ≤ i ∧ i < ↑L ∧ 0 ≤ j ∧ j < ↑L
    --> hz : 0 ≤ i + 1 + 1 ∧ i + 1 + 1 < ↑L ∧ 2 ≤ j ∧ j ≤ ↑L + 1
    --> ⊢ N3 (c i.toNat j.toNat) (c (i + 1).toNat (j + -1).toNat) (c (i + 1 + 1).toNat (j + -1 + -1).toNat)
    · convert v.ant i.toNat (j.toNat - 2) (by omega) (by omega) using 2 <;> omega

theorem toSq_eq {L c e} : toSq L c = toSq L e ↔ Agree L L c e :=
  ⟨fun H i j a b => congrFun H ⟨(i, j), by simp [mem_square, a, b]⟩,
    fun H => funext fun p => by have := mem_square.1 p.2; /-> this : 0 ≤ (↑p).1 ∧ (↑p).1 < ↑L ∧ 0 ≤ (↑p).2 ∧ (↑p).2 < ↑L  ⊢ toSq L c p = toSq L e p -/ apply H <;> omega⟩

theorem count_eq (L : ℕ) : count L = #(confs L L fun _ => True) := by
  rw [count, Nat.card_eq_fintype_card, Fintype.card_subtype]
  --> ⊢ #{x | Allowed x} = #(confs L L fun x => True)
  apply le_antisymm
  --> ⊢ #{x | Allowed x} ≤ #(confs L L fun x => True)
  · have (x : square L → Fin 3) : ∃ c, toSq L c = x :=
      ⟨fun i j => if h : ((i, j) : Site) ∈ square L then x ⟨_, h⟩ else 0, funext fun p => by
        --> x : ↥(square L) → Fin 3;  p : ↥(square L)
        --> ⊢ toSq L (fun i j => if h : (↑i, ↑j) ∈ square L then x ⟨(↑i, ↑j), h⟩ else 0) p = x p
        simp [toSq, mem_square.1 p.2]⟩
    choose F h using this
    --> F : (↥(square L) → Fin 3) → Grid;  h : ∀ (x : ↥(square L) → Fin 3), toSq L (F x) = x
    exact le_confs _ F (by simp [← allowed_iff, h]) (by simp [← toSq_eq, h])
  --> ⊢ #(confs L L fun x => True) ≤ #{x | Allowed x}
  · obtain ⟨F, h⟩ := confs_rep L L fun _ => True
    --> F : (Fin L → Fin L → Fin 3) → Grid
    --> h : ∀ x ∈ confs L L fun x => True, Valid L L (F x) ∧ True ∧ cutout L L (F x) = x
    refine card_le_card_of_injOn (fun x => toSq L (F x)) (fun x hx => by simp [allowed_iff, h x hx]) fun x hx y hy e => ?_
    --> x : Fin L → Fin L → Fin 3;  hx : x ∈ ↑(confs L L fun x => True);  y : Fin L → Fin L → Fin 3
    --> hy : y ∈ ↑(confs L L fun x => True);  e : (fun x => toSq L (F x)) x = (fun x => toSq L (F x)) y
    --> ⊢ x = y
    rw [← (h x hx).2.2, ← (h y hy).2.2]; /-> ⊢ cutout L L (F x) = cutout L L (F y) -/ exact cutout_eq.2 (toSq_eq.1 e)

theorem rate_le (L : ℕ) : Real.log (count L) / (L : ℝ) ^ 2 ≤ Real.log 3 := by
  refine div_le_of_le_mul₀ (by positivity) (by positivity) ?_
  --> ⊢ Real.log ↑(count L) ≤ Real.log 3 * ↑L ^ 2
  rcases (count L).eq_zero_or_pos with h | h
  --> h : count L = 0
  · simp only [h, Nat.cast_zero, Real.log_zero]; /-> ⊢ 0 ≤ Real.log 3 * ↑L ^ 2 -/ positivity
  --> h : count L > 0
  have : count L ≤ (3 ^ L) ^ L := by simpa [count_eq] using card_le_univ (confs L L _)
  refine (Real.log_le_log (by positivity) (Nat.cast_le.2 this)).trans_eq ?_
  --> ⊢ Real.log ↑((3 ^ L) ^ L) = Real.log 3 * ↑L ^ 2
  simp; /-> ⊢ ↑L * (↑L * Real.log 3) = Real.log 3 * ↑L ^ 2 -/ ring

theorem digits_lt {a : ℕ → ℕ} (h : ∀ i, a i < 3) (n : ℕ) : ∑ i ∈ range n, 3 ^ i * a i < 3 ^ n := by
  induction n with
  --> ⊢ ∑ i ∈ range 0, 3 ^ i * a i < 3 ^ 0
  | zero => simp
  --> ih : ∑ i ∈ range n, 3 ^ i * a i < 3 ^ n  ⊢ ∑ i ∈ range (n + 1), 3 ^ i * a i < 3 ^ (n + 1)
  | succ n ih => rw [sum_range_succ, pow_succ]; have := Nat.mul_le_mul_left (3 ^ n) (Nat.le_of_lt_succ (h n)); /-> this : 3 ^ n * a n ≤ 3 ^ n * 2  ⊢ ∑ x ∈ range n, 3 ^ x * a x + 3 ^ n * a n < 3 ^ n * 3 -/ omega

theorem digits_get {a : ℕ → ℕ} (h : ∀ i, a i < 3) {k n : ℕ} (hk : k < n) : (∑ i ∈ range n, 3 ^ i * a i) / 3 ^ k % 3 = a k := by
  induction n generalizing a k with
  --> hk : k < 0  ⊢ (∑ i ∈ range 0, 3 ^ i * a i) / 3 ^ k % 3 = a k
  | zero => omega
  | succ n ih =>
    --> ih : ∀ {a : ℕ → ℕ}, (∀ (i : ℕ), a i < 3) → ∀ {k : ℕ}, k < n → (∑ i ∈ range n, 3 ^ i * a i) / 3 ^ k % 3 = a k
    --> hk : k < n + 1  ⊢ (∑ i ∈ range (n + 1), 3 ^ i * a i) / 3 ^ k % 3 = a k
    simp only [sum_range_succ', pow_succ', mul_assoc, ← mul_sum]
    --> ⊢ (3 * ∑ i ∈ range n, 3 ^ i * a (i + 1) + 3 ^ 0 * a 0) / 3 ^ k % 3 = a k
    have := h 0
    --> this : a 0 < 3
    rcases k with _ | k
    --> hk : 0 < n + 1  ⊢ (3 * ∑ i ∈ range n, 3 ^ i * a (i + 1) + 3 ^ 0 * a 0) / 3 ^ 0 % 3 = a 0
    · omega
    --> hk : k + 1 < n + 1
    --> ⊢ (3 * ∑ i ∈ range n, 3 ^ i * a (i + 1) + 3 ^ 0 * a 0) / 3 ^ (k + 1) % 3 = a (k + 1)
    · rw [← ih (a := fun i => a (i + 1)) (fun _ => h _) (by omega), pow_succ', ← Nat.div_div_eq_div_mul]
      --> ⊢ … / 3 / 3 ^ k % 3 = (∑ i ∈ range n, 3 ^ i * a (i + 1)) / 3 ^ k % 3
      congr 2; /-> ⊢ (3 * ∑ i ∈ range n, 3 ^ i * a (i + 1) + 3 ^ 0 * a 0) / 3 = ∑ i ∈ range n, 3 ^ i * a (i + 1) -/ omega

end
end

section -- Lo.Row



/-! What `row` guarantees, whatever its heuristics do. -/
set_option maxHeartbeats 100000
noncomputable section
open Finset Classical Numerics Chance

def F (x : ℝ) : ℕ := fl x 140737488355328 0
def nxt (x : ℝ) : ℝ := (x - F x) * 2 ^ 48
def D (x : ℝ) (i : ℕ) : ℕ := dg (F (nxt^[i / 30 + 1] x)) (i % 30)

theorem dg_eq (x i) : dg x i = x / 3 ^ i % 3 := rfl
def dig (x : ℝ) (i : ℕ) : Fin 3 := ⟨D x i, Nat.mod_lt _ (by omega)⟩

theorem F_eq {m : ℕ} {y : ℝ} (hm : m < 2 ^ 48) (hy : 0 ≤ y ∧ y < 1) : F (m + y) = m := by
  suffices ∀ k lo, lo ≤ m → m < lo + 2 ^ k → fl (m + y) (2 ^ k / 2) lo = m from this 48 0 (by omega) (by omega)
  have e (n : ℕ) : m + y < n ↔ m < n := ⟨fun h => by rify; linarith, fun (h : m + 1 ≤ n) => by rify at h; /-> n : ℕ;  h : ↑m + 1 ≤ ↑n  ⊢ ↑m + y < ↑n -/ linarith⟩
  intro k
  --> k : ℕ  ⊢ ∀ lo ≤ m, m < lo + 2 ^ k → fl (↑m + y) (2 ^ k / 2) lo = m
  induction k with
  --> ⊢ ∀ lo ≤ m, m < lo + 2 ^ 0 → fl (↑m + y) (2 ^ 0 / 2) lo = m
  | zero => intro lo; rw [fl]; simp; /-> lo : ℕ  ⊢ lo ≤ m → m ≤ lo → lo = m -/ omega
  | succ k ih =>
    --> ih : ∀ lo ≤ m, m < lo + 2 ^ k → fl (↑m + y) (2 ^ k / 2) lo = m
    --> ⊢ ∀ lo ≤ m, m < lo + 2 ^ (k + 1) → fl (↑m + y) (2 ^ (k + 1) / 2) lo = m
    intro lo a b
    --> lo : ℕ;  a : lo ≤ m;  b : m < lo + 2 ^ (k + 1)
    rw [show 2 ^ (k + 1) / 2 = 2 ^ k by omega, fl, if_neg (by positivity)]
    --> ⊢ fl (↑m + y) (2 ^ k / 2) (if ↑m + y < ↑(lo + 2 ^ k) then lo else lo + 2 ^ k) = m
    simp only [e]; /-> ⊢ fl (↑m + y) (2 ^ k / 2) (if m < lo + 2 ^ k then lo else lo + 2 ^ k) = m -/ split_ifs <;> apply ih <;> omega

theorem U_eq (t1 t2 b1 b0 l1 l2 r1 r0 s j) : row.U t1 t2 b1 b0 l1 l2 r1 r0 s j = nxt^[j] ([t1, t2, b1, b0, l1, l2, r1].getD s r0) := by
  induction j with
  --> ⊢ row.U t1 t2 b1 b0 l1 l2 r1 r0 s 0 = nxt^[0] ([t1, t2, b1, b0, l1, l2, r1].getD s r0)
  | zero => rw [row.U]; /-> ⊢ (if 0 = 0 then if s = 0 then t1 else if s = 1 then t2 else if s = 2 then b1 else if s = 3 then b0 else if s = 4 then l1 else if s = 5 then l2 else if s = 6 then r1 else r0 else if row.U t1 t2 b1 b0 l1 l2 r1 r0 s (0 - 1) = 0 then 0 else (row.U t1 t2 b1 b0 l1 l2 r1 r0 s (0 - 1) - ↑(fl (row.U t1 t2 b1 b0 l1 l2 r1 r0 s (0 - 1)) 140737488355328 0)) * 281474976710656) = … -/ rcases s with _ | _ | _ | _ | _ | _ | _ | s <;> rfl
  | succ j ih =>
    --> ih : row.U t1 t2 b1 b0 l1 l2 r1 r0 s j = nxt^[j] ([t1, t2, b1, b0, l1, l2, r1].getD s r0)
    --> ⊢ row.U t1 t2 b1 b0 l1 l2 r1 r0 s (j + 1) = nxt^[j + 1] ([t1, t2, b1, b0, l1, l2, r1].getD s r0)
    rw [row.U, Function.iterate_succ_apply', ← ih, if_neg (by omega)]
    --> ⊢ (if row.U t1 t2 b1 b0 l1 l2 r1 r0 s (j + 1 - 1) = 0 then 0 else (row.U t1 t2 b1 b0 l1 l2 r1 r0 s (j + 1 - 1) - ↑(fl (row.U t1 t2 b1 b0 l1 l2 r1 r0 s (j + 1 - 1)) 140737488355328 0)) * 281474976710656) = nxt (row.U t1 t2 b1 b0 l1 l2 r1 r0 s j)
    rw [show (281474976710656 : ℝ) = 2 ^ 48 by norm_num]
    --> ⊢ (if … then 0 else … * 2 ^ 48) = …
    refine ite_eq_right_iff.2 fun h => ?_
    --> h : row.U t1 t2 b1 b0 l1 l2 r1 r0 s (j + 1 - 1) = 0
    --> ⊢ 0 = (row.U t1 t2 b1 b0 l1 l2 r1 r0 s (j + 1 - 1) - ↑(fl (row.U t1 t2 b1 b0 l1 l2 r1 r0 s (j + 1 - 1)) 140737488355328 0)) * 2 ^ 48
    have := F_eq (m := 0) (y := 0) (by simp) (by simp)
    --> this : F (↑0 + 0) = 0
    simp_all [F]

theorem PK_spec (w st off n) {out : ℕ → ℕ} (h : ∀ k, out k < 3) {m : ℕ} (hm : m < 2 ^ 48) :
    F (m + row.PK w st off n out (w / 30 + 1)) = m ∧
    ∀ i < w, D (m + row.PK w st off n out (w / 30 + 1)) i = out ((st * i + off) % n) := by
  let W (q : ℕ) := ∑ i ∈ range 30, 3 ^ i * out ((st * (30 * q + i) + off) % n)
  have hW (q) : W q < 2 ^ 48 := (digits_lt (fun _ => h _) _).trans (by norm_num)
  set P := row.PK w st off n out with hP
  --> ⊢ F (↑m + P (w / 30 + 1)) = m ∧ ∀ i < w, D (↑m + P (w / 30 + 1)) i = out ((st * i + off) % n)
  have s (j) : P (j + 1) * 2 ^ 48 = W (w / 30 - j) + P j := by
    rw [hP, row.PK, if_neg j.succ_ne_zero, EPS, show (281474976710656 : ℝ) = 2 ^ 48 by norm_num, mul_one_div, div_mul_cancel₀ _ (by norm_num), add_comm, Nat.add_sub_add_right _ 1 j]; /-> ⊢ ↑(∑ i ∈ range 30, P3 i * out ((st * (30 * (w / 30 - j) + i) + off) % n)) + row.PK w st off n out (j + 1 - 1) = ↑(W (w / 30 - j)) + row.PK w st off n out j -/ rfl
  have r (j) : 0 ≤ P j ∧ P j < 1 := by
    induction j with
    --> ⊢ 0 ≤ P 0 ∧ P 0 < 1
    | zero => rw [hP, row.PK]; /-> ⊢ (0 ≤ if 0 = 0 then 0 else (row.PK w st off n out (0 - 1) + ↑(∑ i ∈ range 30, P3 i * out ((st * (30 * (w / 30 + 1 - 0) + i) + off) % n))) * EPS) ∧ (if 0 = 0 then 0 else (row.PK w st off n out (0 - 1) + ↑(∑ i ∈ range 30, P3 i * out ((st * (30 * (w / 30 + 1 - 0) + i) + off) % n))) * EPS) < 1 -/ simp
    | succ j ih =>
      --> ih : 0 ≤ P j ∧ P j < 1  ⊢ 0 ≤ P (j + 1) ∧ P (j + 1) < 1
      have : W (w / 30 - j) + 1 ≤ _ := hW _
      --> this : W (w / 30 - j) + 1 ≤ 2 ^ 48
      rify at this; /-> this : ↑(W (w / 30 - j)) + 1 ≤ 2 ^ 48 -/ constructor <;> linarith [s j, (W (w / 30 - j)).cast_nonneg (α := ℝ)]
  have hd (i) : dg (W (i / 30)) (i % 30) = out ((st * i + off) % n) := by
    rw [dg_eq, digits_get (fun _ => h _) (by omega), Nat.div_add_mod]
  clear hP; clear_value W P
  have it (q) (hq : q ≤ w / 30) : nxt^[q + 1] (m + P (w / 30 + 1)) = W q + P (w / 30 - q) := by
    induction q with
    --> hq : 0 ≤ w / 30  ⊢ nxt^[0 + 1] (↑m + P (w / 30 + 1)) = ↑(W 0) + P (w / 30 - 0)
    | zero => simp [nxt, F_eq hm (r _), s]
    | succ q ih =>
      --> ih : q ≤ w / 30 → nxt^[q + 1] (↑m + P (w / 30 + 1)) = ↑(W q) + P (w / 30 - q);  hq : q + 1 ≤ w / 30
      --> ⊢ nxt^[q + 1 + 1] (↑m + P (w / 30 + 1)) = ↑(W (q + 1)) + P (w / 30 - (q + 1))
      rw [Function.iterate_succ_apply', ih (by omega), nxt, F_eq (hW _) (r _), add_sub_cancel_left,
        show w / 30 - q = w / 30 - (q + 1) + 1 by omega, s, Nat.sub_sub_self hq]
  refine ⟨F_eq hm (r _), fun i hi => ?_⟩
  --> i : ℕ;  hi : i < w
  rw [D, it _ (by omega), F_eq (hW _) (r _), hd]

structure Tape (T : Draw → ℕ → ℕ) : Prop where
  pick : ∀ d k, T d (120 * k + 2399) = pickq (T d (120 * k + 2397)) (T d (120 * k + 2398)) (randint d k 16384)
  box : ∀ d e t, ¬(t % 120 = 119 ∧ 19 ≤ t / 120) → (∀ j < t, T d j = T e j) → T d t = T e t

theorem tape_T (w st a b c f g h i) : Tape fun d => row.T w st d a b c f g h i := by
  constructor
  --> ⊢ ∀ (d : Draw) (k : ℕ), row.T w st d a b c f g h i (120 * k + 2399) = pickq (row.T w st d a b c f g h i (120 * k + 2397)) (row.T w st d a b c f g h i (120 * k + 2398)) (randint d k 16384)
  · intro d k
    --> d : Draw;  k : ℕ
    rw [row.T.eq_def]; change (if _ then _ else _) = _
    rw [if_pos (by omega)]
    --> ⊢ pickq ((fun p => if p < 120 * k + 2399 then row.T w st d a b c f g h i p else 0) (120 * k + 2399 - 2)) ((fun p => if p < 120 * k + 2399 then row.T w st d a b c f g h i p else 0) (120 * k + 2399 - 1)) (randint d ((120 * k + 2399) / 120 - 19) 16384) = …
    beta_reduce; rw [if_pos (by omega), if_pos (by omega)]; congr 2; /-> ⊢ (120 * k + 2399) / 120 - 19 = k -/ omega
  --> ⊢ ∀ (d e : Draw) (t : ℕ), ¬(t % 120 = 119 ∧ 19 ≤ t / 120) → (∀ j < t, row.T w st d a b c f g h i j = row.T w st e a b c f g h i j) → row.T w st d a b c f g h i t = row.T w st e a b c f g h i t
  · intro d e t ht H
    --> d e : Draw;  t : ℕ;  ht : ¬(t % 120 = 119 ∧ 19 ≤ t / 120)
    --> H : ∀ j < t, row.T w st d a b c f g h i j = row.T w st e a b c f g h i j
    have h1 (j) : (if j < t then row.T w st d a b c f g h i j else 0) = if j < t then row.T w st e a b c f g h i j else 0 :=
      ite_congr rfl (H j) fun _ => rfl
    have h2 (j x) : (if t ≤ j ∧ t / 2 ≤ j ∧ t / 4 ≤ j then x else row.T w st d a b c f g h i j)
        = if t ≤ j ∧ t / 2 ≤ j ∧ t / 4 ≤ j then x else row.T w st e a b c f g h i j :=
      ite_congr rfl (fun _ => rfl) fun _ => H j (by omega)
    rw [row.T.eq_def _ _ d, row.T.eq_def _ _ e]
    simp -zeta only [h1, h2, ht, if_false]

theorem Tape.agree {T} (h : Tape T) {d e n} (H : ∀ k < n, (∀ j < 120 * k + 2399, T d j = T e j) → T d (120 * k + 2399) = T e (120 * k + 2399))
    (t) (ht : t < 120 * n + 2399) : T d t = T e t := by
  induction t using Nat.strong_induction_on with | _ t ih =>
  --> ih : ∀ m < t, m < 120 * n + 2399 → T d m = T e m
  by_cases c : t % 120 = 119 ∧ 19 ≤ t / 120
  --> c : t % 120 = 119 ∧ 19 ≤ t / 120
  · obtain ⟨k, rfl⟩ : ∃ k, t = 120 * k + 2399 := ⟨t / 120 - 19, by omega⟩
    --> ⊢ T d (120 * k + 2399) = T e (120 * k + 2399)
    exact H k (by omega) fun j hj => ih j hj (by omega)
  --> c : ¬(t % 120 = 119 ∧ 19 ≤ t / 120)
  · exact h.box d e t c fun j hj => ih j hj (by omega)

theorem Tape.simple {T} (h : Tape T) (t) : Simple (T · t) :=
  (Simple.pi fun k : Fin t => .rand k 16384).factor fun d e H => h.agree (n := t) (fun k hk ih => by
    --> ⊢ T d (120 * k + 2399) = T e (120 * k + 2399)
    rw [h.pick, h.pick, ih _ (by omega), ih _ (by omega), congrFun H ⟨k, hk⟩]) t (by omega)

def lpOf (T : ℕ → ℕ) (n : ℕ) : ℕ := ∑ k ∈ range n, LG (cutq (T (120 * k + 2397)) (T (120 * k + 2398)) (T (120 * k + 2399) + 1)
  - cutq (T (120 * k + 2397)) (T (120 * k + 2398)) (T (120 * k + 2399)))

def Logs : Prop := ∀ i : ℕ, i < 16384 → (LG (i + 1) : ℝ) ≤ -(4294967296 * Real.log ((i + 1 : ℕ) / 16384))

theorem Tape.prob {T} (h : Tape T) (hl : Logs) (d n) :
    Pr (fun e => ∀ k < n, T e (120 * k + 2399) = T d (120 * k + 2399)) ≤ Real.exp (-(lpOf (T d) n / 2 ^ 32)) := by
  have le (x y v) : cutq x y v ≤ 16384 := by unfold cutq; /-> ⊢ (if v = 0 then 0 else if v = 1 then min x (min y 16384) else if v = 2 then min y 16384 else 16384) ≤ 16384 -/ split_ifs <;> omega
  let c (v k) := cutq (T d (120 * k + 2397)) (T d (120 * k + 2398)) (T d (120 * k + 2399) + v)
  refine (Pr_mono fun e H k hk => ?_).trans ((Pr_intervals (range n) (fun _ => 16384) (c 0) (c 1) fun _ _ => le ..).trans_le ?_)
  --> e : Draw;  H : ∀ k < n, T e (120 * k + 2399) = T d (120 * k + 2399);  k : ℕ;  hk : k ∈ range n
  --> ⊢ randint e k 16384 ∈ Ico (c 0 k) (c 1 k)
  · have a := h.agree fun k hk _ => (H k hk).symm
    --> a : ∀ t < 120 * n + 2399, T d t = T e t
    rw [mem_range] at hk
    --> hk : k < n
    simp (disch := omega) only [c, a]
    --> ⊢ randint e k 16384 ∈ Ico (cutq (T e (120 * k + 2397)) (T e (120 * k + 2398)) (T e (120 * k + 2399) + 0)) (cutq (T e (120 * k + 2397)) (T e (120 * k + 2398)) (T e (120 * k + 2399) + 1))
    have := randint_lt e k (n := 16384) (by omega)
    --> this : randint e k 16384 < 16384
    rw [h.pick, pickq]; split_ifs <;> simp [cutq] at * <;> omega
  --> ⊢ ∏ k ∈ range n, ↑(c 1 k - c 0 k) / ↑16384 ≤ Real.exp (-(↑(lpOf (T d) n) / 2 ^ 32))
  · rw [lpOf, Nat.cast_sum, sum_div, ← sum_neg_distrib, Real.exp_sum]
    --> ⊢ … ≤ ∏ x ∈ range n, Real.exp (-(↑(LG (cutq (T d (120 * x + 2397)) (T d (120 * x + 2398)) (T d (120 * x + 2399) + 1) - cutq (T d (120 * x + 2397)) (T d (120 * x + 2398)) (T d (120 * x + 2399)))) / 2 ^ 32))
    refine prod_le_prod (by pos) fun k _ => ?_
    --> k : ℕ;  x✝ : k ∈ range n
    --> ⊢ ↑(c 1 k - c 0 k) / ↑16384 ≤ Real.exp (-(↑(LG (cutq (T d (120 * k + 2397)) (T d (120 * k + 2398)) (T d (120 * k + 2399) + 1) - cutq (T d (120 * k + 2397)) (T d (120 * k + 2398)) (T d (120 * k + 2399)))) / 2 ^ 32))
    suffices ∀ i ≤ 16384, (i : ℕ) / 16384 ≤ Real.exp (-(LG i / 2 ^ 32)) from this _ ((Nat.sub_le _ _).trans (le ..))
    --> ⊢ ∀ i ≤ 16384, ↑i / 16384 ≤ Real.exp (-(↑(LG i) / 2 ^ 32))
    rintro (_ | i) hi
    --> hi : 0 ≤ 16384  ⊢ ↑0 / 16384 ≤ Real.exp (-(↑(LG 0) / 2 ^ 32))
    · simp; /-> ⊢ 0 ≤ Real.exp (-(↑(LG 0) / 2 ^ 32)) -/ pos
    --> i : ℕ;  hi : i + 1 ≤ 16384  ⊢ ↑(i + 1) / 16384 ≤ Real.exp (-(↑(LG (i + 1)) / 2 ^ 32))
    · rw [← Real.log_le_iff_le_exp (by positivity)]; /-> ⊢ Real.log (↑(i + 1) / 16384) ≤ -(↑(LG (i + 1)) / 2 ^ 32) -/ linarith [hl i hi]

structure Ok (w h : ℕ) (t1 t2 x l1 l2 r1 r0 : ℕ → Fin 3) : Prop where
  ver : ∀ i < w, N3 (t1 i) (t2 i) (x i)
  hor : ∀ i, i + 2 < w → N3 (t1 i) (t1 (i + 1)) (t1 (i + 2)) ∧ N3 (t1 i) (t2 (i + 1)) (x (i + 2)) ∧ N3 (t1 (i + 2)) (t2 (i + 1)) (x i)
  ends : t1 0 = r0 h ∧ t1 1 = r1 h ∧ t1 (w - 2) = l2 h ∧ t1 (w - 1) = l1 h

theorem row_spec (w h st t1 t2 b1 b0 l1 l2 r1 r0) : ∃ T, Tape T ∧ ∀ off, Simple (row w h st off t1 t2 b1 b0 l1 l2 r1 r0) ∧
    ∀ d x, row w h st off t1 t2 b1 b0 l1 l2 r1 r0 d = x → st ≠ 1 ∨ 0 ≤ x → F x ≤ lpOf (T d) (w * min st 2) ∧
      (∀ i < w, D x i = T d (120 * ((st * i + off) % (w * min st 2)) + 2399)) ∧
      (st = 1 → off = 0 → Ok w (h - 1) (dig t1) (dig t2) (dig x) (dig l1) (dig l2) (dig r1) (dig r0)) := by
  unfold row
  extract_lets n at' UW top side cell no free SD dim zipper nb big base
  --> n : ℕ;  at' UW top side cell no free : ℕ → ℕ → ℕ;  SD dim : ℕ → ℕ;  zipper : ℕ → ℕ → ℕ → ℕ → ℕ
  --> nb : ℕ;  big base : ℕ → ℕ  ⊢ (long)
  have hT := tape_T w st side SD dim zipper nb big base
  --> hT : Tape fun d => row.T w st d side SD dim zipper nb big base  ⊢ (long)
  refine ⟨_, hT, fun off => ?_⟩
  --> off : ℕ  ⊢ (long)
  clear_value base big nb zipper dim SD free no cell side
  generalize row.T w st = T at hT ⊢
  --> T : Draw → (ℕ → ℕ → ℕ) → (ℕ → ℕ) → (ℕ → ℕ) → (ℕ → ℕ → ℕ → ℕ → ℕ) → ℕ → (ℕ → ℕ) → (ℕ → ℕ) → ℕ → ℕ
  --> hT : Tape fun d => T d side SD dim zipper nb big base  ⊢ (long)
  dsimp only
  constructor
  · have := hT.simple
    --> this : ∀ (t : ℕ), Simple fun x => T x side SD dim zipper nb big base t  ⊢ (long)
    have (j : ℕ) : Simple fun d => row.PK w st off n (fun k => T d side SD dim zipper nb big base (120 * k + 2399)) j := by
      induction j <;> unfold row.PK <;> simp only [if_true, Nat.add_sub_cancel] <;> simple
    simple
  intro d x hx h0
  --> d : Draw;  x : ℝ;  h0 : st ≠ 1 ∨ 0 ≤ x
  --> ⊢ F x ≤ lpOf (T d side SD dim zipper nb big base) (w * min st 2) ∧ (∀ i < w, D x i = T d side SD dim zipper nb big base …) ∧ …
  split at hx
  swap; /-> hx : -1 = x -/ · grind
  rename_i c
  obtain ⟨h1, h2⟩ := PK_spec w st off n (out := fun k => T d side SD dim zipper nb big base (120 * k + 2399))
    (fun k => by rw [hT.pick, pickq]; split_ifs <;> omega) (Nat.mod_lt (lpOf (T d side SD dim zipper nb big base) n) (by omega))
  --> h1 : F (↑(lpOf (T d side SD dim zipper nb big base) n % 2 ^ 48) + row.PK w st off n (fun k => T d side SD dim zipper nb big base (120 * k + 2399)) (w / 30 + 1)) = lpOf (T d side SD dim zipper nb big base) n % 2 ^ 48
  --> h2 : ∀ i < w, D (↑(lpOf (T d side SD dim zipper nb big base) n % 2 ^ 48) + row.PK w st off n (fun k => T d side SD dim zipper nb big base (120 * k + 2399)) (w / 30 + 1)) i = T d side SD dim zipper nb big base (120 * ((st * i + off) % n) + 2399)
  erw [hx] at h1 h2
  --> h1 : F x = lpOf (T d side SD dim zipper nb big base) n % 2 ^ 48
  --> h2 : ∀ i < w, D x i = T d side SD dim zipper nb big base (120 * ((st * i + off) % n) + 2399)
  refine ⟨h1.trans_le (Nat.mod_le _ _), h2, ?_⟩
  --> ⊢ st = 1 → off = 0 → Ok w (h - 1) (dig t1) (dig t2) (dig x) (dig l1) (dig l2) (dig r1) (dig r0)
  rintro rfl rfl
  --> h0 : 1 ≠ 1 ∨ 0 ≤ x
  --> h2 : ∀ i < w, D x i = T d side SD dim zipper nb big base (120 * ((1 * i + 0) % n) + 2399)
  have e (a b c) : eq3 a b c = 0 ↔ N3 a b c := by simp [eq3, N3]
  have o (i) (hi : i < w) : D x i = T d side SD dim zipper nb big base (120 * i + 2399) := by
    simp [h2 i hi, n, Nat.mod_eq_of_lt hi]
  simp only [ne_eq, not_true, false_or, sum_eq_zero_iff, mem_range, Nat.add_eq_zero_iff, ite_eq_right_iff, e, top, at', UW, U_eq, and_assoc] at c
  refine ⟨fun i hi => ?_, fun i hi => ?_, ?_⟩ <;> simp (disch := omega) only [N3, dig, Fin.ext_iff, o]
  --> i : ℕ;  hi : i < w
  --> ⊢ ¬(D t1 i = D t2 i ∧ D t2 i = T d side SD dim zipper nb big base (120 * i + 2399))
  exacts [(c.1 i hi).1, (c.1 i (by omega)).2 hi, c.2]

end
end

section -- Lo.Fill

/-! The search `fill` rarely overestimates the number of ways to fill a frame. -/
set_option maxHeartbeats 400000
noncomputable section
open Finset Classical Numerics Chance

def Fits (w h : ℕ) (t1 t2 b1 b0 : ℕ → Fin 3) (c : Grid) : Prop :=
  ∀ i < w + 2, c i (h + 1) = t1 i ∧ c i h = t2 i ∧ c i 1 = b1 i ∧ c i 0 = b0 i

def ZZ (w h : ℕ) (t1 t2 b1 b0 l1 l2 r1 r0 : ℕ → Fin 3) : ℕ :=
  #(confs (w + 2) (h + 2) fun c => Fits w h t1 t2 b1 b0 c ∧ Fits h w l1 l2 r1 r0 fun i j => c j i)

theorem ZZ_flip {w h t1 t2 b1 b0 l1 l2 x r1 r0} (H : ∀ i < h + 2, l2 i = x i) :
    ZZ w h t1 t2 b1 b0 l1 l2 r1 r0 ≤ ZZ h w l1 x r1 r0 t1 t2 b1 b0 := by
  choose G g using confs_rep
  --> G : (w h : ℕ) → (Grid → Prop) → (Fin w → Fin h → Fin 3) → Grid
  --> g : ∀ (w h : ℕ) (P : Grid → Prop), ∀ x ∈ confs w h P, Valid w h (G w h P x) ∧ P (G w h P x) ∧ cutout w h (G w h P x) = x
  refine le_confs _ (fun t i j => G _ _ _ t j i) (fun t ht => ⟨(g _ _ _ t ht).1.flip, ?_, (g _ _ _ t ht).2.1.1⟩) fun t ht u hu e => ?_
  --> t : Fin (w + 2) → Fin (h + 2) → Fin 3
  --> ht : t ∈ confs (w + 2) (h + 2) fun c => Fits w h t1 t2 b1 b0 c ∧ Fits h w l1 l2 r1 r0 fun i j => c j i
  --> ⊢ Fits h w l1 x r1 r0 fun i j => G (w + 2) (h + 2) (fun c => Fits w h t1 t2 b1 b0 c ∧ Fits h w l1 l2 r1 r0 fun i j => c j i) t j i
  · exact fun i hi => H i hi ▸ (g _ _ _ t ht).2.1.2 i hi
  --> t : Fin (w + 2) → Fin (h + 2) → Fin 3
  --> ht : t ∈ confs (w + 2) (h + 2) fun c => Fits w h t1 t2 b1 b0 c ∧ Fits h w l1 l2 r1 r0 fun i j => c j i
  --> u : Fin (w + 2) → Fin (h + 2) → Fin 3
  --> hu : u ∈ confs (w + 2) (h + 2) fun c => Fits w h t1 t2 b1 b0 c ∧ Fits h w l1 l2 r1 r0 fun i j => c j i
  --> e : Agree (h + 2) (w + 2) (fun i j => G (w + 2) (h + 2) (fun c => Fits w h t1 t2 b1 b0 c ∧ Fits h w l1 l2 r1 r0 fun i j => c j i) t j i) fun i j => G (w + 2) (h + 2) (fun c => Fits w h t1 t2 b1 b0 c ∧ Fits h w l1 l2 r1 r0 fun i j => c j i) u j i
  --> ⊢ t = u
  · exact (g _ _ _ t ht).2.2.symm.trans ((cutout_eq.2 fun i j a b => e j i b a).trans (g _ _ _ u hu).2.2)

def extd {n : ℕ} (x : Fin n → Fin 3) (i : ℕ) : Fin 3 := if h : i < n then x ⟨i, h⟩ else 0
def key (n : ℕ) (x : ℝ) (i : Fin n) : Fin 3 := dig x i
theorem extd_key {n x i} (h : i < n) : extd (key n x) i = dig x i := dif_pos h

theorem ZZ_step (w h t1 t2 b1 b0 l1 l2 r1 r0) :
    ∑ x : Fin (w + 2) → Fin 3 with Ok (w + 2) (h + 2) t1 t2 (extd x) l1 l2 r1 r0, ZZ w h t2 (extd x) b1 b0 l1 l2 r1 r0
      ≤ ZZ w (h + 1) t1 t2 b1 b0 l1 l2 r1 r0 := by
  choose G g using fun x : Fin (w + 2) → Fin 3 =>
    confs_rep (w + 2) (h + 2) fun c => Fits w h t2 (extd x) b1 b0 c ∧ Fits h w l1 l2 r1 r0 fun i j => c j i
  --> G : (Fin (w + 2) → Fin 3) → (Fin (w + 2) → Fin (h + 2) → Fin 3) → Grid
  --> g : ∀ (x : Fin (w + 2) → Fin 3), ∀ x_1 ∈ confs (w + 2) (h + 2) fun c => Fits w h t2 (extd x) b1 b0 c ∧ Fits h w l1 l2 r1 r0 fun i j => c j i, Valid (w + 2) (h + 2) (G x x_1) ∧ (Fits w h t2 (extd x) b1 b0 (G x x_1) ∧ Fits h w l1 l2 r1 r0 fun i j => G x x_1 j i) ∧ cutout (w + 2) (h + 2) (G x x_1) = x_1
  unfold ZZ; rw [← card_sigma]
  --> ⊢ #({x | …}.sigma fun x => confs (w + 2) (h + 2) fun c => Fits w h t2 (extd x) b1 b0 c ∧ Fits h w l1 l2 r1 r0 fun i j => c j i) ≤ #(confs (w + 2) (h + 1 + 2) fun c => Fits w (h + 1) t1 t2 b1 b0 c ∧ Fits (h + 1) w l1 l2 r1 r0 fun i j => c j i)
  refine le_confs _ (fun t i j => if j = h + 2 then t1 i else G t.1 t.2 i j) ?_ ?_ <;>
    simp only [Sigma.forall, mem_sigma, mem_filter_univ]
  · rintro x y ⟨⟨o1, o2, o3⟩, m⟩
    --> x : Fin (w + 2) → Fin 3;  y : Fin (w + 2) → Fin (h + 2) → Fin 3
    --> m : y ∈ confs (w + 2) (h + 2) fun c => Fits w h t2 (extd x) b1 b0 c ∧ Fits h w l1 l2 r1 r0 fun i j => c j i
    --> o1 : ∀ i < w + 2, N3 (t1 i) (t2 i) (extd x i)
    --> o2 : ∀ (i : ℕ), i + 2 < w + 2 → N3 (t1 i) (t1 (i + 1)) (t1 (i + 2)) ∧ N3 (t1 i) (t2 (i + 1)) (extd x (i + 2)) ∧ N3 (t1 (i + 2)) (t2 (i + 1)) (extd x i)
    --> o3 : t1 0 = r0 (h + 2) ∧ t1 1 = r1 (h + 2) ∧ t1 (w + 2 - 2) = l2 (h + 2) ∧ t1 (w + 2 - 1) = l1 (h + 2)
    --> ⊢ (Valid (w + 2) (h + 1 + 2) fun i j => if j = h + 2 then t1 i else G x y i j) ∧ (Fits w (h + 1) t1 t2 b1 b0 fun i j => if j = h + 2 then t1 i else G x y i j) ∧ Fits (h + 1) w l1 l2 r1 r0 fun i j => if i = h + 2 then t1 j else G x y j i
    obtain ⟨v, ⟨f1, f2⟩, -⟩ := g x y m
    --> v : Valid (w + 2) (h + 2) (G x y);  f1 : Fits w h t2 (extd x) b1 b0 (G x y)
    --> f2 : Fits h w l1 l2 r1 r0 fun i j => G x y j i
    generalize G x y = c at v f1 f2; generalize extd x = z at f1 o1 o2
    --> c : Grid;  v : Valid (w + 2) (h + 2) c;  f2 : Fits h w l1 l2 r1 r0 fun i j => c j i;  z : ℕ → Fin 3
    --> f1 : Fits w h t2 z b1 b0 c;  o1 : ∀ i < w + 2, N3 (t1 i) (t2 i) (z i)
    --> o2 : ∀ (i : ℕ), i + 2 < w + 2 → N3 (t1 i) (t1 (i + 1)) (t1 (i + 2)) ∧ N3 (t1 i) (t2 (i + 1)) (z (i + 2)) ∧ N3 (t1 (i + 2)) (t2 (i + 1)) (z i)
    --> ⊢ (Valid (w + 2) (h + 1 + 2) fun i j => if j = h + 2 then t1 i else c i j) ∧ (Fits w (h + 1) t1 t2 b1 b0 fun i j => if j = h + 2 then t1 i else c i j) ∧ Fits (h + 1) w l1 l2 r1 r0 fun i j => if i = h + 2 then t1 j else c j i
    clear m g
    refine ⟨⟨fun i j => ?_, fun i j => ?_, fun i j => ?_, fun i j => ?_⟩, fun i => ?_, fun j => ?_⟩
    --> i j : ℕ
    --> ⊢ i + 2 < w + 2 → j < h + 1 + 2 → N3 (if j = h + 2 then t1 i else c i j) (if j = h + 2 then t1 (i + 1) else c (i + 1) j) (if j = h + 2 then t1 (i + 2) else c (i + 2) j)
    · have := v.hor i j; have := o2 i; /-> this✝ : i + 2 < w + 2 → j < h + 2 → N3 (c i j) (c (i + 1) j) (c (i + 2) j);  this : i + 2 < w + 2 → N3 (t1 i) (t1 (i + 1)) (t1 (i + 2)) ∧ N3 (t1 i) (t2 (i + 1)) (z (i + 2)) ∧ N3 (t1 (i + 2)) (t2 (i + 1)) (z i) -/ grind
    --> i j : ℕ
    --> ⊢ i < w + 2 → j + 2 < h + 1 + 2 → N3 (if j = h + 2 then t1 i else c i j) (if j + 1 = h + 2 then t1 i else c i (j + 1)) (if j + 2 = h + 2 then t1 i else c i (j + 2))
    · have := v.ver i j; have := fun k => N3_comm.1 (o1 i k); have := f1 i; /-> this✝¹ : i < w + 2 → j + 2 < h + 2 → N3 (c i j) (c i (j + 1)) (c i (j + 2));  this✝ : i < w + 2 → N3 (z i) (t2 i) (t1 i);  this : i < w + 2 → c i (h + 1) = t2 i ∧ c i h = z i ∧ c i 1 = b1 i ∧ c i 0 = b0 i -/ grind
    --> i j : ℕ
    --> ⊢ i + 2 < w + 2 → j + 2 < h + 1 + 2 → N3 (if j = h + 2 then t1 i else c i j) (if j + 1 = h + 2 then t1 (i + 1) else c (i + 1) (j + 1)) (if j + 2 = h + 2 then t1 (i + 2) else c (i + 2) (j + 2))
    · have := v.dia i j; have := fun k => N3_comm.1 (o2 i k).2.2; have := f1 i; have := f1 (i + 1); /-> this✝² : i + 2 < w + 2 → j + 2 < h + 2 → N3 (c i j) (c (i + 1) (j + 1)) (c (i + 2) (j + 2));  this✝¹ : i + 2 < w + 2 → N3 (z i) (t2 (i + 1)) (t1 (i + 2));  this✝ : i < w + 2 → c i (h + 1) = t2 i ∧ c i h = z i ∧ c i 1 = b1 i ∧ c i 0 = b0 i;  this : i + 1 < w + 2 → c (i + 1) (h + 1) = t2 (i + 1) ∧ c (i + 1) h = z (i + 1) ∧ c (i + 1) 1 = b1 (i + 1) ∧ c (i + 1) 0 = b0 (i + 1) -/ grind
    --> i j : ℕ
    --> ⊢ i + 2 < w + 2 → j + 2 < h + 1 + 2 → N3 (if j + 2 = h + 2 then t1 i else c i (j + 2)) (if j + 1 = h + 2 then t1 (i + 1) else c (i + 1) (j + 1)) (if j = h + 2 then t1 (i + 2) else c (i + 2) j)
    · have := v.ant i j; have := o2 i; have := f1 (i + 2); have := f1 (i + 1); grind
    --> i : ℕ
    --> ⊢ i < w + 2 → (fun i j => if j = h + 2 then t1 i else c i j) i (h + 1 + 1) = t1 i ∧ (fun i j => if j = h + 2 then t1 i else c i j) i (h + 1) = t2 i ∧ (fun i j => if j = h + 2 then t1 i else c i j) i 1 = b1 i ∧ (fun i j => if j = h + 2 then t1 i else c i j) i 0 = b0 i
    · have := f1 i; /-> this : i < w + 2 → c i (h + 1) = t2 i ∧ c i h = z i ∧ c i 1 = b1 i ∧ c i 0 = b0 i -/ grind
    --> j : ℕ
    --> ⊢ j < h + 1 + 2 → (fun i j => if i = h + 2 then t1 j else c j i) j (w + 1) = l1 j ∧ (fun i j => if i = h + 2 then t1 j else c j i) j w = l2 j ∧ (fun i j => if i = h + 2 then t1 j else c j i) j 1 = r1 j ∧ (fun i j => if i = h + 2 then t1 j else c j i) j 0 = r0 j
    · have := f2 j; /-> this : j < h + 2 → (fun i j => c j i) j (w + 1) = l1 j ∧ (fun i j => c j i) j w = l2 j ∧ (fun i j => c j i) j 1 = r1 j ∧ (fun i j => c j i) j 0 = r0 j -/ grind
  · rintro x y ⟨-, m⟩ x' y' ⟨-, m'⟩ e
    --> x : Fin (w + 2) → Fin 3;  y : Fin (w + 2) → Fin (h + 2) → Fin 3
    --> m : y ∈ confs (w + 2) (h + 2) fun c => Fits w h t2 (extd x) b1 b0 c ∧ Fits h w l1 l2 r1 r0 fun i j => c j i
    --> x' : Fin (w + 2) → Fin 3;  y' : Fin (w + 2) → Fin (h + 2) → Fin 3
    --> m' : y' ∈ confs (w + 2) (h + 2) fun c => Fits w h t2 (extd x') b1 b0 c ∧ Fits h w l1 l2 r1 r0 fun i j => c j i
    --> e : Agree (w + 2) (h + 1 + 2) (fun i j => if j = h + 2 then t1 i else G x y i j) fun i j => if j = h + 2 then t1 i else G x' y' i j
    --> ⊢ ⟨x, y⟩ = ⟨x', y'⟩
    have e : Agree (w + 2) (h + 2) (G x y) (G x' y') := fun i j a b => by simpa [b.ne] using e i j a (by omega)
    congr 1
    --> ⊢ x = x'
    · funext i
      --> i : Fin (w + 2)  ⊢ x i = x' i
      simpa [((g _ _ m).2.1.1 i i.2).2.1, ((g _ _ m').2.1.1 i i.2).2.1, extd] using e i h i.2 (by omega)
    --> ⊢ y = y'
    · exact (g _ _ m).2.2.symm.trans ((cutout_eq.2 e).trans (g _ _ m').2.2)

theorem Ex_key {κ : Type} [Fintype κ] {k : Draw → κ} {g : Draw → Prop} {w : Draw → ℝ} (Z : κ → ℝ) (hZ : ∀ a, 0 ≤ Z a)
    (h : ∀ d, g d → w d * Pr (fun e => g e ∧ k e = k d) ≤ Z (k d))
    (hk : Simple k := by simple) (hg : Simple g := by simple) (hw : Simple w := by simple) :
    Ex (fun d => ind (g d) * w d) ≤ ∑ a, Z a := by
  rw [Ex_congr (g := fun d => ∑ a, ind (g d ∧ k d = a) * w d) fun d => by by_cases h : g d <;> simp [ind, h], Ex_sum]
  --> ⊢ (∑ i, Ex fun d => ind (g d ∧ k d = i) * w d) ≤ ∑ a, Z a
  gcongr with a
  --> a : κ;  a✝ : a ∈ univ  ⊢ (Ex fun d => ind (g d ∧ k d = a) * w d) ≤ Z a
  rcases (Pr_nonneg fun e => g e ∧ k e = a).eq_or_lt with p | p
  --> p : 0 = Pr fun e => g e ∧ k e = a
  · obtain ⟨B, hB⟩ := hw.fin.bddAbove
    --> B : ℝ;  hB : B ∈ upperBounds (Set.range w)
    refine (Ex_mono fun d => mul_le_mul_of_nonneg_left (hB ⟨d, rfl⟩) (ind_nonneg _)).trans ?_
    --> ⊢ (Ex fun d => ind (g d ∧ k d = a) * B) ≤ Z a
    rw [Ex_mul_right, Ex_ind, ← p, zero_mul]; /-> ⊢ 0 ≤ Z a -/ pos
  --> p : 0 < Pr fun e => g e ∧ k e = a
  · refine le_of_mul_le_mul_right ?_ p
    --> ⊢ ((Ex fun d => ind (g d ∧ k d = a) * w d) * Pr fun e => g e ∧ k e = a) ≤ Z a * Pr fun e => g e ∧ k e = a
    nth_rw 2 [← Ex_ind]
    --> ⊢ ((Ex fun d => ind (g d ∧ k d = a) * w d) * Pr fun e => g e ∧ k e = a) ≤ Z a * Ex fun d => ind (g d ∧ k d = a)
    rw [← Ex_mul_right, ← Ex_mul_left]
    --> ⊢ (Ex fun d => ind (g d ∧ k d = a) * w d * Pr fun e => g e ∧ k e = a) ≤ Ex fun d => Z a * ind (g d ∧ k d = a)
    refine Ex_mono fun d => ?_
    --> d : Draw  ⊢ (ind (g d ∧ k d = a) * w d * Pr fun e => g e ∧ k e = a) ≤ Z a * ind (g d ∧ k d = a)
    by_cases c : g d ∧ k d = a
    --> c : g d ∧ k d = a
    · simpa [c] using h d c.1
    --> c : ¬(g d ∧ k d = a)
    · simp [c]

def wgt (c : ℝ) (v : ℕ) : ℝ := ind (v ≠ 0) * Real.exp ((v - c) / 2 ^ 34)
theorem wgt_nonneg (c v) : 0 ≤ wgt c v := by unfold wgt; /-> ⊢ 0 ≤ ind (v ≠ 0) * Real.exp ((↑v - c) / 2 ^ 34) -/ pos
macro_rules | `(tactic| pos_atom) => `(tactic| exact wgt_nonneg _ _)

def psi (c b : ℝ) (v : ℕ) : ℝ := 4 * b * wgt c v - 3 * ind (v ≠ 0)
theorem Ex_psi {f : Draw → ℕ} (s : Simple f) (c b) :
    Ex (fun d => psi c b (f d)) = 4 * b * Ex (fun d => wgt c (f d)) - 3 * Pr (f · ≠ 0) := by
  unfold psi; /-> ⊢ (Ex fun d => 4 * b * wgt c (f d) - 3 * ind (f d ≠ 0)) = … -/ rw [Ex_sub, Ex_mul_left, Ex_mul_left, Ex_ind]

def Fair (f : Draw → ℕ) (c : ℝ) (Z : ℕ) : Prop := Simple f ∧ ∀ b, Ex (fun d => psi c b (f d)) ≤ b ^ 4 * Z

theorem Fair.mono {f c Z Y} (h : Fair f c Z) (e : Z ≤ Y) : Fair f c Y := ⟨h.1, fun b => (h.2 b).trans (by gcongr)⟩

theorem Fair.le {f c Z} (h : Fair f c Z) : Ex (fun d => wgt c (f d)) ≤ √√Z := by
  have k := fun b => (Ex_psi h.1 c b).ge.trans (h.2 b)
  --> k : ∀ (b : ℝ), ((4 * b * Ex fun d => wgt c (f d)) - 3 * Pr fun x => f x ≠ 0) ≤ b ^ 4 * ↑Z
  generalize Ex _ = V at k ⊢
  --> V : ℝ;  k : ∀ (b : ℝ), (4 * b * V - 3 * Pr fun x => f x ≠ 0) ≤ b ^ 4 * ↑Z  ⊢ V ≤ √√↑Z
  refine Real.le_sqrt_of_sq_le (Real.le_sqrt_of_sq_le ?_)
  --> ⊢ (V ^ 2) ^ 2 ≤ ↑Z
  by_cases v : V = 0
  --> v : V = 0
  · simp [v]
  --> v : ¬V = 0
  have := k V⁻¹
  --> this : (4 * V⁻¹ * V - 3 * Pr fun x => f x ≠ 0) ≤ V⁻¹ ^ 4 * ↑Z
  field_simp at this
  --> this : (4 - 3 * Pr fun x => f x ≠ 0) ≤ ↑Z / V ^ 4
  rw [le_div_iff₀ (by positivity)] at this
  --> this : (4 - 3 * Pr fun x => f x ≠ 0) * V ^ 4 ≤ ↑Z
  nlinarith [Pr_le (f · ≠ 0), sq_nonneg (V ^ 2)]

theorem Fair.retry {f c Z} (h : Fair f c Z) {P : ℕ} (hP : 6625000000 ≤ P) :
    Fair (fun d => if f (part d 0) = 0 then f (part d 1) else f (part d 0) + P) (c + P) Z := by
  obtain ⟨s, h⟩ := h
  --> s : Simple f;  h : ∀ (b : ℝ), (Ex fun d => psi c b (f d)) ≤ b ^ 4 * ↑Z
  refine ⟨by simple, fun b => ?_⟩
  --> b : ℝ  ⊢ (Ex fun d => psi (c + ↑P) b (… d)) ≤ b ^ 4 * ↑Z
  obtain ⟨g, g0, g1, e⟩ : ∃ g : ℝ, 0 ≤ g ∧ g ≤ 0.681 ∧ ∀ v, psi (c + P) b v = psi c (b * g) v := by
    refine ⟨Real.exp (-(P / 2 ^ 34)), by pos, le_trans (b := Real.exp (-0.385)) (Real.exp_le_exp.2 ?_) ?_, fun v => ?_⟩
    --> ⊢ -(↑P / 2 ^ 34) ≤ -0.385
    · rify at hP; /-> hP : 6625000000 ≤ ↑P -/ linarith
    --> ⊢ Real.exp (-0.385) ≤ 0.681
    · rw [Real.exp_neg]
      --> ⊢ (Real.exp 0.385)⁻¹ ≤ 0.681
      exact inv_le_of_inv_le₀ (by norm_num) (le_trans (by norm_num [sum_range_succ]) (Real.sum_le_exp_of_nonneg (by norm_num) 4))
    --> v : ℕ  ⊢ psi (c + ↑P) b v = psi c (b * Real.exp (-(↑P / 2 ^ 34))) v
    · simp only [psi, wgt]; rw [← sub_sub, sub_div, sub_eq_add_neg (_ / _), Real.exp_add]; /-> ⊢ 4 * b * (ind (v ≠ 0) * (Real.exp ((↑v - c) / 2 ^ 34) * Real.exp (-(↑P / 2 ^ 34)))) - 3 * ind (v ≠ 0) = 4 * (b * Real.exp (-(↑P / 2 ^ 34))) * (ind (v ≠ 0) * Real.exp ((↑v - c) / 2 ^ 34)) - 3 * ind (v ≠ 0) -/ ring
  rw [Ex_bind 0 f fun a d => psi (c + P) b (if a = 0 then f (part d 1) else a + P),
    Ex_congr (g := fun e => psi c b (f e) + ind (f e = 0) * Ex fun d => psi c (b * g) (f d)), Ex_add, Ex_mul_right, Ex_ind]
  --> ⊢ ((Ex fun e => psi c b (f e)) + (Pr fun e => f e = 0) * Ex fun d => psi c (b * g) (f d)) ≤ b ^ 4 * ↑Z
  · have p0 := Pr_nonneg (f · = 0); have p1 := Pr_le (f · = 0)
    --> p0 : 0 ≤ Pr fun x => f x = 0;  p1 : (Pr fun x => f x = 0) ≤ 1
    generalize Pr _ = p at p0 p1 ⊢
    --> p : ℝ;  p0 : 0 ≤ p;  p1 : p ≤ 1
    --> ⊢ ((Ex fun e => psi c b (f e)) + p * Ex fun d => psi c (b * g) (f d)) ≤ b ^ 4 * ↑Z
    have k : (1 + g * p) ^ 4 ≤ (1 + p) ^ 3 := by
      grw [g1]; have (n : ℕ) := pow_le_pow_of_le_one p0 p1 n.le_succ
      --> this : ∀ (n : ℕ), p ^ n.succ ≤ p ^ n  ⊢ (1 + 0.681 * p) ^ 4 ≤ (1 + p) ^ 3
      linarith [this 1, this 2, this 3, pow_nonneg p0 4]
    calc _ = (1 + p) * Ex fun d => psi c (b * (1 + g * p) / (1 + p)) (f d) := by simp only [Ex_psi s]; field_simp; /-> ⊢ ((4 * b * Ex fun d => wgt c (f d)) - 3 * Pr fun x => f x ≠ 0) + p * ((4 * b * Ex fun d => wgt c (f d)) * g - 3 * Pr fun x => f x ≠ 0) = (4 * b * Ex fun d => wgt c (f d)) * (1 + p * g) - (3 * Pr fun x => f x ≠ 0) * (1 + p) -/ ring
      _ ≤ _ := by grw [h, div_pow, mul_pow, k]; apply le_of_eq; /-> ⊢ (1 + p) * (b ^ 4 * (1 + p) ^ 3 / (1 + p) ^ 4 * ↑Z) = b ^ 4 * ↑Z -/ field_simp
  --> ⊢ ∀ (d : Draw), (Ex fun d_1 => psi (c + ↑P) b (if f d = 0 then f (part d_1 1) else f d + P)) = psi c b (f d) + ind (f d = 0) * Ex fun d => psi c (b * g) (f d)
  · intro d
    --> d : Draw
    by_cases a : f d = 0
    --> a : f d = 0
    · simp only [a, e, if_true]; rw [Ex_part fun d => psi c (b * g) (f d)]; /-> ⊢ (Ex fun d => psi c (b * g) (f d)) = psi c b 0 + ind True * Ex fun d => psi c (b * g) (f d) -/ simp [psi, wgt]
    --> a : ¬f d = 0
    · simp [a, psi, wgt]

theorem Fair.step {κ : Type} [Fintype κ] {R : Draw → ℝ} {G : ℝ → Draw → ℕ} {c} (k : ℝ → κ) (Z : κ → ℕ) (ok : κ → Prop)
    (s : Simple R) (hG : ∀ x, Fair (G x) c (Z (k x)))
    (h : ∀ d, 0 ≤ R d → ok (k (R d)) ∧ Pr (fun e => 0 ≤ R e ∧ k (R e) = k (R d)) ≤ Real.exp (-(F (R d) / 2 ^ 32))) :
    Fair (fun d => (fun x d => (fun v => if v = 0 then 0 else v + F x) (if x < 0 then 0 else G x (part d 1))) (R (part d 0)) d)
      c (∑ a with ok a, Z a) := by
  have sG := fun x => (hG x).1
  --> sG : ∀ (x : ℝ), Simple (G x)
  let g (x : ℝ) (d) := (fun v => if v = 0 then 0 else v + F x) (if x < 0 then 0 else G x d)
  have sg (x) : Simple (g x) := by unfold g; /-> ⊢ Simple fun d => (fun v => if v = 0 then 0 else v + F x) (if x < 0 then 0 else G x d) -/ simple
  refine ⟨(s.sub1 0).bind (fun x d => g x (part d 1)) (by simple), fun b => ?_⟩
  --> b : ℝ  ⊢ (Ex fun d => psi c b (… d)) ≤ b ^ 4 * ↑(∑ a with ok a, Z a)
  refine (Ex_bind 0 R fun x d => psi c b (g x (part d 1))).trans_le ?_
  --> ⊢ (Ex fun e => Ex fun d => psi c b (g (R e) (part d 1))) ≤ b ^ 4 * ↑(∑ a with ok a, Z a)
  rw [Nat.cast_sum, mul_sum, sum_filter]
  --> ⊢ (Ex fun e => Ex fun d => psi c b (g (R e) (part d 1))) ≤ ∑ a, if ok a then b ^ 4 * ↑(Z a) else 0
  refine (Ex_mono (fun d => ?_) (s.map fun x => Ex fun d => psi c b (g x (part d 1)))).trans (Ex_key (k := fun d => k (R d))
    (g := (0 ≤ R ·)) (w := fun d => (b * Real.exp (F (R d) / 2 ^ 34)) ^ 4 * Z (k (R d))) _ (fun _ => by positivity) fun d hd => ?_)
  --> d : Draw
  --> ⊢ (Ex fun d_1 => psi c b (g (R d) (part d_1 1))) ≤ ind (0 ≤ R d) * ((b * Real.exp (↑(F (R d)) / 2 ^ 34)) ^ 4 * ↑(Z (k (R d))))
  · generalize R d = x
    --> x : ℝ
    --> ⊢ (Ex fun d => psi c b (g x (part d 1))) ≤ ind (0 ≤ x) * ((b * Real.exp (↑(F x) / 2 ^ 34)) ^ 4 * ↑(Z (k x)))
    rcases lt_or_ge x 0 with a | a
    --> a : x < 0
    · simp [g, a, a.not_ge, psi, wgt]
    --> a : 0 ≤ x
    rw [eq_true a, ind_true, one_mul, Ex_part fun d => psi c b (g x d)]
    --> ⊢ (Ex fun d => psi c b (g x d)) ≤ (b * Real.exp (↑(F x) / 2 ^ 34)) ^ 4 * ↑(Z (k x))
    refine (Ex_congr fun d => ?_).trans_le ((hG x).2 _)
    --> ⊢ psi c b (g x d) = psi c (b * Real.exp (↑(F x) / 2 ^ 34)) (G x d)
    by_cases v : G x d = 0 <;> simp [g, a.not_gt, v, psi, wgt, mul_assoc, ← Real.exp_add]
    --> v : ¬G x d = 0
    --> ⊢ (↑(G x d) + ↑(F x) - c) / 2 ^ 34 = ↑(F x) / 2 ^ 34 + (↑(G x d) - c) / 2 ^ 34 ∨ b = 0
    left; /-> ⊢ (↑(G x d) + ↑(F x) - c) / 2 ^ 34 = ↑(F x) / 2 ^ 34 + (↑(G x d) - c) / 2 ^ 34 -/ ring
  --> d : Draw;  hd : 0 ≤ R d
  --> ⊢ ((b * Real.exp (↑(F (R d)) / 2 ^ 34)) ^ 4 * ↑(Z (k (R d))) * Pr fun e => 0 ≤ R e ∧ k (R e) = k (R d)) ≤ if ok (k (R d)) then b ^ 4 * ↑(Z (k (R d))) else 0
  · grw [(h d hd).2, if_pos (h d hd).1, mul_right_comm, mul_pow, mul_assoc (b ^ 4), ← Real.exp_nat_mul, ← Real.exp_add]
    --> ⊢ b ^ 4 * Real.exp (↑4 * (↑(F (R d)) / 2 ^ 34) + -(↑(F (R d)) / 2 ^ 32)) * ↑(Z (k (R d))) ≤ b ^ 4 * ↑(Z (k (R d)))
    ring_nf; /-> ⊢ b ^ 4 * Real.exp 0 * ↑(Z (k (R d))) ≤ b ^ 4 * ↑(Z (k (R d))) -/ simp

theorem two_eq (x) {i} (h : i < 30) : two x i = dig x i := by
  change _ = D x i; rw [D, Nat.div_eq_of_lt h, Nat.mod_eq_of_lt h]
  --> ⊢ two x i = dg (F (nxt^[0 + 1] x)) i
  exact congrArg (fun c => dg (F ((x - F x) * c)) i) (by norm_num)

theorem fill_fair (hl : Logs) (lev t1 t2 b1 b0 l1 l2 r1 r0) : Fair (fill lev 0 t1 t2 b1 b0 l1 l2 r1 r0) (1 + (lev * 6625631969 : ℕ))
    (ZZ (lev / 2) ((lev + 1) / 2) (dig t1) (dig t2) (dig b1) (dig b0) (dig l1) (dig l2) (dig r1) (dig r0)) := by
  induction lev generalizing t1 t2 b1 b0 l1 l2 r1 r0 with
  | zero =>
    --> ⊢ Fair (fill 0 0 t1 t2 b1 b0 l1 l2 r1 r0) (1 + ↑(0 * 6625631969)) (ZZ (0 / 2) ((0 + 1) / 2) (dig t1) (dig t2) (dig b1) (dig b0) (dig l1) (dig l2) (dig r1) (dig r0))
    rw [funext (fill.eq_def 0 _ _ _ _ _ _ _ _ _)]
    simp (disch := omega) only [lt_irrefl, if_false, false_or, two_eq, Fin.val_inj]
    --> ⊢ Fair (fun x => if dig t1 0 = dig b1 0 ∧ dig t1 1 = dig b1 1 ∧ dig t2 0 = dig b0 0 ∧ dig t2 1 = dig b0 1 ∧ dig l1 0 = dig b0 1 ∧ dig l1 1 = dig b1 1 ∧ dig l2 0 = dig b0 0 ∧ dig l2 1 = dig b1 0 ∧ dig r1 0 = dig b0 1 ∧ dig r1 1 = dig b1 1 ∧ dig r0 0 = dig b0 0 ∧ dig r0 1 = dig b1 0 then 1 else 0) (1 + ↑(0 * 6625631969)) …
    refine ⟨.const _, fun b => ?_⟩
    --> b : ℝ  ⊢ (Ex fun d => psi (1 + ↑(0 * 6625631969)) b (… d)) ≤ b ^ 4 * ↑…
    split_ifs with h
    --> h : dig t1 0 = dig b1 0 ∧ dig t1 1 = dig b1 1 ∧ dig t2 0 = dig b0 0 ∧ dig t2 1 = dig b0 1 ∧ dig l1 0 = dig b0 1 ∧ dig l1 1 = dig b1 1 ∧ dig l2 0 = dig b0 0 ∧ dig l2 1 = dig b1 0 ∧ dig r1 0 = dig b0 1 ∧ dig r1 1 = dig b1 1 ∧ dig r0 0 = dig b0 0 ∧ dig r0 1 = dig b1 0
    --> ⊢ (Ex fun d => psi (1 + ↑(0 * 6625631969)) b ((fun x => 1) d)) ≤ …
    · have : 1 ≤ ZZ 0 0 (dig t1) (dig t2) (dig b1) (dig b0) (dig l1) (dig l2) (dig r1) (dig r0) := by
        refine le_confs {()} (fun _ i j => if j = 0 then dig b0 i else dig b1 i) (fun _ _ => ⟨?_, ?_, ?_⟩) (by simp)
        --> x✝¹ : Unit;  x✝ : x✝¹ ∈ {()}  ⊢ Valid (0 + 2) (0 + 2) fun i j => if j = 0 then dig b0 i else dig b1 i
        · constructor <;> omega
        --> x✝¹ : Unit;  x✝ : x✝¹ ∈ {()}
        --> ⊢ Fits 0 0 (dig t1) (dig t2) (dig b1) (dig b0) fun i j => if j = 0 then dig b0 i else dig b1 i
        all_goals intro i hi; interval_cases i <;> simp [h]
      grw [← this]; simp [psi, wgt]; /-> ⊢ 4 * b ≤ b ^ 4 + 3 -/ nlinarith [sq_nonneg (b ^ 2 - 1), sq_nonneg (b - 1)]
    --> h : ¬(dig t1 0 = dig b1 0 ∧ dig t1 1 = dig b1 1 ∧ dig t2 0 = dig b0 0 ∧ dig t2 1 = dig b0 1 ∧ dig l1 0 = dig b0 1 ∧ dig l1 1 = dig b1 1 ∧ dig l2 0 = dig b0 0 ∧ dig l2 1 = dig b1 0 ∧ dig r1 0 = dig b0 1 ∧ dig r1 1 = dig b1 1 ∧ dig r0 0 = dig b0 0 ∧ dig r0 1 = dig b1 0)
    --> ⊢ (Ex fun d => psi (1 + ↑(0 * 6625631969)) b ((fun x => 0) d)) ≤ …
    · simp [psi, wgt]; /-> ⊢ 0 ≤ b ^ 4 * ↑(ZZ 0 0 (dig t1) (dig t2) (dig b1) (dig b0) (dig l1) (dig l2) (dig r1) (dig r0)) -/ positivity
  | succ n ih =>
    --> n : ℕ
    --> ih : ∀ (t1 t2 b1 b0 l1 l2 r1 r0 : ℝ), Fair (fill n 0 t1 t2 b1 b0 l1 l2 r1 r0) (1 + ↑(n * 6625631969)) (ZZ (n / 2) ((n + 1) / 2) (dig t1) (dig t2) (dig b1) (dig b0) (dig l1) (dig l2) (dig r1) (dig r0))
    --> ⊢ Fair (fill (n + 1) 0 t1 t2 b1 b0 l1 l2 r1 r0) (1 + ↑((n + 1) * 6625631969)) (ZZ ((n + 1) / 2) ((n + 1 + 1) / 2) (dig t1) (dig t2) (dig b1) (dig b0) (dig l1) (dig l2) (dig r1) (dig r0))
    rw [funext (fill.eq_def _ _ _ _ _ _ _ _ _ _), Nat.succ_mul, Nat.cast_add, ← add_assoc (1 : ℝ), show (n + 1 + 1) / 2 = n / 2 + 1 by omega]
    simp only [n.succ_pos, if_true, n.succ_ne_zero, false_or]
    generalize (n + 1) / 2 = w, n / 2 = h at *
    --> w h : ℕ
    --> ih : ∀ (t1 t2 b1 b0 l1 l2 r1 r0 : ℝ), Fair (fill n 0 t1 t2 b1 b0 l1 l2 r1 r0) (1 + ↑(n * 6625631969)) (ZZ h w (dig t1) (dig t2) (dig b1) (dig b0) (dig l1) (dig l2) (dig r1) (dig r0))
    --> ⊢ (long)
    obtain ⟨T, hT, s⟩ := row_spec (w + 2) (h + 3) 1 t1 t2 b1 b0 l1 l2 r1 r0
    --> T : Draw → ℕ → ℕ;  hT : Tape T
    --> s : ∀ (off : ℕ), Simple (row (w + 2) (h + 3) 1 off t1 t2 b1 b0 l1 l2 r1 r0) ∧ ∀ (d : Draw) (x : ℝ), row (w + 2) (h + 3) 1 off t1 t2 b1 b0 l1 l2 r1 r0 d = x → 1 ≠ 1 ∨ 0 ≤ x → F x ≤ lpOf (T d) ((w + 2) * min 1 2) ∧ (∀ i < w + 2, D x i = T d (120 * ((1 * i + off) % ((w + 2) * min 1 2)) + 2399)) ∧ (1 = 1 → off = 0 → Ok (w + 2) (h + 3 - 1) (dig t1) (dig t2) (dig x) (dig l1) (dig l2) (dig r1) (dig r0))
    --> ⊢ (long)
    refine ((Fair.step (G := fun x => fill n 0 l1 l2 r1 r0 t2 x b1 b0) (key _) _ _ (s 0).1
      (fun x => (ih ..).mono (ZZ_flip fun i hi => (extd_key hi).symm)) fun d hd => ?_).mono (ZZ_step ..)).retry (by norm_num)
    --> d : Draw;  hd : 0 ≤ row (w + 2) (h + 3) 1 0 t1 t2 b1 b0 l1 l2 r1 r0 d  ⊢ (long)
    obtain ⟨h1, h2, h3⟩ := (s 0).2 d _ rfl (.inr hd)
    --> h1 : F (row (w + 2) (h + 3) 1 0 t1 t2 b1 b0 l1 l2 r1 r0 d) ≤ lpOf (T d) ((w + 2) * min 1 2)
    --> h2 : ∀ i < w + 2, D (row (w + 2) (h + 3) 1 0 t1 t2 b1 b0 l1 l2 r1 r0 d) i = T d (120 * ((1 * i + 0) % ((w + 2) * min 1 2)) + 2399)
    --> h3 : 1 = 1 → 0 = 0 → Ok (w + 2) (h + 3 - 1) (dig t1) (dig t2) (dig (row (w + 2) (h + 3) 1 0 t1 t2 b1 b0 l1 l2 r1 r0 d)) (dig l1) (dig l2) (dig r1) (dig r0)
    --> ⊢ (long)
    obtain ⟨o1, o2, o3⟩ := h3 rfl rfl
    --> o1 : ∀ i < w + 2, N3 (dig t1 i) (dig t2 i) (dig (row (w + 2) (h + 3) 1 0 t1 t2 b1 b0 l1 l2 r1 r0 d) i)
    --> o2 : ∀ (i : ℕ), i + 2 < w + 2 → N3 (dig t1 i) (dig t1 (i + 1)) (dig t1 (i + 2)) ∧ N3 (dig t1 i) (dig t2 (i + 1)) (dig (row (w + 2) (h + 3) 1 0 t1 t2 b1 b0 l1 l2 r1 r0 d) (i + 2)) ∧ N3 (dig t1 (i + 2)) (dig t2 (i + 1)) (dig (row (w + 2) (h + 3) 1 0 t1 t2 b1 b0 l1 l2 r1 r0 d) i)
    --> o3 : dig t1 0 = dig r0 (h + 3 - 1) ∧ dig t1 1 = dig r1 (h + 3 - 1) ∧ dig t1 (w + 2 - 2) = dig l2 (h + 3 - 1) ∧ dig t1 (w + 2 - 1) = dig l1 (h + 3 - 1)
    --> ⊢ (long)
    refine ⟨⟨fun i hi => ?_, fun i hi => ?_, o3⟩, ?_⟩
    --> i : ℕ;  hi : i < w + 2
    --> ⊢ N3 (dig t1 i) (dig t2 i) (extd (key (w + 2) (row (w + 2) (h + 3) 1 0 t1 t2 b1 b0 l1 l2 r1 r0 d)) i)
    · rw [extd_key hi]; /-> ⊢ N3 (dig t1 i) (dig t2 i) (dig (row (w + 2) (h + 3) 1 0 t1 t2 b1 b0 l1 l2 r1 r0 d) i) -/ exact o1 i hi
    --> i : ℕ;  hi : i + 2 < w + 2
    --> ⊢ N3 (dig t1 i) (dig t1 (i + 1)) (dig t1 (i + 2)) ∧ N3 (dig t1 i) (dig t2 (i + 1)) (extd (key (w + 2) (row (w + 2) (h + 3) 1 0 t1 t2 b1 b0 l1 l2 r1 r0 d)) (i + 2)) ∧ N3 (dig t1 (i + 2)) (dig t2 (i + 1)) (extd (key (w + 2) (row (w + 2) (h + 3) 1 0 t1 t2 b1 b0 l1 l2 r1 r0 d)) i)
    · rw [extd_key hi, extd_key (by omega)]; /-> ⊢ … ∧ N3 (dig t1 i) (dig t2 (i + 1)) (dig … (i + 2)) ∧ N3 (dig t1 (i + 2)) (dig t2 (i + 1)) (dig … i) -/ exact o2 i hi
    --> ⊢ (Pr fun e => 0 ≤ row (w + 2) (h + 3) 1 0 t1 t2 b1 b0 l1 l2 r1 r0 e ∧ key (w + 2) (row (w + 2) (h + 3) 1 0 t1 t2 b1 b0 l1 l2 r1 r0 e) = key (w + 2) (row (w + 2) (h + 3) 1 0 t1 t2 b1 b0 l1 l2 r1 r0 d)) ≤ Real.exp (-(↑(F (row (w + 2) (h + 3) 1 0 t1 t2 b1 b0 l1 l2 r1 r0 d)) / 2 ^ 32))
    grw [h1, ← hT.prob hl]
    --> ⊢ … ≤ Pr fun e => ∀ k < (w + 2) * min 1 2, T e (120 * k + 2399) = T d (120 * k + 2399)
    refine Pr_mono fun e he i hi => ?_
    --> e : Draw
    --> he : 0 ≤ row (w + 2) (h + 3) 1 0 t1 t2 b1 b0 l1 l2 r1 r0 e ∧ key (w + 2) (row (w + 2) (h + 3) 1 0 t1 t2 b1 b0 l1 l2 r1 r0 e) = key (w + 2) (row (w + 2) (h + 3) 1 0 t1 t2 b1 b0 l1 l2 r1 r0 d)
    --> i : ℕ;  hi : i < (w + 2) * min 1 2  ⊢ T e (120 * i + 2399) = T d (120 * i + 2399)
    have hi : i < w + 2 := by simpa using hi
    simpa [key, dig, h2 i hi, ((s 0).2 e _ rfl (.inr he.1)).2.1 i hi, Nat.mod_eq_of_lt hi] using congrFun he.2 ⟨i, hi⟩

end
end

section -- Lo.Glue


/-! Tiles that can be filled with their opposite sides in either order can be glued without loss. -/
noncomputable section
open Finset Classical

variable {H V ι : Type} [Fintype H] [Fintype V] [Fintype ι]

def sf (p : H → ℝ) (M : H → H → ℝ) : ℝ := ∑ x, ∑ y, √(p x) * √(p y) * (√(M x y) * √(M y x))
def Prob (p : H → ℝ) : Prop := (∀ x, 0 ≤ p x) ∧ ∑ x, p x = 1

theorem sf_nonneg (p : H → ℝ) (M) : 0 ≤ sf p M := by unfold sf; /-> ⊢ 0 ≤ ∑ x, ∑ y, √(p x) * √(p y) * (√(M x y) * √(M y x)) -/ pos
macro_rules | `(tactic| pos_atom) => `(tactic| exact sf_nonneg _ _)

theorem sf_mono {p : H → ℝ} {M K} (h : ∀ x y, M x y ≤ K x y) : sf p M ≤ sf p K := by
  unfold sf; /-> ⊢ ∑ x, ∑ y, √(p x) * √(p y) * (√(M x y) * √(M y x)) ≤ ∑ x, ∑ y, √(p x) * √(p y) * (√(K x y) * √(K y x)) -/ gcongr <;> apply h

theorem sf_sum (p : H → ℝ) (M : ι → H → H → ℝ) (h : ∀ i x y, 0 ≤ M i x y) :
    ∑ i, sf p (M i) ≤ sf p fun x y => ∑ i, M i x y := by
  unfold sf
  --> ⊢ ∑ i, ∑ x, ∑ y, √(p x) * √(p y) * (√(M i x y) * √(M i y x)) ≤ ∑ x, ∑ y, √(p x) * √(p y) * (√((fun x y => ∑ i, M i x y) x y) * √((fun x y => ∑ i, M i x y) y x))
  rw [sum_comm]; gcongr with x
  --> x : H;  a✝ : x ∈ univ  ⊢ ∑ x_1, ∑ y, √(p x) * √(p y) * (√(M x_1 x y) * √(M x_1 y x)) ≤ …
  rw [sum_comm]; gcongr with y
  --> y : H;  a✝ : y ∈ univ  ⊢ ∑ x_1, … ≤ …
  rw [← mul_sum]; gcongr
  --> ⊢ ∑ i, √(M i x y) * √(M i y x) ≤ √((fun x y => ∑ i, M i x y) x y) * √((fun x y => ∑ i, M i x y) y x)
  apply Real.sum_sqrt_mul_sqrt_le <;> pos

theorem sf_prod (p : H → ℝ) (M K : H → H → ℝ) (hp : ∀ x, 0 ≤ p x) (h : ∀ x y, 0 ≤ M x y) :
    sf p M * sf p K = sf (fun x : H × H => p x.1 * p x.2) fun x y => M x.1 y.1 * K x.2 y.2 := by
  simp only [sf, sum_mul_sum, Fintype.sum_prod_type, Real.sqrt_mul (hp _), Real.sqrt_mul (h _ _)]
  --> ⊢ ∑ x, ∑ x_1, ∑ i, ∑ j, √(p x) * √(p i) * (√(M x i) * √(M i x)) * (√(p x_1) * √(p j) * (√(K x_1 j) * √(K j x_1))) = ∑ x, ∑ x_1, ∑ x_2, ∑ x_3, √(p x) * √(p x_1) * (√(p x_2) * √(p x_3)) * (√(M x x_2) * √(K x_1 x_3) * (√(M x_2 x) * √(K x_3 x_1)))
  congr! 4; /-> x✝³ : H;  a✝³ : x✝³ ∈ univ;  x✝² : H;  a✝² : x✝² ∈ univ;  x✝¹ : H;  a✝¹ : x✝¹ ∈ univ;  x✝ : H;  a✝ : x✝ ∈ univ  ⊢ √(p x✝³) * √(p x✝¹) * (√(M x✝³ x✝¹) * √(M x✝¹ x✝³)) * (√(p x✝²) * √(p x✝) * (√(K x✝² x✝) * √(K x✝ x✝²))) = √(p x✝³) * √(p x✝²) * (√(p x✝¹) * √(p x✝)) * (√(M x✝³ x✝¹) * √(K x✝² x✝) * (√(M x✝¹ x✝³) * √(K x✝ x✝²))) -/ ring

theorem sf_sq {p : H → ℝ} (hp : Prob p) (M : H → H → ℝ) (h : ∀ x y, 0 ≤ M x y) :
    sf p M ^ 2 ≤ sf p fun x y => ∑ m, M x m * M m y := by
  refine le_trans ?_ (sf_sum _ _ (by pos))
  --> ⊢ sf p M ^ 2 ≤ ∑ i, sf p fun x y => M x i * M i y
  convert sum_mul_sq_le_sq_mul_sq univ (fun m => √(p m)) fun m => ∑ y, √(p y) * (√(M m y) * √(M y m)) using 1
  --> ⊢ sf p M ^ 2 = (∑ i, √(p i) * ∑ y, √(p y) * (√(M i y) * √(M y i))) ^ 2
  · simp only [sf, mul_sum, mul_assoc]
  --> ⊢ (∑ i, sf p fun x y => M x i * M i y) = (∑ i, √(p i) ^ 2) * ∑ i, (∑ y, √(p y) * (√(M i y) * √(M y i))) ^ 2
  · simp only [Real.sq_sqrt (hp.1 _), hp.2, one_mul]
    --> ⊢ (∑ i, sf p fun x y => M x i * M i y) = ∑ i, (∑ y, √(p y) * (√(M i y) * √(M y i))) ^ 2
    simp only [sf, sq, sum_mul_sum, Real.sqrt_mul (h _ _)]
    --> ⊢ ∑ i, ∑ x, ∑ x_1, √(p x) * √(p x_1) * (√(M x i) * √(M i x_1) * (√(M x_1 i) * √(M i x))) = ∑ x, ∑ i, ∑ j, √(p i) * (√(M x i) * √(M i x)) * (√(p j) * (√(M x j) * √(M j x)))
    congr! 3; /-> x✝² : H;  a✝² : x✝² ∈ univ;  x✝¹ : H;  a✝¹ : x✝¹ ∈ univ;  x✝ : H;  a✝ : x✝ ∈ univ  ⊢ √(p x✝¹) * √(p x✝) * (√(M x✝¹ x✝²) * √(M x✝² x✝) * (√(M x✝ x✝²) * √(M x✝² x✝¹))) = √(p x✝¹) * (√(M x✝² x✝¹) * √(M x✝¹ x✝²)) * (√(p x✝) * (√(M x✝² x✝) * √(M x✝ x✝²))) -/ ring

theorem sf_le {p : H → ℝ} (hp : Prob p) (M : H → H → ℝ) (h : ∀ x y, 0 ≤ M x y) : sf p M ≤ ∑ x, ∑ y, M x y := by
  have (x : H) : √(p x) ≤ 1 := Real.sqrt_le_one.2 (hp.2 ▸ single_le_sum (fun x _ => hp.1 x) (mem_univ x))
  calc _ ≤ ∑ x, ∑ y, 1 * 1 * ((M x y + M y x) / 2) := by
        unfold sf; gcongr ∑ x, ∑ y, ?_ * ?_ * ?_ with x _ y <;> try apply this
        --> x : H;  a✝¹ : x ∈ univ;  y : H;  a✝ : y ∈ univ  ⊢ √(M x y) * √(M y x) ≤ (M x y + M y x) / 2
        nlinarith [sq_nonneg (√(M x y) - √(M y x)), Real.sq_sqrt (h x y), Real.sq_sqrt (h y x)]
    _ = _ := by simp only [one_mul, ← sum_div, sum_add_distrib]; rw [sum_comm (f := M)]; /-> ⊢ (∑ y, ∑ x, M x y + ∑ x, ∑ x_1, M x_1 x) / 2 = ∑ y, ∑ x, M x y -/ ring

structure Sys (H V : Type) where
  τ : Type
  ok : Finset τ
  c : τ → Grid
  (n s : τ → H) (w e : τ → V)

namespace Sys

def Z (T : Sys H V) (N S : H) (W E : V) : ℝ :=
  ∑ t ∈ T.ok, ind (T.n t = N) * ind (T.s t = S) * ind (T.w t = W) * ind (T.e t = E)
theorem Z_nonneg (T : Sys H V) (N S W E) : 0 ≤ T.Z N S W E := by unfold Z; /-> ⊢ 0 ≤ ∑ t ∈ T.ok, ind (T.n t = N) * ind (T.s t = S) * ind (T.w t = W) * ind (T.e t = E) -/ pos
macro_rules | `(tactic| pos_atom) => `(tactic| exact Z_nonneg ..)

def Q (T : Sys H V) (p : H → ℝ) (q : V → ℝ) : ℝ := sf q fun W E => sf p fun N S => T.Z N S W E

structure Good (T : Sys H V) (a b : ℕ) (both : Prop) : Prop where
  valid : ∀ t ∈ T.ok, Valid (a + 2) (b + 2) (T.c t)
  inj : ∀ t ∈ T.ok, ∀ u ∈ T.ok, Agree (a + 2) (b + 2) (T.c t) (T.c u) → t = u
  hor : ∀ t ∈ T.ok, ∀ u ∈ T.ok, T.w t = T.e u → ∀ i j, a ≤ i → i < a + 2 → j < b + 2 → T.c t i j = T.c u (i - a) j
  ver : both → ∀ t ∈ T.ok, ∀ u ∈ T.ok, T.n t = T.s u → ∀ i j, b ≤ j → i < a + 2 → j < b + 2 → T.c t i j = T.c u i (j - b)

abbrev dbl (T : Sys H V) (a : ℕ) : Sys (H × H) V :=
  ⟨T.τ × T.τ, {p ∈ T.ok ×ˢ T.ok | T.w p.2 = T.e p.1}, fun p i j => if i < a then T.c p.2 i j else T.c p.1 (i - a) j,
    fun p => (T.n p.1, T.n p.2), fun p => (T.s p.1, T.s p.2), fun p => T.w p.1, fun p => T.e p.2⟩

theorem Good.dbl {T : Sys H V} {a b P} (g : T.Good a b P) : (T.dbl a).Good (a * 2) b P := by
  have m {t} (h : t ∈ (T.dbl a).ok) : t.1 ∈ T.ok ∧ t.2 ∈ T.ok ∧ T.w t.2 = T.e t.1 := by simpa [and_assoc] using h
  have l {t} (h : t ∈ (T.dbl a).ok) (i j) (hi : i < a + 2) (hj : j < b + 2) : (T.dbl a).c t i j = T.c t.2 i j :=
    ite_eq_left_iff.2 fun k => (g.hor _ (m h).2.1 _ (m h).1 (m h).2.2 i j (by omega) hi hj).symm
  have r (t i j) (hi : a ≤ i) : (T.dbl a).c t i j = T.c t.1 (i - a) j := if_neg (by omega)
  constructor
  --> ⊢ ∀ t ∈ (T.dbl a).ok, Valid (a * 2 + 2) (b + 2) ((T.dbl a).c t)
  · intro t h
    --> t : (T.dbl a).τ;  h : t ∈ (T.dbl a).ok
    obtain ⟨_, _, _, _⟩ := g.valid _ (m h).1
    --> hor✝ : ∀ (i j : ℕ), i + 2 < a + 2 → j < b + 2 → N3 (T.c t.1 i j) (T.c t.1 (i + 1) j) (T.c t.1 (i + 2) j)
    --> ver✝ : ∀ (i j : ℕ), i < a + 2 → j + 2 < b + 2 → N3 (T.c t.1 i j) (T.c t.1 i (j + 1)) (T.c t.1 i (j + 2))
    --> dia✝ : ∀ (i j : ℕ), i + 2 < a + 2 → j + 2 < b + 2 → N3 (T.c t.1 i j) (T.c t.1 (i + 1) (j + 1)) (T.c t.1 (i + 2) (j + 2))
    --> ant✝ : ∀ (i j : ℕ), i + 2 < a + 2 → j + 2 < b + 2 → N3 (T.c t.1 i (j + 2)) (T.c t.1 (i + 1) (j + 1)) (T.c t.1 (i + 2) j)
    obtain ⟨_, _, _, _⟩ := g.valid _ (m h).2.1
    --> hor✝ : ∀ (i j : ℕ), i + 2 < a + 2 → j < b + 2 → N3 (T.c t.2 i j) (T.c t.2 (i + 1) j) (T.c t.2 (i + 2) j)
    --> ver✝ : ∀ (i j : ℕ), i < a + 2 → j + 2 < b + 2 → N3 (T.c t.2 i j) (T.c t.2 i (j + 1)) (T.c t.2 i (j + 2))
    --> dia✝ : ∀ (i j : ℕ), i + 2 < a + 2 → j + 2 < b + 2 → N3 (T.c t.2 i j) (T.c t.2 (i + 1) (j + 1)) (T.c t.2 (i + 2) (j + 2))
    --> ant✝ : ∀ (i j : ℕ), i + 2 < a + 2 → j + 2 < b + 2 → N3 (T.c t.2 i (j + 2)) (T.c t.2 (i + 1) (j + 1)) (T.c t.2 (i + 2) j)
    generalize (T.dbl a).c = C at l r
    --> C : (T.dbl a).τ → Grid
    --> l : ∀ {t : (T.dbl a).τ}, t ∈ (T.dbl a).ok → ∀ (i j : ℕ), i < a + 2 → j < b + 2 → C t i j = T.c t.2 i j
    --> r : ∀ (t : (T.dbl a).τ) (i j : ℕ), a ≤ i → C t i j = T.c t.1 (i - a) j
    --> ⊢ Valid (a * 2 + 2) (b + 2) (C t)
    constructor <;> intro i j hi hj <;> rcases lt_or_ge i a with k | k <;>
      (first | simp (disch := omega) only [r, Nat.sub_add_comm k] | simp (disch := omega) only [l h]) <;>
      (with_reducible apply_assumption -exfalso) <;> omega
  --> ⊢ ∀ t ∈ (T.dbl a).ok, ∀ u ∈ (T.dbl a).ok, Agree (a * 2 + 2) (b + 2) ((T.dbl a).c t) ((T.dbl a).c u) → t = u
  · intro t ht u hu e
    --> t : (T.dbl a).τ;  ht : t ∈ (T.dbl a).ok;  u : (T.dbl a).τ;  hu : u ∈ (T.dbl a).ok
    --> e : Agree (a * 2 + 2) (b + 2) ((T.dbl a).c t) ((T.dbl a).c u)
    refine Prod.ext (g.inj _ (m ht).1 _ (m hu).1 fun i j hi hj => ?_) (g.inj _ (m ht).2.1 _ (m hu).2.1 fun i j hi hj => ?_)
    --> i j : ℕ;  hi : i < a + 2;  hj : j < b + 2  ⊢ T.c t.1 i j = T.c u.1 i j
    · simpa using e (a + i) j (by omega) hj
    --> i j : ℕ;  hi : i < a + 2;  hj : j < b + 2  ⊢ T.c t.2 i j = T.c u.2 i j
    · rw [← l ht i j hi hj, ← l hu i j hi hj, e i j (by omega) hj]
  --> ⊢ ∀ t ∈ (T.dbl a).ok, ∀ u ∈ (T.dbl a).ok, (T.dbl a).w t = (T.dbl a).e u → ∀ (i j : ℕ), a * 2 ≤ i → i < a * 2 + 2 → j < b + 2 → (T.dbl a).c t i j = (T.dbl a).c u (i - a * 2) j
  · intro t ht u hu e i j h1 h2 h3
    --> t : (T.dbl a).τ;  ht : t ∈ (T.dbl a).ok;  u : (T.dbl a).τ;  hu : u ∈ (T.dbl a).ok
    --> e : (T.dbl a).w t = (T.dbl a).e u;  i j : ℕ;  h1 : a * 2 ≤ i;  h2 : i < a * 2 + 2;  h3 : j < b + 2
    rw [r t _ _ (by omega), l hu, g.hor _ (m ht).1 _ (m hu).2.1 e] <;> first | omega | (congr 1; omega)
  --> ⊢ P → ∀ t ∈ (T.dbl a).ok, ∀ u ∈ (T.dbl a).ok, (T.dbl a).n t = (T.dbl a).s u → ∀ (i j : ℕ), b ≤ j → i < a * 2 + 2 → j < b + 2 → (T.dbl a).c t i j = (T.dbl a).c u i (j - b)
  · intro p t ht u hu e i j h1 h2 h3
    --> p : P;  t : (T.dbl a).τ;  ht : t ∈ (T.dbl a).ok;  u : (T.dbl a).τ;  hu : u ∈ (T.dbl a).ok
    --> e : (T.dbl a).n t = (T.dbl a).s u;  i j : ℕ;  h1 : b ≤ j;  h2 : i < a * 2 + 2;  h3 : j < b + 2
    dsimp only; split_ifs
    --> h✝ : i < a  ⊢ T.c t.2 i j = T.c u.2 i (j - b)
    · apply g.ver p _ (m ht).2.1 _ (m hu).2.1 (congrArg Prod.snd e) <;> omega
    --> h✝ : ¬i < a  ⊢ T.c t.1 (i - a) j = T.c u.1 (i - a) (j - b)
    · apply g.ver p _ (m ht).1 _ (m hu).1 (congrArg Prod.fst e) <;> omega

theorem sum_ind (x : V) (f : V → ℝ) : ∑ m, ind (x = m) * f m = f x := by simp [ind]

theorem Z_dbl (T : Sys H V) (a N S W E) : (T.dbl a).Z N S W E = ∑ m, T.Z N.1 S.1 W m * T.Z N.2 S.2 m E := by
  simp only [Z, sum_mul_sum, sum_filter, sum_product, sum_comm (s := (univ : Finset V)), Prod.ext_iff, ind_and]
  --> ⊢ (∑ x ∈ T.ok, ∑ x_1 ∈ T.ok, if T.w x_1 = T.e x then ind (T.n x = N.1) * ind (T.n x_1 = N.2) * (ind (T.s x = S.1) * ind (T.s x_1 = S.2)) * ind (T.w x = W) * ind (T.e x_1 = E) else 0) = ∑ x ∈ T.ok, ∑ y ∈ T.ok, ∑ x_1, ind (T.n x = N.1) * ind (T.s x = S.1) * ind (T.w x = W) * ind (T.e x = x_1) * (ind (T.n y = N.2) * ind (T.s y = S.2) * ind (T.w y = x_1) * ind (T.e y = E))
  congr! 2 with t _ u
  --> t : T.τ;  a✝¹ : t ∈ T.ok;  u : T.τ;  a✝ : u ∈ T.ok
  --> ⊢ (if T.w u = T.e t then ind (T.n t = N.1) * ind (T.n u = N.2) * (ind (T.s t = S.1) * ind (T.s u = S.2)) * ind (T.w t = W) * ind (T.e u = E) else 0) = ∑ x, ind (T.n t = N.1) * ind (T.s t = S.1) * ind (T.w t = W) * ind (T.e t = x) * (ind (T.n u = N.2) * ind (T.s u = S.2) * ind (T.w u = x) * ind (T.e u = E))
  rw [← boole_mul, ← ind, ← sum_ind (T.e t) fun m => ind (T.w u = m), sum_mul]
  --> ⊢ ∑ i, ind (T.e t = i) * ind (T.w u = i) * (… * ind (T.e u = E)) = …
  congr! 1; /-> a✝ : x✝ ∈ univ  ⊢ ind (T.e t = x✝) * ind (T.w u = x✝) * … = … * ind (T.e t = x✝) * (… * ind (T.w u = x✝) * ind (T.e u = E)) -/ ring

theorem Q_dbl (T : Sys H V) (a) {p q} (hp : Prob p) (hq : Prob q) :
    T.Q p q ^ 2 ≤ (T.dbl a).Q (fun x => p x.1 * p x.2) q := by
  refine (sf_sq hq _ (by pos)).trans (sf_mono fun W E => ?_)
  --> W E : V
  --> ⊢ (∑ m, (sf p fun N S => T.Z N S W m) * sf p fun N S => T.Z N S m E) ≤ sf (fun x => p x.1 * p x.2) fun N S => (T.dbl a).Z N S W E
  simp only [Z_dbl]
  --> ⊢ … ≤ sf (fun x => p x.1 * p x.2) fun N S => ∑ m, T.Z N.1 S.1 W m * T.Z N.2 S.2 m E
  exact le_trans (sum_le_sum fun m _ => (sf_prod _ _ _ hp.1 (by pos)).le) (sf_sum _ _ (by pos))

theorem Good.pow {T : Sys H V} {a b P p q} (g : T.Good a b P) (hp : Prob p) (hq : Prob q) (m : ℕ) :
    ∃ (K : Type) (_ : Fintype K) (U : Sys K V) (r : K → ℝ), U.Good (a * 2 ^ m) b P ∧ Prob r ∧ T.Q p q ^ 2 ^ m ≤ U.Q r q := by
  induction m with
  --> ⊢ ∃ K x U r, U.Good (a * 2 ^ 0) b P ∧ Prob r ∧ T.Q p q ^ 2 ^ 0 ≤ U.Q r q
  | zero => exact ⟨H, _, T, p, by simpa, hp, by simp⟩
  | succ m ih =>
    --> ih : ∃ K x U r, U.Good (a * 2 ^ m) b P ∧ Prob r ∧ T.Q p q ^ 2 ^ m ≤ U.Q r q
    --> ⊢ ∃ K x U r, U.Good (a * 2 ^ (m + 1)) b P ∧ Prob r ∧ T.Q p q ^ 2 ^ (m + 1) ≤ U.Q r q
    obtain ⟨K, _, U, r, g, hr, h⟩ := ih
    --> K : Type;  w✝ : Fintype K;  U : Sys K V;  r : K → ℝ;  g : U.Good (a * 2 ^ m) b P;  hr : Prob r
    --> h : T.Q p q ^ 2 ^ m ≤ U.Q r q
    rw [pow_succ, ← mul_assoc, pow_mul]
    --> ⊢ ∃ K x U r, U.Good (a * 2 ^ m * 2) b P ∧ Prob r ∧ (T.Q p q ^ 2 ^ m) ^ 2 ≤ U.Q r q
    refine ⟨_, _, _, _, g.dbl, ⟨fun x => mul_nonneg (hr.1 _) (hr.1 _), ?_⟩, le_trans ?_ (U.Q_dbl _ hr hq)⟩
    --> ⊢ ∑ x, r x.1 * r x.2 = 1
    · simp [Fintype.sum_prod_type, ← mul_sum, hr.2]
    --> ⊢ (T.Q p q ^ 2 ^ m) ^ 2 ≤ U.Q r q ^ 2
    · gcongr; unfold Q; /-> ⊢ 0 ≤ (sf q fun W E => sf p fun N S => T.Z N S W E) ^ 2 ^ m -/ pos

abbrev flip (T : Sys H V) : Sys Unit H := ⟨T.τ, T.ok, fun t i j => T.c t j i, fun _ => (), fun _ => (), T.n, T.s⟩

theorem Q_flip (T : Sys H V) (p) {q} (hq : Prob q) : T.Q p q ≤ T.flip.Q 1 p := by
  refine (sf_le hq _ (by pos)).trans <| (sum_le_sum fun _ _ => sf_sum _ _ (by pos)).trans <|
    (sf_sum _ _ (by pos)).trans <| sf_mono fun N S => ?_
  --> N S : H  ⊢ ∑ i, ∑ i_1, T.Z N S i i_1 ≤ sf 1 fun N_1 S_1 => T.flip.Z N_1 S_1 N S
  simp only [sf, Fintype.sum_unique, Real.mul_self_sqrt (Z_nonneg ..), Z, sum_comm (t := T.ok)]
  --> ⊢ ∑ y ∈ T.ok, ∑ x, ∑ x_1, ind (T.n y = N) * ind (T.s y = S) * ind (T.w y = x) * ind (T.e y = x_1) ≤ √(1 default) * √(1 default) * (√(∑ x ∈ T.ok, ind True * ind True * ind (T.n x = N) * ind (T.s x = S)) * √(∑ x ∈ T.ok, ind True * ind True * ind (T.n x = N) * ind (T.s x = S)))
  rw [Pi.one_apply, Real.sqrt_one, Real.mul_self_sqrt (by pos)]
  --> ⊢ … ≤ 1 * 1 * ∑ x ∈ T.ok, …
  simp [ind]

theorem Good.count {T : Sys H V} {a p q} (g : T.Good a a True) (hp : Prob p) (hq : Prob q) (m : ℕ) :
    (T.Q p q ^ 2 ^ m) ^ 2 ^ m ≤ Problem.count (a * 2 ^ m + 2) := by
  obtain ⟨K, _, U, r, g, hr, h⟩ := g.pow hp hq m
  --> K : Type;  w✝ : Fintype K;  U : Sys K V;  r : K → ℝ;  g : U.Good (a * 2 ^ m) a True;  hr : Prob r
  --> h : T.Q p q ^ 2 ^ m ≤ U.Q r q
  have g : U.flip.Good a (a * 2 ^ m) False := ⟨fun t h => (g.valid t h).flip,
    fun t ht u hu e => g.inj t ht u hu fun i j a b => e j i b a,
    fun t ht u hu e i j a b c => g.ver trivial t ht u hu e j i a c b, False.elim⟩
  obtain ⟨K, _, W, s, g, hs, h2⟩ := g.pow (p := 1) (by simp [Prob]) hr m
  --> w✝¹ : Fintype K✝;  U : Sys K✝ V;  r : K✝ → ℝ;  W : Sys K K✝;  s : K → ℝ
  --> g : W.Good (a * 2 ^ m) (a * 2 ^ m) False;  hs : Prob s;  h2 : U.flip.Q 1 r ^ 2 ^ m ≤ W.Q s r
  calc _ ≤ U.flip.Q 1 r ^ 2 ^ m := pow_le_pow_left₀ (by unfold Q; pos) (h.trans (U.Q_flip r hq)) _
    _ ≤ W.flip.flip.Q 1 1 := h2.trans ((W.Q_flip s hr).trans (W.flip.Q_flip 1 hs))
    _ = #W.ok := by simp [Q, sf, Z]
    _ ≤ _ := by rw [count_eq]; /-> ⊢ ↑(#W.ok) ≤ ↑(#(confs (a * 2 ^ m + 2) (a * 2 ^ m + 2) fun x => True)) -/ exact_mod_cast le_confs _ W.c (by simpa using g.valid) g.inj

end Sys

open Filter in
theorem value_ge {L : ℕ} (hL : 0 < L) {b : ℝ}
    (h : ∀ m, (Real.exp (b * L ^ 2) ^ 2 ^ m) ^ 2 ^ m ≤ Problem.count (L * 2 ^ m + 2)) : b ≤ value := by
  have t : Tendsto (fun m => L * 2 ^ m + 2) atTop atTop :=
    tendsto_atTop_mono (fun m => by have := m.lt_two_pow_self; dsimp; nlinarith) tendsto_id
  have t2 := ((((tendsto_const_div_atTop_nhds_zero_nat (2 : ℝ)).comp t).const_sub 1).pow 2).const_mul b
  --> t2 : Tendsto (fun x => b * (1 - ((fun n => 2 / ↑n) ∘ fun m => L * 2 ^ m + 2) x) ^ 2) atTop (nhds (b * (1 - 0) ^ 2))
  refine le_of_forall_lt_imp_le_of_dense fun c hc => le_limsup_of_frequently_le
    (t.frequently ((t2.eventually_const_le (u := c) (by simpa)).mono fun m hm => hm.trans ?_).frequently)
    (isBoundedUnder_of ⟨_, rate_le⟩)
  --> c : ℝ;  hc : c < b;  m : ℕ;  hm : c ≤ b * (1 - ((fun n => 2 / ↑n) ∘ fun m => L * 2 ^ m + 2) m) ^ 2
  --> ⊢ b * (1 - ((fun n => 2 / ↑n) ∘ fun m => L * 2 ^ m + 2) m) ^ 2 ≤ Real.log ↑(Problem.count (L * 2 ^ m + 2)) / ↑(L * 2 ^ m + 2) ^ 2
  rw [le_div_iff₀ (by positivity)]
  --> ⊢ … * ↑(L * 2 ^ m + 2) ^ 2 ≤ …
  refine le_trans (le_of_eq ?_) (Real.log_le_log (by positivity) (h m))
  --> ⊢ … = Real.log ((Real.exp (b * ↑L ^ 2) ^ 2 ^ m) ^ 2 ^ m)
  simp; field_simp; /-> ⊢ b * (↑L * 2 ^ m + 2 - 2) ^ 2 = b * ↑L ^ 2 * (2 ^ m) ^ 2 -/ ring

end
end

section -- Lo.Score


/-! A high `score` is unlikely unless the capacity is high. -/
set_option maxHeartbeats 400000
noncomputable section
open Finset Classical Numerics Chance

abbrev Seam (w : ℕ) := (Fin w → Fin 3) × (Fin w → Fin 3)
def ln (w : ℕ) (d : Draw) : ℝ × ℝ := (line w 0 1 d, line w 0 0 d)
def seam (w : ℕ) (x : ℝ × ℝ) : Seam w := (key w x.1, key w x.2)
def ps (w : ℕ) (a : Seam w) : ℝ := Pr fun d => seam w (ln w d) = a

theorem simple_ln (w) : Simple (ln w) := by
  obtain ⟨T, hT, s⟩ := row_spec w 0 2 0 0 0 0 0 0 0 0
  --> T : Draw → ℕ → ℕ;  hT : Tape T
  --> s : ∀ (off : ℕ), Simple (row w 0 2 off 0 0 0 0 0 0 0 0) ∧ ∀ (d : Draw) (x : ℝ), row w 0 2 off 0 0 0 0 0 0 0 0 d = x → 2 ≠ 1 ∨ 0 ≤ x → F x ≤ lpOf (T d) (w * min 2 2) ∧ (∀ i < w, D x i = T d (120 * ((2 * i + off) % (w * min 2 2)) + 2399)) ∧ (2 = 1 → off = 0 → Ok w (0 - 1) (dig 0) (dig 0) (dig x) (dig 0) (dig 0) (dig 0) (dig 0))
  exact (s 1).1.pair (s 0).1

theorem prob_ps (w) : Prob (ps w) :=
  ⟨fun _ => Pr_nonneg _, by simpa [ps] using (Ex_fintype ((simple_ln w).map (seam w)) fun _ => 1).symm⟩

theorem ps_le (hl : Logs) (w d) : ps w (seam w (ln w d)) ≤ Real.exp (-(F (ln w d).2 / 2 ^ 32)) := by
  obtain ⟨T, hT, s⟩ := row_spec w 0 2 0 0 0 0 0 0 0 0
  --> T : Draw → ℕ → ℕ;  hT : Tape T
  --> s : ∀ (off : ℕ), Simple (row w 0 2 off 0 0 0 0 0 0 0 0) ∧ ∀ (d : Draw) (x : ℝ), row w 0 2 off 0 0 0 0 0 0 0 0 d = x → 2 ≠ 1 ∨ 0 ≤ x → F x ≤ lpOf (T d) (w * min 2 2) ∧ (∀ i < w, D x i = T d (120 * ((2 * i + off) % (w * min 2 2)) + 2399)) ∧ (2 = 1 → off = 0 → Ok w (0 - 1) (dig 0) (dig 0) (dig x) (dig 0) (dig 0) (dig 0) (dig 0))
  have s := fun o d => (s o).2 d (line w 0 o d) rfl (by simp)
  --> s : ∀ (o : ℕ) (d : Draw), F (line w 0 o d) ≤ lpOf (T d) (w * min 2 2) ∧ (∀ i < w, D (line w 0 o d) i = T d (120 * ((2 * i + o) % (w * min 2 2)) + 2399)) ∧ (2 = 1 → o = 0 → Ok w (0 - 1) (dig 0) (dig 0) (dig (line w 0 o d)) (dig 0) (dig 0) (dig 0) (dig 0))
  rw [ln]; grw [(s 0 d).1, ← hT.prob hl]
  --> ⊢ ps w (seam w (line w 0 1 d, line w 0 0 d)) ≤ Pr fun e => ∀ k < w * min 2 2, T e (120 * k + 2399) = T d (120 * k + 2399)
  refine Pr_mono fun e he k (hk : k < w * 2) => ?_
  --> e : Draw;  he : seam w (ln w e) = seam w (line w 0 1 d, line w 0 0 d);  k : ℕ;  hk : k < w * 2
  have h : k / 2 < w := by omega
  rw [← Nat.mod_eq_of_lt hk, ← k.div_add_mod 2]
  --> ⊢ T e (120 * ((2 * (k / 2) + k % 2) % (w * 2)) + 2399) = T d (120 * ((2 * (k / 2) + k % 2) % (w * 2)) + 2399)
  refine ((s _ e).2.1 _ h).symm.trans (.trans ?_ ((s _ d).2.1 _ h))
  --> ⊢ D (line w 0 (k % 2) e) (k / 2) = D (line w 0 (k % 2) d) (k / 2)
  rcases k.mod_two_eq_zero_or_one with a | a <;> rw [a]
  --> a : k % 2 = 0  ⊢ D (line w 0 0 e) (k / 2) = D (line w 0 0 d) (k / 2)
  exacts [congr((($he).2 ⟨_, h⟩).1), congr((($he).1 ⟨_, h⟩).1)]

theorem seam_weight (hl : Logs) (w) : ∃ u : Seam w → ℝ, (∀ a, 0 ≤ u a) ∧ (∀ a, √(ps w a) = ps w a * u a) ∧
    ∀ d, Real.exp (F (ln w d).2 / 2 ^ 33) ≤ u (seam w (ln w d)) := by
  obtain ⟨B, hB⟩ := ((simple_ln w).map fun x => Real.exp (F x.2 / 2 ^ 33)).fin.bddAbove
  --> B : ℝ;  hB : B ∈ upperBounds (Set.range fun d => Real.exp (↑(F (ln w d).2) / 2 ^ 33))
  refine ⟨fun a => if ps w a = 0 then |B| else (√(ps w a))⁻¹, by pos, fun a => ?_, fun d => ?_⟩ <;> dsimp only <;> split_ifs with h
  --> a : Seam w;  h : ps w a = 0  ⊢ √(ps w a) = ps w a * |B|
  · simp [h]
  --> a : Seam w;  h : ¬ps w a = 0  ⊢ √(ps w a) = ps w a * (√(ps w a))⁻¹
  · exact Real.div_sqrt.symm
  --> d : Draw;  h : ps w (seam w (ln w d)) = 0  ⊢ Real.exp (↑(F (ln w d).2) / 2 ^ 33) ≤ |B|
  · exact (hB ⟨d, rfl⟩).trans (le_abs_self B)
  --> d : Draw;  h : ¬ps w (seam w (ln w d)) = 0
  --> ⊢ Real.exp (↑(F (ln w d).2) / 2 ^ 33) ≤ (√(ps w (seam w (ln w d))))⁻¹
  · rw [← Real.sqrt_inv]
    --> ⊢ Real.exp (↑(F (ln w d).2) / 2 ^ 33) ≤ √(ps w (seam w (ln w d)))⁻¹
    refine Real.le_sqrt_of_sq_le (le_inv_of_le_inv₀ ((Pr_nonneg _).lt_of_ne' h) ((ps_le hl w d).trans_eq ?_))
    --> ⊢ Real.exp (-(↑(F (ln w d).2) / 2 ^ 32)) = (Real.exp (↑(F (ln w d).2) / 2 ^ 33) ^ 2)⁻¹
    rw [← Real.exp_nat_mul, ← Real.exp_neg]; /-> ⊢ Real.exp (-(↑(F (ln w d).2) / 2 ^ 32)) = Real.exp (-(↑2 * (↑(F (ln w d).2) / 2 ^ 33))) -/ ring_nf

def ZS (L : ℕ) (N S W E : Seam (L + 2)) : ℝ :=
  ZZ L L (extd N.1) (extd N.2) (extd S.1) (extd S.2) (extd W.1) (extd W.2) (extd E.1) (extd E.2)

theorem tile_sys (L) : ∃ T : Sys _ _, T.Good L L True ∧ T.Z = ZS L := by
  let P (q : Seam (L + 2) × Seam (L + 2) × Seam (L + 2) × Seam (L + 2)) (c : Grid) :=
    Fits L L (extd q.1.1) (extd q.1.2) (extd q.2.1.1) (extd q.2.1.2) c ∧
    Fits L L (extd q.2.2.1.1) (extd q.2.2.1.2) (extd q.2.2.2.1) (extd q.2.2.2.2) fun i j => c j i
  choose G g using fun q => confs_rep (L + 2) (L + 2) (P q)
  --> G : Seam (L + 2) × Seam (L + 2) × Seam (L + 2) × Seam (L + 2) → (Fin (L + 2) → Fin (L + 2) → Fin 3) → Grid
  --> g : ∀ (q : Seam (L + 2) × Seam (L + 2) × Seam (L + 2) × Seam (L + 2)), ∀ x ∈ confs (L + 2) (L + 2) (P q), Valid (L + 2) (L + 2) (G q x) ∧ P q (G q x) ∧ cutout (L + 2) (L + 2) (G q x) = x
  let ok := univ.sigma fun q => confs (L + 2) (L + 2) (P q)
  have g {t} (h : t ∈ ok) := g t.1 t.2 (mem_sigma.1 h).2
  --> g : ∀ {t : (_ : …) × (Fin (L + 2) → Fin (L + 2) → Fin 3)}, t ∈ ok → Valid (L + 2) (L + 2) (G t.fst t.snd) ∧ P t.fst (G t.fst t.snd) ∧ cutout (L + 2) (L + 2) (G t.fst t.snd) = t.snd
  refine ⟨⟨_, ok, fun t => G t.1 t.2, (·.1.1), (·.1.2.1), (·.1.2.2.1), (·.1.2.2.2)⟩,
    ⟨fun t h => (g h).1, fun t ht u hu e => ?_, fun t ht u hu (e : t.1.2.2.1 = _) i j a b c => ?_,
      fun _ t ht u hu (e : t.1.1 = _) j i a c b => ?_⟩, ?_⟩
  --> t : { τ := (_ : Seam (L + 2) × Seam (L + 2) × Seam (L + 2) × Seam (L + 2)) × (Fin (L + 2) → Fin (L + 2) → Fin 3), ok := ok, c := fun t => G t.fst t.snd, n := fun x => x.fst.1, s := fun x => x.fst.2.1, w := fun x => x.fst.2.2.1, e := fun x => x.fst.2.2.2 }.τ
  --> ht : t ∈ { τ := (_ : Seam (L + 2) × Seam (L + 2) × Seam (L + 2) × Seam (L + 2)) × (Fin (L + 2) → Fin (L + 2) → Fin 3), ok := ok, c := fun t => G t.fst t.snd, n := fun x => x.fst.1, s := fun x => x.fst.2.1, w := fun x => x.fst.2.2.1, e := fun x => x.fst.2.2.2 }.ok
  --> u : { τ := (_ : Seam (L + 2) × Seam (L + 2) × Seam (L + 2) × Seam (L + 2)) × (Fin (L + 2) → Fin (L + 2) → Fin 3), ok := ok, c := fun t => G t.fst t.snd, n := fun x => x.fst.1, s := fun x => x.fst.2.1, w := fun x => x.fst.2.2.1, e := fun x => x.fst.2.2.2 }.τ
  --> hu : u ∈ { τ := (_ : Seam (L + 2) × Seam (L + 2) × Seam (L + 2) × Seam (L + 2)) × (Fin (L + 2) → Fin (L + 2) → Fin 3), ok := ok, c := fun t => G t.fst t.snd, n := fun x => x.fst.1, s := fun x => x.fst.2.1, w := fun x => x.fst.2.2.1, e := fun x => x.fst.2.2.2 }.ok
  --> ⊢ t = u
  · refine Sigma.ext ?_ (heq_of_eq ((g ht).2.2.symm.trans ((cutout_eq.2 e).trans (g hu).2.2)))
    --> ⊢ t.fst = u.fst
    have k (x y : Fin (L + 2) → Fin 3) (h : ∀ i < L + 2, extd x i = extd y i) : x = y := funext fun i => by simpa [extd] using h i i.2
    simp only [Prod.ext_iff]
    --> ⊢ (t.fst.1.1 = u.fst.1.1 ∧ t.fst.1.2 = u.fst.1.2) ∧ (t.fst.2.1.1 = u.fst.2.1.1 ∧ t.fst.2.1.2 = u.fst.2.1.2) ∧ (t.fst.2.2.1.1 = u.fst.2.2.1.1 ∧ t.fst.2.2.1.2 = u.fst.2.2.1.2) ∧ t.fst.2.2.2.1 = u.fst.2.2.2.1 ∧ t.fst.2.2.2.2 = u.fst.2.2.2.2
    and_intros <;> refine k _ _ fun i hi => ?_ <;>
      have := And.intro (And.intro ((g ht).2.1.1 i hi) ((g ht).2.1.2 i hi)) (And.intro ((g hu).2.1.1 i hi) ((g hu).2.1.2 i hi)) <;>
      simp only [eq_comm (a := G _ _ _ _)] at this <;> simp only [this] <;> apply e <;> omega
  --> t : { τ := (_ : Seam (L + 2) × Seam (L + 2) × Seam (L + 2) × Seam (L + 2)) × (Fin (L + 2) → Fin (L + 2) → Fin 3), ok := ok, c := fun t => G t.fst t.snd, n := fun x => x.fst.1, s := fun x => x.fst.2.1, w := fun x => x.fst.2.2.1, e := fun x => x.fst.2.2.2 }.τ
  --> ht : t ∈ { τ := (_ : Seam (L + 2) × Seam (L + 2) × Seam (L + 2) × Seam (L + 2)) × (Fin (L + 2) → Fin (L + 2) → Fin 3), ok := ok, c := fun t => G t.fst t.snd, n := fun x => x.fst.1, s := fun x => x.fst.2.1, w := fun x => x.fst.2.2.1, e := fun x => x.fst.2.2.2 }.ok
  --> u : { τ := (_ : Seam (L + 2) × Seam (L + 2) × Seam (L + 2) × Seam (L + 2)) × (Fin (L + 2) → Fin (L + 2) → Fin 3), ok := ok, c := fun t => G t.fst t.snd, n := fun x => x.fst.1, s := fun x => x.fst.2.1, w := fun x => x.fst.2.2.1, e := fun x => x.fst.2.2.2 }.τ
  --> hu : u ∈ { τ := (_ : Seam (L + 2) × Seam (L + 2) × Seam (L + 2) × Seam (L + 2)) × (Fin (L + 2) → Fin (L + 2) → Fin 3), ok := ok, c := fun t => G t.fst t.snd, n := fun x => x.fst.1, s := fun x => x.fst.2.1, w := fun x => x.fst.2.2.1, e := fun x => x.fst.2.2.2 }.ok
  --> e : t.fst.2.2.1 = { τ := (_ : Seam (L + 2) × Seam (L + 2) × Seam (L + 2) × Seam (L + 2)) × (Fin (L + 2) → Fin (L + 2) → Fin 3), ok := ok, c := fun t => G t.fst t.snd, n := fun x => x.fst.1, s := fun x => x.fst.2.1, w := fun x => x.fst.2.2.1, e := fun x => x.fst.2.2.2 }.e u
  --> i j : ℕ;  a : L ≤ i;  b : i < L + 2;  c : j < L + 2  ⊢ (long)
  · have h := (g ht).2.1.2 j c; have k := (g hu).2.1.2 j c; beta_reduce at h k
    --> h : G t.fst t.snd (L + 1) j = extd t.fst.2.2.1.1 j ∧ G t.fst t.snd L j = extd t.fst.2.2.1.2 j ∧ G t.fst t.snd 1 j = extd t.fst.2.2.2.1 j ∧ G t.fst t.snd 0 j = extd t.fst.2.2.2.2 j
    --> k : G u.fst u.snd (L + 1) j = extd u.fst.2.2.1.1 j ∧ G u.fst u.snd L j = extd u.fst.2.2.1.2 j ∧ G u.fst u.snd 1 j = extd u.fst.2.2.2.1 j ∧ G u.fst u.snd 0 j = extd u.fst.2.2.2.2 j
    --> ⊢ (long)
    obtain a | a : i = L ∨ i = L + 1 := by omega
    all_goals simp [a, h, k, e]
  --> x✝ : True
  --> t : { τ := (_ : Seam (L + 2) × Seam (L + 2) × Seam (L + 2) × Seam (L + 2)) × (Fin (L + 2) → Fin (L + 2) → Fin 3), ok := ok, c := fun t => G t.fst t.snd, n := fun x => x.fst.1, s := fun x => x.fst.2.1, w := fun x => x.fst.2.2.1, e := fun x => x.fst.2.2.2 }.τ
  --> ht : t ∈ { τ := (_ : Seam (L + 2) × Seam (L + 2) × Seam (L + 2) × Seam (L + 2)) × (Fin (L + 2) → Fin (L + 2) → Fin 3), ok := ok, c := fun t => G t.fst t.snd, n := fun x => x.fst.1, s := fun x => x.fst.2.1, w := fun x => x.fst.2.2.1, e := fun x => x.fst.2.2.2 }.ok
  --> u : { τ := (_ : Seam (L + 2) × Seam (L + 2) × Seam (L + 2) × Seam (L + 2)) × (Fin (L + 2) → Fin (L + 2) → Fin 3), ok := ok, c := fun t => G t.fst t.snd, n := fun x => x.fst.1, s := fun x => x.fst.2.1, w := fun x => x.fst.2.2.1, e := fun x => x.fst.2.2.2 }.τ
  --> hu : u ∈ { τ := (_ : Seam (L + 2) × Seam (L + 2) × Seam (L + 2) × Seam (L + 2)) × (Fin (L + 2) → Fin (L + 2) → Fin 3), ok := ok, c := fun t => G t.fst t.snd, n := fun x => x.fst.1, s := fun x => x.fst.2.1, w := fun x => x.fst.2.2.1, e := fun x => x.fst.2.2.2 }.ok
  --> e : t.fst.1 = { τ := (_ : Seam (L + 2) × Seam (L + 2) × Seam (L + 2) × Seam (L + 2)) × (Fin (L + 2) → Fin (L + 2) → Fin 3), ok := ok, c := fun t => G t.fst t.snd, n := fun x => x.fst.1, s := fun x => x.fst.2.1, w := fun x => x.fst.2.2.1, e := fun x => x.fst.2.2.2 }.s u
  --> j i : ℕ;  a : L ≤ i;  c : j < L + 2;  b : i < L + 2  ⊢ (long)
  · obtain a | a : i = L ∨ i = L + 1 := by omega
    all_goals simp [a, (g ht).2.1.1 j c, (g hu).2.1.1 j c, e]
  --> ⊢ { τ := (_ : Seam (L + 2) × Seam (L + 2) × Seam (L + 2) × Seam (L + 2)) × (Fin (L + 2) → Fin (L + 2) → Fin 3), ok := ok, c := fun t => G t.fst t.snd, n := fun x => x.fst.1, s := fun x => x.fst.2.1, w := fun x => x.fst.2.2.1, e := fun x => x.fst.2.2.2 }.Z = ZS L
  · ext N S W E
    --> N S W E : Seam (L + 2)  ⊢ … N S W E = ZS L N S W E
    rw [Sys.Z, sum_sigma, Fintype.sum_eq_single (N, S, W, E)]
    · simp [ZS, ZZ, P]
    · intro q h; simp only [← ind_and, and_assoc]
      --> q : Seam (L + 2) × Seam (L + 2) × Seam (L + 2) × Seam (L + 2);  h : q ≠ (N, S, W, E)
      --> ⊢ ∑ x ∈ confs (L + 2) (L + 2) (P q), ind (q.1 = N ∧ q.2.1 = S ∧ q.2.2.1 = W ∧ q.2.2.2 = E) = 0
      exact sum_eq_zero fun _ _ => if_neg fun k => h (by simp [← k.1, ← k.2.1, ← k.2.2.1, ← k.2.2.2])

def one (L : ℕ) (N S W E : ℝ × ℝ) (d : Draw) : ℝ :=
  wgt (1 + (2 * L * 6625631969 : ℕ)) (fill (2 * L) 0 N.1 N.2 S.1 S.2 W.1 W.2 E.1 E.2 d)

theorem Ex_one_le (hl : Logs) (L N S W E) : Ex (one L N S W E) ≤ √√(ZS L (seam _ N) (seam _ S) (seam _ W) (seam _ E)) := by
  refine (fill_fair hl ..).le.trans_eq ?_
  --> ⊢ √√↑(ZZ (2 * L / 2) ((2 * L + 1) / 2) (dig N.1) (dig N.2) (dig S.1) (dig S.2) (dig W.1) (dig W.2) (dig E.1) (dig E.2)) = …
  rw [show 2 * L / 2 = L by omega, show (2 * L + 1) / 2 = L by omega]
  --> ⊢ √√↑(ZZ L L (dig N.1) (dig N.2) (dig S.1) (dig S.2) (dig W.1) (dig W.2) (dig E.1) (dig E.2)) = …
  simp +contextual only [ZS, ZZ, Fits, seam, extd_key]

def four (L : ℕ) (x : Fin 4 → ℝ × ℝ) (d : Draw) : ℝ := ∏ i ∈ range 4, Real.exp (F (x (.ofNat 4 i)).2 / 2 ^ 33) *
  one L (x (.ofNat 4 (i % 2))) (x (.ofNat 4 (1 - i % 2))) (x (.ofNat 4 (2 + i / 2))) (x (.ofNat 4 (3 - i / 2))) (part d i)
def est (L : ℕ) (d : Draw) : ℝ := four L (fun i => ln (L + 2) (part (part d 0) i)) (part d 1)

theorem Ex_four {α : Type} [Fintype α] {f : Draw → α} (s : Simple f) (g : α → α → α → α → ℝ) :
    Ex (fun d => g (f (part d 0)) (f (part d 1)) (f (part d 2)) (f (part d 3))) =
      ∑ c, Pr (f · = c) * ∑ e, Pr (f · = e) * ∑ a, Pr (f · = a) * ∑ b, Pr (f · = b) * g a b c e := by
  simp only [← Ex_fintype s]
  --> ⊢ … = Ex fun d => Ex fun d_1 => Ex fun d_2 => Ex fun d_3 => g (f d_2) (f d_3) (f d) (f d_1)
  rw [Ex_bind 2 f fun c d => g (f (part d 0)) (f (part d 1)) c (f (part d 3))]; congr! 2 with c
  --> c : Draw
  --> ⊢ (Ex fun d => g (f (part d 0)) (f (part d 1)) (f c) (f (part d 3))) = Ex fun d => Ex fun d_1 => Ex fun d_2 => g (f d_1) (f d_2) (f c) (f d)
  rw [Ex_bind 3 f fun e d => g (f (part d 0)) (f (part d 1)) (f c) e]; congr! 2 with e
  --> e : Draw
  --> ⊢ (Ex fun d => g (f (part d 0)) (f (part d 1)) (f c) (f e)) = Ex fun d => Ex fun d_1 => g (f d) (f d_1) (f c) (f e)
  rw [Ex_bind 0 f fun a d => g a (f (part d 1)) (f c) (f e)]
  --> ⊢ (Ex fun e_1 => Ex fun d => g (f e_1) (f (part d 1)) (f c) (f e)) = …
  exact Ex_congr fun a => Ex_part (fun d => g (f a) (f d) (f c) (f e)) 1

theorem est_le (hl : Logs) (L) : Simple (est L) ∧ Ex (est L) ≤ sf (ps _) fun W E => sf (ps _) fun N S => ZS L N S W E := by
  have s0 := simple_ln (L + 2)
  --> s0 : Simple (ln (L + 2))
  have s1 : Simple fun d (i : Fin 4) => ln (L + 2) (part d i) := .pi fun i => s0.sub1 i
  have s2 (N S W E) : Simple (one L N S W E) := (fill_fair hl ..).1.map _
  have s3 (x) : Simple (four L x) := by unfold four; /-> ⊢ Simple fun d => ∏ i ∈ range 4, Real.exp (↑(F (x (Fin.ofNat 4 i)).2) / 2 ^ 33) * one L (x (Fin.ofNat 4 (i % 2))) (x (Fin.ofNat 4 (1 - i % 2))) (x (Fin.ofNat 4 (2 + i / 2))) (x (Fin.ofNat 4 (3 - i / 2))) (part d i) -/ simple
  obtain ⟨u, u0, u1, u2⟩ := seam_weight hl (L + 2)
  --> u : Seam (L + 2) → ℝ;  u0 : ∀ (a : Seam (L + 2)), 0 ≤ u a
  --> u1 : ∀ (a : Seam (L + 2)), √(ps (L + 2) a) = ps (L + 2) a * u a
  --> u2 : ∀ (d : Draw), Real.exp (↑(F (ln (L + 2) d).2) / 2 ^ 33) ≤ u (seam (L + 2) (ln (L + 2) d))
  let g (N S W E) := u N * √√(ZS L N S W E) * (u S * √√(ZS L S N W E)) * (u W * √√(ZS L N S E W)) * (u E * √√(ZS L S N E W))
  refine ⟨(s1.sub1 0).bind _ fun x => (s3 x).sub1 1, (Ex_bind 0 _ (fun x d => four L x (part d 1)) (hf := s1)).trans_le ?_⟩
  --> ⊢ (Ex fun e => Ex fun d => four L (fun i => ln (L + 2) (part e ↑i)) (part d 1)) ≤ …
  refine (Ex_mono (fun d => ?_) (s1.map fun x => Ex fun d => four L x (part d 1))).trans ((Ex_four (s0.map (seam _)) g).trans_le ?_)
  --> d : Draw
  --> ⊢ (Ex fun d_1 => four L (fun i => ln (L + 2) (part d ↑i)) (part d_1 1)) ≤ g (seam (L + 2) (ln (L + 2) (part d 0))) (seam (L + 2) (ln (L + 2) (part d 1))) (seam (L + 2) (ln (L + 2) (part d 2))) (seam (L + 2) (ln (L + 2) (part d 3)))
  · rw [Ex_part _ _]; unfold four
    --> ⊢ (Ex fun d_1 => ∏ i ∈ range 4, Real.exp (↑(F ((fun i => ln (L + 2) (part d ↑i)) (Fin.ofNat 4 i)).2) / 2 ^ 33) * one L ((fun i => ln (L + 2) (part d ↑i)) (Fin.ofNat 4 (i % 2))) ((fun i => ln (L + 2) (part d ↑i)) (Fin.ofNat 4 (1 - i % 2))) ((fun i => ln (L + 2) (part d ↑i)) (Fin.ofNat 4 (2 + i / 2))) ((fun i => ln (L + 2) (part d ↑i)) (Fin.ofNat 4 (3 - i / 2))) (part d_1 i)) ≤ …
    simp only [prod_mul_distrib]
    --> ⊢ (Ex fun d_1 => (∏ x ∈ range 4, Real.exp (↑(F (ln (L + 2) (part d ↑(Fin.ofNat 4 x))).2) / 2 ^ 33)) * ∏ x ∈ range 4, one L (ln (L + 2) (part d ↑(Fin.ofNat 4 (x % 2)))) (ln (L + 2) (part d ↑(Fin.ofNat 4 (1 - x % 2)))) (ln (L + 2) (part d ↑(Fin.ofNat 4 (2 + x / 2)))) (ln (L + 2) (part d ↑(Fin.ofNat 4 (3 - x / 2)))) (part d_1 x)) ≤ …
    rw [Ex_mul_left, Ex_prod _ _, ← prod_mul_distrib]
    --> ⊢ ∏ x ∈ range 4, … * Ex (one L … … … …) ≤ …
    simp only [prod_range_succ, prod_range_zero, one_mul, Ex_mul_left, g]
    have h (N S W E d) : 0 ≤ one L N S W E d := wgt_nonneg _ _
    gcongr <;> first | exact u2 _ | exact Ex_one_le hl .. | pos
  --> ⊢ ∑ c, (Pr fun x => seam (L + 2) (ln (L + 2) x) = c) * ∑ e, (Pr fun x => seam (L + 2) (ln (L + 2) x) = e) * ∑ a, (Pr fun x => seam (L + 2) (ln (L + 2) x) = a) * ∑ b, (Pr fun x => seam (L + 2) (ln (L + 2) x) = b) * g a b c e ≤ …
  · rw [sf]; gcongr with W; rw [mul_sum]; gcongr 1 with E
    --> W : Seam (L + 2);  a✝¹ : W ∈ univ;  E : Seam (L + 2);  a✝ : E ∈ univ
    --> ⊢ (Pr fun x => seam (L + 2) (ln (L + 2) x) = W) * ((Pr fun x => seam (L + 2) (ln (L + 2) x) = E) * ∑ a, … * ∑ b, … * g a b W E) ≤ √(ps (L + 2) W) * √(ps (L + 2) E) * (√(sf (ps (L + 2)) fun N S => ZS L N S W E) * √(sf (ps (L + 2)) fun N S => ZS L N S E W))
    beta_reduce; rw [sf, sf, ← Fintype.sum_prod_type', ← Fintype.sum_prod_type']
    --> ⊢ … ≤ √(ps (L + 2) W) * √(ps (L + 2) E) * (√(∑ x, √(ps (L + 2) x.1) * √(ps (L + 2) x.2) * (√(ZS L x.1 x.2 W E) * √(ZS L x.2 x.1 W E))) * √(∑ x, √(ps (L + 2) x.1) * √(ps (L + 2) x.2) * (√(ZS L x.1 x.2 E W) * √(ZS L x.2 x.1 E W))))
    grw [← Real.sum_sqrt_mul_sqrt_le _ (by pos) (by pos)]
    --> ⊢ … ≤ √(ps (L + 2) W) * √(ps (L + 2) E) * ∑ i, √(√(ps (L + 2) i.1) * √(ps (L + 2) i.2) * (√(ZS L i.1 i.2 W E) * √(ZS L i.2 i.1 W E))) * √(√(ps (L + 2) i.1) * √(ps (L + 2) i.2) * (√(ZS L i.1 i.2 E W) * √(ZS L i.2 i.1 E W)))
    conv_rhs => rw [Fintype.sum_prod_type]
    --> ⊢ … ≤ √(ps (L + 2) W) * √(ps (L + 2) E) * ∑ x, ∑ y, √(√(ps (L + 2) (x, y).1) * √(ps (L + 2) (x, y).2) * (√(ZS L (x, y).1 (x, y).2 W E) * √(ZS L (x, y).2 (x, y).1 W E))) * √(√(ps (L + 2) (x, y).1) * √(ps (L + 2) (x, y).2) * (√(ZS L (x, y).1 (x, y).2 E W) * √(ZS L (x, y).2 (x, y).1 E W)))
    simp only [mul_sum]; gcongr 2 with N _ S
    --> N : Seam (L + 2);  a✝¹ : N ∈ univ;  S : Seam (L + 2);  a✝ : S ∈ univ
    --> ⊢ … * (… * ((Pr fun x => seam (L + 2) (ln (L + 2) x) = N) * ((Pr fun x => seam (L + 2) (ln (L + 2) x) = S) * g N S W E))) ≤ √(ps (L + 2) W) * √(ps (L + 2) E) * (√(√(ps (L + 2) N) * √(ps (L + 2) S) * (√(ZS L N S W E) * √(ZS L S N W E))) * √(√(ps (L + 2) N) * √(ps (L + 2) S) * (√(ZS L N S E W) * √(ZS L S N E W))))
    have h : 0 ≤ √(ps _ N) * √(ps _ S) := by pos
    --> h : 0 ≤ √(ps (L + 2) N) * √(ps (L + 2) S)
    rw [Real.sqrt_mul h, Real.sqrt_mul h, mul_mul_mul_comm √(_ * _), Real.mul_self_sqrt h]
    --> ⊢ … ≤ √(ps (L + 2) W) * √(ps (L + 2) E) * (√(ps (L + 2) N) * √(ps (L + 2) S) * (√(√(ZS L N S W E) * √(ZS L S N W E)) * √(√(ZS L N S E W) * √(ZS L S N E W))))
    simp only [u1, g, Real.sqrt_mul (Real.sqrt_nonneg _)]; unfold ps; linarith

theorem score_le {L d c} (h0 : 0 < c) (h : c ≤ score (L + 2) d) : Real.exp (c - 1 / 2 ^ 32) ≤ est L d := by
  unfold score tile at h
  unfold est four one ln
  rw [show 2 * (L + 2) - 4 = 2 * L by omega] at h
  generalize 2 * L * 6625631969 = P, fill (2 * L) 0 = f, line (L + 2) 0 = l at h ⊢
  --> P : ℕ;  f : ℝ → ℝ → ℝ → ℝ → ℝ → ℝ → ℝ → ℝ → Draw → ℕ;  l : ℕ → Draw → ℝ  ⊢ (long)
  simp only [← F.eq_1] at h
  generalize F = G at h ⊢
  --> G : ℝ → ℕ  ⊢ (long)
  obtain ⟨k, h⟩ := (by grind : ∀ (p : Prop) [Decidable p] x, c ≤ (if p then 0 else x) → ¬p ∧ c ≤ x) _ _ h
  --> h : c ≤ (↑(∑ x ∈ range 4, ((if x < 4 then f (l 1 (part (part d 0) (x % 2))) (l 0 (part (part d 0) (x % 2))) (l 1 (part (part d 0) (1 - x % 2))) (l 0 (part (part d 0) (1 - x % 2))) (l 1 (part (part d 0) (2 + x / 2))) (l 0 (part (part d 0) (2 + x / 2))) (l 1 (part (part d 0) (3 - x / 2))) (l 0 (part (part d 0) (3 - x / 2))) (part (part d 1) x) else 0) + 2 * G (l 0 (part (part d 0) x)))) / 4 - ↑P) / 4294967296
  --> ⊢ (long)
  simp [sum_range_succ] at k h
  simp [prod_range_succ, wgt, k, ← Real.exp_add]
  linarith

theorem lower_of (hl : Logs) {L R : ℕ} {b c : ℝ} (k : Draw → ℕ) (h : 1 / 10 ^ 9 < Pr fun d => c ≤ score (L + 2) (part d (k d % R)))
    (H : 0 < L ∧ 0 < R ∧ R ≤ 9 ∧ 0 < c ∧ b * L ^ 2 + 23 ≤ c - 1 / 2 ^ 32) : b ≤ value := by
  obtain ⟨hL, hR, h9, h0, H⟩ := H
  --> hL : 0 < L;  hR : 0 < R;  h9 : R ≤ 9;  h0 : 0 < c;  H : b * ↑L ^ 2 + 23 ≤ c - 1 / 2 ^ 32
  obtain ⟨s, e⟩ := est_le hl L
  --> s : Simple (est L)
  --> e : Ex (est L) ≤ sf (ps (L + 2)) fun W E => sf (ps (L + 2)) fun N S => ZS L N S W E
  obtain ⟨T, g, z⟩ := tile_sys L
  --> T : Sys (Seam (L + 2)) (Seam (L + 2));  g : T.Good L L True;  z : T.Z = ZS L
  refine value_ge hL fun m => le_trans ?_ (g.count (prob_ps _) (prob_ps _) m)
  --> m : ℕ  ⊢ (Real.exp (b * ↑L ^ 2) ^ 2 ^ m) ^ 2 ^ m ≤ (T.Q (ps (L + 2)) (ps (L + 2)) ^ 2 ^ m) ^ 2 ^ m
  gcongr
  --> ⊢ Real.exp (b * ↑L ^ 2) ≤ T.Q (ps (L + 2)) (ps (L + 2))
  have u : 1 / 10 ^ 9 ≤ ∑ i ∈ range 9, Pr fun d => Real.exp (c - 1 / 2 ^ 32) ≤ est L (part d i) :=
    h.le.trans (le_trans (MeasureTheory.measureReal_mono (h₂ := MeasureTheory.measure_ne_top _ _) fun d hd => Set.mem_biUnion (mem_range.2 ((Nat.mod_lt _ hR).trans_le h9))
      (score_le h0 hd)) (MeasureTheory.measureReal_biUnion_finset_le _ _))
  simp only [fun i => Pr_part (Real.exp (c - 1 / 2 ^ 32) ≤ est L ·) i, sum_const, card_range, nsmul_eq_mul] at u
  --> u : 1 / 10 ^ 9 ≤ ↑9 * Pr fun x => Real.exp (c - 1 / 2 ^ 32) ≤ est L x
  have x : 2.718 ^ 23 ≤ Real.exp 23 := by
    exact (pow_le_pow_left₀ (by norm_num) (by linarith [Real.exp_one_gt_d9]) _).trans_eq (Real.exp_one_pow 23)
  rw [Sys.Q, z]
  --> ⊢ Real.exp (b * ↑L ^ 2) ≤ sf (ps (L + 2)) fun W E => sf (ps (L + 2)) fun N S => ZS L N S W E
  grw [← e, ← markov s (by unfold est four one; pos) (Real.exp (c - 1 / 2 ^ 32)), ← (div_le_iff₀' (by simp)).2 u, ← H, Real.exp_add, ← x]
  --> ⊢ Real.exp (b * ↑L ^ 2) ≤ Real.exp (b * ↑L ^ 2) * 2.718 ^ 23 * (1 / 10 ^ 9 / ↑9)
  linarith [Real.exp_pos (b * L ^ 2)]

end
end

section -- Lo.Main


theorem main : Facts → Lower (0.654715) :=
  fun h => lower_of h.1 (L := 4800) _ (h.2.1.trans_le (Pr_mono fun _ k => k.1)) (by norm_num)

end
```

## Numerical facts for the upper bound

The proof assumes some finite numerical facts, as the proposition `Facts`, with their definitions in the namespace `Numerics`. They were checked in ball arithmetic by a generated program, which isn't shown.

Some assertions are random. `Passes d` says that those hold for a draw `d` of independent uniform numbers, whose law is `Chance.law`. Of them, `Facts` says only that they hold with probability above 10⁻⁹.

## Proof for the upper bound

What is the same as in the lower bound's proof, or nearly so, is left out.

```lean
section -- Up.Names

/-! Names for the assertions (gen/names.py). -/
class Ok : Prop where
  out : Facts

def Ok.flag [Ok] := Ok.out.1
def Ok.ja [Ok] := Ok.out.2.1
def Ok.sb [Ok] := Ok.out.2.2.1
def Ok.fa [Ok] := Ok.out.2.2.2.1
def Ok.g1 [Ok] := Ok.out.2.2.2.2.1
def Ok.cl [Ok] := Ok.out.2.2.2.2.2.1
def Ok.gg [Ok] := Ok.out.2.2.2.2.2.2.1
def Ok.near [Ok] := Ok.out.2.2.2.2.2.2.2.1

-- Left out here: 96 repetitive declarations (mu, no, inn, …, markov).
noncomputable section
open Finset Classical Matrix
section
variable {S T : Type} [Fintype S] [Fintype T] {u v w : S → ℝ} {A B e : ℝ} {H : Matrix S S ℝ}

def nr (v : S → ℝ) : ℝ := √(∑ x, v x ^ 2)
theorem nr_nonneg (v : S → ℝ) : 0 ≤ nr v := Real.sqrt_nonneg _
theorem dot_nonneg (hu : ∀ x, 0 ≤ u x) (hv : ∀ x, 0 ≤ v x) : 0 ≤ u ⬝ᵥ v := by unfold dotProduct; /-> ⊢ 0 ≤ ∑ i, u i * v i -/ pos
theorem mv_nonneg (h : ∀ x y, 0 ≤ H x y) (hv : ∀ x, 0 ≤ v x) (x) : 0 ≤ (H *ᵥ v) x := dot_nonneg (h x) hv
macro_rules | `(tactic| pos_atom) => `(tactic| first | exact nr_nonneg _ | apply dot_nonneg | apply mv_nonneg)
theorem nr_sq (v : S → ℝ) : nr v ^ 2 = ∑ x, v x ^ 2 := Real.sq_sqrt (by pos)
theorem nr_le (h : ∑ x, v x ^ 2 ≤ A ^ 2) (hA : 0 ≤ A := by pos) : nr v ≤ A := Real.sqrt_le_iff.2 ⟨hA, h⟩
theorem sq_of_nr (h : nr v ≤ A) : ∑ x, v x ^ 2 ≤ A ^ 2 := (Real.sqrt_le_iff.1 h).2
theorem dot_le (hu : nr u ≤ A) (hv : nr v ≤ B) : u ⬝ᵥ v ≤ A * B :=
  (Real.sum_mul_le_sqrt_mul_sqrt _ _ _).trans (mul_le_mul hu hv (nr_nonneg _) ((nr_nonneg _).trans hu))
theorem nr_add (hu : nr u ≤ A) (hv : nr v ≤ B) (h : ∀ x, w x ≤ u x + v x) (h0 : ∀ x, 0 ≤ w x := by pos) : nr w ≤ A + B := by
  refine nr_le ((sum_le_sum fun x _ => pow_le_pow_left₀ (h0 x) (h x) 2).trans ?_) (by linarith [nr_nonneg u, nr_nonneg v])
  --> ⊢ ∑ i, (u i + v i) ^ 2 ≤ (A + B) ^ 2
  simp only [add_sq, sum_add_distrib, mul_assoc, ← mul_sum]
  --> ⊢ ∑ x, u x ^ 2 + 2 * ∑ i, u i * v i + ∑ x, v x ^ 2 ≤ A ^ 2 + 2 * (A * B) + B ^ 2
  linarith [sq_of_nr hu, sq_of_nr hv, show ∑ x, _ ≤ _ from dot_le hu hv]
theorem nr_comp {J : S → S} (h : J.Involutive) (v : S → ℝ) : nr (fun x => v (J x)) = nr v :=
  congrArg Real.sqrt (h.bijective.sum_comp fun x => v x ^ 2)
theorem dot_mono (h : ∀ x, u x ≤ w x) (hv : ∀ x, 0 ≤ v x) : v ⬝ᵥ u ≤ v ⬝ᵥ w :=
  dotProduct_le_dotProduct_of_nonneg_left h hv
theorem nr_mv (h : ∑ x, ∑ y, H x y ^ 2 ≤ e ^ 2) (hv : nr v ≤ A) (he : 0 ≤ e := by pos) : nr (H *ᵥ v) ≤ e * A := by
  refine nr_le ((sum_le_sum fun x _ => sum_mul_sq_le_sq_mul_sq _ _ _).trans ?_) (mul_nonneg he ((nr_nonneg _).trans hv))
  --> ⊢ ∑ i, (∑ i_1, H i i_1 ^ 2) * ∑ i, v i ^ 2 ≤ (e * A) ^ 2
  grw [← sum_mul, h, sq_of_nr hv, mul_pow]
theorem cs_weight (w u v : S → ℝ) (h : ∀ x, 0 ≤ w x := by pos) :
    (∑ x, u x * (w x * v x)) ^ 2 ≤ (∑ x, u x ^ 2 * w x) * ∑ x, w x * v x ^ 2 :=
  sum_sq_le_sum_mul_sum_of_sq_eq_mul _ (by pos) (by pos) fun _ _ => by ring
theorem dot_symm (h : ∀ x y, H x y = H y x) (u v) : v ⬝ᵥ H *ᵥ u = H *ᵥ v ⬝ᵥ u := by
  rw [dotProduct_mulVec, ← mulVec_transpose]; congr; ext; /-> i✝ j✝ : S  ⊢ H i✝ j✝ = H j✝ i✝ -/ apply h

/-- A matrix cannot spend its whole Hilbert-Schmidt norm on both a row and a column, except where they meet. -/
theorem row_col (hs : ∀ x y, H x y = H y x) (h : ∑ x, ∑ y, H x y ^ 2 ≤ e ^ 2) (hv : nr v ≤ A) (hu : nr u ≤ B)
    (he : 0 ≤ e) (h0 : 0 ≤ v ⬝ᵥ H *ᵥ u) :
    (B * nr (H *ᵥ v)) ^ 2 + (A * nr (H *ᵥ u)) ^ 2 ≤ A * (e * B) * (A * (e * B) + v ⬝ᵥ H *ᵥ u) := by
  have a := dot_le hv (nr_mv h hu)
  --> a : v ⬝ᵥ H *ᵥ u ≤ A * (e * B)
  have b := sum_mul_sq_le_sq_mul_sq univ (fun z : S × S => H z.1 z.2)
    fun z => B ^ 2 * (v z.1 * (H *ᵥ v) z.2) + A ^ 2 * ((H *ᵥ u) z.1 * u z.2)
  --> b : (∑ i, H i.1 i.2 * (B ^ 2 * (v i.1 * (H *ᵥ v) i.2) + A ^ 2 * ((H *ᵥ u) i.1 * u i.2))) ^ 2 ≤ (∑ i, H i.1 i.2 ^ 2) * ∑ i, (B ^ 2 * (v i.1 * (H *ᵥ v) i.2) + A ^ 2 * ((H *ᵥ u) i.1 * u i.2)) ^ 2
  have e1 (p q : S → ℝ) : ∑ x, ∑ y, H x y * (B ^ 2 * (v x * p y) + A ^ 2 * (q x * u y)) =
      B ^ 2 * v ⬝ᵥ H *ᵥ p + A ^ 2 * q ⬝ᵥ H *ᵥ u := by
    simp only [dotProduct, mulVec, mul_sum, ← sum_add_distrib]; congr! 2; /-> x✝¹ : S;  a✝¹ : x✝¹ ∈ univ;  x✝ : S;  a✝ : x✝ ∈ univ  ⊢ H x✝¹ x✝ * (B ^ 2 * (v x✝¹ * p x✝) + A ^ 2 * (q x✝¹ * u x✝)) = B ^ 2 * (v x✝¹ * (H x✝¹ x✝ * p x✝)) + A ^ 2 * (q x✝¹ * (H x✝¹ x✝ * u x✝)) -/ ring
  have e2 (p q : S → ℝ) : ∑ x, ∑ y, (B ^ 2 * (v x * p y) + A ^ 2 * (q x * u y)) ^ 2 =
      B ^ 4 * (nr v ^ 2 * nr p ^ 2) + A ^ 4 * (nr q ^ 2 * nr u ^ 2) + 2 * A ^ 2 * B ^ 2 * (v ⬝ᵥ q * p ⬝ᵥ u) := by
    simp only [nr_sq, dotProduct, sum_mul_sum]; simp only [mul_sum, ← sum_add_distrib]; congr! 2; /-> x✝¹ : S;  a✝¹ : x✝¹ ∈ univ;  x✝ : S;  a✝ : x✝ ∈ univ  ⊢ (B ^ 2 * (v x✝¹ * p x✝) + A ^ 2 * (q x✝¹ * u x✝)) ^ 2 = B ^ 4 * (v x✝¹ ^ 2 * p x✝ ^ 2) + A ^ 4 * (q x✝¹ ^ 2 * u x✝ ^ 2) + 2 * A ^ 2 * B ^ 2 * (v x✝¹ * q x✝¹ * (p x✝ * u x✝)) -/ ring
  have e3 (p : S → ℝ) : p ⬝ᵥ p = nr p ^ 2 := by rw [nr_sq]; /-> ⊢ p ⬝ᵥ p = ∑ x, p x ^ 2 -/ simp [dotProduct, sq]
  simp only [Fintype.sum_prod_type, e1, e2] at b
  --> b : (B ^ 2 * v ⬝ᵥ H *ᵥ H *ᵥ v + A ^ 2 * H *ᵥ u ⬝ᵥ H *ᵥ u) ^ 2 ≤ (∑ x, ∑ x_1, H x x_1 ^ 2) * (B ^ 4 * (nr v ^ 2 * nr (H *ᵥ v) ^ 2) + A ^ 4 * (nr (H *ᵥ u) ^ 2 * nr u ^ 2) + 2 * A ^ 2 * B ^ 2 * (v ⬝ᵥ H *ᵥ u * H *ᵥ v ⬝ᵥ u))
  have := nr_nonneg u; have := nr_nonneg v
  --> this✝ : 0 ≤ nr u;  this : 0 ≤ nr v
  rw [dot_symm hs, e3, e3, ← dot_symm hs] at b
  --> b : (B ^ 2 * nr (H *ᵥ v) ^ 2 + A ^ 2 * nr (H *ᵥ u) ^ 2) ^ 2 ≤ (∑ x, ∑ x_1, H x x_1 ^ 2) * (… + 2 * A ^ 2 * B ^ 2 * (v ⬝ᵥ H *ᵥ u * v ⬝ᵥ H *ᵥ u))
  grw [h, hv, hu] at b
  --> b : … ≤ e ^ 2 * (B ^ 4 * (A ^ 2 * nr (H *ᵥ v) ^ 2) + A ^ 4 * (nr (H *ᵥ u) ^ 2 * B ^ 2) + …)
  generalize v ⬝ᵥ H *ᵥ u = s at *
  --> s : ℝ;  h0 : 0 ≤ s;  a : s ≤ A * (e * B);  b : … ≤ e ^ 2 * (… + 2 * A ^ 2 * B ^ 2 * (s * s))
  --> ⊢ (B * nr (H *ᵥ v)) ^ 2 + (A * nr (H *ᵥ u)) ^ 2 ≤ A * (e * B) * (A * (e * B) + s)
  suffices ∀ X E : ℝ, s ≤ E → X ^ 2 ≤ E ^ 2 * (X + 2 * s ^ 2) → X ≤ E * (E + s) from this _ _ a (by linarith)
  --> ⊢ ∀ (X E : ℝ), s ≤ E → X ^ 2 ≤ E ^ 2 * (X + 2 * s ^ 2) → X ≤ E * (E + s)
  intro X E a b
  --> X E : ℝ;  a : s ≤ E;  b : X ^ 2 ≤ E ^ 2 * (X + 2 * s ^ 2)
  by_contra! c
  --> c : E * (E + s) < X  ⊢ False
  have : 0 ≤ E * s := by pos
  nlinarith [mul_le_mul_of_nonneg_left a (h0.trans a)]

theorem row_col_mul (hs : ∀ x y, H x y = H y x) (h : ∑ x, ∑ y, H x y ^ 2 ≤ e ^ 2) (hv : nr v ≤ A) (hu : nr u ≤ B)
    (he : 0 ≤ e) (h0 : 0 ≤ v ⬝ᵥ H *ᵥ u) (hA : 0 < A * B) :
    nr (H *ᵥ v) * nr (H *ᵥ u) ≤ e / 2 * (e * (A * B) + v ⬝ᵥ H *ᵥ u) :=
  le_of_mul_le_mul_left (by linarith [row_col hs h hv hu he h0, sq_nonneg (B * nr (H *ᵥ v) - A * nr (H *ᵥ u))]) hA

/-- The total weight of the paths of a given length from a state. -/
def paths (H : S → S → ℝ) : ℕ → S → ℝ
  | 0, _ => 1
  | n + 1, x => ∑ y, H x y * paths H n y

theorem paths_nonneg {H : S → S → ℝ} (h : ∀ x y, 0 ≤ H x y) (n) : ∀ x, 0 ≤ paths H n x := by
  induction n <;> simp only [paths] <;> pos

def Grows (H : S → S → ℝ) : Prop := ∃ u : S → ℝ, (∀ x, 0 ≤ u x) ∧ (∃ x, 0 < u x) ∧ ∀ x, u x ≤ ∑ y, H x y * u y

theorem paths_bounded {H : S → S → ℝ} (h : ∀ x y, 0 ≤ H x y) (hn : ¬Grows H) : ∃ C, ∀ n, ∑ x, paths H n x ≤ C := by
  have := paths_nonneg h
  --> this : ∀ (n : ℕ) (x : S), 0 ≤ paths H n x
  obtain ⟨c, c0, hc⟩ := (isCompact_stdSimplex ℝ S).exists_forall_le' (a := (0 : ℝ))
    (f := fun u => ∑ x, max 0 (u x - ∑ y, H x y * u y)) (by fun_prop) fun u hu => by
      --> u : S → ℝ;  hu : u ∈ stdSimplex ℝ S  ⊢ 0 < ∑ x, max 0 (u x - ∑ y, H x y * u y)
      contrapose! hn
      --> hn : ∑ x, max 0 (u x - ∑ y, H x y * u y) ≤ 0  ⊢ Grows H
      refine ⟨u, hu.1, by simpa using exists_lt_of_sum_lt (s := univ) (f := 0) (g := u) (by simp [hu.2]), fun x => ?_⟩
      --> x : S  ⊢ u x ≤ ∑ y, H x y * u y
      simpa using (single_le_sum (by simp) (mem_univ x)).trans hn
  --> c : ℝ;  c0 : 0 < c;  hc : ∀ b ∈ stdSimplex ℝ S, c ≤ ∑ x, max 0 (b x - ∑ y, H x y * b y)
  refine ⟨Fintype.card S / c, fun n => ?_⟩
  --> n : ℕ  ⊢ ∑ x, paths H n x ≤ ↑(Fintype.card S) / c
  let u (x) := ∑ i ∈ range (n + 1), paths H i x
  have u0 (x) : 0 ≤ u x := sum_nonneg (by pos)
  refine (sum_le_sum (g := u) fun x _ => single_le_sum (f := (paths H · x)) (by pos) (by simp)).trans ?_
  --> ⊢ ∑ i, u i ≤ ↑(Fintype.card S) / c
  rcases le_or_gt (∑ x, u x) 0 with t | t
  --> t : ∑ x, u x ≤ 0
  · exact t.trans (by positivity)
  --> t : 0 < ∑ x, u x
  have := (hc (fun x => u x / ∑ x, u x) ⟨by pos, by rw [← sum_div, div_self t.ne']⟩).trans
    (sum_le_sum (g := fun _ => 1 / ∑ x, u x) fun x _ => max_le (by pos) (by
      --> x : S;  x✝ : x ∈ univ
      --> ⊢ (fun x => u x / ∑ x, u x) x - ∑ y, H x y * (fun x => u x / ∑ x, u x) y ≤ 1 / ∑ x, u x
      simp only [mul_div, ← sum_div, ← sub_div]; gcongr
      --> ⊢ u x - ∑ i, H x i * u i ≤ 1
      rw [sub_le_iff_le_add']; refine (sum_range_succ' _ _).trans_le ?_
      --> ⊢ ∑ k ∈ range n, paths H (k + 1) x + paths H 0 x ≤ ∑ i, H x i * u i + 1
      simp only [paths, u]; rw [sum_comm]; simp only [← mul_sum]; /-> ⊢ ∑ x_1, H x x_1 * ∑ i ∈ range n, paths H i x_1 + 1 ≤ ∑ x_1, H x x_1 * ∑ i ∈ range (n + 1), paths H i x_1 + 1 -/ gcongr <;> first | omega | pos))
  --> this : c ≤ ∑ i, 1 / ∑ x, u x
  rw [le_div_comm₀ t c0]; /-> ⊢ c ≤ ↑(Fintype.card S) / ∑ x, u x -/ simpa [div_eq_mul_inv] using this

theorem sum_le_paths {ι : Type} {W : S → T → S → ℝ} (h : ∀ x e y, 0 ≤ W x e y) (n : ℕ) (s : Finset ι) (X : ι → ℕ → S) (E : ι → ℕ → T)
    (hi : ∀ i ∈ s, ∀ j ∈ s, (∀ k ≤ n, X i k = X j k) → (∀ k < n, E i k = E j k) → i = j) :
    ∑ i ∈ s, ∏ k ∈ range n, W (X i k) (E i k) (X i (k + 1)) ≤ ∑ x, paths (fun x y => ∑ e, W x e y) n x := by
  rw [← sum_fiberwise s (X · 0)]
  --> ⊢ ∑ j, ∑ i ∈ s with X i 0 = j, … ≤ …
  refine sum_le_sum fun x hx => ?_
  --> x : S;  hx : x ∈ univ
  --> ⊢ ∑ i ∈ s with X i 0 = x, ∏ k ∈ range n, W (X i k) (E i k) (X i (k + 1)) ≤ paths (fun x y => ∑ e, W x e y) n x
  clear hx
  induction n generalizing s X E x with
  --> hi : ∀ i ∈ s, ∀ j ∈ s, (∀ k ≤ 0, X i k = X j k) → (∀ k < 0, E i k = E j k) → i = j
  --> ⊢ ∑ i ∈ s with X i 0 = x, ∏ k ∈ range 0, W (X i k) (E i k) (X i (k + 1)) ≤ paths (fun x y => ∑ e, W x e y) 0 x
  | zero => simp [paths, card_le_one]; intros; /-> a✝⁴ : ι;  a✝³ : a✝⁴ ∈ s;  a✝² : X a✝⁴ 0 = x;  b✝ : ι;  a✝¹ : b✝ ∈ s;  a✝ : X b✝ 0 = x  ⊢ a✝⁴ = b✝ -/ apply hi <;> simp [*]
  | succ n ih =>
    --> ih : ∀ (s : Finset ι) (X : ι → ℕ → S) (E : ι → ℕ → T), (∀ i ∈ s, ∀ j ∈ s, (∀ k ≤ n, X i k = X j k) → (∀ k < n, E i k = E j k) → i = j) → ∀ (x : S), ∑ i ∈ s with X i 0 = x, ∏ k ∈ range n, W (X i k) (E i k) (X i (k + 1)) ≤ paths (fun x y => ∑ e, W x e y) n x
    --> hi : ∀ i ∈ s, ∀ j ∈ s, (∀ k ≤ n + 1, X i k = X j k) → (∀ k < n + 1, E i k = E j k) → i = j
    --> ⊢ ∑ i ∈ s with X i 0 = x, ∏ k ∈ range (n + 1), W (X i k) (E i k) (X i (k + 1)) ≤ paths (fun x y => ∑ e, W x e y) (n + 1) x
    rw [← sum_fiberwise _ (X · 1)]
    --> ⊢ ∑ j, ∑ i ∈ {i ∈ s | X i 0 = x} with X i 1 = j, … ≤ …
    refine sum_le_sum fun y _ => ?_
    --> y : S;  x✝ : y ∈ univ
    --> ⊢ ∑ i ∈ {i ∈ s | X i 0 = x} with X i 1 = y, … ≤ (fun x y => ∑ e, W x e y) x y * paths (fun x y => ∑ e, W x e y) n y
    rw [← sum_fiberwise _ (E · 0), sum_mul]
    --> ⊢ ∑ j, ∑ i ∈ {i ∈ {i ∈ s | X i 0 = x} | X i 1 = y} with E i 0 = j, … ≤ ∑ i, W x i y * paths (fun x y => ∑ e, W x e y) n y
    refine sum_le_sum fun e _ => le_trans ?_ (mul_le_mul_of_nonneg_left (ih {i ∈ s | X i 0 = x ∧ E i 0 = e}
      (fun i k => X i (k + 1)) (fun i k => E i (k + 1)) (fun i a j b c d => ?_) y) (h _ _ _))
    --> e : T;  x✝ : e ∈ univ
    --> ⊢ ∑ i ∈ … with E i 0 = e, … ≤ W x e y * ∑ i ∈ {i ∈ s | X i 0 = x ∧ E i 0 = e} with X i (0 + 1) = y, ∏ k ∈ range n, W (X i (k + 1)) (E i (k + 1)) (X i (k + 1 + 1))
    · rw [mul_sum]; /-> ⊢ … ≤ ∑ i ∈ {i ∈ s | X i 0 = x ∧ E i 0 = e} with X i (0 + 1) = y, W x e y * … -/ exact (sum_congr (by grind) fun i hi => by rw [prod_range_succ']; grind).le
    --> e : T;  x✝ : e ∈ univ;  i : ι;  a : i ∈ {i ∈ s | X i 0 = x ∧ E i 0 = e};  j : ι
    --> b : j ∈ {i ∈ s | X i 0 = x ∧ E i 0 = e};  c : ∀ k ≤ n, X i (k + 1) = X j (k + 1)
    --> d : ∀ k < n, E i (k + 1) = E j (k + 1)  ⊢ i = j
    · apply hi _ (by grind) _ (by grind) <;> rintro (_ | k) _ <;> grind

theorem sum_le_tagged {ι γ : Type} [Fintype γ] {W : S → T → S → ℝ} (h : ∀ x e y, 0 ≤ W x e y) (n : ℕ) (s : Finset ι)
    (X : ι → ℕ → S) (E : ι → ℕ → T) (t : ι → γ)
    (hi : ∀ i ∈ s, ∀ j ∈ s, t i = t j → (∀ k ≤ n, X i k = X j k) → (∀ k < n, E i k = E j k) → i = j) :
    ∑ i ∈ s, ∏ k ∈ range n, W (X i k) (E i k) (X i (k + 1)) ≤ Fintype.card γ * ∑ x, paths (fun x y => ∑ e, W x e y) n x := by
  rw [← sum_fiberwise s t, ← nsmul_eq_mul]
  --> ⊢ ∑ j, ∑ i ∈ s with t i = j, … ≤ Fintype.card γ • …
  exact sum_le_card_nsmul _ _ _ fun _ _ => sum_le_paths h n _ X E fun i a j b => hi i (by grind) j (by grind) (by grind)

-- Left out here: 23 repetitive declarations (Grid, N3, N3_comm, …, digits_get).
end
end
noncomputable section
open Finset Classical Numerics Chance

@[ext] structure Lt (n : ℕ) where
  val : ℕ
  lt : val < n
theorem Lt.val.lt {n} (x : Lt n) : x.1 < n := x.2
instance (n) : Fintype (Lt n) := @Fintype.ofFinite _ (.of_surjective (fun x : Fin n => ⟨x.1, x.2⟩) fun x => ⟨⟨x.1, x.2⟩, rfl⟩)
@[to_additive] theorem prod_Lt {α : Type} [CommMonoid α] (n) (F : ℕ → α) : ∏ i ∈ range n, F i = ∏ x : Lt n, F x.1 :=
  (prod_bij (fun x _ => x.1) (fun x _ => mem_range.2 x.2) (fun _ _ _ _ => Lt.ext) (fun x h => ⟨⟨x, mem_range.1 h⟩, by simp⟩) (by simp)).symm
@[simp] theorem card_Lt (n) : Fintype.card (Lt n) = n := by simpa using (sum_Lt n fun _ => (1 : ℕ)).symm

open Lean Elab Tactic Meta in
/-- Adds `f.lt x` for every subterm `f x` that has such a lemma. -/
elab "bounds" : tactic => liftMetaTactic fun g => do
  let env ← getEnv
  let r ← IO.mkRef (#[] : Array Expr)
  for t in #[← g.getType] ++ (← (← getLocalHyps).mapM inferType) do
    (← instantiateMVars t).forEach fun e => do
      let .const c _ := e.getAppFn | return
      let some (.thmInfo i) := env.find? (c ++ `lt) | return
      if i.levelParams.isEmpty && !e.hasLooseBVars && i.type.getForallArity == e.getAppNumArgs then
        let p := mkAppN (.const i.name []) e.getAppArgs
        r.modify fun a => if a.contains p then a else a.push p
  return [← (← r.get).foldlM (fun g p => return (← g.note (← mkFreshUserName `h) p).2) g]
macro "om" : tactic => `(tactic| first | with_reducible assumption | (bounds; omega))
syntax "inst% " term:max (ppSpace colGt term:max)* : term
macro_rules
  | `(inst% $f) => pure f
  | `(inst% $f $x $xs*) => `(inst% ($f $x (by om)) $xs*)

theorem dg_eq (x p) : dg x p = x / 3 ^ p % 3 := rfl
theorem enc_lt {a : ℕ → ℕ} (n) (h : ∀ i < n, a i < 3) : ∑ i ∈ range n, P3 i * a i < 3 ^ n :=
  (sum_congr rfl fun i hi => by rw [Nat.mod_eq_of_lt (h i (mem_range.1 hi))]; rfl).trans_lt (digits_lt (a := (a · % 3)) (by omega) n)
theorem dg_enc {a : ℕ → ℕ} {k n} (h : ∀ i, a i < 3) (hk : k < n) : dg (∑ i ∈ range n, P3 i * a i) k = a k := digits_get h hk
namespace Numerics
theorem dg.lt (x p) : dg x p < 3 := Nat.mod_lt _ (by omega)
theorem pm.lt (g v) : pm g v < 3 := Nat.mod_lt _ (by omega)
theorem T0.lt (k) : T0 k < 24 := Nat.mod_lt _ (by omega)
theorem T1.lt (k) : T1 k < 24 := Nat.mod_lt _ (by omega)
theorem pc.lt (g x) : pc g x < 282429536481 := enc_lt 24 fun _ _ => pm.lt _ _
theorem PR.lt (g x) : PR g x < 2187 := enc_lt 7 fun _ _ => pm.lt _ _
theorem RV.lt (x) : RV x < 2187 := enc_lt 7 fun _ _ => dg.lt _ _
theorem row.lt (a b c d e f g k) : row a b c d e f g k < 2187 := by unfold row; /-> ⊢ 1 * dg a k + 3 * dg b k + 9 * dg c k + 27 * dg d k + 81 * dg e k + 243 * dg f k + 729 * dg g k < 2187 -/ om
theorem duo.lt (u v k) : duo u v k < 9 := by unfold duo; /-> ⊢ 3 * dg u k + dg v k < 9 -/ om
theorem mu.nonneg (u v k) : 0 ≤ mu u v k := by unfold mu; /-> ⊢ 0 ≤ ↑(dMU (k % 12) (duo u v (T0 k)) (duo u v (T1 k)) (duo u v k)) / 16777216 -/ pos
end Numerics
theorem enc_dg (x n) : ∑ i ∈ range n, P3 i * dg x i = x % 3 ^ n := by
  induction n with
  --> ⊢ ∑ i ∈ range 0, P3 i * dg x i = x % 3 ^ 0
  | zero => simp [Nat.mod_one]
  --> ih : ∑ i ∈ range n, P3 i * dg x i = x % 3 ^ n  ⊢ ∑ i ∈ range (n + 1), P3 i * dg x i = x % 3 ^ (n + 1)
  | succ n ih => rw [sum_range_succ, ih, Nat.mod_pow_succ]; /-> ⊢ x % 3 ^ n + P3 n * dg x n = x % 3 ^ n + 3 ^ n * (x / 3 ^ n % 3) -/ rfl
theorem dg_ext (n) {x y} (h : ∀ i < n, dg x i = dg y i) (hx : x < 3 ^ n := by om) (hy : y < 3 ^ n := by om) : x = y := by
  rw [← Nat.mod_eq_of_lt hx, ← Nat.mod_eq_of_lt hy, ← enc_dg, ← enc_dg]; /-> ⊢ ∑ i ∈ range n, P3 i * dg x i = ∑ i ∈ range n, P3 i * dg y i -/ exact sum_congr rfl (by simp +contextual [h])
@[simp] theorem dg_pc {g x k} (h : k < 24) : dg (pc g x) k = pm g (dg x k) := dg_enc (fun _ => pm.lt _ _) h
@[simp] theorem dg_PR {g x k} (h : k < 7) : dg (PR g x) k = pm g (dg x k) := dg_enc (fun _ => pm.lt _ _) h
@[simp] theorem dg_RV {x k} (h : k < 7) : dg (RV x) k = dg x (6 - k) := dg_enc (fun _ => dg.lt _ _) h
@[simp] theorem dg_row {a b c d e f g k i} (h : i < 7) : dg (row a b c d e f g k) i = dg ([a, b, c, d, e, f, g].getD i 0) k := by
  rw [← dg_enc (fun i => dg.lt ([a, b, c, d, e, f, g].getD i 0) k) h]; /-> ⊢ dg (row a b c d e f g k) i = dg (∑ i ∈ range 7, P3 i * dg ([a, b, c, d, e, f, g].getD i 0) k) i -/ simp [sum_range_succ, P3, row]
attribute [simp] dg.lt pm.lt T0.lt T1.lt pc.lt PR.lt RV.lt row.lt Lt.lt
theorem row_pc (s a b c d e f g) {k} (h : k < 24) :
    row (pc s a) (pc s b) (pc s c) (pc s d) (pc s e) (pc s f) (pc s g) k = PR s (row a b c d e f g k) :=
  dg_ext 7 fun i _ => by interval_cases i <;> simp [h]
theorem RV_row (a b c d e f g k) : RV (row a b c d e f g k) = row g f e d c b a k := dg_ext 7 fun i _ => by interval_cases i <;> simp
theorem RV_PR (g r) : RV (PR g r) = PR g (RV r) := dg_ext 7 fun i _ => by interval_cases i <;> simp
theorem RV_RV {r} (h : r < 2187) : RV (RV r) = r := dg_ext 7 fun i _ => by interval_cases i <;> simp
@[simp] theorem pm_inj {g a b} (ha : a < 3) (hb : b < 3) : pm g a = pm g b ↔ a = b := by
  unfold pm; /-> ⊢ (g + (1 + g / 3 % 2) * a) % 3 = (g + (1 + g / 3 % 2) * b) % 3 ↔ a = b -/ rcases Nat.mod_two_eq_zero_or_one (g / 3) with h | h <;> rw [h] <;> omega
@[simp] theorem eq3_zero {a b c} : eq3 a b c = 0 ↔ N3 a b c := by simp [eq3, N3]
theorem le_cd (x) {y} (h : 0 < y := by omega) : x ≤ cd x y * y := by
  have := Nat.lt_div_mul_add (a := x + y - 1) h; unfold cd; /-> this : x + y - 1 < (x + y - 1) / y * y + y  ⊢ x ≤ (x + y - 1) / y * y -/ omega
theorem div_le_cd (x y : ℕ) : (x / y : ℝ) ≤ cd x y := by
  rcases y.eq_zero_or_pos with rfl | h; /-> ⊢ ↑x / ↑0 ≤ ↑(cd x 0) -/ simp
  --> h : y > 0
  rw [div_le_iff₀ (by positivity)]; /-> ⊢ ↑x ≤ ↑(cd x y) * ↑y -/ exact mod_cast le_cd x h

abbrev G := Lt 6
abbrev Col := Lt 282429536481
abbrev Flg := Lt 1538
abbrev St := Col × Col × Flg × Flg
abbrev Mid := Col × Col × Col
macro:80 f:term:80 " ◁ " x:term:81 : term => `($f $x.1.1 $x.2.1.1 $x.2.2.1.1 $x.2.2.2.1)
macro:80 f:term:80 " ◀ " x:term:81 : term => `($f $x.1.1 $x.2.1.1 $x.2.2.1)
def mkCol (a : ℕ → ℕ) (h : ∀ i, a i < 3 := by simp) : Col := ⟨∑ i ∈ range 24, P3 i * a i, enc_lt 24 fun i _ => h i⟩
@[simp] theorem dg_mkCol {a h k} (hk : k < 24) : dg (mkCol a h).1 k = a k := dg_enc h hk

def gmul (g h : ℕ) := pm g (h % 3) + (g / 3 + h / 3) % 2 * 3
instance : Group G :=
  letI : Mul G := ⟨fun g h => ⟨gmul g.1 h.1, by unfold gmul; /-> ⊢ pm g.val (h.val % 3) + (g.val / 3 + h.val / 3) % 2 * 3 < 6 -/ om⟩⟩
  letI : One G := ⟨0, by omega⟩
  letI : Inv G := ⟨fun g => ⟨gmul g.1 g.1 + g.1 / 3 * g.1, by obtain ⟨g, h⟩ := g; revert g; /-> ⊢ ∀ (g : ℕ) (h : g < 6), gmul { val := g, lt := h }.val { val := g, lt := h }.val + { val := g, lt := h }.val / 3 * { val := g, lt := h }.val < 6 -/ decide⟩⟩
  .ofLeftAxioms (fun a b c => Lt.ext (inst% (by decide : ∀ a < 6, ∀ b < 6, ∀ c < 6, gmul (gmul a b) c = gmul a (gmul b c)) a.1 b.1 c.1))
    (fun a => Lt.ext ((by decide : ∀ a < 6, gmul 0 a = a) _ a.2)) fun a => Lt.ext ((by decide : ∀ a < 6, gmul (gmul a a + a / 3 * a) a = 0) _ a.2)
theorem pm_mul : ∀ g < 6, ∀ h < 6, ∀ v < 3, pm (gmul g h) v = pm g (pm h v) := by decide
instance : MulAction G Col where
  smul g x := ⟨pc g.1 x.1, by om⟩
  one_smul x := Lt.ext (dg_ext 24 fun i h => (dg_pc h).trans (show (0 + 1 * _) % 3 = _ by om))
  mul_smul g h x := Lt.ext (show pc (gmul _ _) _ = pc _ (pc _ _) from dg_ext 24 fun i h => by simp [h, pm_mul])

/-- Three consecutive rows. -/
structure Tri (w : ℕ) (o r x : ℕ → ℕ) : Prop where
  ver : ∀ i < w, N3 (o i) (r i) (x i)
  dia : ∀ i, i + 2 < w → N3 (o i) (r (i + 1)) (x (i + 2)) ∧ N3 (x i) (r (i + 1)) (o (i + 2)) ∧
    N3 (x i) (x (i + 1)) (x (i + 2)) ∧ N3 (r i) (r (i + 1)) (r (i + 2)) ∧ N3 (o i) (o (i + 1)) (o (i + 2))

theorem Tri.symm {w o r x} (h : Tri w o r x) : Tri w x r o := ⟨fun i a => N3_comm.1 (h.ver i a), fun i a => by simp [h.dia i a]⟩
theorem Tri.rev {w o r x} (h : Tri w o r x) (n) (hn : n < w) : Tri (n + 1) (o <| n - ·) (r <| n - ·) (x <| n - ·) :=
  ⟨fun i a => h.ver _ (by omega), fun i a => by
    --> ⊢ N3 (o (n - i)) (r (n - (i + 1))) (x (n - (i + 2))) ∧ N3 (x (n - i)) (r (n - (i + 1))) (o (n - (i + 2))) ∧ N3 (x (n - i)) (x (n - (i + 1))) (x (n - (i + 2))) ∧ N3 (r (n - i)) (r (n - (i + 1))) (r (n - (i + 2))) ∧ N3 (o (n - i)) (o (n - (i + 1))) (o (n - (i + 2)))
    have := h.dia (n - (i + 2)) (by omega)
    --> this : N3 (o (n - (i + 2))) (r (n - (i + 2) + 1)) (x (n - (i + 2) + 2)) ∧ N3 (x (n - (i + 2))) (r (n - (i + 2) + 1)) (o (n - (i + 2) + 2)) ∧ N3 (x (n - (i + 2))) (x (n - (i + 2) + 1)) (x (n - (i + 2) + 2)) ∧ N3 (r (n - (i + 2))) (r (n - (i + 2) + 1)) (r (n - (i + 2) + 2)) ∧ N3 (o (n - (i + 2))) (o (n - (i + 2) + 1)) (o (n - (i + 2) + 2))
    rw [show n - (i + 2) + 1 = n - (i + 1) by omega, show n - (i + 2) + 2 = n - i by omega] at this
    --> this : N3 (o (n - (i + 2))) (r (n - (i + 1))) (x (n - i)) ∧ N3 (x (n - (i + 2))) (r (n - (i + 1))) (o (n - i)) ∧ N3 (x (n - (i + 2))) (x (n - (i + 1))) (x (n - i)) ∧ N3 (r (n - (i + 2))) (r (n - (i + 1))) (r (n - i)) ∧ N3 (o (n - (i + 2))) (o (n - (i + 1))) (o (n - i))
    and_intros <;> apply N3_comm.1 <;> simp only [this]⟩
theorem Tri.congr {w o r x o' r' x'} (h : Tri w o r x) (e : ∀ i < w, o' i = o i ∧ r' i = r i ∧ x' i = x i) : Tri w o' r' x' :=
  ⟨fun i a => by simp [e i a, h.ver i a], fun i a => by simp (disch := omega) [e, h.dia i a]⟩

theorem bad1_zero {u} : bad1 u = 0 ↔ ∀ k < 24, N3 (dg u (T0 k)) (dg u (T1 k)) (dg u k) := by simp [bad1]
theorem bad3_zero {u v w} : bad3 u v w = 0 ↔ ∀ k < 24, N3 (dg u k) (dg v k) (dg w k) ∧
    N3 (dg u (T0 k)) (dg v (T1 k)) (dg w k) ∧ N3 (dg u k) (dg v (T1 k)) (dg w (T0 k)) := by
  simp [bad3, and_assoc, N3_comm (a := dg w _)]
theorem bad3_comm (u v w) : bad3 u v w = 0 ↔ bad3 w v u = 0 := by simp only [bad3_zero, N3_comm (a := dg w _)]; /-> ⊢ (∀ k < 24, N3 (dg u k) (dg v k) (dg w k) ∧ N3 (dg u (T0 k)) (dg v (T1 k)) (dg w k) ∧ N3 (dg u k) (dg v (T1 k)) (dg w (T0 k))) ↔ ∀ k < 24, N3 (dg u k) (dg v k) (dg w k) ∧ N3 (dg u k) (dg v (T1 k)) (dg w (T0 k)) ∧ N3 (dg u (T0 k)) (dg v (T1 k)) (dg w k) -/ grind

theorem SCALE_pos : 0 < SCALE := by unfold SCALE; /-> ⊢ 0 < Real.exp (-(60 * U)) / 2 ^ 88 -/ positivity
theorem lnk0 (u v) : 0 ≤ lnk u v := by have := SCALE_pos; unfold lnk mu; /-> this : 0 < SCALE  ⊢ 0 ≤ if 0 < bads u v then 0 else SCALE * ∏ k ∈ range 24, ↑(dMU (k % 12) (duo u v (T0 k)) (duo u v (T1 k)) (duo u v k)) / 16777216 -/ pos
theorem half0 (a b c d e f g h i) : 0 ≤ half a b c d e f g h i := by have := lnk0; unfold half; /-> this : ∀ (u v : ℕ), 0 ≤ lnk u v  ⊢ 0 ≤ if 0 < bad1 d + bad1 e + bad3 c d e + bad3 d e f + bad3 e f g then 0 else lnk f g * ↑(hw (row a b c d e f g 10) (row a b c d e f g 11) h) * ↑(hw (row a b c d e f g 22) (row a b c d e f g 23) i) -/ pos
theorem wt0 (a b c d e f g h i j k) : 0 ≤ wt a b c d e f g h i j k := mul_nonneg (half0 ..) (half0 ..)
macro_rules | `(tactic| pos_atom) => `(tactic| first | exact SCALE_pos.le | apply lnk0 | apply half0 | apply wt0)

theorem half_ne {a b c d e f g x y} (h : half a b c d e f g x y ≠ 0) :
    bad1 d = 0 ∧ bad1 e = 0 ∧ bad1 f = 0 ∧ bad1 g = 0 ∧ bad3 c d e = 0 ∧ bad3 d e f = 0 ∧ bad3 e f g = 0 := by
  unfold half lnk bads at h; /-> h : (if 0 < bad1 d + bad1 e + bad3 c d e + bad3 d e f + bad3 e f g then 0 else (if 0 < bad1 f + bad1 g + bad2 f g + bad2 g f then 0 else SCALE * ∏ k ∈ range 24, mu f g k) * ↑(hw (row a b c d e f g 10) (row a b c d e f g 11) x) * ↑(hw (row a b c d e f g 22) (row a b c d e f g 23) y)) ≠ 0 -/ split_ifs at h <;> first | omega | simp at h
theorem wt_ne {a b c d e f g x y z w} (h : wt a b x y c d e f g z w ≠ 0) (k) (hk : k < 24) :
    Tri 7 (dg (row a b c d e f g (T0 k))) (dg (row a b c d e f g (T1 k))) (dg (row a b c d e f g k)) := by
  have l := half_ne (left_ne_zero_of_mul h)
  --> l : bad1 d = 0 ∧ bad1 c = 0 ∧ bad1 b = 0 ∧ bad1 a = 0 ∧ bad3 e d c = 0 ∧ bad3 d c b = 0 ∧ bad3 c b a = 0
  have r := half_ne (right_ne_zero_of_mul h)
  --> r : bad1 d = 0 ∧ bad1 e = 0 ∧ bad1 f = 0 ∧ bad1 g = 0 ∧ bad3 c d e = 0 ∧ bad3 d e f = 0 ∧ bad3 e f g = 0
  rw [bad3_comm c, bad3_comm d, bad3_comm e] at l
  --> l : bad1 d = 0 ∧ bad1 c = 0 ∧ bad1 b = 0 ∧ bad1 a = 0 ∧ bad3 c d e = 0 ∧ bad3 b c d = 0 ∧ bad3 a b c = 0
  simp only [bad1_zero, bad3_zero] at l r
  constructor <;> intro i hi <;> have : i < 7 := (by omega) <;> interval_cases i <;> simp at hi <;> simp [l, r, hk]

section
variable [Ok]

instance : MulAction G Flg where
  smul g x := ⟨sa g.1 x.1, by unfold sa; /-> ⊢ (if g.val / 3 % 2 = 1 then dSA x.val else x.val) < 1538 -/ split <;> simp [Ok.flag]⟩
  one_smul x := rfl
  mul_smul g h x := Lt.ext (show sa (gmul g.1 h.1) _ = sa _ (sa _ _) by unfold sa gmul; /-> ⊢ (if (pm g.val (h.val % 3) + (g.val / 3 + h.val / 3) % 2 * 3) / 3 % 2 = 1 then dSA x.val else x.val) = if g.val / 3 % 2 = 1 then dSA (if h.val / 3 % 2 = 1 then dSA x.val else x.val) else if h.val / 3 % 2 = 1 then dSA x.val else x.val -/ split_ifs <;> first | om | simp [Ok.flag])

@[simp] theorem smul_col (g : G) (x : Col) : (g • x).1 = pc g.1 x.1 := rfl
@[simp] theorem smul_flg (g : G) (x : Flg) : (g • x).1 = sa g.1 x.1 := rfl
def Jf (a : Flg) : Flg := ⟨dJA a.1, (Ok.flag _ a.2).2.1⟩
def J (x : St) : St := (x.2.1, x.1, Jf x.2.2.1, Jf x.2.2.2)
def Jm (m : Mid) : Mid := (m.2.2, m.2.1, m.1)
@[simp] theorem dJA_dJA (a : Flg) : dJA (dJA a.1) = a.1 := (Ok.flag _ a.2).2.2.2.1
@[simp] theorem Jf_Jf (a) : Jf (Jf a) = a := Lt.ext (dJA_dJA a)
@[simp] theorem J_J (x) : J (J x) = x := by simp [J]
@[simp] theorem Jm_Jm (x) : Jm (Jm x) = x := rfl
theorem dJA_sa (g) (a : Flg) : dJA (sa g a.1) = sa g (dJA a.1) := by unfold sa; /-> ⊢ dJA (if g / 3 % 2 = 1 then dSA a.val else a.val) = if g / 3 % 2 = 1 then dSA (dJA a.val) else dJA a.val -/ split <;> simp [Ok.flag]
@[simp] theorem J_smul (g : G) (x) : J (g • x) = g • J x := by ext <;> simp [J, Jf, dJA_sa]
theorem sum_J (F : St → ℝ) : ∑ x, F (J x) = ∑ x, F x := (Function.Involutive.bijective J_J).sum_comp F
theorem sum_Jm (F : Mid → ℝ) : ∑ x, F (Jm x) = ∑ x, F x := (Function.Involutive.bijective Jm_Jm).sum_comp F
theorem sum_act {α : Type} [Fintype α] [MulAction G α] (g : G) (F : α → ℝ) : ∑ x, F (g • x) = ∑ x, F x :=
  (MulAction.bijective g).sum_comp F

theorem CL_lt {i o} (hi : i < 2187 := by om) (ho : o < 2187 := by om) : CL (i / 3) (o / 3) < 19683 := (inst% Ok.cl (i / 3) (o / 3)).1
theorem FA_sa {g c a} (hc : c < 19683) (ha : a < 1538) : FA (sgc g c) (sa g a) = FA c a := by
  unfold sgc sa; split; /-> h✝ : g / 3 % 2 = 1  ⊢ FA (dSC c) (dSA a) = FA c a -/ exacts [Ok.fa c hc a ha, rfl]
theorem hw_PR {g i o a} (hg : g < 6) (hi : i < 2187) (ho : o < 2187) (ha : a < 1538) : hw (PR g i) (PR g o) (sa g a) = hw i o a := by
  obtain ⟨e, h | h⟩ := inst% Ok.g1 i g o <;> simp [hw, e, h, FA_sa (CL_lt hi ho) ha]

omit [Ok] in theorem bad1_pc (s u) : bad1 (pc s u) = bad1 u := sum_congr rfl (by simp +contextual [eq3])
theorem lnk_pc {s} (hs : s < 6) (u v) : lnk (pc s u) (pc s v) = lnk u v := by
  have h2 (u v) : bad2 (pc s u) (pc s v) = bad2 u v := sum_congr rfl fun k hk => ite_congr rfl
    (fun _ => by simp [dd, show k < 24 ∧ k + 1 < 24 ∧ k + 2 < 24 by grind]) fun _ => rfl
  simp only [lnk, bads, bad1_pc, h2]; rw [prod_congr rfl]; /-> ⊢ (if 0 < bad1 u + bad1 v + bad2 u v + bad2 v u then 0 else SCALE * (range 24).prod ?m.53) = if 0 < bad1 u + bad1 v + bad2 u v + bad2 v u then 0 else SCALE * ∏ k ∈ range 24, mu u v k -/ rfl
  --> ⊢ ∀ x ∈ range 24, mu (pc s u) (pc s v) x = mu u v x
  have e (k) (h : k < 24) : duo (pc s u) (pc s v) k = p9 s (duo u v k) := by
    rw [duo, dg_pc h, dg_pc h, p9, duo, show _ / 3 = dg u k by om, show _ % 3 = dg v k by om]
  simp +contextual [mu, e, Ok.mu, hs, duo.lt, Nat.mod_lt]
theorem half_pc {s x y} (hs : s < 6) (hx : x < 1538) (hy : y < 1538) (a b c d e f g) :
    half (pc s a) (pc s b) (pc s c) (pc s d) (pc s e) (pc s f) (pc s g) (sa s x) (sa s y) = half a b c d e f g x y := by
  have h3 (u v w) : bad3 (pc s u) (pc s v) (pc s w) = bad3 u v w := sum_congr rfl (by simp +contextual [eq3])
  simp only [half, bad1_pc, h3, lnk_pc hs]; simp [row_pc, hw_PR, *]

def W (x : St) (m : Mid) (y : St) : ℝ := wt ◁ x ◀ m ◁ y
theorem W0 (x m y) : 0 ≤ W x m y := wt0 ..
@[simp] theorem W_J (x m y) : W (J y) (Jm m) (J x) = W x m y := by simp [W, wt, J, Jm, Jf, mul_comm]
theorem W_smul (g : G) (x m y) : W (g • x) (g • m) (g • y) = W x m y := by simp [W, wt, dJA_sa, half_pc, Ok.flag]

def X (x y : St) : ℝ := ∑ m, W x m y
theorem X0 (x y) : 0 ≤ X x y := sum_nonneg fun _ _ => W0 ..
theorem X_J (x y) : X (J y) (J x) = X x y := by rw [X, ← sum_Jm]; /-> ⊢ ∑ x_1, W (J y) (Jm x_1) (J x) = X x y -/ simp [X]
theorem X_smul (g : G) (x y) : X (g • x) (g • y) = X x y := by rw [X, ← sum_act g]; /-> ⊢ ∑ x_1, W (g • x) (g • x_1) (g • y) = X x y -/ simp [X, W_smul]

end
macro_rules | `(tactic| pos_atom) => `(tactic| first | apply W0 | apply X0)

end
end

section -- Lib.Auto

/-! Tactics for random programs, and events that fix one random number after another. -/
noncomputable section
open Finset Classical Chance

section
open Lean Elab Tactic Meta

def drawBody (f : Expr) (k : Expr → Expr → MetaM (Expr × Expr)) : MetaM (Expr × Expr) :=
  withLocalDeclD `d (.const ``Draw []) fun d => do k d (← Core.betaReduce (← zetaReduce (f.beta #[d])))

def pullOut (d body a : Expr) : MetaM (Expr × Expr) := do
  withLocalDeclD `x (← inferType a) fun x =>
    return ((← mkLambdaFVars #[d] a).eta, ← mkLambdaFVars #[x, d] (body.replace fun e => if e == a then x else none))

/-- Handles a call of a function `f` with a lemma `f.simple`. -/
elab "simple_call" : tactic => withMainContext do
  let_expr Simple _ f := (← instantiateMVars (← getMainTarget)).headBeta | failure
  let (a, g) ← drawBody f fun d b => do
    let .const c _ := b.getAppFn | failure
    guard ((← getEnv).contains (c ++ `simple))
    match b.getAppArgs.pop.find? (d.occurs ·) with
    | some a => pullOut d b a
    | none => return (d, .const (c ++ `simple) [])
  if g.isConst then liftMetaTactic (·.apply g)
  else evalTactic (← `(tactic| with_unfolding_all refine Simple.bind (f := $(← Term.exprToSyntax a)) ?_ $(← Term.exprToSyntax g) ?_))

/-- Conditions the first expectation that uses `part d i` on the function of that part. -/
elab "given" i:num : tactic => withMainContext do
  let isCall (d e : Expr) := e.isApp && e.appArg!.isAppOfArity ``part 2 && e.appArg!.appFn!.appArg! == d && e.appArg!.appArg!.nat? == some i.getNat
  let some e := (← zetaReduce (← instantiateMVars (← getMainTarget))).find? fun e => e.isAppOfArity ``Ex 1 &&
    e.appArg!.isLambda && (e.appArg!.find? (·.isAppOf ``Ex)).isNone && (e.find? (isCall (.bvar 0))).isSome | failure
  let (a, g) ← drawBody e.appArg! fun d b => let c := (b.find? (isCall d)).get!; return (c.appFn!, (← pullOut d b c).2)
  evalTactic (← `(tactic| ((try dsimp only); rw [show $(← Term.exprToSyntax e) = _ from Ex_bind $i $(← Term.exprToSyntax a) $(← Term.exprToSyntax g)])))

/-- Applies `f.nonneg` to the goal `0 ≤ f ..`. -/
elab "pos_call" : tactic => liftMetaTactic fun g => do
  let_expr LE.le _ _ _ b := (← instantiateMVars (← g.getType)).headBeta | failure
  let .const c _ := b.headBeta.getAppFn | failure
  g.apply (← mkConstWithFreshMVarLevels (c ++ `nonneg))
end
theorem Simple.unif2 (j : ℕ) {f g : Draw → ℝ} (hf : Simple f) (hg : Simple g) : Simple fun d => uniform d j * f d < g d :=
  (hf.pair hg).bind (fun a d => uniform d j * a.1 < a.2) fun _ => .unif ..
macro_rules | `(tactic| simple_atom) => `(tactic| first | simple_call | apply Simple.unif2)
macro_rules | `(tactic| pos_atom) => `(tactic| pos_call)

theorem Ex_ite (p : Prop) [Decidable p] (f g : Draw → ℝ) : Ex (fun d => if p then f d else g d) = if p then Ex f else Ex g := by
  split_ifs <;> rfl

theorem Ex_cond {p : Draw → Prop} [∀ d, Decidable (p d)] (a b : ℝ) (h : Simple p := by simple) :
    Ex (fun d => if p d then a else b) = b + Pr p * (a - b) := by
  rw [Ex_congr (g := fun d => b + ind (p d) * (a - b)) fun d => by split <;> simp [*], Ex_add, Ex_mul_right, Ex_ind, Ex_const]

theorem Ex_rand (j n : ℕ) (φ : ℕ → ℝ) (h : 0 < n := by omega) : Ex (fun d => φ (randint d j n)) = (∑ i ∈ range n, φ i) / n := by
  rw [Ex_finset (.rand j n) φ (range n) (by simp [randint_lt, h, -not_lt]), sum_div]
  --> ⊢ ∑ a ∈ range n, (Pr fun x => randint x j n = a) * φ a = ∑ i ∈ range n, φ i / ↑n
  exact sum_congr rfl fun i hi => by rw [Pr, law_randint j (mem_range.1 hi)]; /-> i : ℕ;  hi : i ∈ range n  ⊢ 1 / ↑n * φ i = φ i / ↑n -/ ring

theorem Ex_bind_rand (j n : ℕ) (g : ℕ → Draw → ℝ) (hn : 0 < n := by omega)
    (h : ∀ a d e, part d = part e → (∀ i, i ≠ j → uniform d i = uniform e i) → g a d = g a e := by
      intro a d e h1 h2; simp (disch := omega) only [randint, h1, h2]) (hg : ∀ a, Simple (g a) := by simple) :
    Ex (fun d => g (randint d j n) d) = (∑ i ∈ range n, Ex (g i)) / n :=
  (Ex_bind_unif j (⌊n * ·⌋₊ % n) g h (.rand j n) hg).trans (Ex_rand j n fun i => Ex (g i))

theorem Pr_unif (j : ℕ) {x y : ℝ} (h0 : 0 ≤ y) (h : y ≤ x) : Pr (fun d => uniform d j * x < y) = y / x := by
  rcases (h0.trans h).eq_or_lt with rfl | hx
  --> h : y ≤ 0  ⊢ (Pr fun d => uniform d j * 0 < y) = y / 0
  · simp [Pr, h.not_gt]
  --> hx : 0 < x
  simp only [← lt_div_iff₀ hx]
  --> ⊢ (Pr fun d => uniform d j < y / x) = y / x
  have := (div_le_one hx).2 h
  --> this : y / x ≤ 1
  … (left out)
  --> ⊢ (MeasureTheory.volume.restrict (Set.Icc 0 1)).real (Set.Iio (y / x)) = y / x
  rw [MeasureTheory.measureReal_restrict_apply measurableSet_Iio, show Set.Iio (y / x) ∩ Set.Icc 0 1 = Set.Ico 0 (y / x) by grind]
  --> ⊢ MeasureTheory.volume.real (Set.Ico 0 (y / x)) = y / x
  simp; /-> ⊢ 0 ≤ y / x -/ pos

theorem Ex_coin (j : ℕ) {x y : ℝ} (h0 : 0 ≤ y) (hx : y ≤ x) (g : Draw → ℝ) (hg : Simple g := by simple)
    (h : ∀ d e, part d = part e → (∀ i, i ≠ j → uniform d i = uniform e i) → g d = g e := by
      intro d e h1 h2; simp (disch := omega) only [randint, h1, h2]) :
    Ex (fun d => if uniform d j * x < y then g d else 0) = y / x * Ex g := by
  refine .trans (by congr!) ((Ex_bind_unif j (· * x < y) (fun p d => if p then g d else 0) fun _ d e a b => by rw [h d e a b]).trans ?_)
  --> ⊢ (Ex fun e => Ex fun d => if uniform e j * x < y then g d else 0) = y / x * Ex g
  simp only [Ex_ite]; rw [Ex_cond _ _, Pr_unif j h0 hx]; /-> ⊢ (Ex fun d => 0) + y / x * (Ex g - Ex fun d => 0) = y / x * Ex g -/ simp

/-- `P` follows from conditions on the first `j` numbers that have probability at least `p`. -/
def Cyl (j : ℕ) (p : ℝ) (P : Draw → Prop) : Prop := ∃ n a b : ℕ → ℕ, (∀ k ∈ range j, b k ≤ n k) ∧
  p ≤ ∏ k ∈ range j, ((b k - a k : ℕ) / n k : ℝ) ∧ ∀ d, (∀ k ∈ range j, randint d k (n k) ∈ Ico (a k) (b k)) → P d

/-- `P` holds on `w` consecutive numbers below `n`; its second argument is the position among them. -/
def Run (n w : ℕ) (P : ℕ → ℕ → Prop) : Prop := ∃ a, a + w ≤ n ∧ ∀ r < w, P (a + r) r

theorem Run.mono {n w P} {Q : ℕ → ℕ → Prop} (h : Run n w P) (e : ∀ u r, P u r → Q u r) : Run n w Q := h.imp (by grind)
theorem Run.trans {n v w P Q} (h : Run n v P) (k : Run v w Q) : Run n w fun u r => ∃ s, P u s ∧ Q s r := by
  obtain ⟨a, _, h⟩ := h; obtain ⟨b, _, k⟩ := k
  --> a : ℕ;  left✝¹ : a + v ≤ n;  h : ∀ r < v, P (a + r) r;  b : ℕ;  left✝ : b + w ≤ v
  --> k : ∀ r < w, Q (b + r) r
  exact ⟨a + b, by omega, fun r hr => ⟨_, add_assoc a b r ▸ h _ (by omega), k r hr⟩⟩

theorem count_le {c : ℕ → ℕ} (h : Monotone c) {j n u} (hj : j ≤ n) (h1 : c j ≤ u) (h2 : u < c (j + 1)) :
    (∑ i ∈ range n, if c (i + 1) ≤ u then 1 else 0) = j := by
  rw [← card_filter, ← card_range j]; congr 1; ext i
  --> i : ℕ  ⊢ i ∈ {i ∈ range n | c (i + 1) ≤ u} ↔ i ∈ range j
  have := @h (i + 1) j; have := @h (j + 1) (i + 1); simp; /-> this✝ : i + 1 ≤ j → c (i + 1) ≤ c j;  this : j + 1 ≤ i + 1 → c (j + 1) ≤ c (i + 1)  ⊢ i < n ∧ c (i + 1) ≤ u ↔ i < j -/ omega

theorem run_cum {c w : ℕ → ℕ} (h : ∀ i, c (i + 1) = c i + w i) {j n} (hj : j < n) :
    Run (c n) (w j) fun u _ => (∑ i ∈ range (n - 1), if c (i + 1) ≤ u then 1 else 0) = j :=
  have m : Monotone c := monotone_nat_of_le_succ (by simp [h])
  ⟨c j, h j ▸ m hj, fun r hr => count_le m (by omega) (by omega) (by simp [h, hr])⟩

namespace Cyl
variable {j : ℕ} {p q : ℝ} {P Q : Draw → Prop}
theorem zero : Cyl 0 1 fun _ => True := ⟨0, 0, 0, by simp⟩
theorem mono (h : Cyl j p P) (e : ∀ d, P d → Q d) (hq : q ≤ p) : Cyl j q Q :=
  let ⟨n, a, b, h1, h2, h3⟩ := h; ⟨n, a, b, h1, hq.trans h2, fun d h => e d (h3 d h)⟩
theorem step (h : Cyl j p P) {n w : ℕ} {R : ℕ → Prop} (r : Run n w fun u _ => R u) :
    Cyl (j + 1) (p * (w / n)) fun d => P d ∧ R (randint d j n) := by
  obtain ⟨m, a, b, h1, h2, h3⟩ := h; obtain ⟨o, r1, r2⟩ := r
  --> m a b : ℕ → ℕ;  h1 : ∀ k ∈ range j, b k ≤ m k;  h2 : p ≤ ∏ k ∈ range j, ↑(b k - a k) / ↑(m k)
  --> h3 : ∀ (d : Draw), (∀ k ∈ range j, randint d k (m k) ∈ Ico (a k) (b k)) → P d;  o : ℕ;  r1 : o + w ≤ n
  --> r2 : ∀ r < w, (fun u x => R u) (o + r) r
  refine ⟨Function.update m j n, Function.update a j o, Function.update b j (o + w), by grind,
    ?_, fun d h => ⟨h3 d fun k hk => by simpa [(mem_range.1 hk).ne] using h k (by grind), ?_⟩⟩
  --> ⊢ p * (↑w / ↑n) ≤ ∏ k ∈ range (j + 1), ↑(Function.update b j (o + w) k - Function.update a j o k) / ↑(Function.update m j n k)
  · grw [h2, prod_range_succ]; apply le_of_eq; congr! 1; /-> ⊢ ∏ k ∈ range j, ↑(b k - a k) / ↑(m k) = ∏ x ∈ range j, ↑(Function.update b j (o + w) x - Function.update a j o x) / ↑(Function.update m j n x) -/ exacts [prod_congr rfl fun k h => by simp [(mem_range.1 h).ne], by simp]
  --> d : Draw
  --> h : ∀ k ∈ range (j + 1), randint d k (Function.update m j n k) ∈ Ico (Function.update a j o k) (Function.update b j (o + w) k)
  --> ⊢ R (randint d j n)
  · have := h j (by simp); simp at this
    --> this : o ≤ randint d j n ∧ randint d j n < o + w
    convert r2 (randint d j n - o) (by omega); /-> ⊢ randint d j n = o + (randint d j n - o) -/ omega
theorem next (h : Cyl j p P) {n w : ℕ} {R : ℕ → Prop} (r : Run n w fun u _ => R u) (c : ℝ) (hp : c * n ≤ p) (hq : q ≤ c * w)
    (e : ∀ d, P d → R (randint d j n) → Q d) : Cyl (j + 1) q Q := by
  refine (h.step r).mono (fun d h => e d h.1 h.2) ?_
  --> ⊢ q ≤ p * (↑w / ↑n)
  grw [hq, ← hp]; obtain ⟨_, _, -⟩ := r
  --> left✝ : w✝ + w ≤ n  ⊢ c * ↑w ≤ c * ↑n * (↑w / ↑n)
  rcases n.eq_zero_or_pos with rfl | _
  --> hp : c * ↑0 ≤ p;  e : ∀ (d : Draw), P d → R (randint d j 0) → Q d;  left✝ : w✝ + w ≤ 0
  --> ⊢ c * ↑w ≤ c * ↑0 * (↑w / ↑0)
  · simp [show w = 0 by omega]
  --> h✝ : n > 0
  · field_simp; /-> ⊢ c * ↑w ≤ c * ↑w -/ rfl
theorem le (h : Cyl j p P) : p ≤ Pr P :=
  let ⟨n, a, b, h1, h2, h3⟩ := h; h2.trans (Pr_intervals _ n a b h1 ▸ Pr_mono h3)
end Cyl

theorem le_of_multiples {a b p : ℝ} (hb : 0 ≤ b) (h : ∀ c, 0 ≤ c → c * b ≤ 1 → c * a ≤ p) : a ≤ b * p := by
  rcases hb.eq_or_lt with rfl | hb
  --> hb : 0 ≤ 0;  h : ∀ (c : ℝ), 0 ≤ c → c * 0 ≤ 1 → c * a ≤ p  ⊢ a ≤ 0 * p
  · have p0 : 0 ≤ p := by simpa using h 0
    rw [zero_mul]; by_contra! k
    --> k : 0 < a  ⊢ False
    have := h ((p + 1) / a) (by pos) (by simp)
    --> this : (p + 1) / a * a ≤ p
    field_simp at this; /-> this : p + 1 ≤ p -/ linarith
  --> hb : 0 < b
  · exact (inv_mul_le_iff₀ hb).1 (h _ (by pos) inv_mul_le_one)

theorem le_Ex {ι : Type} [Fintype ι] (P : ι → Draw → Prop) {φ : ι → ℝ} {f : Draw → ℝ} (hi : ∀ i j d, P i d → P j d → j = i)
    (h : ∀ i d, P i d → φ i ≤ f d) (hP : ∀ i, Simple (P i) := by simple) (h0 : ∀ d, 0 ≤ f d := by pos) (hf : Simple f := by simple) :
    ∑ i, Pr (P i) * φ i ≤ Ex f := by
  simp only [← Ex_ind (hP _), ← Ex_mul_right]; rw [← Ex_sum]
  --> ⊢ (Ex fun d => ∑ i, ind (P i d) * φ i) ≤ Ex f
  refine Ex_mono fun d => ?_
  --> d : Draw  ⊢ ∑ i, ind (P i d) * φ i ≤ f d
  by_cases! e : ∃ i, P i d
  --> e : ∃ i, P i d
  · obtain ⟨i, e⟩ := e
    --> i : ι;  e : P i d
    rw [Fintype.sum_eq_single i fun j h => by simp [mt (hi i j d e) h]]; /-> ⊢ ind (P i d) * φ i ≤ f d -/ simpa [e] using h i d e
  --> e : ∀ (i : ι), ¬P i d
  · simp [e, h0]

end
end

section -- Lib.Tight

/-! Nonnegative variables whose variance is at most `u` times their mean. -/
noncomputable section
open Finset Classical Chance

macro "ex_lin" : tactic => `(tactic| simp (disch := simple) only [Ex_add, Ex_sub, Ex_mul_left, Ex_mul_right, Ex_div, Ex_const])

theorem Ex_two (f g : Draw → ℝ) (hf : Simple f := by simple) (hg : Simple g := by simple) :
    Ex (fun d => f (part d 0) * g (part d 1)) = Ex f * Ex g := by given 0; ex_lin; /-> ⊢ (Ex f * Ex fun d => g (part d 1)) = Ex f * Ex g -/ rw [Ex_part g 1]
theorem Ex_choose (j : ℕ) {x y : ℝ} (h0 : 0 ≤ y) (hx : y ≤ x) (f g : Draw → ℝ) (h : ∀ d e, part d = part e → f d = f e ∧ g d = g e)
    (hf : Simple f := by simple) (hg : Simple g := by simple) :
    Ex (fun d => if uniform d j * x < y then f d else g d) = y / x * Ex f + (1 - y / x) * Ex g := by
  refine .trans (by congr!) ((Ex_bind_unif j (· * x < y) (fun p d => if p then f d else g d) fun _ d e a b => by simp only [h d e a]).trans ?_)
  --> ⊢ (Ex fun e => Ex fun d => if uniform e j * x < y then f d else g d) = y / x * Ex f + (1 - y / x) * Ex g
  simp only [Ex_ite]; rw [Ex_cond _ _, Pr_unif j h0 hx]; /-> ⊢ Ex g + y / x * (Ex f - Ex g) = y / x * Ex f + (1 - y / x) * Ex g -/ ring
theorem Ex_le {f : Draw → ℝ} {c} (h : ∀ d, f d ≤ c) (hf : Simple f := by simple) : Ex f ≤ c := by grw [Ex_mono h, Ex_const]
theorem Ex_sq {f : Draw → ℝ} (hf : Simple f := by simple) : Ex f ^ 2 ≤ Ex (f · ^ 2) := by
  generalize h : Ex f = m
  --> m : ℝ;  h : Ex f = m  ⊢ m ^ 2 ≤ Ex fun x => f x ^ 2
  refine le_trans ?_ (Ex_mono (f := (2 * m * f · - m ^ 2)) fun d => by linarith [sq_nonneg (f d - m)])
  --> ⊢ m ^ 2 ≤ Ex fun x => 2 * m * f x - m ^ 2
  ex_lin; rw [h]; /-> ⊢ m ^ 2 ≤ 2 * m * m - m ^ 2 -/ linarith

structure Tight (u : ℝ) (f : Draw → ℝ) : Prop where
  s : Simple f
  nn : ∀ d, 0 ≤ f d
  le : Ex (f · ^ 2) ≤ Ex f ^ 2 + u * Ex f

namespace Tight
variable {u c : ℝ} {f : Draw → ℝ}
theorem const (_ : 0 ≤ u) (_ : 0 ≤ c) : Tight u fun _ => c := ⟨by simple, by pos, by simp; /-> ⊢ 0 ≤ u * c -/ pos⟩
theorem of (h : ∀ d, f d ≤ u) (h0 : ∀ d, 0 ≤ f d := by pos) (hf : Simple f := by simple) : Tight u f :=
  ⟨hf, h0, le_add_of_nonneg_of_le (by pos) (Ex_mul_left u f ▸ Ex_mono fun d => by nlinarith [h d, h0 d])⟩
theorem sum (n) {f : ℕ → Draw → ℝ} (h : ∀ i < n, Tight u (f i)) : Tight u fun d => ∑ i ∈ range n, f i (part d i) := by
  induction n with | zero => exact ⟨.const 0, by simp, by simp⟩ | succ n ih =>
  --> ih : (∀ i < n, Tight u (f i)) → Tight u fun d => ∑ i ∈ range n, f i (part d i)
  --> h : ∀ i < n + 1, Tight u (f i)  ⊢ Tight u fun d => ∑ i ∈ range (n + 1), f i (part d i)
  obtain ⟨a, _, b⟩ := ih (by grind); obtain ⟨_, _, c⟩ := h n (by simp)
  --> a : Simple fun d => ∑ i ∈ range n, f i (part d i)
  --> nn✝¹ : ∀ (d : Draw), 0 ≤ ∑ i ∈ range n, f i (part d i)
  --> b : (Ex fun x => (∑ i ∈ range n, f i (part x i)) ^ 2) ≤ (Ex fun d => ∑ i ∈ range n, f i (part d i)) ^ 2 + u * Ex fun d => ∑ i ∈ range n, f i (part d i)
  --> s✝ : Simple (f n);  nn✝ : ∀ (d : Draw), 0 ≤ f n d
  --> c : (Ex fun x => f n x ^ 2) ≤ Ex (f n) ^ 2 + u * Ex (f n)
  obtain ⟨g, e⟩ : ∃ g : Draw → ℝ, ∀ d, ∑ i ∈ range n, f i (part d i) = g d := ⟨_, fun _ => rfl⟩
  simp only [sum_range_succ, e] at a b ⊢
  --> a : Simple fun d => g d;  b : (Ex fun x => g x ^ 2) ≤ (Ex fun d => g d) ^ 2 + u * Ex fun d => g d
  --> ⊢ Tight u fun d => g d + f n (part d n)
  refine ⟨by simple, by simp only [← e]; pos, ?_⟩
  --> ⊢ (Ex fun x => (g x + f n (part x n)) ^ 2) ≤ (Ex fun d => g d + f n (part d n)) ^ 2 + u * Ex fun d => g d + f n (part d n)
  rw [Ex_bind n (f n) (fun x d => (g d + x) ^ 2) fun _ _ _ h _ _ => by rw [← e, ← e]; congr! 4 with i; apply h; /-> x✝³ x✝² : Draw;  h : ∀ (j : ℕ), j ≠ n → part x✝³ j = part x✝² j;  x✝¹ : uniform x✝³ = uniform x✝²;  x✝ : randint x✝³ = randint x✝²;  i : ℕ;  a✝ : i ∈ range n  ⊢ i ≠ n -/ grind]
  --> ⊢ (Ex fun e => Ex fun d => (g d + f n e) ^ 2) ≤ …
  simp only [add_sq]; ex_lin; rw [Ex_part _ n]; /-> ⊢ ((Ex fun d => g d ^ 2) + 2 * Ex g * Ex (f n) + Ex fun d => f n d ^ 2) ≤ (Ex g + Ex (f n)) ^ 2 + u * (Ex g + Ex (f n)) -/ linarith

theorem bound (h : Tight u f) (φ : ℝ → ℝ) (hφ : Monotone φ) {m : ℝ} (A B C : ℝ) (hm : m ≤ Ex f)
    (k : ∀ t, 0 ≤ t → A + B * (t - m) - C * (t - m) ^ 2 ≤ φ t) (m0 : 0 ≤ m := by pos) (C0 : 0 ≤ C := by pos) (u0 : 0 ≤ u := by pos) :
    A - C * u * m ≤ Ex fun d => φ (f d) := by
  obtain ⟨_, n, v⟩ := h
  --> s✝ : Simple f;  n : ∀ (d : Draw), 0 ≤ f d;  v : (Ex fun x => f x ^ 2) ≤ Ex f ^ 2 + u * Ex f
  obtain ⟨t, _, t1, rfl⟩ : ∃ t, 0 ≤ t ∧ t ≤ 1 ∧ t * Ex f = m := ⟨m / Ex f, by pos, div_le_one_of_le₀ hm (by pos), div_mul_cancel_of_imp (by grind)⟩
  --> ⊢ A - C * u * (t * Ex f) ≤ Ex fun d => φ (f d)
  generalize e : Ex f = m at *
  --> e : Ex f = m;  v : (Ex fun x => f x ^ 2) ≤ m ^ 2 + u * m;  hm : t * m ≤ m
  --> k : ∀ (t_1 : ℝ), 0 ≤ t_1 → A + B * (t_1 - t * m) - C * (t_1 - t * m) ^ 2 ≤ φ t_1;  m0 : 0 ≤ t * m
  --> ⊢ A - C * u * (t * m) ≤ Ex fun d => φ (f d)
  refine le_trans ?_ (Ex_mono (f := fun d => A - B * t * m - C * (t * m) ^ 2 + (B + 2 * C * t * m) * t * f d - C * t ^ 2 * f d ^ 2) fun d =>
    le_trans (by linarith [k (t * f d) (by pos)]) (hφ (mul_le_of_le_one_left (n d) t1)))
  --> ⊢ A - C * u * (t * m) ≤ Ex fun d => A - B * t * m - C * (t * m) ^ 2 + (B + 2 * C * t * m) * t * f d - C * t ^ 2 * f d ^ 2
  ex_lin; rw [e]; /-> ⊢ A - C * u * (t * m) ≤ A - B * t * m - C * (t * m) ^ 2 + (B + 2 * C * t * m) * t * m - C * t ^ 2 * Ex fun d => f d ^ 2 -/ linear_combination C * t ^ 2 * v + C * u * (t * m) * t1
end Tight

end
end

section -- Up.Fill


/-! `fill` overestimates the weight between two states, and samples the columns between them. -/
set_option maxHeartbeats 1000000
noncomputable section
open Finset Classical Numerics Chance

def mids (m : Mid) (k : ℕ) := dg m.1.1 k + 3 * dg m.2.1.1 k + 9 * dg m.2.2.1 k
theorem mids.lt (m k) : mids m k < 27 := by unfold mids; /-> ⊢ dg m.1.val k + 3 * dg m.2.1.val k + 9 * dg m.2.2.val k < 27 -/ om
theorem Numerics.sides.lt (a b k) : sides a b k < 9 := by unfold sides; /-> ⊢ dg a k + 3 * dg b k < 9 -/ om
theorem Numerics.ctx.lt (a b k) : ctx a b k < 162 := by unfold ctx; /-> ⊢ (sides a b k + 9 * sides a b (T0 ((k + 23) % 24)) + if k % 12 = 0 then 81 else 0) < 162 -/ split <;> om
theorem Numerics.opts.lt (a b c d k) : opts a b c d k < 4608 := by unfold opts; /-> ⊢ (mask a b k + 56 + 64 * mask d c k) % 512 + 512 * sides b c k < 4608 -/ om

macro "open_fill" : tactic => `(tactic| (unfold fill; extract_lets; expose_names))

theorem fill_tight (n p c0 c1 a b c5 c6 a2 b2) : letI f := fill n p c0 c1 a b c5 c6 a2 b2; Simple f ∧ (n = 3 → 0 ≤ p → Tight p f) := by
  open_fill
  --> UM um0 um1 LV KK : ℕ → ℕ;  fa ga ua va na pa : ℕ;  Ha : ℕ → ℕ;  Sa fb gb ub vb nb pb : ℕ;  Hb : ℕ → ℕ
  --> Sb : ℕ;  move : ℕ → ℕ → Draw → ℕ;  one : Draw → ℕ;  top : ℕ;  size : ℝ;  tries : ℕ
  --> ⊢ (Simple fun dr => if n = 0 then size else if n < 3 then ↑(if top = 0 then 0 else one dr) else if ↑tries * p < size then size else ∑ i ∈ range tries, size / ↑tries * ↑(one (part dr i))) ∧ (n = 3 → 0 ≤ p → Tight p fun dr => if n = 0 then size else if n < 3 then ↑(if top = 0 then 0 else one dr) else if ↑tries * p < size then size else ∑ i ∈ range tries, size / ↑tries * ↑(one (part dr i)))
  have h1 (t l) : Simple (move t l) := by dsimp only [move]; simple
  have h2 (l) : Simple (fill.S um0 um1 move · l) := by
    induction l with
    --> ⊢ Simple fun x => fill.S um0 um1 move x 0
    | zero => simp only [show ∀ d, fill.S um0 um1 move d 0 = _ from fun d => (fill.S.eq_def ..).trans (if_pos rfl)]; /-> ⊢ Simple fun x => 512 * fill.OF um0 um1 24 -/ simple
    --> ih : Simple fun x => fill.S um0 um1 move x l  ⊢ Simple fun x => fill.S um0 um1 move x (l + 1)
    | succ l ih => simp only [fill.S.eq_def _ _ _ _ (l + 1)]; /-> ⊢ Simple fun x => if l + 1 = 0 then 512 * fill.OF um0 um1 24 else move (fill.S um0 um1 move x (l + 1 - 1) / 32) (l + 1 - 1) x -/ exact ih.bind (fun a => move (a / 32) l) fun _ => h1 _ _
  have h3 : Simple one := by dsimp only [one]; simple
  have h4 : 0 ≤ size := by unfold size; /-> ⊢ 0 ≤ lnk c1 c0 * lnk c5 c6 * ↑top * ↑Sa * ↑Sb * 2 ^ 86 * 3 ^ 24 -/ pos
  have h5 (d) (h : n = 3) : one d ≤ 1 := by unfold one; extract_lets; /-> ⊢ (if fit✝ 5 * fit✝ 6 = 0 then 0 else if n = 1 then 1 + mid✝ 1 % 1048576 + 1048576 * mid✝ 0 else if n = 2 then mid✝ 1 / 1048576 + 1048576 * mid✝ 2 else 1) ≤ 1 -/ split <;> simp [h]
  clear_value one tries size top; refine ⟨by simple, ?_⟩
  --> ⊢ n = 3 → 0 ≤ p → Tight p fun dr => if n = 0 then size else if n < 3 then ↑(if top = 0 then 0 else one dr) else if ↑tries * p < size then size else ∑ i ∈ range tries, size / ↑tries * ↑(one (part dr i))
  rintro rfl _
  --> h5 : ∀ (d : Draw), 3 = 3 → one d ≤ 1;  a✝ : 0 ≤ p
  --> ⊢ Tight p fun dr => if 3 = 0 then size else if 3 < 3 then ↑(if top = 0 then 0 else one dr) else …
  by_cases h : tries * p < size <;> simp only [h, if_true, if_false, lt_irrefl, three_ne_zero]
  --> h : ↑tries * p < size  ⊢ Tight p fun dr => size
  · exact .const ‹_› h4
  --> h : ¬↑tries * p < size  ⊢ Tight p fun dr => ∑ i ∈ range tries, size / ↑tries * ↑(one (part dr i))
  refine .sum tries (f := fun _ d => size / tries * one d) fun i hi => .of (fun d => ?_)
  --> i : ℕ;  hi : i < tries;  d : Draw  ⊢ size / ↑tries * ↑(one d) ≤ p
  grw [h5 d rfl, Nat.cast_one, mul_one]; /-> ⊢ size / ↑tries ≤ p -/ exact div_le_of_le_mul₀ (by pos) ‹_› (by linarith)
theorem Numerics.fill.simple (n p c0 c1 a b c5 c6 a2 b2) : Simple (fill n p c0 c1 a b c5 c6 a2 b2) := (fill_tight ..).1

theorem Numerics.fill.nonneg (n p c0 c1 a b c5 c6 a2 b2 d) : 0 ≤ fill n p c0 c1 a b c5 c6 a2 b2 d := by open_fill; unfold size; pos

def xo (c0 c1 a b c5 c6 a2 b2 : ℕ) := fill 0 1 c0 c1 a b c5 c6 a2 b2 0
theorem xo.nonneg (c0 c1 a b c5 c6 a2 b2) : 0 ≤ xo c0 c1 a b c5 c6 a2 b2 := fill.nonneg ..
@[simp] theorem fill_eq (c0 c1 a b c5 c6 a2 b2 d) : fill 0 1 c0 c1 a b c5 c6 a2 b2 d = xo c0 c1 a b c5 c6 a2 b2 := by
  unfold xo; open_fill; rw [if_pos rfl, if_pos rfl]

section
variable [Ok]

theorem no_ok {a b c d e f v} (h1 : N3 a b v) (h2 : N3 c d v) (h3 : N3 e f v) (h : a < 3 ∧ c < 4 ∧ e < 4 ∧ v < 3 := by om) :
    dNO (16 * no a b + 4 * no c d + no e f) < 8 ∧ BIT (dNO (16 * no a b + 4 * no c d + no e f)) v = 1 := by
  have k {a b} (h : N3 a b v) (_ : a < 4) : no a b < 4 ∧ v ≠ no a b := by grind [no, N3]
  have := k h1; have := k h2; have := k h3
  --> this✝¹ : a < 4 → no a b < 4 ∧ v ≠ no a b;  this✝ : c < 4 → no c d < 4 ∧ v ≠ no c d
  --> this : e < 4 → no e f < 4 ∧ v ≠ no e f
  have := inst% Ok.no (no a b) (no c d) (no e f) v
  --> this : dNO (16 * no a b + 4 * no c d + no e f) < 8 ∧ (v = no a b ∨ v = no c d ∨ v = no e f ∨ BIT (dNO (16 * no a b + 4 * no c d + no e f)) v = 1)
  omega

theorem mask_ok {u v w k} (h : bad3 u v w = 0) (hk : k < 24) : mask u v k < 8 ∧ BIT (mask u v k) (dg w k) = 1 := by
  obtain ⟨a, b⟩ : dT2 k < 24 ∧ T0 (dT2 k) = k := by revert k; /-> ⊢ ∀ {k : ℕ}, k < 24 → dT2 k < 24 ∧ T0 (dT2 k) = k -/ decide
  rw [bad3_zero] at h
  --> h : ∀ k < 24, N3 (dg u k) (dg v k) (dg w k) ∧ N3 (dg u (T0 k)) (dg v (T1 k)) (dg w k) ∧ N3 (dg u k) (dg v (T1 k)) (dg w (T0 k))
  exact no_ok (h k hk).1 (h k hk).2.1 (by simpa only [b] using (h _ a).2.2)

theorem nx_ok {x m y k} (h : W x m y ≠ 0) (hk : k < 24) :
    (letI z := dNX (ctx x.2.1.1 y.1.1 k * 756 + 27 * mids m (T0 k) + mids m (T1 k)); z < 512 ∧ dIN z (mids m k) = 1) := by
  have l := half_ne (left_ne_zero_of_mul h)
  --> l : bad1 m.2.1.val = 0 ∧ bad1 m.1.val = 0 ∧ bad1 x.2.1.val = 0 ∧ bad1 x.1.val = 0 ∧ bad3 m.2.2.val m.2.1.val m.1.val = 0 ∧ bad3 m.2.1.val m.1.val x.2.1.val = 0 ∧ bad3 m.1.val x.2.1.val x.1.val = 0
  have r := half_ne (right_ne_zero_of_mul h)
  --> r : bad1 m.2.1.val = 0 ∧ bad1 m.2.2.val = 0 ∧ bad1 y.1.val = 0 ∧ bad1 y.2.1.val = 0 ∧ bad3 m.1.val m.2.1.val m.2.2.val = 0 ∧ bad3 m.2.1.val m.2.2.val y.1.val = 0 ∧ bad3 m.2.2.val y.1.val y.2.1.val = 0
  rw [bad3_comm m.2.1.1] at l
  --> l : bad1 m.2.1.val = 0 ∧ bad1 m.1.val = 0 ∧ bad1 x.2.1.val = 0 ∧ bad1 x.1.val = 0 ∧ … ∧ bad3 x.2.1.val m.1.val m.2.1.val = 0 ∧ bad3 m.1.val x.2.1.val x.1.val = 0
  simp only [bad1_zero, bad3_zero] at l r
  simp only [ctx, sides, mids]
  rw [show (if k % 12 = 0 then 81 else 0) = 81 * (1 - k % 12) by split <;> omega, (Ok.nx _ _ _ _ _ _ _ _ _ _ _ _ _ _ _ _ _ _ _ _ _ _).resolve_left]
  --> ⊢ dNM (27 * (dg m.1.val (T0 k) + 3 * dg m.2.1.val (T0 k) + 9 * dg m.2.2.val (T0 k)) + (dg m.1.val (T1 k) + 3 * dg m.2.1.val (T1 k) + 9 * dg m.2.2.val (T1 k))) < 512 ∧ dIN (dNM (27 * (dg m.1.val (T0 k) + 3 * dg m.2.1.val (T0 k) + 9 * dg m.2.2.val (T0 k)) + (dg m.1.val (T1 k) + 3 * dg m.2.1.val (T1 k) + 9 * dg m.2.2.val (T1 k)))) (dg m.1.val k + 3 * dg m.2.1.val k + 9 * dg m.2.2.val k) = 1
  · exact ⟨(Ok.free _ (by om)).1, Or.resolve_left (by apply Ok.nm <;> apply dg.lt) (by simp [l, r, hk])⟩
  any_goals om
  have a := l.2.2.2.2.2.1 ((k + 23) % 24) (by omega)
  --> a : N3 (dg x.2.1.val ((k + 23) % 24)) (dg m.1.val ((k + 23) % 24)) (dg m.2.1.val ((k + 23) % 24)) ∧ N3 (dg x.2.1.val (T0 ((k + 23) % 24))) (dg m.1.val (T1 ((k + 23) % 24))) (dg m.2.1.val ((k + 23) % 24)) ∧ N3 (dg x.2.1.val ((k + 23) % 24)) (dg m.1.val (T1 ((k + 23) % 24))) (dg m.2.1.val (T0 ((k + 23) % 24)))
  --> ⊢ (long)
  have b := r.2.2.2.2.2.1 ((k + 23) % 24) (by omega)
  --> b : N3 (dg m.2.1.val ((k + 23) % 24)) (dg m.2.2.val ((k + 23) % 24)) (dg y.1.val ((k + 23) % 24)) ∧ N3 (dg m.2.1.val (T0 ((k + 23) % 24))) (dg m.2.2.val (T1 ((k + 23) % 24))) (dg y.1.val ((k + 23) % 24)) ∧ N3 (dg m.2.1.val ((k + 23) % 24)) (dg m.2.2.val (T1 ((k + 23) % 24))) (dg y.1.val (T0 ((k + 23) % 24)))
  --> ⊢ (long)
  have c : if 1 - k % 12 = 0 then T0 k = T1 ((k + 23) % 24) ∧ T1 k = (k + 23) % 24 else T1 k = T1 ((k + 23) % 24) ∧ T0 k = (k + 23) % 24 := by
    clear a b; revert k; /-> ⊢ ∀ {k : ℕ}, k < 24 → … -/ decide
  simp [l, r, hk]; /-> ⊢ (if 1 - k % 12 = 0 then eq3 (dg x.2.1.val (T0 ((k + 23) % 24))) (dg m.1.val (T0 k)) (dg m.2.1.val (T1 k)) + eq3 (dg m.2.1.val (T1 k)) (dg m.2.2.val (T0 k)) (dg y.1.val (T0 ((k + 23) % 24))) else eq3 (dg x.2.1.val (T0 ((k + 23) % 24))) (dg m.1.val (T1 k)) (dg m.2.1.val (T0 k)) + eq3 (dg m.2.1.val (T0 k)) (dg m.2.2.val (T1 k)) (dg y.1.val (T0 ((k + 23) % 24)))) = 0 -/ split_ifs at c ⊢ <;> simp only [c, eq3_zero, a, b, Nat.add_eq_zero_iff, and_self]

theorem dIN_all : ∀ x < 27, dIN 511 x = 1 := by simp +contextual only [Ok.inn, Nat.reduceLT]; /-> ⊢ ∀ x < 27, BIT (511 % 8) (x % 3) * BIT (511 / 8 % 8) (x / 3 % 3) * BIT (511 / 64) (x / 9) = 1 -/ decide

theorem opts_ok {x m y} (h : W x m y ≠ 0) (k) (hk : k < 24) :
    letI u := opts x.1.1 x.2.1.1 y.1.1 y.2.1.1 k; ∃ j < cnt u, dLI (32 * u + j) = mids m k := by
  have l := half_ne (left_ne_zero_of_mul h)
  --> l : bad1 m.2.1.val = 0 ∧ bad1 m.1.val = 0 ∧ bad1 x.2.1.val = 0 ∧ bad1 x.1.val = 0 ∧ bad3 m.2.2.val m.2.1.val m.1.val = 0 ∧ bad3 m.2.1.val m.1.val x.2.1.val = 0 ∧ bad3 m.1.val x.2.1.val x.1.val = 0
  have r := half_ne (right_ne_zero_of_mul h)
  --> r : bad1 m.2.1.val = 0 ∧ bad1 m.2.2.val = 0 ∧ bad1 y.1.val = 0 ∧ bad1 y.2.1.val = 0 ∧ bad3 m.1.val m.2.1.val m.2.2.val = 0 ∧ bad3 m.2.1.val m.2.2.val y.1.val = 0 ∧ bad3 m.2.2.val y.1.val y.2.1.val = 0
  have a := mask_ok ((bad3_comm ..).1 l.2.2.2.2.2.2) hk
  --> a : mask x.1.val x.2.1.val k < 8 ∧ BIT (mask x.1.val x.2.1.val k) (dg m.1.val k) = 1
  have b := mask_ok ((bad3_comm ..).1 r.2.2.2.2.2.2) hk
  --> b : mask y.2.1.val y.1.val k < 8 ∧ BIT (mask y.2.1.val y.1.val k) (dg m.2.2.val k) = 1
  rw [bad3_comm m.2.1.1] at l
  --> l : bad1 m.2.1.val = 0 ∧ bad1 m.1.val = 0 ∧ bad1 x.2.1.val = 0 ∧ bad1 x.1.val = 0 ∧ … ∧ bad3 x.2.1.val m.1.val m.2.1.val = 0 ∧ bad3 m.1.val x.2.1.val x.1.val = 0
  simp only [bad3_zero] at l r
  refine ⟨_, ((Ok.po _ (by omega) _ (dg.lt ..) _ (dg.lt ..) _ (dg.lt ..) _ (dg.lt ..) _ (dg.lt ..)).resolve_left
    (by simp [l, r, hk])).resolve_left ?_⟩
  --> ⊢ ¬dIN ((mask x.1.val x.2.1.val k + 56 + 64 * mask y.2.1.val y.1.val k) % 512) (dg m.1.val k + 3 * dg m.2.1.val k + 9 * dg m.2.2.val k) = 0
  generalize mask x.1.1 x.2.1.1 k = A at *; generalize mask y.2.1.1 y.1.1 k = B at *
  --> A : ℕ;  a : A < 8 ∧ BIT A (dg m.1.val k) = 1;  B : ℕ;  b : B < 8 ∧ BIT B (dg m.2.2.val k) = 1
  --> ⊢ ¬dIN ((A + 56 + 64 * B) % 512) (dg m.1.val k + 3 * dg m.2.1.val k + 9 * dg m.2.2.val k) = 0
  rw [← mids, Nat.mod_eq_of_lt (by omega), Ok.inn _ (by omega) _ (mids.lt ..)]
  --> ⊢ ¬BIT ((A + 56 + 64 * B) % 8) (mids m k % 3) * BIT ((A + 56 + 64 * B) / 8 % 8) (mids m k / 3 % 3) * BIT ((A + 56 + 64 * B) / 64) (mids m k / 9) = 0
  simp [show (A + 56 + 64 * B) % 8 = A ∧ (A + 56 + 64 * B) / 8 % 8 = 7 ∧ (A + 56 + 64 * B) / 64 = B ∧ mids m k % 3 = dg m.1.1 k ∧
    mids m k / 9 = dg m.2.2.1 k by unfold mids; om, a, b, show ∀ v < 3, BIT 7 v = 1 by decide, Nat.mod_lt]

theorem dIM_eq {m x} (hm : m < 512) (hx : x < 27) : dIM (32 * m + x) = dIN m x := inst% Ok.dim m x

omit [Ok] in theorem sum_blocks {α : Type} [AddCommMonoid α] (f : ℕ → α) (k n) : ∑ i ∈ range (k * n), f i = ∑ c ∈ range n, ∑ j ∈ range k, f (k * c + j) := by
  induction n <;> simp [mul_add, sum_range_add, *]

theorem fill_step {um0 um1 KK Ha Hb : ℕ → ℕ} {Sa Sb t u u1 u0 o c i p0 p1 m : ℕ}
    (hz : KK (t / 16) = u + 8192 * u1 + 67108864 * u0 + 549755813888 * o + 562949953421312 * c + 144115188075855872 * i)
    (hb : u < 4608 ∧ u1 < 4608 ∧ u0 < 4608 ∧ o < 1024 ∧ c < 256 ∧ i < 25) (h0 : p0 < cnt u0) (h1 : p1 < cnt u1)
    (ht : t = 16 * o + (cnt u1 * p0 + p1)) (hm : dNX (c * 756 + 27 * (dLI (32 * u0 + p0) % 32) + dLI (32 * u1 + p1) % 32) = m)
    (m0 : 0 < m) (m1 : m < 512) (lt : i ≠ 0 → ∀ j < cnt u,
      (16 * fill.OF um0 um1 (i - 1) + p1 * if i % 12 = 6 then 1 else cnt u) % 65536 + (if i % 12 = 6 then cnt u1 else 1) * j < t) :
    (if i = 5 ∨ i = 17 then ((if i = 17 then Ha (cnt u1 * p0 + p1) else Hb (cnt u1 * p0 + p1) : ℕ) / (if i = 17 then Sa else Sb : ℕ) / 256 : ℝ) else 1) *
    (if i = 0 then 262144 else (fill.cum um0 um1 KK Ha Sa Hb Sb (KK (t / 16)) m
      ((16 * fill.OF um0 um1 (i - 1) + p1 * if i % 12 = 6 then 1 else cnt u) % 65536) (if i % 12 = 6 then cnt u1 else 1) (cnt u) / 3 : ℝ)) ≤
      fill.V um0 um1 KK Ha Sa Hb Sb t ∧
    KK (t / 16) % 8192 = u ∧ KK (t / 16) / 8192 % 8192 = u1 ∧ KK (t / 16) / 67108864 % 8192 = u0 ∧ KK (t / 16) / 549755813888 % 1024 = o ∧
    KK (t / 16) / 562949953421312 % 256 = c ∧ KK (t / 16) / 144115188075855872 = i ∧ t - o * 16 = cnt u1 * p0 + p1 ∧ cnt u1 % 32 = cnt u1 ∧
    cnt u % 32 = cnt u ∧ min p0 27 = p0 ∧ p1 % 32 = p1 ∧ (cnt u1 * p0 + p1) / cnt u1 = p0 ∧ (cnt u1 * p0 + p1) % cnt u1 = p1 := by
  obtain ⟨n, pb⟩ := inst% Ok.cnt u; have n1 := (inst% Ok.cnt u1).1; have n0 := (inst% Ok.cnt u0).1
  --> n : cnt u < 25
  --> pb : ∀ m < 512, ∀ j < cnt u, PB (512 * u + m) % 268435456 * (P16 (j / 4) % 4294967296) / 2 ^ (27 - j % 4) % 2 = dIM (32 * m + dLI (32 * u + j))
  --> n1 : cnt u1 < 25;  n0 : cnt u0 < 25
  have := Nat.mul_le_mul n1.le (h0.trans n0).le
  --> this : cnt u1 * p0 ≤ 25 * 25
  refine (and_iff_right_of_imp fun e => ?_).2 (by and_intros <;> first | omega | simp [Nat.mul_add_div (Nat.zero_lt_of_lt h1), h1, Nat.mod_eq_of_lt h1])
  --> e : KK (t / 16) % 8192 = u ∧ KK (t / 16) / 8192 % 8192 = u1 ∧ KK (t / 16) / 67108864 % 8192 = u0 ∧ KK (t / 16) / 549755813888 % 1024 = o ∧ KK (t / 16) / 562949953421312 % 256 = c ∧ KK (t / 16) / 144115188075855872 = i ∧ t - o * 16 = cnt u1 * p0 + p1 ∧ cnt u1 % 32 = cnt u1 ∧ cnt u % 32 = cnt u ∧ min p0 27 = p0 ∧ p1 % 32 = p1 ∧ (cnt u1 * p0 + p1) / cnt u1 = p0 ∧ (cnt u1 * p0 + p1) % cnt u1 = p1
  --> ⊢ ((if i = 5 ∨ i = 17 then ↑(if i = 17 then Ha (cnt u1 * p0 + p1) else Hb (cnt u1 * p0 + p1)) / ↑(if i = 17 then Sa else Sb) / 256 else 1) * if i = 0 then 262144 else ↑(fill.cum um0 um1 KK Ha Sa Hb Sb (KK (t / 16)) m ((16 * fill.OF um0 um1 (i - 1) + p1 * if i % 12 = 6 then 1 else cnt u) % 65536) (if i % 12 = 6 then cnt u1 else 1) (cnt u)) / 3) ≤ ↑(fill.V um0 um1 KK Ha Sa Hb Sb t)
  clear hz
  rw [fill.V.eq_def]
  simp only [zero_ne_one, false_and, if_false, if_true, and_true, ← cnt.eq_1, e, hm, m0, m0.ne',
    show m ≠ 9223372036854775808 ∧ i ≠ 9223372036854775808 ∧ t < 9223372036854775808 by omega]
  generalize (_ + _) % 65536 = B at *; generalize (if i % 12 = 6 then cnt u1 else 1) = S at *
  --> B S : ℕ;  lt : i ≠ 0 → ∀ j < cnt u, B + S * j < t  ⊢ (long)
  generalize hT : Finset.sum (range ((cnt u + 3) / 4 % 8)) (_ : ℕ → ℕ) = T
  --> T : ℕ
  --> ⊢ (… * if i = 0 then 262144 else ↑(fill.cum um0 um1 KK Ha Sa Hb Sb (KK (t / 16)) m B S (cnt u)) / 3) ≤ ↑(if i = 5 ∨ i = 17 then cd ((if i = 0 then 262144 else (T + 2) / 3) * cd (if i = 17 then Ha (cnt u1 * p0 + p1) else Hb (cnt u1 * p0 + p1)) (if i = 17 then Sa else Sb)) 256 else if i = 0 then 262144 else (T + 2) / 3)
  set V := fill.V um0 um1 KK Ha Sa Hb Sb
  have this (n) : fill.cum um0 um1 KK Ha Sa Hb Sb (KK (t / 16)) m B S n = ∑ j ∈ range n, dIM (32 * m + dLI (32 * u + j)) * V (B + S * j) := by
    induction n with | zero => rw [fill.cum]; rfl | succ n ih => rw [fill.cum, sum_range_succ, ← ih, e.1]; /-> ih : fill.cum um0 um1 KK Ha Sa Hb Sb (KK (t / 16)) m B S n = ∑ j ∈ range n, dIM (32 * m + dLI (32 * u + j)) * V (B + S * j)  ⊢ (if n + 1 = 0 then 0 else fill.cum um0 um1 KK Ha Sa Hb Sb (KK (t / 16)) m B S (n + 1 - 1) + dIM (32 * m + dLI (32 * u + (n + 1 - 1))) * fill.V um0 um1 KK Ha Sa Hb Sb (B + S * (n + 1 - 1))) = … + dIM (32 * m + dLI (32 * u + n)) * V (B + S * n) -/ rfl
  rw [this]; generalize hC : Finset.sum (range (cnt u)) (_ : ℕ → ℕ) = C
  --> C : ℕ;  hC : ∑ j ∈ range (cnt u), dIM (32 * m + dLI (32 * u + j)) * V (B + S * j) = C
  --> ⊢ (… * if i = 0 then 262144 else ↑C / 3) ≤ …
  have k : (if i = 0 then 262144 else C / 3 : ℝ) ≤ (if i = 0 then 262144 else (T + 2) / 3 : ℕ) := by
    split; /-> h✝ : i = 0  ⊢ 262144 ≤ ↑262144 -/ simp
    --> h✝ : ¬i = 0  ⊢ ↑C / 3 ≤ ↑((T + 2) / 3)
    grw [show C ≤ T from ?_]; /-> ⊢ ↑T / 3 ≤ ↑((T + 2) / 3) -/ exact div_le_cd T 3
    --> ⊢ C ≤ T
    rw [← hC, ← hT, sum_congr rfl (g := fun j => PB (512 * u + m) % 268435456 * (P16 (j / 4) % 4294967296) / 2 ^ (27 - j % 4) % 2 *
      if t ≤ B + S * j ∧ t / 2 ≤ B + S * j ∧ t / 4 ≤ B + S * j then 0 else V (B + S * j))
      fun j h => by rw [pb m m1 j (mem_range.1 h), if_neg fun a => (lt ‹_› j (mem_range.1 h)).not_ge a.1]]
    refine (sum_le_sum_of_subset (range_mono (show _ ≤ 4 * ((cnt u + 3) / 4 % 8) by omega))).trans_eq
      ((sum_blocks ..).trans (sum_congr rfl fun c h => ?_))
    --> hb : u < 4608 ∧ u1 < 4608 ∧ u0 < 4608 ∧ o < 1024 ∧ c✝ < 256 ∧ i < 25
    --> hm : dNX (c✝ * 756 + 27 * (dLI (32 * u0 + p0) % 32) + dLI (32 * u1 + p1) % 32) = m
    --> e : KK (t / 16) % 8192 = u ∧ KK (t / 16) / 8192 % 8192 = u1 ∧ KK (t / 16) / 67108864 % 8192 = u0 ∧ … ∧ KK (t / 16) / 562949953421312 % 256 = c✝ ∧ …
    --> h : c ∈ range ((cnt u + 3) / 4 % 8)  ⊢ (long)
    simp [sum_range_succ, add_assoc, Nat.mul_add_div, Nat.mod_eq_of_lt m1, show c % 8 = c by rw [mem_range] at h; /-> h : c < (cnt u + 3) / 4 % 8 -/ omega]
  grw [k]
  --> ⊢ … * ↑… ≤ ↑(if i = 5 ∨ i = 17 then cd ((if i = 0 then 262144 else (T + 2) / 3) * …) 256 else …)
  generalize (if i = 17 then Ha _ else _) = A, (if i = 17 then Sa else _) = D, (if i = 0 then _ else _ : ℕ) = E
  --> A D E : ℕ
  --> ⊢ (if i = 5 ∨ i = 17 then ↑A / ↑D / 256 else 1) * ↑E ≤ ↑(if i = 5 ∨ i = 17 then cd (E * cd A D) 256 else E)
  split; swap; /-> h✝ : ¬(i = 5 ∨ i = 17)  ⊢ 1 * ↑E ≤ ↑E -/ simp
  --> h✝ : i = 5 ∨ i = 17  ⊢ ↑A / ↑D / 256 * ↑E ≤ ↑(cd (E * cd A D) 256)
  grw [← div_le_cd, Nat.cast_mul, ← div_le_cd]; push_cast; /-> ⊢ ↑A / ↑D / 256 * ↑E ≤ ↑E * (↑A / ↑D) / 256 -/ linarith

def half1 (m : Mid) := 1 + m.2.1.1 % 1048576 + 1048576 * m.1.1
def half2 (m : Mid) := m.2.1.1 / 1048576 + 1048576 * m.2.2.1
def Fills (x : St) (m : Mid) (y : St) (d) := (fill 1 1 ◁ x ◁ y) d = half1 m ∧ (fill 2 1 ◁ x ◁ y) d = half2 m

theorem W_le (x m y) : W x m y ≤ lnk x.2.1.1 x.1.1 * lnk y.1.1 y.2.1.1 *
    letI r := (row x.1.1 x.2.1.1 ◀ m) y.1.1 y.2.1.1
    (hw (RV (r 10)) (RV (r 11)) (dJA x.2.2.1.1) * hw (r 10) (r 11) y.2.2.1.1 * (hw (RV (r 22)) (RV (r 23)) (dJA x.2.2.2.1) * hw (r 22) (r 23) y.2.2.2.1) : ℝ) := by
  simp only [W, wt, half, RV_row]; split_ifs <;> first | (simp only [zero_mul, mul_zero]; pos) | linarith

theorem fill_law {x m y} (h : W x m y ≠ 0) :
    W x m y ≤ xo ◁ x ◁ y * Pr (Fills x m y) := by
  unfold Fills xo; open_fill
  --> inst : Ok;  UM um0 um1 LV KK : ℕ → ℕ;  fa ga ua va na pa : ℕ;  Ha : ℕ → ℕ;  Sa fb gb ub vb nb pb : ℕ
  --> Hb : ℕ → ℕ;  Sb : ℕ;  move : ℕ → ℕ → Draw → ℕ;  one : Draw → ℕ;  top : ℕ;  size : ℝ;  tries : ℕ
  --> one_1 one_2 : Draw → ℕ  ⊢ (long)
  choose! q hq eq using show ∀ k < 24, ∃ j < cnt (UM k), dLI (32 * UM k + j) = mids m k from opts_ok h
  --> q : ℕ → ℕ;  hq : ∀ k < 24, q k < cnt (UM k);  eq : ∀ k < 24, dLI (32 * UM k + q k) = mids m k
  --> ⊢ (long)
  have wl : W x m y ≤ lnk x.2.1.1 x.1.1 * lnk y.1.1 y.2.1.1 * (2 ^ 44 * Ha (na * q 11 + q 10) * (2 ^ 44 * Hb (nb * q 23 + q 22))) := by
    have a (i o a b) : (hw (RV i) (RV o) (dJA a) * hw i o b : ℝ) ≤ 2 ^ 44 * edge i o a b := by
      grw [edge, Nat.cast_mul, ← div_le_cd, ← div_le_cd]; push_cast; /-> ⊢ … ≤ 2 ^ 44 * (↑(hw (RV i) (RV o) (dJA a)) / 4194304 * (↑(hw i o b) / 4194304)) -/ linarith
    have b (k) : fix x.1.1 x.2.1.1 y.1.1 y.2.1.1 k 0 + 9 * mids m k = (row x.1.1 x.2.1.1 ◀ m) y.1.1 y.2.1.1 k := by unfold fix mids row; /-> ⊢ dg x.1.val k + 3 * dg x.2.1.val k + 9 * 0 + 243 * dg y.1.val k + 729 * dg y.2.1.val k + 9 * (dg m.1.val k + 3 * dg m.2.1.val k + 9 * dg m.2.2.val k) = 1 * dg x.1.val k + 3 * dg x.2.1.val k + 9 * dg m.1.val k + 27 * dg m.2.1.val k + 81 * dg m.2.2.val k + 243 * dg y.1.val k + 729 * dg y.2.1.val k -/ omega
    have c {n a b : ℕ} (h : b < n) : (n * a + b) / n = a ∧ (n * a + b) % n = b := (Nat.div_mod_unique (by omega)).2 (by omega)
    have := lnk0 x.2.1.1 x.1.1; have := lnk0 y.1.1 y.2.1.1
    --> this✝ : 0 ≤ lnk x.2.1.val x.1.val;  this : 0 ≤ lnk y.1.val y.2.1.val
    grw [W_le, a, a]; simp only [Ha, Hb, na, nb, ua, ub, va, vb, fa, fb, ga, gb, c, hq, eq, Nat.reduceLT, b, le_rfl]
  have ul (k) : UM k < 4608 := opts.lt ..
  have : 0 < Sa := Nat.succ_pos _
  have : 0 < Sb := Nat.succ_pos _
  clear_value Ha Hb Sa Sb UM
  let q0 i := if 22 < i then 0 else q (T0 ((29 - i) % 24))
  let q1 i := if 23 < i then 0 else q (T1 ((29 - i) % 24))
  let s i := cnt (um1 i) * q0 i + q1 i
  let t i := 16 * fill.OF um0 um1 i + s i
  have fr := (inst% Ok.free 0).2.2
  --> fr : cnt 2122 = 1 ∧ dLI (32 * 2122) = 1  ⊢ (long)
  have m32 (k) := Nat.mod_eq_of_lt (show mids m k < 32 by om)
  --> m32 : ∀ (k : ℕ), mids m k % 32 = mids m k  ⊢ (long)
  have a0 (i) : um0 i < 4608 ∧ q0 i < cnt (um0 i) ∧ dLI (32 * um0 i + q0 i) % 32 = if 22 < i then 1 else mids m (T0 ((29 - i) % 24)) := by
    unfold um0 q0; /-> ⊢ (if 22 < i then 2122 else UM (T0 ((29 - i) % 24))) < 4608 ∧ (if 22 < i then 0 else q (T0 ((29 - i) % 24))) < cnt (if 22 < i then 2122 else UM (T0 ((29 - i) % 24))) ∧ dLI ((32 * if 22 < i then 2122 else UM (T0 ((29 - i) % 24))) + if 22 < i then 0 else q (T0 ((29 - i) % 24))) % 32 = … -/ split <;> simp [fr, ul, hq, eq, m32]
  have a1 (i) : um1 i < 4608 ∧ q1 i < cnt (um1 i) ∧ dLI (32 * um1 i + q1 i) % 32 = if 23 < i then 1 else mids m (T1 ((29 - i) % 24)) := by
    unfold um1 q1; /-> ⊢ (if 23 < i then 2122 else UM (T1 ((29 - i) % 24))) < 4608 ∧ (if 23 < i then 0 else q (T1 ((29 - i) % 24))) < cnt (if 23 < i then 2122 else UM (T1 ((29 - i) % 24))) ∧ dLI ((32 * if 23 < i then 2122 else UM (T1 ((29 - i) % 24))) + if 23 < i then 0 else q (T1 ((29 - i) % 24))) % 32 = … -/ split <;> simp [fr, ul, hq, eq, m32]
  have os (i) : fill.OF um0 um1 (i + 1) = fill.OF um0 um1 i + (cnt (um0 i) * cnt (um1 i) + 15) / 16 := by rw [fill.OF]; /-> ⊢ (if i + 1 = 0 then 0 else fill.OF um0 um1 (i + 1 - 1) + cd (cnt (um0 (i + 1 - 1)) * cnt (um1 (i + 1 - 1))) 16) = … -/ rfl
  have ob (i) : fill.OF um0 um1 i ≤ 40 * i := by
    induction i with
    --> ⊢ fill.OF um0 um1 0 ≤ 40 * 0
    | zero => rw [fill.OF]; /-> ⊢ (if 0 = 0 then 0 else fill.OF um0 um1 (0 - 1) + cd (cnt (um0 (0 - 1)) * cnt (um1 (0 - 1))) 16) ≤ 40 * 0 -/ rfl
    --> a✝ : fill.OF um0 um1 i ≤ 40 * i  ⊢ fill.OF um0 um1 (i + 1) ≤ 40 * (i + 1)
    | succ i => have := Nat.mul_le_mul (Ok.cnt _ (a0 i).1).1.le (Ok.cnt _ (a1 i).1).1.le; rw [os]; /-> this : cnt (um0 i) * cnt (um1 i) ≤ 25 * 25  ⊢ fill.OF um0 um1 i + (cnt (um0 i) * cnt (um1 i) + 15) / 16 ≤ 40 * (i + 1) -/ omega
  have tl (i a b) (_ : a < cnt (um0 i)) (_ : b < cnt (um1 i)) : 16 * fill.OF um0 um1 i + (cnt (um1 i) * a + b) < 16 * fill.OF um0 um1 (i + 1) := by
    have := Nat.mul_le_mul_right (cnt (um1 i)) ‹a + 1 ≤ _›
    --> this : (a + 1) * cnt (um1 i) ≤ cnt (um0 i) * cnt (um1 i)
    rw [add_mul, mul_comm] at this; rw [os]; /-> this : cnt (um1 i) * a + 1 * cnt (um1 i) ≤ cnt (um0 i) * cnt (um1 i)  ⊢ … < 16 * (fill.OF um0 um1 i + (cnt (um0 i) * cnt (um1 i) + 15) / 16) -/ omega
  have nx (i) (hi : i < 24) (j) (hj : j < cnt (UM ((29 - (i + 1)) % 24))) :
      letI z := (16 * fill.OF um0 um1 i + q1 (i + 1) * if (i + 1) % 12 = 6 then 1 else cnt (UM ((29 - (i + 1)) % 24))) % 65536 +
        (if (i + 1) % 12 = 6 then cnt (um1 (i + 1)) else 1) * j
      z < t (i + 1) ∧ (j = q ((29 - (i + 1)) % 24) → z = t i) := by
    have e : ((um0 i, q0 i), um1 i, q1 i) = (if (i + 1) % 12 = 6 then id else Prod.swap)
        ((UM ((29 - (i + 1)) % 24), q ((29 - (i + 1)) % 24)), um1 (i + 1), q1 (i + 1)) := by clear hj; interval_cases i <;> rfl
    have := ob (i + 1); have := (a1 (i + 1)).2.1; have a := tl i j (q1 (i + 1)); have b := tl i (q1 (i + 1)) j
    --> this✝ : fill.OF um0 um1 (i + 1) ≤ 40 * (i + 1);  this : q1 (i + 1) < cnt (um1 (i + 1))
    --> a : j < cnt (um0 i) → q1 (i + 1) < cnt (um1 i) → 16 * fill.OF um0 um1 i + (cnt (um1 i) * j + q1 (i + 1)) < 16 * fill.OF um0 um1 (i + 1)
    --> b : q1 (i + 1) < cnt (um0 i) → j < cnt (um1 i) → 16 * fill.OF um0 um1 i + (cnt (um1 i) * q1 (i + 1) + j) < 16 * fill.OF um0 um1 (i + 1)
    rw [mul_comm (q1 _)]
    --> ⊢ (16 * fill.OF um0 um1 i + (if (i + 1) % 12 = 6 then 1 else cnt (UM ((29 - (i + 1)) % 24))) * q1 (i + 1)) % 65536 + … < t (i + 1) ∧ (j = q ((29 - (i + 1)) % 24) → (16 * fill.OF um0 um1 i + (if (i + 1) % 12 = 6 then 1 else cnt (UM ((29 - (i + 1)) % 24))) * q1 (i + 1)) % 65536 + … = t i)
    split_ifs at e ⊢ <;> simp only [id, Prod.swap, Prod.mk.injEq] at e <;> simp only [t, s, e] at a b ⊢ <;>
      exact ⟨by omega, by rintro rfl; omega⟩
  let g (i) : ℝ := if i = 5 ∨ i = 17 then (if i = 17 then Ha (s i) else Hb (s i) : ℕ) / (if i = 17 then Sa else Sb : ℕ) / 256 else 1
  have g0 (i) : 0 ≤ g i := by unfold g; /-> ⊢ 0 ≤ if i = 5 ∨ i = 17 then ↑(if i = 17 then Ha (s i) else Hb (s i)) / ↑(if i = 17 then Sa else Sb) / 256 else 1 -/ pos
  have mm (i) : letI z := dNX ((if 22 < i then 162 else ctx x.2.1.1 y.1.1 ((29 - i) % 24)) * 756 +
      27 * (dLI (32 * um0 i + q0 i) % 32) + dLI (32 * um1 i + q1 i) % 32); 0 < z ∧ z < 512 := by
    simp only [a0, a1]; split
    --> h✝ : 22 < i
    --> ⊢ 0 < dNX (162 * 756 + 27 * 1 + if 23 < i then 1 else mids m (T1 ((29 - i) % 24))) ∧ dNX (162 * 756 + 27 * 1 + if 23 < i then 1 else mids m (T1 ((29 - i) % 24))) < 512
    · rw [add_assoc, (Ok.free _ (by split <;> om)).2.1]; /-> ⊢ 0 < 511 ∧ 511 < 512 -/ omega
    --> h✝ : ¬22 < i
    --> ⊢ 0 < dNX (… * 756 + 27 * mids m (T0 ((29 - i) % 24)) + if 23 < i then 1 else mids m (T1 ((29 - i) % 24))) ∧ dNX (… * 756 + 27 * mids m (T0 ((29 - i) % 24)) + if 23 < i then 1 else mids m (T1 ((29 - i) % 24))) < 512
    rw [if_neg (by omega)]
    --> ⊢ 0 < dNX (… + mids m (T1 ((29 - i) % 24))) ∧ dNX (… + mids m (T1 ((29 - i) % 24))) < 512
    obtain ⟨a, b⟩ := nx_ok h (k := (29 - i) % 24) (by omega)
    --> a : dNX (ctx x.2.1.val y.1.val ((29 - i) % 24) * 756 + 27 * mids m (T0 ((29 - i) % 24)) + mids m (T1 ((29 - i) % 24))) < 512
    --> b : dIN (dNX (ctx x.2.1.val y.1.val ((29 - i) % 24) * 756 + 27 * mids m (T0 ((29 - i) % 24)) + mids m (T1 ((29 - i) % 24)))) (mids m ((29 - i) % 24)) = 1
    exact ⟨Nat.pos_of_ne_zero fun e => by simp [e, Ok.inn, mids.lt, BIT] at b, a⟩
  have st (i) (hi : i < 25) := fill_step (um0 := um0) (um1 := um1) (KK := KK) (Ha := Ha) (Hb := Hb) (Sa := Sa) (Sb := Sb) (t := t i) (i := i)
    (congrArg LV (count_le (c := fill.OF um0 um1) (j := i) (monotone_nat_of_le_succ (by simp [os])) (by omega) (by unfold t; /-> i : ℕ;  hi : i < 25  ⊢ fill.OF um0 um1 i ≤ (16 * fill.OF um0 um1 i + s i) / 16 -/ omega)
      (Nat.div_lt_of_lt_mul (tl i _ _ (a0 i).2.1 (a1 i).2.1))))
    ⟨ul _, (a1 i).1, (a0 i).1, by have := ob i; omega, by split <;> om, hi⟩ (a0 i).2.1 (a1 i).2.1 rfl rfl (mm i).1 (mm i).2
    (by cases i; simp; /-> hi : n✝ + 1 < 25  ⊢ n✝ + 1 ≠ 0 → ∀ j < cnt (UM ((29 - (n✝ + 1)) % 24)), (16 * fill.OF um0 um1 (n✝ + 1 - 1) + q1 (n✝ + 1) * if (n✝ + 1) % 12 = 6 then 1 else cnt (UM ((29 - (n✝ + 1)) % 24))) % 65536 + (if (n✝ + 1) % 12 = 6 then cnt (um1 (n✝ + 1)) else 1) * j < t (n✝ + 1) -/ exact fun _ j h => (nx _ (by omega) j h).1)
  have cy (c : ℝ) (c0 : 0 ≤ c) (hc : c * top ≤ 1) (l i) (hi : l + i = 24) :
      Cyl l (c * (∏ j ∈ range l, g (24 - j) / 3) * fill.V um0 um1 KK Ha Sa Hb Sb (t i)) fun d =>
      fill.S um0 um1 move d l / 32 = t i ∧ ∀ j < l, fill.S um0 um1 move d (j + 1) % 32 = mids m ((j + 5) % 24) := by
    induction l generalizing i with
    | zero =>
      --> hi : 0 + i = 24
      --> ⊢ Cyl 0 ((c * ∏ j ∈ range 0, g (24 - j) / 3) * …) fun d => fill.S um0 um1 move d 0 / 32 = t i ∧ ∀ j < 0, …
      obtain rfl : i = 24 := by omega
      --> ⊢ Cyl 0 ((c * ∏ j ∈ range 0, g (24 - j) / 3) * ↑(fill.V um0 um1 KK Ha Sa Hb Sb (t 24))) fun d => fill.S um0 um1 move d 0 / 32 = t 24 ∧ …
      exact Cyl.zero.mono (fun d _ => by rw [fill.S]; simp [t, s, q0, q1]; omega) (by simpa [t, s, q0, q1] using hc)
    | succ l ih =>
      --> ih : ∀ (i : ℕ), l + i = 24 → Cyl l ((c * ∏ j ∈ range l, g (24 - j) / 3) * ↑(fill.V um0 um1 KK Ha Sa Hb Sb (t i))) fun d => fill.S um0 um1 move d l / 32 = t i ∧ ∀ j < l, fill.S um0 um1 move d (j + 1) % 32 = mids m ((j + 5) % 24)
      --> hi : l + 1 + i = 24
      --> ⊢ Cyl (l + 1) ((c * ∏ j ∈ range (l + 1), g (24 - j) / 3) * …) fun d => fill.S um0 um1 move d (l + 1) / 32 = t i ∧ ∀ j < l + 1, …
      obtain ⟨a, e⟩ := st (i + 1) (by omega)
      have k : (29 - (i + 1)) % 24 < 24 := by omega
      rw [if_neg i.succ_ne_zero] at a
      generalize hc : fill.cum _ _ _ _ _ _ _ _ _ _ _ = C at a
      --> C : ℕ → ℕ
      --> hc : fill.cum um0 um1 KK Ha Sa Hb Sb (KK (t (i + 1) / 16)) (dNX ((if 22 < i + 1 then 162 else ctx x.2.1.val y.1.val ((29 - (i + 1)) % 24)) * 756 + 27 * (dLI (32 * um0 (i + 1) + q0 (i + 1)) % 32) + dLI (32 * um1 (i + 1) + q1 (i + 1)) % 32)) ((16 * fill.OF um0 um1 (i + 1 - 1) + q1 (i + 1) * if (i + 1) % 12 = 6 then 1 else cnt (UM ((29 - (i + 1)) % 24))) % 65536) (if (i + 1) % 12 = 6 then cnt (um1 (i + 1)) else 1) = C
      --> a : (if i + 1 = 5 ∨ i + 1 = 17 then ↑(if i + 1 = 17 then Ha (cnt (um1 (i + 1)) * q0 (i + 1) + q1 (i + 1)) else Hb (cnt (um1 (i + 1)) * q0 (i + 1) + q1 (i + 1))) / ↑(if i + 1 = 17 then Sa else Sb) / 256 else 1) * (↑(C (cnt (UM ((29 - (i + 1)) % 24)))) / 3) ≤ ↑(fill.V um0 um1 KK Ha Sa Hb Sb (t (i + 1)))
      refine (ih (i + 1) (by omega)).next (run_cum (c := C) (fun j => by rw [← hc, fill.cum]; exact if_neg j.succ_ne_zero) (hq _ k))
        (c * ∏ j ∈ range (l + 1), g (24 - j) / 3) ?_ (le_of_eq ?_) fun d ⟨a, b⟩ c => ?_
      --> ⊢ … * ↑(C (cnt (UM ((29 - (i + 1)) % 24)))) ≤ (c * ∏ j ∈ range l, g (24 - j) / 3) * ↑(fill.V um0 um1 KK Ha Sa Hb Sb (t (i + 1)))
      · have : 0 ≤ ∏ j ∈ range l, g (24 - j) / 3 := by pos
        grw [← show g (i + 1) * _ ≤ _ from a, prod_range_succ, show 24 - l = i + 1 by omega]; /-> ⊢ c * ((∏ x ∈ range l, g (24 - x) / 3) * (g (i + 1) / 3)) * … ≤ (c * ∏ j ∈ range l, g (24 - j) / 3) * (g (i + 1) * (↑(C (cnt (UM ((29 - (i + 1)) % 24)))) / 3)) -/ linarith only
      · simp only [Nat.add_sub_cancel, (nx i (by omega) _ (hq _ k)).2, e.1, eq _ k]
        --> ⊢ … * … = (c * ∏ j ∈ range (l + 1), g (24 - j) / 3) * ↑(dIM (32 * dNX ((if 22 < i + 1 then 162 else ctx x.2.1.val y.1.val ((29 - (i + 1)) % 24)) * 756 + 27 * (dLI (32 * um0 (i + 1) + q0 (i + 1)) % 32) + dLI (32 * um1 (i + 1) + q1 (i + 1)) % 32) + mids m ((29 - (i + 1)) % 24)) * fill.V um0 um1 KK Ha Sa Hb Sb (t i))
        rw [dIM_eq (mm _).2 (mids.lt ..), show dIN _ _ = 1 from ?_, one_mul]
        --> ⊢ dIN (dNX …) (mids m ((29 - (i + 1)) % 24)) = 1
        simp only [a0, a1]; split
        --> h✝ : 22 < i + 1
        --> ⊢ dIN (dNX (162 * 756 + 27 * 1 + if 23 < i + 1 then 1 else mids m (T1 ((29 - (i + 1)) % 24)))) (mids m ((29 - (i + 1)) % 24)) = 1
        · rw [add_assoc, (Ok.free _ (by split <;> om)).2.1, dIN_all _ (mids.lt ..)]
        --> h✝ : ¬22 < i + 1
        --> ⊢ dIN (dNX (… * 756 + 27 * mids m (T0 ((29 - (i + 1)) % 24)) + if 23 < i + 1 then 1 else mids m (T1 ((29 - (i + 1)) % 24)))) (mids m ((29 - (i + 1)) % 24)) = 1
        · rw [if_neg (by omega)]; /-> ⊢ dIN (dNX (… + mids m (T1 ((29 - (i + 1)) % 24)))) (mids m ((29 - (i + 1)) % 24)) = 1 -/ exact (nx_ok h k).2
      --> c0 : 0 ≤ c✝;  hc✝ : c✝ * ↑top ≤ 1
      --> ih : ∀ (i : ℕ), l + i = 24 → Cyl l ((c✝ * ∏ j ∈ range l, g (24 - j) / 3) * …) …;  d : Draw
      --> x✝ : fill.S um0 um1 move d l / 32 = t (i + 1) ∧ ∀ j < l, fill.S um0 um1 move d (j + 1) % 32 = mids m ((j + 5) % 24)
      --> c : (∑ i_1 ∈ range (cnt (UM ((29 - (i + 1)) % 24)) - 1), if C (i_1 + 1) ≤ randint d l (C (cnt (UM ((29 - (i + 1)) % 24)))) then 1 else 0) = q ((29 - (i + 1)) % 24)
      --> a : fill.S um0 um1 move d l / 32 = t (i + 1)
      --> b : ∀ j < l, fill.S um0 um1 move d (j + 1) % 32 = mids m ((j + 5) % 24)
      --> ⊢ fill.S um0 um1 move d (l + 1) / 32 = t i ∧ ∀ j < l + 1, fill.S um0 um1 move d (j + 1) % 32 = mids m ((j + 5) % 24)
      have : fill.S um0 um1 move d (l + 1) = 32 * t i + mids m ((l + 5) % 24) := by
        rw [fill.S, if_neg l.succ_ne_zero, Nat.add_sub_cancel, a, show l + 5 = 29 - (i + 1) by omega]
        --> ⊢ move (t (i + 1)) l d = 32 * t i + mids m ((29 - (i + 1)) % 24)
        simp only [move, ← cnt.eq_1, e, hc, c]
        --> ⊢ 32 * ((16 * fill.OF um0 um1 (i + 1 - 1) + q1 (i + 1) * if (i + 1) % 12 = 6 then 1 else cnt (UM ((29 - (i + 1)) % 24))) % 65536 + (if (i + 1) % 12 = 6 then cnt (um1 (i + 1)) else 1) * q ((29 - (i + 1)) % 24)) + dLI (32 * UM ((29 - (i + 1)) % 24) + q ((29 - (i + 1)) % 24)) = …
        simp only [Nat.add_sub_cancel, (nx i (by omega) _ (hq _ k)).2, eq _ k]
      have := mids.lt m ((l + 5) % 24)
      --> this : mids m ((l + 5) % 24) < 27
      exact ⟨by omega, Nat.forall_lt_succ_right.2 ⟨b, by omega⟩⟩
  have v0 : g 0 * 262144 ≤ _ := (st 0 (by omega)).1
  --> v0 : g 0 * 262144 ≤ ↑(fill.V um0 um1 KK Ha Sa Hb Sb (t 0))  ⊢ (long)
  clear st; clear_value move top
  have ex (d) (e : ∀ j < 24, fill.S um0 um1 move d (j + 1) % 32 = mids m ((j + 5) % 24)) :
      one_1 d = half1 m ∧ one_2 d = half2 m := by
    have a (k) (_ : k < 24) := (inst% e ((k + 19) % 24)).trans (congrArg (mids m) (show _ = k by omega))
    --> a : ∀ k < 24, fill.S um0 um1 move d ((k + 19) % 24 + 1) % 32 = mids m k
    have b (k) : dg (mids m k) 0 = dg m.1.1 k ∧ dg (mids m k) 1 = dg m.2.1.1 k ∧ dg (mids m k) 2 = dg m.2.2.1 k := by
      clear * -; simp only [dg_eq (mids m k)]; unfold mids; /-> ⊢ (dg m.1.val k + 3 * dg m.2.1.val k + 9 * dg m.2.2.val k) / 3 ^ 0 % 3 = dg m.1.val k ∧ (dg m.1.val k + 3 * dg m.2.1.val k + 9 * dg m.2.2.val k) / 3 ^ 1 % 3 = dg m.2.1.val k ∧ (dg m.1.val k + 3 * dg m.2.1.val k + 9 * dg m.2.2.val k) / 3 ^ 2 % 3 = dg m.2.2.val k -/ om
    have c (u : Col) := (enc_dg u.1 24).trans (Nat.mod_eq_of_lt u.2)
    --> c : ∀ (u : Col), ∑ i ∈ range 24, P3 i * dg u.val i = u.val
    have a' (k) (h : k ∈ range 24) := a k (mem_range.1 h)
    --> a' : ∀ k ∈ range 24, fill.S um0 um1 move d ((k + 19) % 24 + 1) % 32 = mids m k
    simp +contextual only [one_1, one_2, a, a', T0.lt, T1.lt, Nat.reduceLT, dIM_eq, nx_ok h, mids.lt, b, c]; simp [half1, half2]
  let P := Pr fun d => (one_1 d : ℝ) = (half1 m : ℕ) ∧ (one_2 d : ℝ) = half2 m
  have le := le_of_multiples (b := top) (p := P) (by pos) fun c a b => (mul_assoc ..).ge.trans
    ((cy c a b 24 0 rfl).mono (fun d h => by simp only [ex d h.2, and_self]) le_rfl).le
  --> le : (∏ j ∈ range 24, g (24 - j) / 3) * ↑(fill.V um0 um1 KK Ha Sa Hb Sb (t 0)) ≤ ↑top * P  ⊢ (long)
  have : 0 ≤ ∏ j ∈ range 24, g (24 - j) / 3 := by pos
  grw [← v0] at le
  --> le : (∏ j ∈ range 24, g (24 - j) / 3) * (g 0 * 262144) ≤ ↑top * P  ⊢ (long)
  have w : W x m y ≤ size * P := by
    refine wl.trans ?_
    --> ⊢ lnk x.2.1.val x.1.val * lnk y.1.val y.2.1.val * (2 ^ 44 * ↑(Ha (na * q 11 + q 10)) * (2 ^ 44 * ↑(Hb (nb * q 23 + q 22)))) ≤ size * P
    rw [show na * q 11 + q 10 = s 17 from rfl, show nb * q 23 + q 22 = s 5 from rfl]
    --> ⊢ lnk x.2.1.val x.1.val * lnk y.1.val y.2.1.val * (2 ^ 44 * ↑(Ha (s 17)) * (2 ^ 44 * ↑(Hb (s 5)))) ≤ size * P
    clear_value P s
    refine (le_of_eq ?_).trans ((mul_le_mul_of_nonneg_left le
      (show 0 ≤ lnk x.2.1.1 x.1.1 * lnk y.1.1 y.2.1.1 * Sa * Sb * 2 ^ 86 * 3 ^ 24 by pos)).trans_eq (by unfold size; /-> ⊢ … * ↑Sa * ↑Sb * 2 ^ 86 * 3 ^ 24 * (↑top * P) = lnk x.2.1.val x.1.val * lnk y.1.val y.2.1.val * ↑top * ↑Sa * ↑Sb * 2 ^ 86 * 3 ^ 24 * P -/ ring))
    --> ⊢ … = lnk x.2.1.val x.1.val * lnk y.1.val y.2.1.val * ↑Sa * ↑Sb * 2 ^ 86 * 3 ^ 24 * ((∏ j ∈ range 24, g (24 - j) / 3) * (g 0 * 262144))
    norm_num [prod_range_succ, g]; /-> ⊢ … * (17592186044416 * ↑(Ha (s 17)) * (17592186044416 * ↑(Hb (s 5)))) = … * 77371252455336267181195264 * 282429536481 * (↑(Ha (s 17)) / ↑Sa / 256 * (↑(Hb (s 5)) / ↑Sb / 256) / 282429536481 * 262144) -/ field
  have : top ≠ 0 := fun e => h (le_antisymm (by simpa [size, e] using w) (W0 ..))
  simpa only [this, if_true, if_false, one_ne_zero, two_ne_zero, Nat.reduceLT] using w

theorem fill_sum (x y) {φ : Mid → ℝ} {f : Draw → ℝ}
    (h : ∀ m d, Fills x m y d → φ m ≤ f d) (h0 : ∀ m, 0 ≤ φ m := by pos) (f0 : ∀ d, 0 ≤ f d := by pos) (hf : Simple f := by simple) :
    ∑ m, W x m y * φ m ≤ xo ◁ x ◁ y * Ex f := by
  have : 0 ≤ xo ◁ x ◁ y := by pos
  grw [← le_Ex (Fills x · y) (fun i j d a b => ?_) h (by unfold Fills; simple), mul_sum]
  --> ⊢ ∑ m, W x m y * φ m ≤ ∑ i, … * (Pr (Fills x i y) * φ i)
  · gcongr 1 with m
    --> m : Mid;  a✝ : m ∈ univ  ⊢ W x m y * φ m ≤ … * (Pr (Fills x m y) * φ m)
    by_cases a : W x m y * φ m = 0
    --> a : W x m y * φ m = 0
    · rw [a]; /-> ⊢ 0 ≤ xo x.1.val x.2.1.val x.2.2.1.val x.2.2.2.val y.1.val y.2.1.val y.2.2.1.val y.2.2.2.val * (Pr (Fills x m y) * φ m) -/ pos
    --> a : ¬W x m y * φ m = 0
    · grw [fill_law (left_ne_zero_of_mul a), mul_assoc]; /-> ⊢ 0 ≤ φ m -/ pos
  --> i j : Mid;  d : Draw;  a : Fills x i y d;  b : Fills x j y d  ⊢ j = i
  have := Nat.cast_injective (a.1.symm.trans b.1); have := Nat.cast_injective (a.2.symm.trans b.2)
  --> this✝ : half1 i = half1 j;  this : half2 i = half2 j
  unfold half1 half2 at *; /-> this✝ : 1 + i.2.1.val % 1048576 + 1048576 * i.1.val = 1 + j.2.1.val % 1048576 + 1048576 * j.1.val;  this : i.2.1.val / 1048576 + 1048576 * i.2.2.val = j.2.1.val / 1048576 + 1048576 * j.2.2.val -/ ext <;> om

theorem X_le_fill (p x y) : X x y ≤ Ex (fill 3 p ◁ x ◁ y) := by
  have a := fill_sum x y (φ := fun _ => 1) (f := fun d => ind ((fill 1 1 ◁ x ◁ y) d ≠ 0)) fun m d h => by rw [h.1, Nat.cast_ne_zero]; /-> m : Mid;  d : Draw;  h : Fills x m y d  ⊢ 1 ≤ ind (half1 m ≠ 0) -/ simp [half1]
  --> a : ∑ m, W x m y * 1 ≤ xo x.1.val x.2.1.val x.2.2.1.val x.2.2.2.val y.1.val y.2.1.val y.2.2.1.val y.2.2.2.val * Ex fun d => ind (fill 1 1 x.1.val x.2.1.val x.2.2.1.val x.2.2.2.val y.1.val y.2.1.val y.2.2.1.val y.2.2.2.val d ≠ 0)
  have b : Simple (fill 1 1 ◁ x ◁ y) := by simple
  simp only [mul_one] at a; refine a.trans ?_; clear a; revert b
  --> ⊢ Simple (fill 1 1 x.1.val x.2.1.val x.2.2.1.val x.2.2.2.val y.1.val y.2.1.val y.2.2.1.val y.2.2.2.val) → (xo x.1.val x.2.1.val x.2.2.1.val x.2.2.2.val y.1.val y.2.1.val y.2.2.1.val y.2.2.2.val * Ex fun d => ind (fill 1 1 x.1.val x.2.1.val x.2.2.1.val x.2.2.2.val y.1.val y.2.1.val y.2.2.1.val y.2.2.2.val d ≠ 0)) ≤ …
  unfold xo fill; simp -zeta only [↓reduceIte, Nat.reduceEqDiff, Nat.reduceLT]
  extract_lets; expose_names; intro b
  --> inst : Ok;  UM um0 um1 LV KK : ℕ → ℕ;  fa ga ua va na : ℕ;  Ha : ℕ → ℕ;  Sa fb gb ub vb nb : ℕ
  --> Hb : ℕ → ℕ;  Sb : ℕ;  move : ℕ → ℕ → Draw → ℕ;  one : Draw → ℕ;  top : ℕ;  size : ℝ;  one_1 : Draw → ℕ
  --> tries : ℕ;  b : Simple fun dr => ↑(if top = 0 then 0 else one dr)
  --> ⊢ (size * Ex fun d => ind (↑(if top = 0 then 0 else one d) ≠ 0)) ≤ Ex fun dr => if ↑tries * p < size then size else ∑ i ∈ range tries, size / ↑tries * ↑(one_1 (part dr i))
  have : 0 ≤ size := by unfold size; /-> ⊢ 0 ≤ lnk x.2.1.val x.1.val * lnk y.1.val y.2.1.val * ↑top * ↑Sa * ↑Sb * 2 ^ 86 * 3 ^ 24 -/ pos
  by_cases h : tries * p < size <;> simp only [h, if_true, if_false]
  --> h : ↑tries * p < size
  --> ⊢ (size * Ex fun d => ind (↑(if top = 0 then 0 else one d) ≠ 0)) ≤ Ex fun dr => size
  · rw [Ex_const, Ex_ind (b.map (· ≠ 0))]; /-> ⊢ (size * Pr fun d => ↑(if top = 0 then 0 else one d) ≠ 0) ≤ size -/ exact mul_le_of_le_one_right this (Pr_le _)
  --> h : ¬↑tries * p < size  ⊢ … ≤ Ex fun dr => …
  by_cases k : size = 0; /-> k : size = 0 -/ simp [k]
  --> k : ¬size = 0
  have e (d) : (one_1 d : ℝ) = ind ((if top = 0 then 0 else one d : ℕ) ≠ (0 : ℝ)) := by
    rw [if_neg fun h => k (by simp [size, h]), Nat.cast_ne_zero]; dsimp only [one, one_1]; split <;> simp
  have c : Simple fun d => (one_1 d : ℝ) := by simp only [e]; /-> ⊢ Simple fun d => ind (↑(if top = 0 then 0 else one d) ≠ 0) -/ exact b.map fun x => ind (x ≠ 0)
  rw [← Ex_congr e]; clear e b; clear_value one_1 tries size; have := c.factor (g := one_1) (by simp)
  --> this : Simple one_1
  --> ⊢ (size * Ex fun d => ↑(one_1 d)) ≤ Ex fun dr => ∑ i ∈ range tries, size / ↑tries * ↑(one_1 (part dr i))
  rw [Ex_sum]; simp only [Ex_mul_left, Ex_part _ _ c, sum_const, card_range, nsmul_eq_mul]
  --> ⊢ (size * Ex fun d => ↑(one_1 d)) ≤ ↑tries * (size / ↑tries * Ex fun d => ↑(one_1 d))
  rw [← mul_assoc, mul_div_cancel₀]; /-> ⊢ ↑tries ≠ 0 -/ exact fun e => h (by rw [e, zero_mul]; /-> e : ↑tries = 0  ⊢ 0 < size -/ positivity)

end

end
end

section -- Up.Scan

/-! Packed words, and scans through a list from either end. -/
set_option maxHeartbeats 600000
noncomputable section
open Finset hiding fold
open Classical Numerics Chance

def pk (f : ℕ → ℕ) := 1 * f 0 + 2097152 * f 1 + 4398046511104 * f 2
theorem pk_sum (s) (f : ℕ → ℕ → ℕ) : ∑ i ∈ s, pk (f i) = pk fun v => ∑ i ∈ s, f i v := by simp only [pk, sum_add_distrib, mul_sum]
theorem lane_pk {f : ℕ → ℕ} (h : ∀ v < 3, f v < 2097152) {v} (_ : v < 3) : lane (pk f) v = f v := by
  have := h 0; have := h 1; have := h 2; /-> this✝¹ : 0 < 3 → f 0 < 2097152;  this✝ : 1 < 3 → f 1 < 2097152;  this : 2 < 3 → f 2 < 2097152 -/ interval_cases v <;> simp only [lane, pk, Nat.reduceEqDiff, ↓reduceIte] <;> omega
macro "opened" fs:(colGt ident)* : tactic => `(tactic| simp only [↓reduceIte, Nat.reduceEqDiff, zero_ne_one, false_and, List.getD_cons_succ, List.getD_cons_zero,
  Nat.reduceMul, Nat.reduceAdd, Nat.reduceMod, Nat.reduceDiv, Nat.reducePow, $[$fs:ident],*])
def sqG (c : ℕ) (x : ℕ → ℕ → ℕ) := letI s := max (x 0 0) (max (x 0 1) (max (x 0 2) (max (x 1 0) (max (x 1 1) (x 1 2))))) / (511 * c) + 1
  letI q w v := (x w v * (68719476736 / (c * s) + 1) + 68719476735) / 68719476736 % 512
  1 * q 0 0 + 512 * q 0 1 + 262144 * q 0 2 + 134217728 * q 1 0 + 68719476736 * q 1 1 + 35184372088832 * q 1 2 + 18014398509481984 * s
theorem val9_le (a w v) : val9 a w v ≤ 1024 * 512 := by simp only [val9]; /-> ⊢ a / 18014398509481984 % 1024 * ((a / if 0 = 1 ∧ 0 % 3 = 1 ∧ 0 % 5 = 1 ∧ 0 % 7 = 1 then PAD … (68 numbers)  else P2 (w % 2 * 27 + 9 * v)) % 512) ≤ 1024 * 512 -/ gcongr <;> omega
theorem digit {a n : ℕ} (b) (h : a < n) : (a + n * b) / n = b ∧ (a + n * b) % n = a := (Nat.div_mod_unique (Nat.zero_lt_of_lt h)).2 ⟨rfl, h⟩
theorem val9_eq (q : ℕ → ℕ → ℕ) (h : ∀ w v, q w v < 512) {s} (_ : s < 1024) (w) {v} (_ : v < 3) :
    val9 (1 * q 0 0 + 512 * q 0 1 + 262144 * q 0 2 + 134217728 * q 1 0 + 68719476736 * q 1 1 + 35184372088832 * q 1 2 + 18014398509481984 * s) w v = s * q (w % 2) v := by
  have := h 0 0; have := h 0 1; have := h 0 2; have := h 1 0; have := h 1 1; have := h 1 2; have := Nat.mod_lt w two_pos
  --> this✝⁵ : q 0 0 < 512;  this✝⁴ : q 0 1 < 512;  this✝³ : q 0 2 < 512;  this✝² : q 1 0 < 512
  --> this✝¹ : q 1 1 < 512;  this✝ : q 1 2 < 512;  this : w % 2 < 2
  opened val9; refine congrArg₂ _ (by omega) ?_; /-> ⊢ … / P2 (w % 2 * 27 + 9 * v) % 512 = q (w % 2) v -/ interval_cases w % 2 <;> interval_cases v <;> opened P2 <;> omega
theorem le_sq {c} (f : ℕ → ℕ → ℕ) (hc : c ≤ 10) (h : ∀ w v, v < 3 → f w v < 511 * c * 1023) (w) {v} (hv : v < 3) : f (w % 2) v ≤ c * val9 (sqG c f) w v := by
  unfold sqG; generalize e : max (f 0 0) _ = m
  --> m : ℕ;  e : max (f 0 0) (max (f 0 1) (max (f 0 2) (max (f 1 0) (max (f 1 1) (f 1 2))))) = m  ⊢ (long)
  have b : m < 511 * c * 1023 := by simp [← e, h]
  have a : f (w % 2) v ≤ m := by rw [← e]; have := Nat.mod_lt w two_pos; /-> this : w % 2 < 2  ⊢ f (w % 2) v ≤ max (f 0 0) (max (f 0 1) (max (f 0 2) (max (f 1 0) (max (f 1 1) (f 1 2))))) -/ interval_cases w % 2 <;> interval_cases v <;> simp
  replace a := a.trans_lt (Nat.lt_mul_div_succ m (show 0 < 511 * c by omega)); replace b := Nat.div_lt_of_lt_mul b
  --> a : f (w % 2) v < 511 * c * (m / (511 * c) + 1);  b : m / (511 * c) < 1023  ⊢ (long)
  rw [val9_eq (fun w v => (f w v * _ + _) / _ % 512) (fun _ _ => Nat.mod_lt _ (by omega)) (by omega) w hv, ← mul_assoc]
  --> ⊢ f (w % 2) v ≤ c * (m / (511 * c) + 1) * ((f (w % 2) v * (68719476736 / (c * (m / (511 * c) + 1)) + 1) + 68719476735) / 68719476736 % 512)
  have k := Nat.mul_le_mul hc (Nat.add_one_le_of_lt b); rw [mul_assoc] at a; clear * - a k
  --> a : f (w % 2) v < 511 * (c * (m / (511 * c) + 1));  k : c * (m / (511 * c) + 1) ≤ 10 * 1023
  generalize c * _ = d, f _ v = x at *
  --> d x : ℕ;  a : x < 511 * d;  k : d ≤ 10 * 1023
  --> ⊢ x ≤ d * ((x * (68719476736 / d + 1) + 68719476735) / 68719476736 % 512)
  have p := Nat.lt_mul_div_succ 68719476736 (show 0 < d by omega); have q := Nat.mul_div_le 68719476736 d; generalize _ / d = r at *
  --> r : ℕ;  p : 68719476736 < d * (r + 1);  q : d * r ≤ 68719476736
  --> ⊢ x ≤ d * ((x * (r + 1) + 68719476735) / 68719476736 % 512)
  have : x * (r + 1) ≤ 511 * 68719476736 := by linarith [Nat.mul_le_mul_right (r + 1) k, Nat.mul_le_mul_right (r + 1) (Nat.add_one_le_of_lt a)]
  have e : x * (r + 1) ≤ 68719476736 * ((x * (r + 1) + 68719476735) / 68719476736 % 512) := by clear * - this; omega
  generalize _ % 512 = t at *; /-> t : ℕ;  e : x * (r + 1) ≤ 68719476736 * t  ⊢ x ≤ d * t -/ linarith [Nat.mul_le_mul_left d e, Nat.mul_le_mul_left x p.le]
def open9 (z o : ℕ) := z / 2 ^ (o % 3) % 2 * (z / 2 ^ (3 + o / 3) % 2)
def feed9 {α : Type} (f : ℕ → ℕ → ℕ → ℕ → ℕ → ℕ → ℕ → ℕ → ℕ → α) (a : ℕ → ℕ) := f (a 0) (a 1) (a 2) (a 3) (a 4) (a 5) (a 6) (a 7) (a 8)
theorem le_blend (a z w) {v} (hv : v < 3) : ∑ o ∈ range 9, open9 z o * val9 (a o) w v ≤ 10 * val9 (feed9 blend a z) w v := by
  have (eq := e) S (w v) := ∑ o ∈ range 9, open9 z o * val9 (a o) w v
  --> S : ℕ → ℕ → ℕ;  e : S = fun w v => ∑ o ∈ range 9, open9 z o * val9 (a o) w v
  have b (w v) : S w v < 511 * 10 * 1023 := e ▸ (sum_le_card_nsmul _ _ (1 * 1 * (1024 * 512)) fun _ _ => by grw [open9, val9_le]; gcongr <;> omega).trans_lt (by simp)
  convert le_sq S le_rfl (fun _ _ _ => b ..) w hv using 3; /-> ⊢ ∑ o ∈ range 9, open9 z o * val9 (a o) w v = S (w % 2) v -/ simp [e, val9]
  --> ⊢ feed9 blend a z = sqG 10 S
  trans letI y v := S 0 v + 134217728 * S 1 v; squeezeA (y 0) (y 1) (y 2)
  --> ⊢ feed9 blend a z = squeezeA ((fun v => S 0 v + 134217728 * S 1 v) 0) ((fun v => S 0 v + 134217728 * S 1 v) 1) ((fun v => S 0 v + 134217728 * S 1 v) 2)
  · have m (a n) (h : 0 < n) : (a % (n * 512) / n * n + a % (134217728 * n * 512) / (134217728 * n) * (134217728 * n)) / n = a / n % 512 + 134217728 * (a / (134217728 * n) % 512) := by
      simp only [Nat.mod_mul_right_div_self]; /-> ⊢ (a / n % 512 * n + a / (134217728 * n) % 512 * (134217728 * n)) / n = … -/ exact Nat.div_eq_of_eq_mul_left h (by ring)
    have m (a) := And.intro (inst% (m a) 1) (And.intro (inst% (m a) 512) (inst% (m a) 262144)); simp only [Nat.reduceMul] at m
    opened feed9 blend m e sum_range_succ sum_range_zero open9 val9 P2; with_reducible congr 1 <;> ring
  --> ⊢ squeezeA ((fun v => S 0 v + 134217728 * S 1 v) 0) ((fun v => S 0 v + 134217728 * S 1 v) 1) ((fun v => S 0 v + 134217728 * S 1 v) 2) = sqG 10 S
  · have b (w v) : S w v < 134217728 := (b w v).trans (by omega)
    simp only [squeezeA, sqG, Nat.div_one, digit _ (b ..), Nat.mod_eq_of_lt (b ..)]

def pickG (g : ℕ → ℕ) : ℕ → ℕ → ℕ
  | 0, _ => 0
  | n + 1, u => if u < g n then n + 32 * u else pickG g n (u - g n)
theorem run_pick (g) {i n} (h : i < n) : Run (∑ k ∈ range n, g k) (g i) (pickG g n · = i + 32 * ·) := by
  induction h with
  --> ⊢ Run (∑ k ∈ range i.succ, g k) (g i) fun x1 x2 => pickG g i.succ x1 = i + 32 * x2
  | refl => exact ⟨0, by simp +contextual [sum_range_succ, pickG]⟩
  --> a✝ : i.succ.le n;  ih : Run (∑ k ∈ range n, g k) (g i) fun x1 x2 => pickG g n x1 = i + 32 * x2
  --> ⊢ Run (∑ k ∈ range n.succ, g k) (g i) fun x1 x2 => pickG g n.succ x1 = i + 32 * x2
  | @step n _ ih => obtain ⟨a, _, b⟩ := ih; /-> a : ℕ;  left✝ : a + g i ≤ ∑ k ∈ range n, g k;  b : ∀ r < g i, (fun x1 x2 => pickG g n x1 = i + 32 * x2) (a + r) r -/ exact ⟨g n + a, by rw [sum_range_succ]; omega, by simpa [pickG, add_assoc]⟩
theorem run3 (g : ℕ → ℕ) {i} (h : i < 3) : Run (g 0 + g 1 + g 2) (g i) fun u r => select3 u (g 0) (g 1) (g 2) % 32 = i ∧ select3 u (g 0) (g 1) (g 2) / 32 = r := by
  have := run_pick g h; simp only [sum_range_succ, sum_range_zero, zero_add] at this
  --> this : Run (g 0 + g 1 + g 2) (g i) fun x1 x2 => pickG g 3 x1 = i + 32 * x2
  exact this.mono fun u r (e : select3 u (g 0) (g 1) (g 2) = _) => by omega

theorem Run.scale {t w P} (h : Run t w P) (c) : Run (c * t) (c * w) fun u r => P (u / max c 1) (r / c) := by
  obtain ⟨a, b, h⟩ := h; refine ⟨c * a, by grw [← b, mul_add], fun r e => ?_⟩
  --> a : ℕ;  b : a + w ≤ t;  h : ∀ r < w, P (a + r) r;  r : ℕ;  e : r < c * w
  --> ⊢ (fun u r => P (u / max c 1) (r / c)) (c * a + r) r
  have p : 0 < c := Nat.pos_of_lt_mul_right e
  dsimp only; rw [max_eq_left p, Nat.mul_add_div p]; /-> ⊢ P (a + r / c) (r / c) -/ exact h _ (Nat.div_lt_of_lt_mul e)

def ixAt (f n i : ℕ) := if f = 0 then i else n - 1 - i
def Run2 (n w : ℕ) (P : ℕ → ℕ → ℕ → Prop) := ∃ a b, a + w + b = n ∧ ∀ r < w, P 0 (a + r) r ∧ P 1 (b + r) r
theorem Run2.trans {n v w P Q} (h : Run2 n v P) (k : Run2 v w Q) : Run2 n w fun f u r => ∃ s, P f u s ∧ Q f s r := by
  obtain ⟨a, b, _, h⟩ := h; obtain ⟨c, d, _, k⟩ := k
  --> a b : ℕ;  left✝¹ : a + v + b = n;  h : ∀ r < v, P 0 (a + r) r ∧ P 1 (b + r) r;  c d : ℕ
  --> left✝ : c + w + d = v;  k : ∀ r < w, Q 0 (c + r) r ∧ Q 1 (d + r) r
  exact ⟨a + c, b + d, by omega, fun r e => ⟨⟨_, add_assoc a c r ▸ (h _ (by omega)).1, (k r e).1⟩, _, add_assoc b d r ▸ (h _ (by omega)).2, (k r e).2⟩⟩
theorem Run2.fold {n w t P} (h : Run2 n w P) (_ : n ≤ t) : Run t w fun u _ => ∃ r, P (min (u - min u (t - 1 - u)) 1) (min u (t - 1 - u)) r := by
  obtain ⟨a, b, _, h⟩ := h
  --> a b : ℕ;  left✝ : a + w + b = n;  h : ∀ r < w, P 0 (a + r) r ∧ P 1 (b + r) r
  obtain ⟨s, _⟩ : ∃ s, t ≤ 2 * s ∧ s + b + w = t ∨ s = a ∧ t < 2 * (b + w) := ⟨if t < 2 * (b + w) then a else t - b - w, by split <;> omega⟩
  refine ⟨s, by omega, fun r _ => ?_⟩
  --> r : ℕ;  x✝ : r < w
  --> ⊢ (fun u x => ∃ r, P (min (u - min u (t - 1 - u)) 1) (min u (t - 1 - u)) r) (s + r) r
  by_cases 2 * (s + r) < t
  --> h✝ : 2 * (s + r) < t
  · use s + r - a; /-> ⊢ P (min (s + r - min (s + r) (t - 1 - (s + r))) 1) (min (s + r) (t - 1 - (s + r))) (s + r - a) -/ convert (inst% h (s + r - a)).1 using 1 <;> omega
  --> h✝ : ¬2 * (s + r) < t
  · use t - 1 - (s + r) - b; /-> ⊢ P (min (s + r - min (s + r) (t - 1 - (s + r))) 1) (min (s + r) (t - 1 - (s + r))) (t - 1 - (s + r) - b) -/ convert (inst% h (t - 1 - (s + r) - b)).2 using 1 <;> omega
theorem run_scan {n i} (hi : i < n) (F G : ℕ → ℕ → ℕ → ℕ) (w : ℕ → ℕ)
    (h : ∀ f < 2, ∀ i < n, ∀ u, F f i u = letI j := ixAt f n i; if u < w j then G f j u else F f (i + 1) (u - w j)) :
    Run2 (∑ k ∈ range n, w k) (w i) fun f u r => F f 0 u = G f i r := by
  have a (f hf i) (hi : i < n) (u) := Eq.trans (a := F f 0 (∑ k ∈ range i, w (ixAt f n k) + u)) (by
    --> hi✝ : i✝ < n;  f : ℕ;  hf : f < 2;  u : ℕ  ⊢ F f 0 (∑ k ∈ range i, w (ixAt f n k) + u) = F f i u
    induction i generalizing u with | zero => simp | succ i ih => rw [sum_range_succ, add_assoc, ih (by omega), inst% h f i]; simp) (h f hf i hi u)
  --> a : ∀ f < 2, ∀ i < n, ∀ (u : ℕ), F f 0 (∑ k ∈ range i, w (ixAt f n k) + u) = if u < w (ixAt f n i) then G f (ixAt f n i) u else F f (i + 1) (u - w (ixAt f n i))
  refine ⟨_, _, ?_, fun r e => ⟨((inst% a 0 i) r).trans (if_pos e), ((inst% a 1 (n - 1 - i)) r).trans ?_⟩⟩
  --> ⊢ ∑ k ∈ range i, w (ixAt 0 n k) + w i + ∑ k ∈ range (n - 1 - i), w (ixAt 1 n k) = ∑ k ∈ range n, w k
  · obtain ⟨m, rfl⟩ := Nat.exists_eq_add_of_le hi
    --> m : ℕ;  hi : i < i.succ + m
    --> h : ∀ f < 2, ∀ i_1 < i.succ + m, ∀ (u : ℕ), F f i_1 u = if u < w (ixAt f (i.succ + m) i_1) then G f (ixAt f (i.succ + m) i_1) u else F f (i_1 + 1) (u - w (ixAt f (i.succ + m) i_1))
    --> a : ∀ f < 2, ∀ i_1 < i.succ + m, ∀ (u : ℕ), F f 0 (∑ k ∈ range i_1, w (ixAt f (i.succ + m) k) + u) = if u < w (ixAt f (i.succ + m) i_1) then G f (ixAt f (i.succ + m) i_1) u else F f (i_1 + 1) (u - w (ixAt f (i.succ + m) i_1))
    --> ⊢ ∑ k ∈ range i, w (ixAt 0 (i.succ + m) k) + w i + ∑ k ∈ range (i.succ + m - 1 - i), w (ixAt 1 (i.succ + m) k) = ∑ k ∈ range (i.succ + m), w k
    rw [sum_range_add, sum_range_succ, ← sum_range_reflect _ m]; congr 1
    --> ⊢ ∑ k ∈ range (i.succ + m - 1 - i), w (ixAt 1 (i.succ + m) k) = ∑ j ∈ range m, w (i.succ + (m - 1 - j))
    exact sum_congr (by simp) fun k _ => congrArg w (by grind only [ixAt, mem_range])
  --> r : ℕ;  e : r < w i
  --> ⊢ (if r < w (ixAt 1 n (n - 1 - i)) then G 1 (ixAt 1 n (n - 1 - i)) r else F 1 (n - 1 - i + 1) (r - w (ixAt 1 n (n - 1 - i)))) = G 1 i r
  · rw [show ixAt 1 _ _ = i by simp [ixAt]; omega, if_pos e]

def off (m j) := LW (m + j / 9) / 128 ^ (j % 9) % 128
def LL (m j) := offset (m % 4096) j
def chainG (g : ℕ → ℕ) (n t : ℕ) : ℕ → ℕ → ℕ
  | 0, _ => t
  | k + 1, j => if n ≤ j then 0 else g j + chainG g n t k (j + 1)
theorem chain_sum (g n t k j) (h : n ≤ j + k → t = 0) : chainG g n t k j = ∑ i ∈ range (min (n - j) k), g (j + i) + t := by
  induction k generalizing j with | zero => simp [chainG] | succ k ih =>
  --> ih : ∀ (j : ℕ), (n ≤ j + k → t = 0) → chainG g n t k j = ∑ i ∈ range (min (n - j) k), g (j + i) + t
  --> h : n ≤ j + (k + 1) → t = 0
  --> ⊢ chainG g n t (k + 1) j = ∑ i ∈ range (min (n - j) (k + 1)), g (j + i) + t
  rw [chainG, inst% ih (j + 1)]; split; /-> h✝ : n ≤ j  ⊢ 0 = ∑ i ∈ range (min (n - j) (k + 1)), g (j + i) + t -/ simp [*, h (by omega)]
  --> h✝ : ¬n ≤ j  ⊢ g j + (∑ i ∈ range (min (n - (j + 1)) k), g (j + 1 + i) + t) = …
  rw [show min _ (k + 1) = min (n - (j + 1)) k + 1 by omega, sum_range_succ']; /-> ⊢ … = ∑ k ∈ range (min (n - (j + 1)) k), g (j + (k + 1)) + g (j + 0) + t -/ ring_nf
def seekG (w a K : ℕ → ℕ) : ℕ → ℕ → ℕ → ℕ
  | 0, _, u => K u
  | k + 1, j, u => if u < w (a j) then a j else seekG w a K k (j + 1) (u - w (a j))
def Clear (s : ℕ) := s / 1048576 % 2 = 0 ∧ s / 2199023255552 % 2 = 0

theorem safe_sum {f : ℕ → ℕ → ℕ} {F : ℕ → ℕ} (b : ∀ i v, f i v ≤ 1048576) (h0 : F 0 = 0) (e : roomy (F 9) = 1)
    (h : ∀ j < 9, F (j + 1) = letI s n := F j + ∑ i ∈ range n, pk (f (9 * j + i)); if ∀ n < 9, Clear (s (n + 1)) then s 9 else 2 ^ 62) (v) (_ : v < 3) :
    ∑ i ∈ range 81, f i v ≤ 522752 := by
  obtain ⟨S, eS⟩ : ∃ S : ℕ → ℕ, ∀ n, ∑ i ∈ range n, pk (f i) = S n := ⟨_, fun _ => rfl⟩
  have a (j) (hj : j ≤ 9) (k : F j < 2 ^ 62) : F j = S (9 * j) ∧ ∀ n < 9 * j, Clear (S (n + 1)) := by
    induction j with | zero => simp [h0, ← eS] | succ j ih =>
    --> ih : j ≤ 9 → F j < 2 ^ 62 → F j = S (9 * j) ∧ ∀ n < 9 * j, Clear (S (n + 1));  hj : j + 1 ≤ 9
    --> k : F (j + 1) < 2 ^ 62  ⊢ F (j + 1) = S (9 * (j + 1)) ∧ ∀ n < 9 * (j + 1), Clear (S (n + 1))
    simp only [h j hj] at k ⊢; split_ifs at k ⊢ with c; swap; /-> c : ¬∀ n < 9, Clear (F j + ∑ i ∈ range (n + 1), pk (f (9 * j + i)));  k : 2 ^ 62 < 2 ^ 62  ⊢ 2 ^ 62 = S (9 * (j + 1)) ∧ ∀ n < 9 * (j + 1), Clear (S (n + 1)) -/ omega
    --> c : ∀ n < 9, Clear (F j + ∑ i ∈ range (n + 1), pk (f (9 * j + i)))
    --> k : F j + ∑ i ∈ range 9, pk (f (9 * j + i)) < 2 ^ 62
    --> ⊢ F j + ∑ i ∈ range 9, pk (f (9 * j + i)) = S (9 * (j + 1)) ∧ ∀ n < 9 * (j + 1), Clear (S (n + 1))
    obtain ⟨p, q⟩ := ih (by omega) (by omega); rw [← eS] at p
    --> p : F j = ∑ i ∈ range (9 * j), pk (f i);  q : ∀ n < 9 * j, Clear (S (n + 1))
    simp only [p, ← sum_range_add (pk <| f ·)] at c ⊢; simp only [eS] at c
    --> c : ∀ n < 9, Clear (S (9 * j + (n + 1)))
    --> ⊢ ∑ i ∈ range (9 * j + 9), pk (f i) = S (9 * (j + 1)) ∧ ∀ n < 9 * (j + 1), Clear (S (n + 1))
    refine ⟨eS _, fun n _ => (lt_or_ge n _).elim (q n) fun _ => ?_⟩; convert inst% c (n - 9 * j) using 2; /-> n : ℕ;  x✝¹ : n < 9 * (j + 1);  x✝ : 9 * j ≤ n  ⊢ n + 1 = 9 * j + (n - 9 * j + 1) -/ omega
  simp only [roomy, light, lane, Nat.reduceEqDiff, ↓reduceIte, ite_eq_left_iff, imp_false, not_not] at e
  --> e : F 9 % 2097152 ≤ 522752 ∧ F 9 / 2097152 % 2097152 ≤ 522752 ∧ F 9 / 4398046511104 ≤ 522752
  obtain ⟨p, q⟩ := a 9 le_rfl (by omega)
  --> p : F 9 = S (9 * 9);  q : ∀ n < 9 * 9, Clear (S (n + 1))
  simp only [← eS, pk_sum] at p q; simp only [pk, Clear, Nat.reduceMul] at p q
  --> p : F 9 = 1 * ∑ i ∈ range 81, f i 0 + 2097152 * ∑ i ∈ range 81, f i 1 + 4398046511104 * ∑ i ∈ range 81, f i 2
  --> q : ∀ n < 81, (1 * ∑ i ∈ range (n + 1), f i 0 + 2097152 * ∑ i ∈ range (n + 1), f i 1 + 4398046511104 * ∑ i ∈ range (n + 1), f i 2) / 1048576 % 2 = 0 ∧ (1 * ∑ i ∈ range (n + 1), f i 0 + 2097152 * ∑ i ∈ range (n + 1), f i 1 + 4398046511104 * ∑ i ∈ range (n + 1), f i 2) / 2199023255552 % 2 = 0
  have c (n) (k : n ≤ 81) : ∑ i ∈ range n, f i 0 < 1048576 ∧ ∑ i ∈ range n, f i 1 < 1048576 := by
    clear p e; induction n with | zero => simp | succ n ih =>
    --> ih : n ≤ 81 → ∑ i ∈ range n, f i 0 < 1048576 ∧ ∑ i ∈ range n, f i 1 < 1048576;  k : n + 1 ≤ 81
    --> ⊢ ∑ i ∈ range (n + 1), f i 0 < 1048576 ∧ ∑ i ∈ range (n + 1), f i 1 < 1048576
    have q := q n k; have := b n 0; have := b n 1; simp only [sum_range_succ] at q ⊢; omega
  have := c _ le_rfl; /-> this : ∑ i ∈ range 81, f i 0 < 1048576 ∧ ∑ i ∈ range 81, f i 1 < 1048576 -/ interval_cases v <;> omega

section
variable [Ok] {m j : ℕ}
theorem ll_ok (m) : many m ≤ 81 ∧ ∀ j < many m, dLP (m % 4096) (LL m j) = j ∧ LL m j < 81 ∧ offset (m % 4096 + 4096) j = LL m (many m - 1 - j) := by
  simpa only [many, LL, Nat.mod_mod] using inst% Ok.ll (m % 4096)
theorem LL_lt (h : j < many m) : LL m j < 81 := ((ll_ok m).2 j h).2.1
theorem LL_ix {f} (hf : f < 2) (h : j < many m) : off ((m % 4096 + f * 4096) * 9) j = LL m (ixAt f (many m) j) := by
  rw [off, ← offset]; interval_cases f; simp [LL, ixAt]; /-> hf : 1 < 2  ⊢ offset (m % 4096 + 1 * 4096) j = LL m (ixAt 1 (many m) j) -/ simp [ixAt, ll_ok, h]
theorem sum_LL (m) (F : ℕ → ℕ) : ∑ j ∈ range (many m), F (LL m j) ≤ ∑ x ∈ range 81, F x := by
  rw [← sum_image]; /-> ⊢ ∑ x ∈ image (LL m) (range (many m)), F x ≤ ∑ x ∈ range 81, F x -/ exact sum_le_sum_of_subset (by simp +contextual [image_subset_iff, LL_lt])
  --> ⊢ Set.InjOn (LL m) ↑(range (many m))
  intro i a j b e; simp at a b; /-> i j : ℕ;  e : LL m i = LL m j;  a : i < many m;  b : j < many m  ⊢ i = j -/ simpa only [ll_ok, a, b] using congrArg (dLP (m % 4096)) e
def Inner6 (z y) := BIT (z % 8) (dg y 5) = 1 ∧ BIT (z / 8 % 8) (dg y 6) = 1 ∧ BIT (z / 64 % 8) (dg y 7) = 1 ∧ BIT (z / 512 % 8) (dg y 8) = 1 ∧
  BIT (z / 4096 % 8) (dg y 1) = 1 ∧ BIT (z / 32768 % 8) (dg y 2) = 1
theorem LL_at {y} (h : Inner6 m y) : ∃ j < many m, LL m j = y / 243 % 81 := by
  have := (inst% Ok.lp (m % 4096) (y / 243 % 81)).resolve_left (prod_ne_zero_iff.2 fun i k => ne_zero_of_eq_one (by
    --> i : ℕ;  k : i ∈ range 4  ⊢ BIT (m % 4096 / 8 ^ i % 8) (dg (y / 243 % 81) i) = 1
    obtain ⟨a, b, c, d, -⟩ := h; fin_cases k <;> [refine .trans ?_ a; refine .trans ?_ b; refine .trans ?_ c; refine .trans ?_ d]
    --> a : BIT (m % 8) (dg y 5) = 1;  b : BIT (m / 8 % 8) (dg y 6) = 1;  c : BIT (m / 64 % 8) (dg y 7) = 1
    --> d : BIT (m / 512 % 8) (dg y 8) = 1
    --> ⊢ BIT (m % 4096 / 8 ^ 0 % 8) (dg (y / 243 % 81) 0) = BIT (m % 8) (dg y 5)
    all_goals clear * -; opened dg_eq; exact congrArg₂ _ (by omega) (by omega)))
  --> this : dLP (m % 4096) (y / 243 % 81) < many (m % 4096) ∧ offset (m % 4096) (dLP (m % 4096) (y / 243 % 81)) = y / 243 % 81
  simp only [many, Nat.mod_mod] at this; /-> this : (dLP (m % 4096) (y / 243 % 81) < if 0 = 1 ∧ 0 % 3 = 1 ∧ 0 % 5 = 1 ∧ 0 % 7 = 1 then PAD … (68 numbers)  else dNL (m % 4096)) ∧ … -/ exact ⟨_, this⟩
end

end
end

section -- Up.Pack

/-! Packed tables of partial sums, and the choice of one row from them. -/
set_option maxHeartbeats 1000000
noncomputable section
open Finset hiding fold
open Classical Numerics Chance

macro "levels%" s:ident : term => do `([$((Array.range 12).map fun i => Lean.mkIdent (s.getId.appendAfter s!"{i}")),*].getD)
def ESl (l) := (levels% ES) l 0
def VVl (l) := (levels% VV) l 0
def rawl (l) := (levels% raw) l 0
def mass (l p z) := (levels% mass) l 0 (nodeAt l p z) z
def DVl (l : ℕ) := if l = 5 then 2048 else 1 + l % 2
def entl (l p y) := if dREP y = 96512 then 0 else cd (rawl l p y (dREP y / 32) (ACTP (32 * p + dREP y % 32))) (DVl l * ESl l p)
def entAt (l i v) := min (entl l ((i - 6) / 19683) (twist ((i - 6) / 19683) + weave ((i - 6) % 19683) + 19683 * v)) 1048576
def wordG (A : ℕ → ℕ) (b k i) := A (16 * (b % 4294967296) + 5 * k + i + 14)
def cwAt (l z k) := CW (24576 * l + 3 * (z % 8192) + k)
def cfAt (l z k v) := cwAt l z k / P2 (14 * v) % 16384
def feed {α : Type} (f : ℕ → ℕ → ℕ → ℕ → ℕ → ℕ → ℕ → ℕ → ℕ → α) (A l b z k) :=
  letI a := wordG A b (k % 4); letI c := cwAt l (z / 2147483648); f (a 0) (a 1) (a 2) (a 3) (a 4) (c 0) (c 1) (c 2) (cwAt l (z / 262144) k)
def cellG (A l b z k w v) := cfAt l (z / 262144) k (w / 3) * cfAt l (z / 2147483648) (w % 3) v * (10 * val9 (wordG A b k (w / 2)) w v)
theorem feed9_eq {α} (f a) : @feed9 α f a = f (a 0) (a 1) (a 2) (a 3) (a 4) (a 5) (a 6) (a 7) (a 8) := id rfl
def adr (b m j) := b % 4294967296 + LW m / 128 ^ j % 128

structure Level (l : ℕ) (C B A : ℕ → ℕ) (sl : ℕ → ℕ → ℕ → ℕ) (sf : ℕ → ℕ → ℕ) : Prop where
  c (i) : C i = pk (entAt l i)
  b (i) : B i = let z := if l = 11 then 4096 * (i / 135) + 4095 else NE (i / 135); let k := i / 9 % 15
    let b := 81 * (243 * (z / 4096) + 9 * (2 * k - k / 5) + i % 9) + 6; let s b := sl b (z % 4096 * 9) (many z)
    squeezeB (s b) (if k % 5 = 4 then 0 else s (b + 729))
  a (i) : letI z := if l = 11 then 64 * ((i - 14) / 16) + 63 else ND ((i - 14) / 16); letI k := (i + 2) % 16; letI b := 135 * (z / 64) + 9 * k
    ¬b = 9223372036854775808 → A i = if k = 15 ∨ z % 64 = 0 then 0 else feed9 blend (B <| b % 4294967296 + ·) z
  mid (e z x) : stepB l e z x = let a o := B (spot e x % 4294967296 + o); let y := feed9 middle a (z / 4096) (x % 32 % 9) (x / 32 % 4) (x / 128)
    fold (x % 128 + 128 * (y % 32)) z (y / 32) (val9 (a (y % 32)) (x % 32 % 9) (x / 32 % 4))
  mass (p z) : mass l p z = let g := feed total A l (nodeAt l p z) z; g 0 + g 1 + g 2
  top (b z j d) : stepA l b z j d = let g := feed total A l b z; let y := select3 (rnd j (g 0 + g 1 + g 2) d) (g 0) (g 1) (g 2)
    let x := feed select A l b z (y % 32) (y / 32); fine (wordG A b (y % 32) (x % 32 / 2)) l z (y % 32) x
  slab (b m n) : sl b m n = chainG (C <| adr b m ·) n (if n ≤ 9 then 0 else sl b (m + 1) (n - 9)) 9 0
  inner (b m v k u) : scan l b m v k u = seekG (fun a => lane (C a) v) (adr b m) (if k = 0 then 0 else scan l b (m + 1) v (k - 1) ·) 9 0 u
  safe (b j) : sf b j = let s n := sf b (j - 1) + ∑ i ∈ range n, C ((b + 9 * (j - 1)) % 4294967296 + i)
    if j = 0 then 0 else if ∀ n < 9, Clear (s (n + 1)) then s 9 else 2 ^ 62
  lim : ∀ b < 732888, roomy (sf (81 * b + 6) 9) = 1

open Lean Elab Tactic in
/-- Runs the script with `#` replaced by each level, and `§` by the next. -/
elab "each_level" n:num s:str : tactic => for i in [:n.getNat] do
  evalTactic (← ofExcept (Parser.runParserCategory (← getEnv) `tactic s!"· ({(s.getString.replace "#" (toString i)).replace "§" (toString (i + 1))})"))

theorem total_skip (a b c d e f g h x) : (if x = 0 then 0 else total a b c d e f g h x) = total a b c d e f g h x := by
  split; subst x; opened total; /-> h✝ : ¬x = 0  ⊢ total a b c d e f g h x = total a b c d e f g h x -/ rfl
theorem tables [Ok] (l) (h : l < 12) : ∃ C B A sl sf, Level l C B A sl sf := by
  interval_cases l
  --> h : 0 < 12  ⊢ ∃ C B A sl sf, Level 0 C B A sl sf
  each_level 12 "
    refine ⟨TC#, TB#, TA#, slab#, safe#, ?_, ?_, ?_, ?_, ?_, ?_, ?_, ?_, ?_, fun b h => by simp only [Ok.lim b h]⟩ <;> intros
    · opened TC# ent# pk entAt entl ESl rawl DVl
    · opened TB# many
    · have m (b z) (h : ¬b = 9223372036854775808) : mixed# b z = feed9 blend (TB# <| b % 4294967296 + ·) z := by opened mixed# feed9_eq h
      rw [← m _ _ ‹_›]; opened TA#
    · opened stepB second# feed9_eq
    · opened mass mass# third# total_skip feed wordG cwAt
    · opened stepA top# third# total_skip ninth# feed wordG cwAt
    · rw [slab#]; opened adr chainG
    · opened scan; rw [inner#]; opened adr seekG lane; with_reducible congr! 12
    · rw [safe#]; opened nine# Clear Nat.forall_lt_succ_right sum_range_succ sum_range_zero zero_add Nat.not_lt_zero false_implies implies_true true_and and_assoc add_assoc"

theorem VVl_eq (l p r) (h : l < 11) (hr : IDX r < 23178) : VVl (l + 1) p r = ESl l p * 8 * (cd (mass l p (key p (dROW (twist p / 59049) (IDX r)))) 68719476736 % 2097152) := by
  have a (v : ℕ → ℕ → ℕ) : letI i := 7726 * p + IDX r / 3; lane (pk fun j => v (i / 7726) (3 * (i % 7726) + j) % 2097152) (IDX r % 3) = v p (IDX r) % 2097152 := by
    rw [lane_pk (by omega) (by omega)]; /-> ⊢ v ((7726 * p + IDX r / 3) / 7726) (3 * ((7726 * p + IDX r / 3) % 7726) + IDX r % 3) % 2097152 = v p (IDX r) % 2097152 -/ exact congrArg₂ (v · · % 2097152) (by omega) (by omega)
  rw [mass, nodeAt, if_neg h.ne]; interval_cases l
  --> h : 0 < 11
  --> ⊢ VVl (0 + 1) p r = ESl 0 p * 8 * (cd ([mass0, mass1, mass2, mass3, mass4, mass5, mass6, mass7, mass8, mass9, mass10, mass11].getD 0 0 (node p …) (key p (dROW (twist p / 59049) (IDX r)))) 68719476736 % 2097152)
  each_level 11 "
    have b : VV§ p r = ES# p * 8 * lane (VT§ (7726 * p + IDX r / 3)) (IDX r % 3) := by opened VV§
    have c (i) : vt§ p i = letI z := key p (dROW (twist p / 59049) i); cd (mass# (node p z) z) 68719476736 := by opened vt§
    have e (i) : VT§ i = pk fun j => vt§ (i / 7726) (3 * (i % 7726) + j) % 2097152 := by opened VT§ pk
    rw [show VVl (# + 1) = VV§ from rfl, show ESl # = ES# from rfl, b, e, a, c]; opened if_false"

theorem feed_eq (A l b z) {k} (h : k < 3) : letI c := cellG A l b z k; letI g w := c w 0 + c w 1 + c w 2
    feed total A l b z k = ∑ w ∈ range 9, g w ∧ ∀ u, feed select A l b z k u = pickG g 9 u := by
  have e (c s a b d x y z : ℕ) : c * a * (10 * (s * x)) + c * b * (10 * (s * y)) + c * d * (10 * (s * z)) = c * (10 * (s * (a * x + (b * y + d * z)))) := by ring
  have f (c x : ℕ) : (if c = 0 then 0 else c * x) = c * x := by simp +contextual
  have g (c s x y z i j k m : ℕ) : letI t := s * (c / i % m * x + (c / j % m * y + c / k % m * z)); (if c = 0 then 0 else t) = t := by simp +contextual
  have t (a b c p q r s t u v w x : ℕ) : 10 * (a * (p + (q + r)) + (b * (s + (t + u)) + c * (v + (w + x)))) =
    a * (10 * p) + a * (10 * q) + a * (10 * r) + b * (10 * s) + b * (10 * t) + b * (10 * u) + c * (10 * v) + c * (10 * w) + c * (10 * x) := by ring
  have k : k % 4 = k := by omega
  --> ⊢ feed total A l b z k✝ = ∑ w ∈ range 9, (fun w => cellG A l b z k✝ w 0 + cellG A l b z k✝ w 1 + cellG A l b z k✝ w 2) w ∧ ∀ (u : ℕ), feed select A l b z k✝ u = pickG (fun w => cellG A l b z k✝ w 0 + cellG A l b z k✝ w 1 + cellG A l b z k✝ w 2) 9 u
  opened feed total select e f g t k sum_range_succ sum_range_zero zero_add pickG cellG cfAt val9 P2 Nat.div_div_eq_div_mul implies_true and_self

def Node (l p z : ℕ) := indexed p z = 1 ∧ (l = 11 → z % 262144 = 262143)
def blockSum (l b z v) := ∑ j ∈ range (many z), entAt l (81 * b + 6 + LL z j) v
theorem BIT_pos {m v} (h : BIT m v = 1) : 1 ≤ m := by cases m <;> simp_all [BIT]
theorem open9_eq (z) {o} (h : o < 9) : open9 z o = BIT (z % 8) (o % 3) * BIT (z / 8 % 8) (o / 3) := by
  interval_cases o <;> opened open9 BIT <;> exact congrArg₂ _ (by omega) (by omega)

namespace Level
variable [Ok] {l C B A sl sf} (L : Level l C B A sl sf) {b p z v : ℕ}
include L
theorem light (h : b < 732888) (z v) (hv : v < 3) : blockSum l b z v ≤ 522752 := by
  refine (sum_LL z _).trans (safe_sum (f := (entAt l <| 81 * b + 6 + ·)) (fun _ _ => min_le_right ..) ((L.safe ..).trans (if_pos rfl)) (L.lim b h) (fun j _ => ?_) v hv)
  --> j : ℕ;  x✝ : j < 9
  --> ⊢ sf (81 * b + 6) (j + 1) = if ∀ n < 9, Clear ((fun n => sf (81 * b + 6) j + ∑ i ∈ range n, pk (entAt l (81 * b + 6 + (9 * j + i)))) (n + 1)) then (fun n => sf (81 * b + 6) j + ∑ i ∈ range n, pk (entAt l (81 * b + 6 + (9 * j + i)))) 9 else 2 ^ 62
  rw [L.safe, Nat.add_sub_cancel, Nat.mod_eq_of_lt (by omega)]; /-> ⊢ (let s := fun n => sf (81 * b + 6) j + ∑ i ∈ range n, C (81 * b + 6 + 9 * j + i); if j + 1 = 0 then 0 else if ∀ n < 9, Clear (s (n + 1)) then s 9 else 2 ^ 62) = … -/ simp only [L.c, add_assoc, j.succ_ne_zero, if_false]
theorem slab_sum (b m n) : sl b m n = ∑ j ∈ range n, C (b % 4294967296 + off m j) := by
  induction n using Nat.strong_induction_on generalizing m with | _ n ih =>
  --> ih : ∀ m < n, ∀ (m_1 : ℕ), sl b m_1 m = ∑ j ∈ range m, C (b % 4294967296 + off m_1 j)
  rw [L.slab, chain_sum _ _ _ _ _ (by exact (if_pos ·)), show range n = range (min n 9 + (n - 9)) by congr; omega, sum_range_add]
  --> ⊢ (∑ i ∈ range (min (n - 0) 9), C (adr b m (0 + i)) + if n ≤ 9 then 0 else sl b (m + 1) (n - 9)) = ∑ x ∈ range (min n 9), C (b % 4294967296 + off m x) + ∑ x ∈ range (n - 9), C (b % 4294967296 + off m (min n 9 + x))
  refine congrArg₂ _ (sum_congr rfl fun j k => ?_) ?_
  --> j : ℕ;  k : j ∈ range (min n 9)  ⊢ C (adr b m (0 + j)) = C (b % 4294967296 + off m j)
  · rw [mem_range] at k; /-> k : j < min n 9 -/ simp [adr, off, show j / 9 = 0 ∧ j % 9 = j by omega]
  --> ⊢ (if n ≤ 9 then 0 else sl b (m + 1) (n - 9)) = ∑ x ∈ range (n - 9), C (b % 4294967296 + off m (min n 9 + x))
  split; simp [*]; rw [inst% ih (n - 9), min_eq_right (by omega)]; /-> h✝ : ¬n ≤ 9  ⊢ ∑ j ∈ range (n - 9), C (b % 4294967296 + off (m + 1) j) = ∑ x ∈ range (n - 9), C (b % 4294967296 + off m (9 + x)) -/ simp [off, add_assoc, add_comm 1]
theorem word (hp : p < 3016) (h : Node l p z) (n : 0 < many z ∧ 1 ≤ z / 4096 % 8 ∧ 1 ≤ z / 32768 % 8) {k w} (_ : k < 3) (_ : w < 9) (hv : v < 3) :
    letI a o := val9 (B ((135 * enodeAt l p z + 9 * (k * 5 + w / 2)) % 4294967296 + o)) w v
    ∑ o ∈ range 9, open9 (z / 4096) o * a o ≤ 10 * val9 (wordG A (nodeAt l p z) k (w / 2)) w v ∧ ∀ o < 9, blockSum l (243 * p + 9 * (9 * k + w) + o) z v ≤ a o := by
  obtain ⟨_, hb, e1, e2⟩ : letI e := enodeAt l p z; letI b := nodeAt l p z; e < 1048576 ∧ b < 4294967296 ∧
      (if l = 11 then 64 * b + 63 else ND b) = z / 4096 % 64 + 64 * e ∧ (if l = 11 then 4096 * e + 4095 else NE e) = z % 4096 + 4096 * p := by
    obtain ⟨e, _⟩ := h; simp only [indexed, zero_ne_one, false_and, if_false, ite_eq_left_iff, imp_false, not_not] at e
    --> right✝ : l = 11 → z % 262144 = 262143
    --> e : enode p z < 1048576 ∧ NE (enode p z) = 4096 * p + z % 4096 ∧ ND (node p z) = 64 * enode p z + z / 4096 % 64 ∧ node p z < 4294967296 ∨ many z = 0 ∨ z / 4096 % 8 = 0 ∨ z / 32768 % 8 = 0
    opened enodeAt nodeAt; /-> ⊢ (if l = 11 then p else enode p z) < 1048576 ∧ (if l = 11 then p else node p z) < 4294967296 ∧ ((if l = 11 then (64 * if l = 11 then p else node p z) + 63 else ND (if l = 11 then p else node p z)) = z / 4096 % 64 + 64 * if l = 11 then p else enode p z) ∧ (if l = 11 then (4096 * if l = 11 then p else enode p z) + 4095 else NE (if l = 11 then p else enode p z)) = z % 4096 + 4096 * p -/ split_ifs <;> and_intros <;> omega
  generalize enodeAt l p z = e, nodeAt l p z = b at *; refine ⟨?_, fun o _ => ?_⟩
  --> e b : ℕ;  left✝ : e < 1048576;  hb : b < 4294967296
  --> e1 : (if l = 11 then 64 * b + 63 else ND b) = z / 4096 % 64 + 64 * e
  --> e2 : (if l = 11 then 4096 * e + 4095 else NE e) = z % 4096 + 4096 * p
  --> ⊢ ∑ o ∈ range 9, open9 (z / 4096) o * (fun o => val9 (B ((135 * e + 9 * (k * 5 + w / 2)) % 4294967296 + o)) w v) o ≤ 10 * val9 (wordG A b k (w / 2)) w v
  · rw [wordG, Nat.mod_eq_of_lt hb]; generalize hi : _ + 14 = i; have a := L.a i
    --> i : ℕ;  hi : 16 * b + 5 * k + w / 2 + 14 = i  ⊢ … ≤ 10 * val9 (A i) w v
    simp only [show (i - 14) / 16 = b ∧ (i + 2) % 16 = k * 5 + w / 2 by clear e1 e2 n; omega, e1, digit _ (Nat.mod_lt _ (show 0 < 64 by simp))] at a; clear e1 e2 hi
    --> a : ¬135 * e + 9 * (k * 5 + w / 2) = 9223372036854775808 → A i = if k * 5 + w / 2 = 15 ∨ z / 4096 % 64 = 0 then 0 else feed9 blend (fun x => B ((135 * e + 9 * (k * 5 + w / 2)) % 4294967296 + x)) (z / 4096 % 64 + 64 * e)
    grw [a (by omega), if_neg (by omega), ← le_blend _ _ _ hv]; refine (sum_congr rfl fun o h => ?_).le
    --> o : ℕ;  h : o ∈ range 9
    --> ⊢ … = open9 (z / 4096 % 64 + 64 * e) o * val9 (B ((135 * e + 9 * (k * 5 + w / 2)) % 4294967296 + o)) w v
    simp only [open9_eq _ (mem_range.1 h)]; generalize z / 4096 = t; clear * -; /-> t : ℕ  ⊢ BIT (t % 8) (o % 3) * BIT (t / 8 % 8) (o / 3) * … = BIT ((t % 64 + 64 * e) % 8) (o % 3) * BIT ((t % 64 + 64 * e) / 8 % 8) (o / 3) * … -/ congr 3 <;> omega
  --> e b : ℕ;  left✝ : e < 1048576;  hb : b < 4294967296
  --> e1 : (if l = 11 then 64 * b + 63 else ND b) = z / 4096 % 64 + 64 * e
  --> e2 : (if l = 11 then 4096 * e + 4095 else NE e) = z % 4096 + 4096 * p;  o : ℕ;  x✝ : o < 9
  --> ⊢ … ≤ (fun o => val9 (B ((135 * e + 9 * (k * 5 + w / 2)) % 4294967296 + o)) w v) o
  dsimp only; rw [Nat.mod_eq_of_lt (by omega)]; generalize hi : 135 * e + _ + o = i
  --> i : ℕ;  hi : 135 * e + 9 * (k * 5 + w / 2) + o = i
  --> ⊢ blockSum l (243 * p + 9 * (9 * k + w) + o) z v ≤ val9 (B i) w v
  simp only [L.b, show i / 135 = e ∧ i / 9 = k * 5 + w / 2 + 15 * e ∧ i % 9 = o by clear e1 e2 n; omega, digit e (show k * 5 + w / 2 < 15 by omega),
    e2, digit _ (Nat.mod_lt _ (show 0 < 4096 by simp)), show many (z % 4096 + 4096 * p) = many z by simp [many]]; clear e1 e2 n hi
  --> ⊢ … ≤ val9 (squeezeB (sl (81 * (243 * p + 9 * (2 * (k * 5 + w / 2) - (k * 5 + w / 2) / 5) + o) + 6) (z % 4096 * 9) (many z)) (if (k * 5 + w / 2) % 5 = 4 then 0 else sl (81 * (243 * p + 9 * (2 * (k * 5 + w / 2) - (k * 5 + w / 2) / 5) + o) + 6 + 729) (z % 4096 * 9) (many z))) w v
  have s (c b) (e : c = 81 * b + 6 ∧ b < 999999) : sl c (z % 4096 * 9) (many z) = pk (blockSum l b z) := by
    rw [L.slab_sum, Nat.mod_eq_of_lt (by omega), e.1]; simp only [L.c, pk_sum]; /-> ⊢ (pk fun v => ∑ i ∈ range (many z), entAt l (81 * b + 6 + off (z % 4096 * 9) i) v) = pk (blockSum l b z) -/ rfl
  have (eq := ef) f (t) := if t ≠ 0 ∧ w / 2 = 4 then 0 else blockSum l (243 * p + 9 * (9 * k + w / 2 * 2 + min t 1) + o) z
  --> f : ℕ → ℕ → ℕ
  --> ef : f = fun t => if t ≠ 0 ∧ w / 2 = 4 then 0 else blockSum l (243 * p + 9 * (9 * k + w / 2 * 2 + min t 1) + o) z
  have li (t v) (h : v < 3) : f t v < 511 * 1 * 1023 := by simp only [ef]; split; simp; /-> h✝ : ¬(t ≠ 0 ∧ w / 2 = 4)  ⊢ blockSum l (243 * p + 9 * (9 * k + w / 2 * 2 + min t 1) + o) z v < 511 * 1 * 1023 -/ exact Nat.lt_succ_of_le (L.light (by omega) z v h)
  have a (w) : pk (f w) / 1 % 2097152 = f w 0 ∧ pk (f w) / 2097152 % 2097152 = f w 1 ∧ pk (f w) / 4398046511104 % 2097152 = f w 2 := by
    have := li w 0; have := li w 1; have := li w 2; unfold pk; /-> this✝¹ : 0 < 3 → f w 0 < 511 * 1 * 1023;  this✝ : 1 < 3 → f w 1 < 511 * 1 * 1023;  this : 2 < 3 → f w 2 < 511 * 1 * 1023  ⊢ (1 * f w 0 + 2097152 * f w 1 + 4398046511104 * f w 2) / 1 % 2097152 = f w 0 ∧ (1 * f w 0 + 2097152 * f w 1 + 4398046511104 * f w 2) / 2097152 % 2097152 = f w 1 ∧ (1 * f w 0 + 2097152 * f w 1 + 4398046511104 * f w 2) / 4398046511104 % 2097152 = f w 2 -/ omega
  convert (le_sq f (by omega) li w hv).trans_eq (one_mul _) using 2
  --> ⊢ blockSum l (243 * p + 9 * (9 * k + w) + o) z v = f (w % 2) v
  · simp only [ef]; rw [if_neg (by omega)]; congr 1; /-> ⊢ 243 * p + 9 * (9 * k + w) + o = 243 * p + 9 * (9 * k + w / 2 * 2 + min (w % 2) 1) + o -/ omega
  --> ⊢ squeezeB … … = sqG 1 f
  trans squeezeB (pk (f 0)) (pk (f 1)); swap; /-> ⊢ squeezeB (pk (f 0)) (pk (f 1)) = sqG 1 f -/ simp only [squeezeB, sqG, a]
  --> ⊢ … = squeezeB (pk (f 0)) (pk (f 1))
  simp only [ef, ne_eq, not_true, false_and, if_false, one_ne_zero, not_false_iff, true_and, show (k * 5 + w / 2) % 5 = w / 2 by omega]
  --> ⊢ squeezeB … (if w / 2 = 4 then 0 else …) = squeezeB (pk (blockSum l (243 * p + 9 * (9 * k + w / 2 * 2 + min 0 1) + o) z)) (pk (if w / 2 = 4 then 0 else blockSum l (243 * p + 9 * (9 * k + w / 2 * 2 + min 1 1) + o) z))
  refine congrArg₂ _ (s _ _ (by omega)) ?_; split; simp [pk]; /-> h✝ : ¬w / 2 = 4  ⊢ … = pk (blockSum l … z) -/ exact s _ _ (by omega)

theorem run (b z) (hb : b < 732888) (hv : v < 3) {i} (hi : i < many z) : letI a := 81 * b + 6 + LL z i
    Run2 (blockSum l b z v) (entAt l a v) fun f u _ => scan l (81 * b + 6) ((z % 4096 + f * 4096) * 9) v 8 u = a := by
  have la (i) : lane (C i) v = entAt l i v := by rw [L.c, lane_pk (by simp [entAt]) hv]
  have := (ll_ok z).1
  --> this : many z ≤ 81
  obtain ⟨F, e, k⟩ : ∃ F : ℕ → ℕ → ℕ → ℕ, (∀ m u, scan l (81 * b + 6) m v 8 u = F m 0 u) ∧ ∀ m, ∀ i < 81, ∀ u, F m i u =
      letI a := (81 * b + 6) % 4294967296 + off m i; if u < lane (C a) v then a else F m (i + 1) (u - lane (C a) v) := by
    generalize 81 * b + 6 = b
    --> hb : b✝ < 732888
    --> ⊢ ∃ F, (∀ (m u : ℕ), scan l b m v 8 u = F m 0 u) ∧ ∀ (m i : ℕ), i < 81 → ∀ (u : ℕ), F m i u = if u < lane (C (b % 4294967296 + off m i)) v then b % 4294967296 + off m i else F m (i + 1) (u - lane (C (b % 4294967296 + off m i)) v)
    refine ⟨fun m i u => if i = 81 then 0 else seekG (fun a => lane (C a) v) (adr b (m + i / 9))
      (if 8 - i / 9 = 0 then 0 else scan l b (m + i / 9 + 1) v (8 - i / 9 - 1) ·) (8 - i % 9 + 1) (i % 9) u, fun _ _ => L.inner .., fun m i h u => ?_⟩
    --> hi : i✝ < many z;  m : ℕ;  h : i < 81;  u : ℕ  ⊢ (long)
    dsimp only; rw [if_neg h.ne, seekG]; refine if_congr .rfl rfl ?_
    by_cases e : i % 9 = 8
    --> e : i % 9 = 8  ⊢ (long)
    · rw [e, seekG, L.inner, show (i + 1) / 9 = i / 9 + 1 by omega, show (i + 1) % 9 = 0 by omega, off, e]; exact if_congr (by omega) rfl rfl
    --> e : ¬i % 9 = 8  ⊢ (long)
    · rw [if_neg (by omega), show (i + 1) / 9 = i / 9 by omega]; /-> ⊢ seekG (fun a => lane (C a) v) (adr b (m + i / 9)) (fun x => if 8 - i / 9 = 0 then 0 else scan l b (m + i / 9 + 1) v (8 - i / 9 - 1) x) (8 - i % 9) (i % 9 + 1) (u - lane (C (adr b (m + i / 9) (i % 9))) v) = seekG (fun a => lane (C a) v) (adr b (m + i / 9)) (fun x => if 8 - i / 9 = 0 then 0 else scan l b (m + i / 9 + 1) v (8 - i / 9 - 1) x) (8 - (i + 1) % 9 + 1) ((i + 1) % 9) … -/ congr 1 <;> omega
  simp only [e]; refine run_scan hi (fun f => F ((z % 4096 + f * 4096) * 9)) (fun _ j _ => 81 * b + 6 + LL z j) _ fun f hf i hi u => ?_
  --> hi✝ : i✝ < many z;  f : ℕ;  hf : f < 2;  u : ℕ
  --> ⊢ F ((z % 4096 + f * 4096) * 9) i u = if u < entAt l (81 * b + 6 + LL z (ixAt f (many z) i)) v then 81 * b + 6 + LL z (ixAt f (many z) i) else F ((z % 4096 + f * 4096) * 9) (i + 1) (u - entAt l (81 * b + 6 + LL z (ixAt f (many z) i)) v)
  rw [k _ _ (by omega), LL_ix hf hi, la, @Nat.mod_eq_of_lt (_ + 6) _ (by omega)]
end Level

theorem Run.lt {n w P} (h : Run n w P) : Run n w fun u r => P u r ∧ u < n := h.imp (by grind)
theorem Run.widen {n m w P} (h : Run n w P) (_ : n ≤ m) : Run m w P := h.imp (by grind)
def Fine (r) := r < 177147 ∧ dREP r / 32 < 3016
def cfz (l z y) := coef l (z / 262144 % 8192) (END y 0) * coef l (z / 2147483648 % 8192) (END y 1)
theorem mass_lt [Ok] {l} (hl : l < 12) (p z) : mass l p z ≤ 810 * 2 ^ 47 := by
  obtain ⟨C, B, A, _, _, L⟩ := tables l hl
  --> C B A : ℕ → ℕ;  w✝¹ : ℕ → ℕ → ℕ → ℕ;  w✝ : ℕ → ℕ → ℕ;  L : Level l C B A w✝¹ w✝
  have a (b k w v) : cellG A l b z k w v ≤ 16384 * 16384 * (10 * (1024 * 512)) := by grw [cellG, val9_le]; unfold cfAt; /-> ⊢ cwAt l (z / 262144) k / P2 (14 * (w / 3)) % 16384 * (cwAt l (z / 2147483648) (w % 3) / P2 (14 * v) % 16384) * (10 * (1024 * 512)) ≤ 16384 * 16384 * (10 * (1024 * 512)) -/ gcongr <;> omega
  simp only [L.mass, feed_eq, Nat.reduceLT]; repeat grw [a]
  --> ⊢ ∑ x ∈ range 9, (16384 * 16384 * (10 * (1024 * 512)) + 16384 * 16384 * (10 * (1024 * 512)) + 16384 * 16384 * (10 * (1024 * 512))) + ∑ x ∈ range 9, (16384 * 16384 * (10 * (1024 * 512)) + 16384 * 16384 * (10 * (1024 * 512)) + 16384 * 16384 * (10 * (1024 * 512))) + ∑ x ∈ range 9, (16384 * 16384 * (10 * (1024 * 512)) + 16384 * 16384 * (10 * (1024 * 512)) + 16384 * 16384 * (10 * (1024 * 512))) ≤ 810 * 2 ^ 47
  simp

theorem pick_row [Ok] {l p z y} (hl : l < 12) (hp : p < 3016) (h : Node l p z) (f : Fine y) (t : y / 59049 = dRP p / 59049)
    (m : Inner6 z y) : Run (mass l p z) (cfz l z y * entl l p y) fun u _ =>
    ∀ j d c, c / 8388608 = p → rnd j (mass l p z) d = u → stepC l c z (stepB l (enodeAt l p z) z (stepA l (nodeAt l p z) z j d)) = 262144 * (c / 262144) + y := by
  obtain ⟨C, B, A, _, _, L⟩ := tables l hl
  --> C B A : ℕ → ℕ;  w✝¹ : ℕ → ℕ → ℕ → ℕ;  w✝ : ℕ → ℕ → ℕ;  L : Level l C B A w✝¹ w✝
  obtain ⟨i, hi, a⟩ := LL_at m
  --> i : ℕ;  hi : i < many z;  a : LL z i = y / 243 % 81
  obtain ⟨o, ho, eo, op⟩ : ∃ o < 9, y / 3 % 9 = o ∧ open9 (z / 4096) o = 1 := ⟨_, by omega, rfl, by
    --> ⊢ open9 (z / 4096) (y / 3 % 9) = 1
    rw [open9_eq _ (by omega), mul_eq_one]; /-> ⊢ BIT (z / 4096 % 8) (y / 3 % 9 % 3) = 1 ∧ BIT (z / 4096 / 8 % 8) (y / 3 % 9 / 3) = 1 -/ convert m.2.2.2.2 using 3 <;> clear * - <;> (try rw [dg_eq]) <;> omega⟩
  have hk := dg.lt y 0; have hv := dg.lt y 9
  --> hk : dg y 0 < 3;  hv : dg y 9 < 3
  obtain ⟨w, hw, e1, e2⟩ : ∃ w < 9, 3 * dg y 4 + dg y 3 = w ∧ w / 3 = dg y 4 ∧ w % 3 = dg y 3 := ⟨_, by om, rfl, by om⟩
  have c : cfz l z y = cfAt l (z / 262144) (dg y 0) (w / 3) * cfAt l (z / 2147483648) (w % 3) (dg y 9) := by simp [cfz, cfAt, cwAt, e2, Ok.cw, hl, Nat.mod_lt, END]
  generalize ea : 81 * (243 * p + 9 * (9 * dg y 0 + w) + o) + 6 + LL z i = x
  --> x : ℕ;  ea : 81 * (243 * p + 9 * (9 * dg y 0 + w) + o) + 6 + LL z i = x
  have e : (x - 6) / 19683 = p ∧ twist p + weave ((x - 6) % 19683) + 19683 * dg y 9 = y := by
    have b := LL_lt hi
    --> b : LL z i < 81
    simp (disch := omega) only [show x - 6 = LL z i + 81 * (9 * w + o + 81 * dg y 0) + 19683 * p by omega, weave, ← Nat.div_div_eq_div_mul _ 81 81, digit, true_and]
    --> ⊢ twist p + (dg y 0 + (9 * w + o) * 3 + LL z i * 243) + 19683 * dg y 9 = y
    rw [(Ok.rp p hp).2.1, ← t, a, ← eo, ← e1]; clear * -; opened dg_eq; /-> ⊢ y / 59049 * 59049 + (y / 1 % 3 + (9 * (3 * (y / 81 % 3) + y / 27 % 3) + y / 3 % 9) * 3 + y / 243 % 81 * 243) + 19683 * (y / 19683 % 3) = y -/ omega
  have n := L.word hp h ⟨by omega, m.2.2.2.2.imp BIT_pos BIT_pos⟩ hk hw hv
  --> n : ∑ o ∈ range 9, open9 (z / 4096) o * (fun o => val9 (B ((135 * enodeAt l p z + 9 * (dg y 0 * 5 + w / 2)) % 4294967296 + o)) w (dg y 9)) o ≤ 10 * val9 (wordG A (nodeAt l p z) (dg y 0) (w / 2)) w (dg y 9) ∧ ∀ o < 9, blockSum l (243 * p + 9 * (9 * dg y 0 + w) + o) z (dg y 9) ≤ (fun o => val9 (B ((135 * enodeAt l p z + 9 * (dg y 0 * 5 + w / 2)) % 4294967296 + o)) w (dg y 9)) o
  rw [c]; clear * - L hp hi hk hv hw ho op e ea n
  --> ⊢ Run (mass l p z) (cfAt l (z / 262144) (dg y 0) (w / 3) * cfAt l (z / 2147483648) (w % 3) (dg y 9) * entl l p y) …
  generalize dg y 0 = k, dg y 9 = v at *
  --> k v : ℕ;  hk : k < 3;  hv : v < 3;  ea : 81 * (243 * p + 9 * (9 * k + w) + o) + 6 + LL z i = x
  --> e : (x - 6) / 19683 = p ∧ twist p + weave ((x - 6) % 19683) + 19683 * v = y
  --> n : ∑ o ∈ range 9, open9 (z / 4096) o * (fun o => val9 (B ((135 * enodeAt l p z + 9 * (k * 5 + w / 2)) % 4294967296 + o)) w v) o ≤ 10 * val9 (wordG A (nodeAt l p z) k (w / 2)) w v ∧ ∀ o < 9, blockSum l (243 * p + 9 * (9 * k + w) + o) z v ≤ (fun o => val9 (B ((135 * enodeAt l p z + 9 * (k * 5 + w / 2)) % 4294967296 + o)) w v) o
  --> ⊢ Run (mass l p z) (cfAt l (z / 262144) k (w / 3) * cfAt l (z / 2147483648) (w % 3) v * entl l p y) …
  have hb : 243 * p + 9 * (9 * k + w) + o < 732888 := by omega
  have r := ((L.run _ z hb hv hi).fold (n.2 o ho)).lt
  have li := L.light hb z v hv
  --> li : blockSum l (243 * p + 9 * (9 * k + w) + o) z v ≤ 522752
  rw [blockSum, ← add_sum_erase _ _ (mem_range.2 hi)] at li
  --> li : entAt l (81 * (243 * p + 9 * (9 * k + w) + o) + 6 + LL z i) v + ∑ x ∈ (range (many z)).erase i, entAt l (81 * (243 * p + 9 * (9 * k + w) + o) + 6 + LL z x) v ≤ 522752
  rw [ea, entAt, e.1, e.2] at r li; rw [min_eq_left (by omega)] at r
  --> li : min (entl l p y) 1048576 + … ≤ 522752
  have q := (run_pick _ ho).widen n.1; rw [op, one_mul] at q; replace r := (q.trans r).scale
  --> q : Run (10 * val9 (wordG A (nodeAt l p z) k (w / 2)) w v) ((fun o => val9 (B ((135 * enodeAt l p z + 9 * (k * 5 + w / 2)) % 4294967296 + o)) w v) o) fun x1 x2 => pickG (fun k_1 => open9 (z / 4096) k_1 * (fun o => val9 (B ((135 * enodeAt l p z + 9 * (k * 5 + w / 2)) % 4294967296 + o)) w v) k_1) 9 x1 = o + 32 * x2
  have s := run_pick (fun w => letI c := cellG A l (nodeAt l p z) z k w; c 0 + c 1 + c 2) hw
  --> s : Run (∑ k_1 ∈ range 9, (cellG A l (nodeAt l p z) z k k_1 0 + cellG A l (nodeAt l p z) z k k_1 1 + cellG A l (nodeAt l p z) z k k_1 2)) (cellG A l (nodeAt l p z) z k w 0 + cellG A l (nodeAt l p z) z k w 1 + cellG A l (nodeAt l p z) z k w 2) fun x1 x2 => pickG (fun w => cellG A l (nodeAt l p z) z k w 0 + cellG A l (nodeAt l p z) z k w 1 + cellG A l (nodeAt l p z) z k w 2) 9 x1 = w + 32 * x2
  simp only [← (feed_eq A l _ z hk).1, ← (feed_eq A l _ z hk).2] at s
  --> s : Run (feed total A l (nodeAt l p z) z k) … fun x1 x2 => feed select A l (nodeAt l p z) z k x1 = w + 32 * x2
  rw [L.mass]; refine ((run3 _ hk).trans (s.trans ((run3 _ hv).trans (r _)))).mono fun u _ ⟨_, a1, q, a2, x, a3, t, a5, ⟨_, a4⟩, lt⟩ j d c hc hu => ?_
  --> L : Level l C B A w✝³ w✝²;  ea : 81 * (243 * p + 9 * (9 * k + w) + o) + 6 + LL z i = x✝²
  --> e : (x✝² - 6) / 19683 = p ∧ twist p + weave ((x✝² - 6) % 19683) + 19683 * v = y;  u j : ℕ;  d : Draw
  --> c : ℕ;  hc : c / 8388608 = p
  --> hu : rnd j (let g := feed total A l (nodeAt l p z) z; g 0 + g 1 + g 2) d = u
  --> a1 : select3 u (feed total A l (nodeAt l p z) z 0) (feed total A l (nodeAt l p z) z 1) (feed total A l (nodeAt l p z) z 2) % 32 = k ∧ select3 u (feed total A l (nodeAt l p z) z 0) (feed total A l (nodeAt l p z) z 1) (feed total A l (nodeAt l p z) z 2) / 32 = w✝¹
  --> q : ℕ;  a2 : feed select A l (nodeAt l p z) z k w✝¹ = w + 32 * q
  --> a3 : select3 q (cellG A l (nodeAt l p z) z k w 0) (cellG A l (nodeAt l p z) z k w 1) (cellG A l (nodeAt l p z) z k w 2) % 32 = v ∧ select3 q (cellG A l (nodeAt l p z) z k w 0) (cellG A l (nodeAt l p z) z k w 1) (cellG A l (nodeAt l p z) z k w 2) / 32 = x
  --> t : ℕ
  --> a5 : pickG (fun k_1 => open9 (z / 4096) k_1 * (fun o => val9 (B ((135 * enodeAt l p z + 9 * (k * 5 + w / 2)) % 4294967296 + o)) w v) k_1) 9 (x / max (cfAt l (z / 262144) k (w / 3) * cfAt l (z / 2147483648) (w % 3) v) 1) = o + 32 * t
  --> a4 : scan l (81 * (243 * p + 9 * (9 * k + w) + o) + 6) ((z % 4096 + min (t - min t ((fun o => val9 (B ((135 * enodeAt l p z + 9 * (k * 5 + w / 2)) % 4294967296 + o)) w v) o - 1 - t)) 1 * 4096) * 9) v 8 (min t ((fun o => val9 (B ((135 * enodeAt l p z + 9 * (k * 5 + w / 2)) % 4294967296 + o)) w v) o - 1 - t)) = x✝²
  --> lt : t < (fun o => val9 (B ((135 * enodeAt l p z + 9 * (k * 5 + w / 2)) % 4294967296 + o)) w v) o
  have fi (a x) : fine a l z k x = let c v := cfAt l (z / 262144) k (x % 32 / 3) * cfAt l (z / 2147483648) (x % 32 % 3) v; let g v := c v * (10 * val9 a (x % 32) v)
      let y := select3 (x / 32) (g 0) (g 1) (g 2); 9 * k + x % 32 + 32 * (y % 32) + 128 * (y / 32 / max (c (y % 32)) 1) := by
    opened fine cfAt cwAt val9 P2 Nat.div_div_eq_div_mul Nat.pow_add
  have mi (a z u) : feed9 middle a z w v u = pickG (fun o => open9 z o * val9 (a o) w v) 9 u := by opened feed9 middle pickG open9 val9
  have f1 (u) : letI x := 9 * k + w + 32 * v + 128 * u; x % 32 = 9 * k + w ∧ x / 32 = v + 4 * u ∧ x / 128 = u ∧ x % 128 = 9 * k + w + 32 * v ∧
    (9 * k + w) / 9 = k ∧ (9 * k + w) % 9 = w ∧ (v + 4 * u) % 4 = v := by clear * - hk hw hv; exact ⟨by omega, by omega, (digit u (by omega)).1, (digit u (by omega)).2, by omega, by omega, by omega⟩
  have fo (u t) (h : u < t) (b : t ≤ 1024 * 512) : letI x := fold (9 * k + w + 32 * v + 128 * o) z u t; x % 32 = 9 * k + w ∧ x / 32 % 4 = v ∧ x / 128 % 16 = o ∧
      x / 2048 % 2 = min (u - min u (t - 1 - u)) 1 ∧ x / 4096 % 1048576 = min u (t - 1 - u) := by
    simp only [fold]; clear * - hk hw hv ho h b; have := min_le_right (u - min u (t - 1 - u)) 1; have := min_le_left u (t - 1 - u)
    --> this✝ : min (u - min u (t - 1 - u)) 1 ≤ 1;  this : min u (t - 1 - u) ≤ u  ⊢ (long)
    generalize min u _ = s at *; generalize min (_ - _) 1 = a, min (_ / _) 1 = b at *
    --> s : ℕ;  this✝ : s ≤ u;  a b : ℕ;  this : a ≤ 1  ⊢ (long)
    rw [show _ / 32 = v + 4 * (o + 16 * (a + 2 * (s + 1048576 * b))) by omega, show _ / 128 = o + 16 * (a + 2 * (s + 1048576 * b)) by omega,
      show _ / 2048 = a + 2 * (s + 1048576 * b) by omega, show _ / 4096 = s + 1048576 * b by omega]; /-> ⊢ (9 * k + w + 32 * v + 128 * o + 2048 * a + 4096 * s + 4294967296 * b) % 32 = 9 * k + w ∧ (v + 4 * (o + 16 * (a + 2 * (s + 1048576 * b)))) % 4 = v ∧ (o + 16 * (a + 2 * (s + 1048576 * b))) % 16 = o ∧ (a + 2 * (s + 1048576 * b)) % 2 = a ∧ (s + 1048576 * b) % 1048576 = s -/ exact ⟨by omega, by simp (disch := omega) only [digit, and_self]⟩
  replace fo := fo _ _ lt (val9_le ..)
  dsimp only [cellG] at hu a3 a4 a5 fo
  --> hu : rnd j (feed total A l (nodeAt l p z) z 0 + feed total A l (nodeAt l p z) z 1 + feed total A l (nodeAt l p z) z 2) d = u
  --> a5 : pickG (fun k_1 => open9 (z / 4096) k_1 * val9 (B (… + k_1)) w v) 9 … = o + 32 * t
  --> a4 : scan l … ((z % 4096 + min (t - min t (… - 1 - t)) 1 * 4096) * 9) v 8 (min t (… - 1 - t)) = x✝²
  simp only [L.top, hu, a1, a2, fi, digit q (show w < 32 by omega), a3]
  --> ⊢ stepC l c z (stepB l (enodeAt l p z) z (9 * k + w + 32 * v + 128 * (x / max (cfAt l (z / 262144) k (w / 3) * cfAt l (z / 2147483648) (w % 3) v) 1))) = 262144 * (c / 262144) + y
  simp only [L.mid, spot, f1, f1 0, mi, a5, digit t (show o < 32 by omega), stepC, corner, order, fo, hc, a4, e, mul_comm 262144]

end
end

section -- Up.Frame

/-! The chain of rows.  Each row is chosen in a frame in which the previous one is canonical. -/
set_option maxHeartbeats 600000
set_option exponentiation.threshold 1000
noncomputable section
open Finset Classical Numerics Chance
attribute [local irreducible] UNIT
attribute [-simp] CharP.cast_eq_zero

theorem Numerics.RA.lt (r) : RA r < 2187 := by unfold RA; /-> ⊢ 1 * dg r 4 + 3 * dg r 0 + 9 * dg r 5 + 27 * dg r 1 + 81 * dg r 7 + 243 * dg r 3 + 729 * dg r 9 < 2187 -/ om
theorem Numerics.RC.lt (r) : RC r < 2187 := by unfold RC; /-> ⊢ 1 * dg r 4 + 3 * dg r 0 + 9 * dg r 6 + 27 * dg r 2 + 81 * dg r 8 + 243 * pm (r / 59049) (dg r 3) + 729 * pm (r / 59049) (dg r 9) < 2187 -/ om
theorem Numerics.END.lt (r s) : END r s < 9 := by unfold END; /-> ⊢ 3 * dg r (3 * s) + dg r (4 + 5 * s) < 9 -/ om
structure Trip (o r y : ℕ) : Prop where
  bd : o < 177147 ∧ r < 177147 ∧ y < 177147
  tw : o / 59049 = r / 59049 ∧ y / 59049 = r / 59049
  a : Tri 7 (dg (RA o)) (dg (RA r)) (dg (RA y))
  c : Tri 7 (dg (RC o)) (dg (RC r)) (dg (RC y))
structure Framed (s r y : ℕ) : Prop where
  g : s / 262144 % 32 < 24
  p : s / 8388608 < 3016
  bd : r < 177147
  can : act (s / 262144 % 32) r = dRP (s / 8388608)
  oth : act (s / 262144 % 32) y = s % 262144
def put (s y : ℕ) := 262144 * (s / 262144) + act (s / 262144 % 32) y
def VVs (l s : ℕ) := VVl l (s / 8388608) (s % 262144)
def sd (i o i2 o2 : ℕ) : ℝ := ∑ a : Flg, hw i o a.1 * (hw i2 o2 a.1 : ℝ)
def L1 (r x) := sd (RA r) (RA x) (RC r) (RC x) * sd (RV (RA r)) (RV (RA x)) (RV (RC r)) (RV (RC x)) / 2 ^ 166
def lk (k r y : ℕ) := if k % 12 = 11 then L1 r y else 1
def wl (l o r y) := ∏ s ∈ range 2, lw l (END o s) (END r s) (END y s)
def wn (l : ℕ) (w : ℝ) := if l = 11 then 1 else if l = 10 then w ^ 2 / 2 ^ 24 else w
def wg (R : ℕ → ℕ) (k : ℕ) : ℝ := wgt k (R (T0 k)) (R (T1 k)) (R k)
theorem wg_pos (R : ℕ → ℕ) (k : ℕ) : 0 < wg R k := by unfold wg wgt cw; /-> ⊢ 0 < ↑(∏ s ∈ range 2, (dMU (k % 12) (END (R (T0 k)) s) (END (R (T1 k)) s) (END (R k) s) ^ 2 / 68719476736 + 1)) -/ positivity
theorem wg.nonneg (R : ℕ → ℕ) (k : ℕ) : 0 ≤ wg R k := (wg_pos R k).le
theorem wn.nonneg (l) {w} (_ : 0 ≤ w) : 0 ≤ wn l w := by unfold wn; /-> ⊢ 0 ≤ if l = 11 then 1 else if l = 10 then w ^ 2 / 2 ^ 24 else w -/ pos
def attempt (d) := seam (chain.Z d 23) (chain.Z d 12)
theorem tilt_eq (s) : (VVs 0 s : ℝ) = tilt s := rfl
theorem tilt_pos (s) : 0 < tilt s := by rw [tilt, Nat.cast_pos]; simp only [VV0]; omega
theorem sd.nonneg (i o j p) : 0 ≤ sd i o j p := by unfold sd; /-> ⊢ 0 ≤ ∑ a, ↑(hw i o a.val) * ↑(hw j p a.val) -/ pos
theorem lk.nonneg (k r y) : 0 ≤ lk k r y := by unfold lk L1; /-> ⊢ 0 ≤ if k % 12 = 11 then sd (RA r) (RA y) (RC r) (RC y) * sd (RV (RA r)) (RV (RA y)) (RV (RC r)) (RV (RC y)) / 2 ^ 166 else 1 -/ pos

theorem Run.pos {n w P} (h : Run n w P) : Run n w (P · · ∧ 0 < n) := h.imp (by grind)
theorem gram_eq (c e) : gram c e = ∑ a ∈ range 1538, FA c a * FA e a := by
  have a (c e) : gr c e = ∑ a ∈ range 1538, FA c a * FA e a := by
    rw [sum_range_succ, sum_range_succ, show ∑ a ∈ range 1536, _ = _ from sum_blocks _ 4 384, gr, sum_congr rfl fun k h => ?_]
    --> k : ℕ;  h : k ∈ range 384  ⊢ gr6 c e (4 * k) = ∑ j ∈ range 4, FA c (4 * k + j) * FA e (4 * k + j)
    simp [gr6, sum_range_succ, add_assoc, show 4 * k % 65536 = 4 * k by grind]
  have b : gr e c = gr c e := by simp only [a, mul_comm]
  rw [← a, gram, GR]; split_ifs <;> try omega
  --> h✝¹ : ¬c / 729 ≠ e / 729;  h✝ : min c e % 729 ≤ max c e % 729
  --> ⊢ gr (max c e) (729 * (max c e / 729) + min c e % 729) = gr c e
  rw [show _ + _ = min c e by omega]; /-> ⊢ gr (max c e) (min c e) = gr c e -/ rcases le_total c e with h | h <;> simp [h, b]
theorem sd_eq (i o j p) : sd i o j p = G1 i o * G1 j p * gram (CL (i / 3) (o / 3)) (CL (j / 3) (p / 3)) := by
  simp only [sd, hw, gram_eq, sum_Lt]; push_cast; rw [mul_sum]; congr! 1; /-> x✝ : Flg;  a✝ : x✝ ∈ univ  ⊢ ↑(G1 i o) * ↑(FA (CL (i / 3) (o / 3)) x✝.val) * (↑(G1 j p) * ↑(FA (CL (j / 3) (p / 3)) x✝.val)) = ↑(G1 i o) * ↑(G1 j p) * (↑(FA (CL (i / 3) (o / 3)) x✝.val) * ↑(FA (CL (j / 3) (p / 3)) x✝.val)) -/ ring
theorem L1_le (r y) : L1 r y ≤ link1 r y := by
  simp only [L1, link1, side, sd_eq]; repeat (grw [← div_le_cd]; push_cast)
  linarith

section
variable [Ok] {o r y g s : ℕ}

theorem act_tw (hg : g < 24) (hr : r < 177147) (h : y / 59049 = r / 59049) : act g y / 59049 = act g r / 59049 := by
  rw [(inst% Ok.act g y).2.2.2.1, (inst% Ok.act g r).2.2.2.1, h]
theorem lk_act (k) (hg : g < 24) (hr : r < 177147) (h : y / 59049 = r / 59049) : lk k (act g r) (act g y) = lk k r y := by
  have hy : y < 177147 := by omega
  obtain ⟨a, b, -⟩ := inst% Ok.m4 g (r / 59049) 0
  --> a : dG2 g (r / 59049) 0 < 6;  b : dG2 g (r / 59049) 1 / 3 = dG2 g (r / 59049) 0 / 3
  refine if_congr .rfl ?_ rfl
  --> ⊢ L1 (act g r) (act g y) = L1 r y
  simp only [L1, Ok.half, hg, hr, hy, h]
  generalize dG2 g _ 0 = s, dG2 g _ 1 = t at *
  --> s t : ℕ;  a : s < 6;  b : t / 3 = s / 3  ⊢ (long)
  have k {i o j p} (h1 : i < 2187) (h2 : o < 2187) (h3 : j < 2187) (h4 : p < 2187) : sd (PR s i) (PR s o) (PR t j) (PR t p) = sd i o j p := by
    rw [sd, ← sum_act ⟨s, a⟩]; refine sum_congr rfl fun x _ => ?_
    --> x : Flg;  x✝ : x ∈ univ
    --> ⊢ ↑(hw (PR s i) (PR s o) ({ val := s, lt := a } • x).val) * ↑(hw (PR t j) (PR t p) ({ val := s, lt := a } • x).val) = ↑(hw i o x.val) * ↑(hw j p x.val)
    rw [smul_flg, hw_PR a h1 h2 x.2, show sa s x.1 = sa t x.1 by simp [sa, b], hw_PR (by omega) h3 h4 x.2]
  have e (i o j p) : sd i o j p = sd j p i o := by simp only [sd, mul_comm]
  unfold mirror; split_ifs <;> simp only [RV_PR, RV_RV, k, RV.lt, RA.lt, RC.lt, e (RC r), e (RV (RC r)), mul_comm]

namespace Trip
variable (h : Trip o r y)
include h
theorem symm : Trip y r o := ⟨by simp [h.bd], h.tw.symm, h.a.symm, h.c.symm⟩
theorem move (hg : g < 24) : Trip (act g o) (act g r) (act g y) := by
  have k {o r y s} (h : Tri 7 (dg o) (dg r) (dg y)) : Tri 7 (dg (PR s (mirror g o))) (dg (PR s (mirror g r))) (dg (PR s (mirror g y))) := by
    have : Tri 7 (dg (mirror g o)) (dg (mirror g r)) (dg (mirror g y)) := by
      unfold mirror; split; /-> h✝ : g / 6 % 2 = 1  ⊢ Tri 7 (dg (RV o)) (dg (RV r)) (dg (RV y)) -/ exacts [(h.rev 6 (by omega)).congr (by simp +contextual), h]
    exact ⟨fun i a => by simpa [N3, a] using this.ver i a, fun i a => by simpa [N3, a, show i < 7 ∧ i + 1 < 7 by omega] using this.dia i a⟩
  refine ⟨by simp only [(Ok.act g hg · · |>.1), h.bd, and_self], ⟨act_tw hg h.bd.2.1 h.tw.1, act_tw hg h.bd.2.1 h.tw.2⟩, ?_, ?_⟩ <;>
    simp only [Ok.half, hg, h.bd, h.tw] <;> apply k <;> split <;> simp only [h.a, h.c]
theorem fine : Fine y ∧ Fine r := by
  constructor <;> refine ⟨by simp [h.bd], (Ok.rep _ (by simp [h.bd])).2.2.1.resolve_left ?_⟩ <;>
    simp only [not_lt, Nat.le_zero, Nat.add_eq_zero_iff, HOR, sum_eq_zero_iff] <;> constructor <;> intro i a <;>
    simp only [eq3_zero, h.a.dia i (by grind only [mem_range]), h.c.dia i (by grind only [mem_range])]
theorem masked {j} (hj : j < 10) : MASK (proj o j) r j < 8 ∧ BIT (MASK (proj o j) r j) (dg y j) = 1 := by
  have a (k) (hk : k < 2) : letI m := ban2 (dSRC (r / 59049) j k) (proj o j) r j; m < 8 ∧ BIT m (dg y j) = 1 := by
    obtain ⟨a, b, -, c⟩ := Ok.src o h.bd.1 j hj k hk
    --> a : dSRC (o / 59049) j k < 24;  b : dCOL j < 7
    --> c : ∀ i < 7, (i + dCOL j) % 2 = 1 ∨ dg (RA (act (dSRC (o / 59049) j k) (proj o j))) i = dg (RA (act (dSRC (o / 59049) j k) o)) i
    rw [h.tw.1] at a c
    --> a : dSRC (r / 59049) j k < 24
    --> c : ∀ i < 7, (i + dCOL j) % 2 = 1 ∨ dg (RA (act (dSRC (r / 59049) j k) (proj o j))) i = dg (RA (act (dSRC (r / 59049) j k) o)) i
    have t := (h.move a).a
    --> t : Tri 7 (dg (RA (act (dSRC (r / 59049) j k) o))) (dg (RA (act (dSRC (r / 59049) j k) r))) (dg (RA (act (dSRC (r / 59049) j k) y)))
    have c (i) (e : i < 7 ∧ (i + dCOL j) % 2 ≠ 1) := (c i e.1).resolve_left e.2
    --> c : ∀ (i : ℕ), i < 7 ∧ (i + dCOL j) % 2 ≠ 1 → …
    rw [← (Ok.src y h.bd.2.2 j hj k hk).2.2.1, h.tw.2, ban2, ban]
    generalize dSRC _ j k = g, dCOL j = i at *
    --> g i : ℕ;  a : g < 24;  b : i < 7
    --> c✝ : ∀ i_1 < 7, (i_1 + i) % 2 = 1 ∨ dg (RA (act g (proj o j))) i_1 = dg (RA (act g o)) i_1
    --> t : Tri 7 (dg (RA (act g o))) (dg (RA (act g r))) (dg (RA (act g y)))
    --> c : ∀ (i_1 : ℕ), i_1 < 7 ∧ (i_1 + i) % 2 ≠ 1 → dg (RA (act g (proj o j))) i_1 = dg (RA (act g o)) i_1
    --> ⊢ (long)
    have e (p : Prop) [Decidable p] (x y) : (if p then no x y else 3) = no (if p then x else 3) y := by split <;> simp [no]
    rw [e, e]; refine no_ok ?_ ?_ ?_ (by split_ifs <;> om) <;> (try split) <;> try (unfold N3; om)
    --> ⊢ N3 (dg (RA (act g (proj o j))) i) (dg (RA (act g r)) i) (dg (RA (act g y)) i)
    all_goals rw [c _ (by omega)]
    --> ⊢ N3 (dg (RA (act g o)) i) (dg (RA (act g r)) i) (dg (RA (act g y)) i)
    · exact t.ver i b
    --> h✝ : 1 < i  ⊢ N3 (dg (RA (act g o)) (i - 2)) (dg (RA (act g r)) (i - 1)) (dg (RA (act g y)) i)
    · obtain ⟨i, rfl⟩ := Nat.exists_eq_add_of_le' ‹2 ≤ i›; /-> b : i + 2 < 7;  c✝ : ∀ i_1 < 7, (i_1 + (i + 2)) % 2 = 1 ∨ dg (RA (act g (proj o j))) i_1 = dg (RA (act g o)) i_1;  c : ∀ (i_1 : ℕ), i_1 < 7 ∧ (i_1 + (i + 2)) % 2 ≠ 1 → dg (RA (act g (proj o j))) i_1 = dg (RA (act g o)) i_1;  h✝ : 1 < i + 2  ⊢ N3 (dg (RA (act g o)) (i + 2 - 2)) (dg (RA (act g r)) (i + 2 - 1)) (dg (RA (act g y)) (i + 2)) -/ exact (t.dia i b).1
    --> h✝ : i + 2 < 7  ⊢ N3 (dg (RA (act g o)) (i + 2)) (dg (RA (act g r)) (i + 1)) (dg (RA (act g y)) i)
    · exact N3_comm.1 (t.dia i ‹_›).2.1
  have b := inst% a 0; have c := inst% a 1
  --> b : ban2 (dSRC (r / 59049) j 0) (proj o j) r j < 8 ∧ BIT (ban2 (dSRC (r / 59049) j 0) (proj o j) r j) (dg y j) = 1
  --> c : ban2 (dSRC (r / 59049) j 1) (proj o j) r j < 8 ∧ BIT (ban2 (dSRC (r / 59049) j 1) (proj o j) r j) (dg y j) = 1
  simp only [MASK, Ok.and8 _ b.1 _ c.1 _ (dg.lt y j), b, c, mul_one, and_self]
theorem le_wl (hg : g < 24) {l k} (hl : l < 11) {w} (e : k % 12 = (28 - l) % 12 ∧ w = wgt k o r y ∨ k % 12 = 11 - (28 - l) % 12 ∧ w = wgt k y r o) :
    wn l w ≤ wl l (act g o) (act g r) (act g y) := by
  have m (s t) (_ : s < 2) := inst% ((inst% Ok.mu ((28 - l) % 12)) _ (Ok.m4 g hg (r / 59049) (by have := h.bd; omega) s ‹_›).2.2) (END o t) (END r t) (END y t)
  obtain rfl : w = wgt (28 - l) (act g o) (act g r) (act g y) := by
    rcases e with e | e <;> simp only [wgt, cw, e, prod_range_succ, prod_range_zero, (Ok.act g hg · · |>.2.2.2.2), h.bd, h.tw, m, inst% (m 0 · two_pos), Nat.reduceLT, one_mul] <;>
      rcases Nat.mod_two_eq_zero_or_one (g / 6) with e | e <;> simp [Nat.add_mod, e, mul_comm]
  --> ⊢ wn l ↑(wgt (28 - l) (act g o) (act g r) (act g y)) ≤ ↑(wl l (act g o) (act g r) (act g y))
  simp only [wn, wl, lw, wgt, hl.ne, if_false]; split; swap; /-> h✝ : ¬l = 10  ⊢ ↑(∏ s ∈ range 2, cw (28 - l) (END (act g o) s) (END (act g r) s) (END (act g y) s)) ≤ ↑(∏ s ∈ range 2, cw (28 - l) (END (act g o) s) (END (act g r) s) (END (act g y) s)) -/ rfl
  --> h✝ : l = 10
  --> ⊢ ↑(∏ s ∈ range 2, cw (28 - l) (END (act g o) s) (END (act g r) s) (END (act g y) s)) ^ 2 / 2 ^ 24 ≤ ↑(∏ x ∈ range 2, cd (cw (28 - l) (END (act g o) x) (END (act g r) x) (END (act g y) x) ^ 2) 4096)
  simp only [prod_range_succ, prod_range_zero]; push_cast; grw [← div_le_cd, ← div_le_cd]; push_cast; /-> ⊢ (1 * ↑(cw (28 - l) (END (act g o) 0) (END (act g r) 0) (END (act g y) 0)) * ↑(cw (28 - l) (END (act g o) 1) (END (act g r) 1) (END (act g y) 1))) ^ 2 / 2 ^ 24 ≤ 1 * (↑(cw (28 - l) (END (act g o) 0) (END (act g r) 0) (END (act g y) 0)) ^ 2 / 4096) * (↑(cw (28 - l) (END (act g o) 1) (END (act g r) 1) (END (act g y) 1)) ^ 2 / 4096) -/ linarith only
theorem keyed {p} (e : dRP p = r) : letI z := key p o; Inner6 z y ∧ allows z y = 1 ∧ ∀ l, cfz l z y = wl l o r y := by
  obtain ⟨m, em⟩ : ∃ m : ℕ → ℕ, ∀ j, MASK (proj o j) r j = m j := ⟨_, fun _ => rfl⟩
  have a (j) (k : j ∈ [0, 1, 2, 3, 4, 5, 6, 7, 8, 9]) := em j ▸ h.masked (List.mem_range.1 k)
  --> a : ∀ j ∈ [0, 1, 2, 3, 4, 5, 6, 7, 8, 9], m j < 8 ∧ BIT (m j) (dg y j) = 1
  simp only [List.mem_cons, List.not_mem_nil, or_false, forall_eq_or_imp, forall_eq] at a
  --> a : (m 0 < 8 ∧ BIT (m 0) (dg y 0) = 1) ∧ (m 1 < 8 ∧ BIT (m 1) (dg y 1) = 1) ∧ (m 2 < 8 ∧ BIT (m 2) (dg y 2) = 1) ∧ (m 3 < 8 ∧ BIT (m 3) (dg y 3) = 1) ∧ (m 4 < 8 ∧ BIT (m 4) (dg y 4) = 1) ∧ (m 5 < 8 ∧ BIT (m 5) (dg y 5) = 1) ∧ (m 6 < 8 ∧ BIT (m 6) (dg y 6) = 1) ∧ (m 7 < 8 ∧ BIT (m 7) (dg y 7) = 1) ∧ (m 8 < 8 ∧ BIT (m 8) (dg y 8) = 1) ∧ m 9 < 8 ∧ BIT (m 9) (dg y 9) = 1
  obtain ⟨t, k⟩ : ∃ t, key p o = keyE (proj o 4) r + keyO (proj o 0) r + 17592186044416 * t :=
    ⟨rankE p _ + _, by opened key ME MO e proj lift Nat.reduceLT; /-> ⊢ keyE (r / 59049 * 59049 + o / 81 % 729 * 81) r + 17592186044416 * rankE p (live (masks (o / 81 % 729 * 81) r 5 4) 4) + (keyO (r / 59049 * 59049 + o % 81) r + 17592186044416 * rankO p (live (masks (o % 81) r 1 2) 2)) = keyE (o / 59049 * 59049 + o / 81 % 729 * 81) r + keyO (o / 59049 * 59049 + o % 81) r + 17592186044416 * (rankE p ?m.119 + ?m.121) -/ rw [h.tw.1, add_add_add_comm, ← mul_add]⟩
  have b (j) (k : j < 10) : dg (proj o j) j = dg o j := by clear * - k; interval_cases j <;> opened proj lift dg_eq Nat.reduceLT <;> omega
  have c (i j) (e : i < 4 ↔ j < 4) (k : j < 10) : MASK (proj o i) r j = m j ∧ dg (proj o i) j = dg o j := by simp only [← em, ← b j k, proj, e, and_self]
  simp (disch := decide) only [keyE, keyO, cellkey, c] at k; rw [min_eq_right (BIT_pos a.2.1.2), min_eq_right (BIT_pos a.2.2.1.2)] at k; generalize key p o = z at *; clear * - a k
  --> z : ℕ
  --> k : z = m 5 + 64 * m 7 + 8 * m 6 + 512 * m 8 + 262144 * (m 4 + 8 * dg o 4 + 24 * dg r 4) + 2147483648 * (m 9 + 8 * dg o 9 + 24 * dg r 9) + (4096 * m 1 + 32768 * m 2 + 18874368 * (m 0 + 8 * dg o 0 + 24 * dg r 0) * 1 * 1 + 154618822656 * (m 3 + 8 * dg o 3 + 24 * dg r 3)) + 17592186044416 * t
  --> ⊢ Inner6 z y ∧ allows z y = 1 ∧ ∀ (l : ℕ), cfz l z y = wl l o r y
  obtain ⟨b, c⟩ : (z % 8 = m 5 ∧ z / 8 % 8 = m 6 ∧ z / 64 % 8 = m 7 ∧ z / 512 % 8 = m 8 ∧ z / 4096 % 8 = m 1 ∧ z / 32768 % 8 = m 2) ∧ letI c j := m j + 8 * dg o j + 24 * dg r j
      z / 262144 % 8192 = c 4 + 72 * c 0 ∧ z / 2147483648 % 8192 = c 9 + 72 * c 3 := by
    obtain ⟨A, eA, _⟩ : ∃ A, m 4 + 8 * dg o 4 + 24 * dg r 4 + 72 * (m 0 + 8 * dg o 0 + 24 * dg r 0) = A ∧ A < 8192 := ⟨_, rfl, by clear k; /-> ⊢ m 4 + 8 * dg o 4 + 24 * dg r 4 + 72 * (m 0 + 8 * dg o 0 + 24 * dg r 0) < 8192 -/ om⟩
    obtain ⟨B, eB, _⟩ : ∃ A, m 9 + 8 * dg o 9 + 24 * dg r 9 + 72 * (m 3 + 8 * dg o 3 + 24 * dg r 3) = A ∧ A < 8192 := ⟨_, rfl, by clear k eA; /-> ⊢ m 9 + 8 * dg o 9 + 24 * dg r 9 + 72 * (m 3 + 8 * dg o 3 + 24 * dg r 3) < 8192 -/ om⟩
    dsimp only; rw [eA, eB]
    --> ⊢ … ∧ z / 262144 % 8192 = A ∧ z / 2147483648 % 8192 = B
    have s {a n} (b) (h : a < n) : (a + n * b) / n = b ∧ (a + n * b) % n = a := (Nat.div_mod_unique (Nat.zero_lt_of_lt h)).2 ⟨rfl, h⟩
    rw [show z = m 5 + 8 * (m 6 + 8 * (m 7 + 8 * (m 8 + 8 * (m 1 + 8 * (m 2 + 8 * (A + 8192 * (B + 8192 * t))))))) by rw [k, ← eA, ← eB]; ring,
      show 2147483648 = 262144 * 8192 from rfl, show 262144 = 32768 * 8 from rfl, show 32768 = 4096 * 8 from rfl, show 4096 = 512 * 8 from rfl,
      show 512 = 64 * 8 from rfl, show 64 = 8 * 8 from rfl]
    simp only [← Nat.div_div_eq_div_mul, s, a, ‹A < _›, ‹B < _›, and_self]
  have e (i j) (h : m i < 8 ∧ m j < 8) : letI z := m j + 8 * dg o j + 24 * dg r j + 72 * (m i + 8 * dg o i + 24 * dg r i)
      ¬5184 ≤ z ∧ z / 72 % 8 = m i ∧ z % 8 = m j ∧ z / 576 % 3 = dg o i ∧ z / 8 % 3 = dg o j ∧ z / 1728 = dg r i ∧ z / 24 % 3 = dg r j ∧
      (3 * dg y i + dg y j) / 3 = dg y i ∧ (3 * dg y i + dg y j) % 3 = dg y j := by clear a b c k; bounds; /-> h✝⁵ : dg o j < 3;  h✝⁴ : dg r j < 3;  h✝³ : dg o i < 3;  h✝² : dg r i < 3;  h✝¹ : dg y i < 3;  h✝ : dg y j < 3 -/ and_intros <;> lia
  have f := e 0 4 (by omega); have e := e 3 9 (by omega)
  opened Inner6 Nat.div_div_eq_div_mul allows cfz coef wl END prod_range_succ prod_range_zero a b c e f one_mul and_self implies_true
end Trip

namespace Framed
variable (h : Framed s r o)
include h
theorem turned (f : Fine o) : Framed (turn s) o r ∧ turn s / 8388608 = dREP (s % 262144) / 32 ∧
    turn s % 262144 = ACTP (32 * (s / 8388608) + dREP (s % 262144) % 32) := by
  obtain ⟨a, -, b, -⟩ := Ok.act _ h.g o f.1
  --> a : act (s / 262144 % 32) o < 177147;  b : dREP (act (s / 262144 % 32) o) / 32 = dREP o / 32
  rw [h.oth] at a b
  --> a : s % 262144 < 177147;  b : dREP (s % 262144) / 32 = dREP o / 32
  obtain ⟨-, c, -, e⟩ := Ok.rep _ a
  --> c : dREP (s % 262144) % 32 < 24
  --> e : 3016 ≤ dREP (s % 262144) / 32 ∨ act (dREP (s % 262144) % 32) (s % 262144) = dRP (dREP (s % 262144) / 32) ∧ IDX (s % 262144) < 23178 ∧ dROW (s % 262144 / 59049) (IDX (s % 262144)) = s % 262144 % 59049
  have p := b.trans_lt f.2
  --> p : dREP (s % 262144) / 32 < 3016
  obtain ⟨m, n⟩ := Ok.mul _ c _ h.g r h.bd
  --> m : dMUL (dREP (s % 262144) % 32) (s / 262144 % 32) < 24
  --> n : act (dMUL (dREP (s % 262144) % 32) (s / 262144 % 32)) r = act (dREP (s % 262144) % 32) (act (s / 262144 % 32) r)
  have x : ACTP (32 * (s / 8388608) + dREP (s % 262144) % 32) = _ := .trans (by rw [h.can, ACTP]; exact congrArg₂ (act · <| dRP ·) (by simp [c]) (by simp [Nat.mul_add_div])) n.symm
  --> x : ACTP (32 * (s / 8388608) + dREP (s % 262144) % 32) = act (dMUL (dREP (s % 262144) % 32) (s / 262144 % 32)) r
  have k {x g} (p) (_ : x < 177147) (_ : g < 24) : letI s := x + 262144 * g + 8388608 * p; s % 262144 = x ∧ s / 262144 % 32 = g ∧ s / 8388608 = p := by omega
  refine ⟨⟨?_, ?_, f.1, ?_, ?_⟩, ?_⟩ <;>
    simp only [turn, zero_ne_one, false_and, if_false, x, min_eq_left (Nat.le_of_lt_succ p), k _ (Ok.act _ m r h.bd).1 m, m, p, and_self]
  --> ⊢ act (dMUL (dREP (s % 262144) % 32) (s / 262144 % 32)) o = dRP (dREP (s % 262144) / 32)
  rw [(Ok.mul _ c _ h.g o f.1).2, h.oth, (e.resolve_left p.not_ge).1]
theorem back_eq (f : Fine o) : back s = o := by rw [back, ← h.oth, (Ok.act _ h.g o f.1).2.1]
theorem set (f : y < 177147) : Framed (put s y) r y ∧ put s y / 8388608 = s / 8388608 ∧ put s y % 262144 = act (s / 262144 % 32) y := by
  have := (Ok.act _ h.g y f).1
  --> this : act (s / 262144 % 32) y < 177147
  have e : put s y / 262144 = s / 262144 ∧ put s y / 8388608 = s / 8388608 ∧ put s y % 262144 = act (s / 262144 % 32) y := by unfold put; /-> ⊢ (262144 * (s / 262144) + act (s / 262144 % 32) y) / 262144 = s / 262144 ∧ (262144 * (s / 262144) + act (s / 262144 % 32) y) / 8388608 = s / 8388608 ∧ (262144 * (s / 262144) + act (s / 262144 % 32) y) % 262144 = act (s / 262144 % 32) y -/ omega
  exact ⟨by constructor <;> simp only [e, h.g, h.p, h.bd, h.can], e.2⟩
theorem noded {l j} (e : l = 11 → j = 1) : Node l (s / 8388608) (keyof j s) := by
  unfold keyof; split; /-> h✝ : j = 1  ⊢ Node l (s / 8388608) 11133914447871 -/ exact ⟨(Ok.rp _ h.p).2.2, fun _ => rfl⟩
  --> h✝ : ¬j = 1  ⊢ Node l (s / 8388608) (key (s / 8388608) (s % 262144))
  refine ⟨?_, by omega⟩
  --> ⊢ indexed (s / 8388608) (key (s / 8388608) (s % 262144)) = 1
  simpa only [key, Nat.mod_mul_right_div_self _ 81 729, Nat.mod_mul_right_mod _ 81 729, Nat.mod_mod] using inst% (Ok.nd _ h.p) (s % 262144 % 59049)
def keyed (t : Trip o r y) := (t.move h.g).keyed h.can.symm
theorem allowed {l j k w} (hl : l < 12) (t : j = 1 ∧ l = 11 ∨ j ≠ 1 ∧ l < 11 ∧ Trip o r y)
    (e : k % 12 = (28 - l) % 12 ∧ w = wgt k o r y ∨ k % 12 = 11 - (28 - l) % 12 ∧ w = wgt k y r o ∨ j = 1) :
    letI z := keyof j s; letI y := act (s / 262144 % 32) y; Inner6 z y ∧ wn l w ≤ cfz l z y := by
  obtain t | ⟨j, l, t⟩ := t
  --> t : j = 1 ∧ l = 11
  · simp [t, keyof, Inner6, wn, cfz, coef, (by decide : ∀ v < 3, BIT 7 v = 1)]
  --> hl : l✝ < 12
  --> e : k % 12 = (28 - l✝) % 12 ∧ w = wgt k o r y ∨ k % 12 = 11 - (28 - l✝) % 12 ∧ w = wgt k y r o ∨ j✝ = 1
  --> j : j✝ ≠ 1;  l : l✝ < 11;  t : Trip o r y
  --> ⊢ Inner6 (keyof j✝ s) (act (s / 262144 % 32) y) ∧ wn l✝ ↑w ≤ ↑(cfz l✝ (keyof j✝ s) (act (s / 262144 % 32) y))
  simp only [keyof, j, if_false, ← h.oth, h.keyed t, true_and, or_false] at e ⊢; /-> e : k % 12 = (28 - l✝) % 12 ∧ w = wgt k o r y ∨ k % 12 = 11 - (28 - l✝) % 12 ∧ w = wgt k y r o  ⊢ wn l✝ ↑w ≤ ↑(wl l✝ (act (s / 262144 % 32) o) (act (s / 262144 % 32) r) (act (s / 262144 % 32) y)) -/ exact t.le_wl h.g l e
theorem fit (t : Trip o r y) : fits s y = 1 := by simp [fits, keyof, ← h.oth, h.keyed t]
theorem mass_le (t : Trip o r y) {l j} (hl : l < 11) (hj : j ≠ 1) : ESl l (s / 8388608) * mass l (s / 8388608) (keyof j s) ≤ 8589934592 * VVs (l + 1) s := by
  have t := t.symm.move h.g
  --> t : Trip (act (s / 262144 % 32) y) (act (s / 262144 % 32) r) (act (s / 262144 % 32) o)
  rw [h.can, h.oth] at t
  --> t : Trip (act (s / 262144 % 32) y) (dRP (s / 8388608)) (s % 262144)
  obtain ⟨-, a, b⟩ := (Ok.rep _ t.bd.2.2).2.2.2.resolve_left t.fine.1.2.not_ge
  --> a : IDX (s % 262144) < 23178;  b : dROW (s % 262144 / 59049) (IDX (s % 262144)) = s % 262144 % 59049
  have m := mass_lt (l := l) (by omega) (s / 8388608) (keyof j s)
  --> m : mass l (s / 8388608) (keyof j s) ≤ 810 * 2 ^ 47
  rw [VVs, VVl_eq _ _ _ hl a, (Ok.rp _ h.p).2.1, Nat.mul_div_cancel _ (by omega), ← t.tw.2, b, mul_left_comm, show key _ _ = keyof j s by
    simp only [key, keyof, hj, if_false, Nat.mod_mul_right_div_self _ 81 729, Nat.mod_mul_right_mod _ 81 729, Nat.mod_mod]]
  --> ⊢ … ≤ ESl l (s / 8388608) * 8 * (8589934592 * (cd (mass l (s / 8388608) (keyof j s)) 68719476736 % 2097152))
  rw [mul_assoc]; gcongr _ * ?_; unfold cd; /-> ⊢ mass l (s / 8388608) (keyof j s) ≤ 8 * (8589934592 * ((mass l (s / 8388608) (keyof j s) + 68719476736 - 1) / 68719476736 % 2097152)) -/ rw [Nat.mod_eq_of_lt] <;> omega
theorem le_raw (f : Fine o) (t : o / 59049 = r / 59049) {l k} (hl : l < 12) (e : k % 12 = 11 ↔ l = 5) :
    lk k r o * (if l = 5 then VVs l s else if l = 11 then VVs l (turn s) * VVs l s / 33554432 else if l = 10 then VVs l (turn s) * 33554432 / VVs 0 s else VVs l (turn s) : ℝ) ≤ rawl l (s / 8388608) (s % 262144) (turn s / 8388608) (turn s % 262144) := by
  rw [← lk_act k h.g h.bd t, h.can, h.oth, VVs, VVs, VVs]
  --> ⊢ (lk k (dRP (s / 8388608)) (s % 262144) * if l = 5 then ↑(VVl l (s / 8388608) (s % 262144)) else if l = 11 then ↑(VVl l (turn s / 8388608) (turn s % 262144)) * ↑(VVl l (s / 8388608) (s % 262144)) / 33554432 else if l = 10 then ↑(VVl l (turn s / 8388608) (turn s % 262144)) * 33554432 / ↑(VVl 0 (s / 8388608) (s % 262144)) else ↑(VVl l (turn s / 8388608) (turn s % 262144))) ≤ …
  generalize turn s = q; simp only [lk, e]; clear * - hl; interval_cases l
  --> q : ℕ;  hl : 0 < 12  ⊢ (long)
  each_level 12 "opened rawl VVl raw# VVs one_mul le_refl Nat.cast_mul <;> first | grw [L1_le] | grw [← div_le_cd, Nat.cast_mul, Nat.cast_ofNat]"
theorem same {t} (k : Framed t r o) (f : Fine o) (e : o / 59049 = r / 59049) : tilt t = tilt s := by
  have p {s} (h : Framed s r o) := (Ok.stab _ h.p _ h.g).1.symm.trans (h.can ▸ (Ok.act _ h.g r h.bd).2.2.1)
  --> p : ∀ {s : ℕ}, Framed s r o → s / 8388608 = dREP r / 32
  have m := Ok.mul _ k.g _ (Ok.stab _ h.p _ h.g).2.1
  --> m : ∀ r < 177147, dMUL (t / 262144 % 32) (dINV (s / 262144 % 32)) < 24 ∧ act (dMUL (t / 262144 % 32) (dINV (s / 262144 % 32))) r = act (t / 262144 % 32) (act (dINV (s / 262144 % 32)) r)
  have c := (Ok.stab _ h.p _ (m r h.bd).1).2.2
  --> c : dMUL (t / 262144 % 32) (dINV (s / 262144 % 32)) = 0 ∨ act (dMUL (t / 262144 % 32) (dINV (s / 262144 % 32))) (dRP (s / 8388608)) ≠ dRP (s / 8388608) ∨ ∀ y < 59049, 3016 ≤ dREP (lift (dRP (s / 8388608)) y) / 32 ∨ VV0 (s / 8388608) (act (dMUL (t / 262144 % 32) (dINV (s / 262144 % 32))) (lift (dRP (s / 8388608)) y)) = VV0 (s / 8388608) (lift (dRP (s / 8388608)) y)
  have a := Ok.act _ h.g r h.bd; have b := Ok.act _ h.g o f.1; have e := act_tw h.g h.bd e
  --> a : act (s / 262144 % 32) r < 177147 ∧ act (dINV (s / 262144 % 32)) (act (s / 262144 % 32) r) = r ∧ dREP (act (s / 262144 % 32) r) / 32 = dREP r / 32 ∧ act (s / 262144 % 32) r / 59049 = act (s / 262144 % 32) (r / 59049 * 59049) / 59049 ∧ ∀ s_1 < 2, END (act (s / 262144 % 32) r) s_1 = p9 (dG4 (s / 262144 % 32) (r / 59049) s_1) (END r ((s_1 + s / 262144 % 32 / 6) % 2))
  --> b : act (s / 262144 % 32) o < 177147 ∧ act (dINV (s / 262144 % 32)) (act (s / 262144 % 32) o) = o ∧ dREP (act (s / 262144 % 32) o) / 32 = dREP o / 32 ∧ act (s / 262144 % 32) o / 59049 = act (s / 262144 % 32) (o / 59049 * 59049) / 59049 ∧ ∀ s_1 < 2, END (act (s / 262144 % 32) o) s_1 = p9 (dG4 (s / 262144 % 32) (o / 59049) s_1) (END o ((s_1 + s / 262144 % 32 / 6) % 2))
  --> e : act (s / 262144 % 32) o / 59049 = act (s / 262144 % 32) r / 59049
  simp only [h.can, h.oth] at a b e
  --> a : dRP (s / 8388608) < 177147 ∧ act (dINV (s / 262144 % 32)) (dRP (s / 8388608)) = r ∧ dREP (dRP (s / 8388608)) / 32 = dREP r / 32 ∧ dRP (s / 8388608) / 59049 = … ∧ ∀ s_1 < 2, END (dRP (s / 8388608)) s_1 = …
  --> b : s % 262144 < 177147 ∧ act (dINV (s / 262144 % 32)) (s % 262144) = o ∧ dREP (s % 262144) / 32 = dREP o / 32 ∧ s % 262144 / 59049 = … ∧ ∀ s_1 < 2, END (s % 262144) s_1 = …
  --> e : s % 262144 / 59049 = dRP (s / 8388608) / 59049
  obtain c | c := c
  --> c : dMUL (t / 262144 % 32) (dINV (s / 262144 % 32)) = 0
  · have := (m (s % 262144) b.1).2; simp only [c, b, k.oth, Ok.rep] at this; /-> this : s % 262144 = t % 262144 -/ rw [tilt, tilt, this, p h, p k]
  --> c : act (dMUL (t / 262144 % 32) (dINV (s / 262144 % 32))) (dRP (s / 8388608)) ≠ dRP (s / 8388608) ∨ ∀ y < 59049, 3016 ≤ dREP (lift (dRP (s / 8388608)) y) / 32 ∨ VV0 (s / 8388608) (act (dMUL (t / 262144 % 32) (dINV (s / 262144 % 32))) (lift (dRP (s / 8388608)) y)) = VV0 (s / 8388608) (lift (dRP (s / 8388608)) y)
  have c := inst% (c.resolve_left (by simp only [m, a, k.can]; simp only [p h, p k, ne_eq, not_not])) (s % 262144 % 59049)
  --> c : 3016 ≤ dREP (lift (dRP (s / 8388608)) (s % 262144 % 59049)) / 32 ∨ VV0 (s / 8388608) (act … (lift (dRP (s / 8388608)) (s % 262144 % 59049))) = VV0 (s / 8388608) (lift (dRP (s / 8388608)) (s % 262144 % 59049))
  simp only [show lift (dRP (s / 8388608)) (s % 262144 % 59049) = s % 262144 by rw [lift, ← e, Nat.div_add_mod'], b, m, k.oth, f.2.not_ge, false_or] at c
  --> c : VV0 (s / 8388608) (t % 262144) = VV0 (s / 8388608) (s % 262144)
  rw [tilt, tilt, ← c, p h, p k]
theorem _root_.entl_eq (f : Fine o) {l p} (e : s % 262144 = y) (k : s / 8388608 = p) : (rawl l p y (turn s / 8388608) (turn s % 262144) / (DVl l * ESl l p) : ℝ) ≤ entl l p y := by
  have := (Ok.act _ h.g o f.1).2.2.1.trans_lt f.2
  --> this : dREP (act (s / 262144 % 32) o) / 32 < 3016
  rw [h.oth, e] at this; /-> this : dREP y / 32 < 3016 -/ grw [entl, if_neg (by omega), ← div_le_cd, Nat.cast_mul, (h.turned f).2.1, (h.turned f).2.2, e, k]
end Framed

def slope' (r o) := tilt (epsilon (Framed · r o))
theorem Framed.tilt (h : Framed s r o) (t : Trip o r y) : tilt s = slope' r o := .symm (h.same (epsilon_spec (p := (Framed · r o)) ⟨s, h⟩) t.symm.fine.1 t.tw.1)
def bias (R : ℕ → ℕ) (k) := slope' (R (k + 1)) (R k) * slope' (R (k + 2)) (R (k + 3))
theorem bias.nonneg (R k) : 0 ≤ bias R k := (mul_pos (tilt_pos _) (tilt_pos _)).le
def bias2 (R k) := bias R k / (wg R (k + 2) * wg R (k + 3))
def triAt (j : ℕ) := if j ≤ 12 then (16 + j) % 24 else 30 - j
def newAt (j : ℕ) := if j ≤ 12 then triAt j else T0 (triAt j)
def oldAt (j : ℕ) := if j ≤ 12 then T0 (triAt j) else triAt j
def lnAt (j : ℕ) := if j ≤ 12 then triAt j else 29 - j
def lvAt (j : ℕ) := (if j ≤ 12 then 12 else 23) - j
abbrev factor (R : ℕ → ℕ) (j) := lk (lnAt j) (R (T1 (lnAt j))) (R (lnAt j)) * wn (lvAt j) (wg R (triAt j)) / 8589934592 / DVl (lvAt j)
def zs (R : ℕ → ℕ) (j : ℕ) := if j = 0 then R 16 else put (enter j (zs R (j - 1)) (zs R (j - 12))) (R (newAt j))

attribute [local irreducible] VVs mass lk rawl entl tilt slope' put turn enter keyof cfz wgt in
theorem rows_law {R : ℕ → ℕ} (h : ∀ k < 24, Trip (R (T0 k)) (R (T1 k)) (R k)) :
    Cyl 24 ((∏ j ∈ range 23, factor R (j + 1)) / UNIT / 4194304 * (2 ^ 58 * (bias R 3 / bias R 15)))
      fun d => attempt d = 1 ∧ (tilt (turn (chain.Z d 12)) * tilt (turn (chain.Z d 23)) = bias R 3 ∧ tilt (chain.Z d 2) * tilt (chain.Z d 13) = bias R 15) ∧ ∀ k < 24, back (chain.Z d (when k)) = R k := by
  let c j := enter j (zs R (j - 1)) (zs R (j - 12))
  have zz (j) : zs R (j + 1) = put (c (j + 1)) (R (newAt (j + 1))) := by rw [zs]; /-> ⊢ (if j + 1 = 0 then R 16 else put (enter (j + 1) (zs R (j + 1 - 1)) (zs R (j + 1 - 12))) (R (newAt (j + 1)))) = put (c (j + 1)) (R (newAt (j + 1))) -/ exact if_neg j.succ_ne_zero
  have z0 : zs R 0 = R 16 := by rw [zs]; /-> ⊢ (if 0 = 0 then R 16 else put (enter 0 (zs R (0 - 1)) (zs R (0 - 12))) (R (newAt 0))) = R 16 -/ rfl
  have t (j) : Trip (R (oldAt j)) (R (T1 (triAt j))) (R (newAt j)) := by
    have := h (triAt j) (by unfold triAt; /-> ⊢ (if j ≤ 12 then (16 + j) % 24 else 30 - j) < 24 -/ split <;> omega)
    --> this : Trip (R (T0 (triAt j))) (R (T1 (triAt j))) (R (triAt j))
    unfold oldAt newAt; split; /-> h✝ : j ≤ 12  ⊢ Trip (R (T0 (triAt j))) (R (T1 (triAt j))) (R (triAt j)) -/ exacts [this, this.symm]
  have f0 : Fine (R 16) := (t 0).fine.1
  have e0 : R 16 / 262144 = 0 ∧ R 16 / 8388608 = 0 ∧ R 16 % 262144 = R 16 ∧ dRP 0 < 177147 := by have := (inst% Ok.rp 0).1; have := f0.1; /-> this✝ : dRP 0 < 177147;  this : R 16 < 177147 -/ omega
  have F0 : Framed (R 16) (dRP 0) (R 16) := by constructor <;> simp [e0, (Ok.rep · · |>.1), f0.1]
  have c1 : c 1 = turn (R 16) := by simp [c, enter, z0]
  have F (j) (hj : j < 23) : Framed (c (j + 1)) (R (T1 (triAt (j + 1)))) (if j = 0 then dRP 0 else R (oldAt (j + 1))) := by
    induction j using Nat.strong_induction_on with | _ j ih =>
    --> ih : ∀ m < j, m < 23 → Framed (c (m + 1)) (R (T1 (triAt (m + 1)))) (if m = 0 then dRP 0 else R (oldAt (m + 1)))
    rcases j with _ | j; /-> ih : ∀ m < 0, m < 23 → Framed (c (m + 1)) (R (T1 (triAt (m + 1)))) (if m = 0 then dRP 0 else R (oldAt (m + 1)));  hj : 0 < 23  ⊢ Framed (c (0 + 1)) (R (T1 (triAt (0 + 1)))) (if 0 = 0 then dRP 0 else R (oldAt (0 + 1))) -/ exact c1 ▸ (F0.turned f0).1
    --> ih : ∀ m < j + 1, m < 23 → Framed (c (m + 1)) (R (T1 (triAt (m + 1)))) (if m = 0 then dRP 0 else R (oldAt (m + 1)))
    --> hj : j + 1 < 23
    --> ⊢ Framed (c (j + 1 + 1)) (R (T1 (triAt (j + 1 + 1)))) (if j + 1 = 0 then dRP 0 else R (oldAt (j + 1 + 1)))
    have (eq := e) i := if j = 11 then 0 else j
    --> i : ℕ;  e : i = if j = 11 then 0 else j
    have a := zz i ▸ ((ih i (by grind only) (by grind only)).set (t (i + 1)).bd.2.2).1
    --> a : Framed (zs R (i + 1)) (R (T1 (triAt (i + 1)))) (R (newAt (i + 1)))
    have b := (a.turned (t _).fine.1).1
    --> b : Framed (turn (zs R (i + 1))) (R (newAt (i + 1))) (R (T1 (triAt (i + 1))))
    subst e; have : j < 22 := by omega
    --> a : Framed (zs R ((if j = 11 then 0 else j) + 1)) (R (T1 (triAt ((if j = 11 then 0 else j) + 1)))) (R (newAt ((if j = 11 then 0 else j) + 1)))
    --> b : Framed (turn (zs R ((if j = 11 then 0 else j) + 1))) (R (newAt ((if j = 11 then 0 else j) + 1))) (R (T1 (triAt ((if j = 11 then 0 else j) + 1))))
    clear * - a b this; interval_cases j <;> simp [c, enter, triAt, newAt, oldAt, T0, T1] at a b ⊢ <;> with_reducible assumption
  have Z (j hj) := zz j ▸ (F j hj).set (t (j + 1)).bd.2.2
  --> Z : ∀ j < 23, Framed (zs R (j + 1)) (R (T1 (triAt (j + 1)))) (R (newAt (j + 1))) ∧ zs R (j + 1) / 8388608 = c (j + 1) / 8388608 ∧ zs R (j + 1) % 262144 = act (c (j + 1) / 262144 % 32) (R (newAt (j + 1)))
  let V (j) : ℝ := if j = 24 then 8589934592 * tilt (turn (zs R 23)) else ESl (lvAt j) (c j / 8388608) * mass (lvAt j) (c j / 8388608) (keyof j (c j))
  let E (j) : ℝ := (if j = 0 then 1 else (if j < 12 then VVs 11 (zs R 1) else tilt (turn (zs R 12)) : ℝ) / 33554432) *
    (if j < 2 then 1 else 33554432 / tilt (zs R 2)) * if j < 13 then 1 else 33554432 / tilt (zs R 13)
  have := (tilt_pos · |>.le)
  --> this : ∀ (x : ℕ), 0 ≤ tilt x
  have cy (n) (hn : n ≤ 23) : Cyl (n + 1) ((∏ j ∈ range n, factor R (j + 1)) / UNIT / 4194304 *
      (V (n + 1) * E n)) fun d => ∀ j < n + 1, chain.Z d j = zs R j := by
    induction n with
    | zero =>
      --> hn : 0 ≤ 23
      --> ⊢ Cyl (0 + 1) ((∏ j ∈ range 0, factor R (j + 1)) / ↑UNIT / 4194304 * (V (0 + 1) * E 0)) fun d => ∀ j < 0 + 1, chain.Z d j = zs R j
      refine Cyl.zero.next (R := (GD · = R 16)) ⟨_, Ok.gd _ f0.1⟩ (1 / 4194304) (by norm_num) ?_ fun d _ e j a => by
        --> d : Draw;  x✝ : True;  e : GD (randint d 0 4194304) = R 16;  j : ℕ;  a : j < 0 + 1
        rwa [Nat.lt_one_iff.1 a, z0, chain.Z, if_pos rfl]
      --> ⊢ … * (V (0 + 1) * E 0) ≤ 1 / 4194304 * ↑(cd (TOP (R 16)) UNIT)
      have p : c 1 / 8388608 = dREP (R 16) / 32 := by rw [c1, (F0.turned f0).2.1, e0.2.2.1]
      have := f0.2
      --> this : dREP (R 16) / 32 < 3016
      grw [← div_le_cd, TOP, if_neg (by omega)]
      --> ⊢ … ≤ 1 / 4194304 * (↑(ES11 (dREP (R 16) / 32) * mass11 (dREP (R 16) / 32) 11133914447871) / ↑UNIT)
      simp only [V, E, lvAt, mass, nodeAt, keyof, p, zero_add]; norm_num [ESl]; apply le_of_eq; /-> ⊢ (↑UNIT)⁻¹ / 4194304 * (↑(ES11 (dREP (R 16) / 32)) * ↑(mass11 (dREP (R 16) / 32) 11133914447871)) = 1 / 4194304 * (↑(ES11 (dREP (R 16) / 32)) * ↑(mass11 (dREP (R 16) / 32) 11133914447871) / ↑UNIT) -/ ring
    | succ n ih =>
      --> ih : n ≤ 23 → Cyl (n + 1) ((∏ j ∈ range n, factor R (j + 1)) / ↑UNIT / 4194304 * (V (n + 1) * E n)) fun d => ∀ j < n + 1, chain.Z d j = zs R j
      --> hn : n + 1 ≤ 23
      --> ⊢ Cyl (n + 1 + 1) ((∏ j ∈ range (n + 1), factor R (j + 1)) / ↑UNIT / 4194304 * (V (n + 1 + 1) * E (n + 1))) fun d => ∀ j < n + 1 + 1, chain.Z d j = zs R j
      have ih := ih (by omega)
      --> ih : Cyl (n + 1) ((∏ j ∈ range n, factor R (j + 1)) / ↑UNIT / 4194304 * (V (n + 1) * E n)) fun d => ∀ j < n + 1, chain.Z d j = zs R j
      obtain ⟨l, k, e⟩ := (by decide : ∀ n < 23, letI j := n + 1; lvAt j < 12 ∧ (lnAt j % 12 = 11 ↔ lvAt j = 5) ∧
        (T1 (triAt j) = T1 (lnAt j) ∧ newAt j = lnAt j ∨ lnAt j % 12 ≠ 11 ∧ newAt j = T1 (lnAt j) ∧ T1 (triAt j) = lnAt j)) n hn
      --> l : lvAt (n + 1) < 12;  k : lnAt (n + 1) % 12 = 11 ↔ lvAt (n + 1) = 5
      --> e : T1 (triAt (n + 1)) = T1 (lnAt (n + 1)) ∧ newAt (n + 1) = lnAt (n + 1) ∨ lnAt (n + 1) % 12 ≠ 11 ∧ newAt (n + 1) = T1 (lnAt (n + 1)) ∧ T1 (triAt (n + 1)) = lnAt (n + 1)
      have f := F n hn
      --> f : Framed (c (n + 1)) (R (T1 (triAt (n + 1)))) (if n = 0 then dRP 0 else R (oldAt (n + 1)))
      have r := (Z n hn).1.le_raw (t _).fine.1 (t _).tw.2 l k
      rw [(Z n hn).2.1, (Z n hn).2.2, show lk _ _ _ = lk (lnAt (n + 1)) (R (T1 (lnAt (n + 1)))) (R (lnAt (n + 1))) by
        rcases e with e | e <;> simp only [e, lk, if_false]] at r
      obtain ⟨al, w⟩ := f.allowed (j := n + 1) (k := triAt (n + 1)) (y := R (newAt (n + 1))) (w := letI k := triAt (n + 1); wgt k (R (T0 k)) (R (T1 k)) (R k)) l
        (by cases n; exacts [.inl ⟨rfl, rfl⟩, .inr ⟨by omega, by unfold lvAt; split <;> omega, t _⟩]) (by
          clear * - hn; have : n < 23 := hn; interval_cases n <;> simp [triAt, lvAt, oldAt, newAt])
      --> al : Inner6 (keyof (n + 1) (c (n + 1))) (act (c (n + 1) / 262144 % 32) (R (newAt (n + 1))))
      --> w : wn (lvAt (n + 1)) ↑(wgt (triAt (n + 1)) (R (T0 (triAt (n + 1)))) (R (T1 (triAt (n + 1)))) (R (triAt (n + 1)))) ≤ ↑(cfz (lvAt (n + 1)) (keyof (n + 1) (c (n + 1))) (act (c (n + 1) / 262144 % 32) (R (newAt (n + 1)))))
      have v : V (n + 1 + 1) ≤ if n = 22 then 8589934592 * tilt (turn (zs R 23)) else 8589934592 * (VVs (lvAt (n + 2) + 1) (c (n + 2)) : ℝ) := by
        simp only [V, Nat.reduceEqDiff]; split; /-> h✝ : n = 22  ⊢ 8589934592 * tilt (turn (zs R 23)) ≤ 8589934592 * tilt (turn (zs R 23)) -/ rfl
        --> h✝ : ¬n = 22
        --> ⊢ ↑(ESl (lvAt (n + 1 + 1)) (c (n + 1 + 1) / 8388608)) * ↑(mass (lvAt (n + 1 + 1)) (c (n + 1 + 1) / 8388608) (keyof (n + 1 + 1) (c (n + 1 + 1)))) ≤ …
        exact mod_cast (F (n + 1) (by omega)).mass_le (t _) (by unfold lvAt; split <;> omega) (by omega)
      have E0 (j) : 0 ≤ E j := by unfold E; /-> ⊢ 0 ≤ ((if j = 0 then 1 else (if j < 12 then ↑(VVs 11 (zs R 1)) else tilt (turn (zs R 12))) / 33554432) * if j < 2 then 1 else 33554432 / tilt (zs R 2)) * if j < 13 then 1 else 33554432 / tilt (zs R 13) -/ split_ifs <;> pos
      have _ : 0 < DVl (lvAt (n + 1)) := by unfold DVl; /-> ⊢ 0 < if lvAt (n + 1) = 5 then 2048 else 1 + lvAt (n + 1) % 2 -/ split_ifs <;> simp
      have _ : 0 < ESl (lvAt (n + 1)) (c (n + 1) / 8388608) := by clear * - l; interval_cases lvAt (n + 1) <;> exact Nat.succ_pos _
      rw [prod_range_succ]; generalize hP : Finset.prod (range n) (_ : ℕ → ℝ) = P at ih ⊢
      --> P : ℝ;  hP : ∏ j ∈ range n, factor R (j + 1) = P
      --> ih : Cyl (n + 1) (P / ↑UNIT / 4194304 * (V (n + 1) * E n)) fun d => ∀ j < n + 1, chain.Z d j = zs R j
      --> ⊢ Cyl (n + 1 + 1) (P * factor R (n + 1) / ↑UNIT / 4194304 * (V (n + 1 + 1) * E (n + 1))) …
      have : 0 ≤ P := by rw [← hP]; clear * -; /-> ⊢ 0 ≤ ∏ j ∈ range n, factor R (j + 1) -/ pos
      refine ih.next (pick_row l f.p (f.noded (by unfold lvAt; split <;> omega)) ((t _).move f.g).fine.1 (f.can ▸ act_tw f.g f.bd (t _).tw.2) al).pos (P / UNIT / 4194304 * E n * ESl (lvAt (n + 1)) (c (n + 1) / 8388608))
        (by simp only [V]; rw [if_neg (by omega)]; linarith only) ?_ fun d a b => Nat.forall_lt_succ_right.2 ⟨a, ?_⟩
      --> ⊢ … * (V (n + 1 + 1) * E (n + 1)) ≤ P / ↑UNIT / 4194304 * E n * ↑(ESl (lvAt (n + 1)) (c (n + 1) / 8388608)) * ↑(cfz (lvAt (n + 1)) (keyof (n + 1) (c (n + 1))) (act (c (n + 1) / 262144 % 32) (R (newAt (n + 1)))) * entl (lvAt (n + 1)) (c (n + 1) / 8388608) (act (c (n + 1) / 262144 % 32) (R (newAt (n + 1)))))
      · have := E0 n; have := E0 (n + 1); have := lk.nonneg (lnAt (n + 1)) (R (T1 (lnAt (n + 1)))) (R (lnAt (n + 1)))
        --> this✝¹ : 0 ≤ E n;  this✝ : 0 ≤ E (n + 1)
        --> this : 0 ≤ lk (lnAt (n + 1)) (R (T1 (lnAt (n + 1)))) (R (lnAt (n + 1)))
        have := wn.nonneg (lvAt (n + 1)) (wg.nonneg R (triAt (n + 1))); rw [← wg] at w
        --> w : wn (lvAt (n + 1)) (wg R (triAt (n + 1))) ≤ …;  this : 0 ≤ wn (lvAt (n + 1)) (wg R (triAt (n + 1)))
        grw [Nat.cast_mul, ← w, ← entl_eq (Z n hn).1 (t _).fine.1 (Z n hn).2.2 (Z n hn).2.1, ← r, v, factor]
        generalize lk _ _ _ = L, ESl _ _ = A, DVl _ = B at *
        --> L : ℝ;  A B : ℕ;  x✝¹ : 0 < B;  x✝ : 0 < A;  this : 0 ≤ L  ⊢ (long)
        apply le_of_eq; field_simp; have : n < 23 := hn
        clear * - this; interval_cases n <;> simp +decide only [E, c, enter, lvAt, if_true, if_false, Nat.reduceAdd, Nat.reduceSub, Nat.cast_ofNat,
          tilt_eq] <;> ring
      --> d : Draw;  a : ∀ j < n + 1, chain.Z d j = zs R j  ⊢ chain.Z d (n + 1) = zs R (n + 1)
      · rw [chain.Z, if_neg n.succ_ne_zero, a _ (by omega), a _ (by omega), zz, put]
        --> ⊢ step (n + 1) (enter (n + 1) (zs R (n + 1 - 1)) (zs R (n + 1 - 12))) d = 262144 * (c (n + 1) / 262144) + act (c (n + 1) / 262144 % 32) (R (newAt (n + 1)))
        exact b.1 _ d _ rfl ((if_neg (by omega)).trans (congrArg _ (max_eq_left b.2)))
  have T (j hj) := ((Z j hj).1.turned (t _).fine.1).1
  --> T : ∀ j < 23, Framed (turn (zs R (j + 1))) (R (newAt (j + 1))) (R (T1 (triAt (j + 1))))
  have b1 : tilt (turn (zs R 12)) * tilt (turn (zs R 23)) = bias R 3 := congrArg₂ _ ((inst% T 11).tilt (inst% h 5)) ((inst% T 22).tilt (inst% h 6).symm)
  have b2 : tilt (zs R 13) * tilt (zs R 2) = bias R 15 := congrArg₂ _ ((inst% Z 12).1.tilt (t _).symm) ((inst% Z 1).1.tilt (t _).symm)
  rw [mul_comm] at b2
  --> b2 : tilt (zs R 2) * tilt (zs R 13) = bias R 15
  refine (cy 23 le_rfl).mono (fun d e => ?_) (congrArg _ (by simp [V, E, ← b1, ← b2]; ring)).le
  --> d : Draw;  e : ∀ j < 23 + 1, chain.Z d j = zs R j
  --> ⊢ attempt d = 1 ∧ (tilt (turn (chain.Z d 12)) * tilt (turn (chain.Z d 23)) = bias R 3 ∧ tilt (chain.Z d 2) * tilt (chain.Z d 13) = bias R 15) ∧ ∀ k < 24, back (chain.Z d (when k)) = R k
  have B (j) (hj : j < 24) : back (zs R j) = R (newAt j) := by
    cases j; /-> hj : 0 < 24  ⊢ back (zs R 0) = R (newAt 0) -/ exacts [z0 ▸ F0.back_eq f0, (Z _ (by omega)).1.back_eq (t _).fine.1]
  refine ⟨if_neg ?_, by simp only [e, b1, b2, Nat.reduceAdd, Nat.reduceLT, and_self], fun k hk => ?_⟩
  --> ⊢ ¬(fits (turn (chain.Z d 23)) (back (chain.Z d 12)) = 0 ∨ fits (turn (chain.Z d 12)) (back (chain.Z d 23)) = 0)
  · simp only [e, B, Nat.reduceAdd, Nat.reduceLT]
    --> ⊢ ¬(fits (turn (zs R 23)) (R (newAt 12)) = 0 ∨ fits (turn (zs R 12)) (R (newAt 23)) = 0)
    exact not_or.2 ⟨ne_zero_of_eq_one (((inst% Z 22).1.turned (t _).fine.1).1.fit (inst% h 6).symm),
      ne_zero_of_eq_one (((inst% Z 11).1.turned (t _).fine.1).1.fit (inst% h 5))⟩
  --> k : ℕ;  hk : k < 24
  obtain ⟨a, b⟩ := (by decide : ∀ k < 24, when k < 24 ∧ newAt (when k) = k) k hk
  --> a : when k < 24;  b : newAt (when k) = k
  rw [e _ a, B _ a, b]

attribute [local irreducible] wg L1 in
theorem factor_prod (S : ℕ → ℕ) : ∏ k ∈ range 24, lk k (S (T1 k)) (S k) * wg S k = (∏ j ∈ range 23, factor S (j + 1)) * (wg S 5 * wg S 6 / wg S 17 / wg S 18) * 2 ^ 838 := by
  have := wg_pos S 17; have := wg_pos S 18
  --> this✝ : 0 < wg S 17;  this : 0 < wg S 18
  opened prod_range_succ prod_range_zero factor wn lnAt triAt lvAt DVl T1 lk Nat.reduceSub Nat.reduceLeDiff Nat.cast_ofNat Nat.cast_one
  rw [div_div _ (wg S 17), mul_div, div_mul_eq_mul_div, eq_div_iff (by positivity)]; ring

def skipped (d : Draw) (k : ℕ) : ℝ := letI R k := back (chain.Z d (when k)); (∏ i ∈ range 2, wgt (k + i + 2) (R (k + i)) (R (k + i + 1)) (R (k + i + 2)) : ℕ)
def Closes (d) := letI o := tilt (turn (chain.Z d 12)) * tilt (turn (chain.Z d 23)) / skipped d 3; letI n := tilt (chain.Z d 2) * tilt (chain.Z d 13) / skipped d 15
  attempt d = 1 ∧ ¬512 * o * n ≤ randint d 25 256 * (o * o + n * n)
abbrev rowAt (d k) := back (chain.Z d (when ((k + 12 * randint d 24 2) % 24)))

attribute [local irreducible] wg lk wn tilt in
theorem turned_law {R : ℕ → ℕ} (h : ∀ k < 24, Trip (R (T0 k)) (R (T1 k)) (R k)) : ∃ θ : Fin 2 → ℝ, ∑ c, θ c = 1 ∧ ∀ c, 0 ≤ θ c ∧
    Cyl 26 (θ c * ((∏ k ∈ range 24, lk k (R (T1 k)) (R k) * wg R k) / UNIT / 2 ^ 802))
      fun d => (Closes d ∧ randint d 24 2 = c) ∧ ∀ k < 24, rowAt d k = R k := by
  have p (k) : 0 < bias2 R k := div_pos (mul_pos (tilt_pos _) (tilt_pos _)) (mul_pos (wg_pos ..) (wg_pos ..))
  have := p 3
  --> this : 0 < bias2 R 3
  refine ⟨fun c => bias2 R (3 + 12 * c) ^ 2 / (bias2 R (3 + 12 * c) ^ 2 + bias2 R (15 - 12 * c) ^ 2), by simp; field, fun c => ⟨by positivity, ?_⟩⟩
  --> c : Fin 2
  --> ⊢ Cyl 26 ((fun c => bias2 R (3 + 12 * ↑c) ^ 2 / (bias2 R (3 + 12 * ↑c) ^ 2 + bias2 R (15 - 12 * ↑c) ^ 2)) c * …) …
  have (eq := e) S (k) := R ((k + 12 * c) % 24)
  --> S : ℕ → ℕ;  e : S = fun k => R ((k + 12 * ↑c) % 24)
  have T := (by decide : ∀ c < 2, ∀ k < 24, (T0 k + 12 * c) % 24 = T0 ((k + 12 * c) % 24) ∧ (T1 k + 12 * c) % 24 = T1 ((k + 12 * c) % 24)) c c.2
  --> T : ∀ k < 24, (T0 k + 12 * ↑c) % 24 = T0 ((k + 12 * ↑c) % 24) ∧ (T1 k + 12 * ↑c) % 24 = T1 ((k + 12 * ↑c) % 24)
  have w (k) (h : k < 24) : wg S k = wg R ((k + 12 * c) % 24) := by simp only [wg, wgt, cw, e, T k h, show (k + 12 * c) % 24 % 12 = k % 12 by omega]
  obtain ⟨e1, e2⟩ : bias2 S 3 = bias2 R (3 + 12 * c) ∧ bias2 S 15 = bias2 R (15 - 12 * c) := by simp (disch := decide) only [bias2, w]; /-> ⊢ bias S 3 / (wg R ((3 + 2 + 12 * ↑c) % 24) * wg R ((3 + 3 + 12 * ↑c) % 24)) = bias R (3 + 12 * ↑c) / (wg R (3 + 12 * ↑c + 2) * wg R (3 + 12 * ↑c + 3)) ∧ bias S 15 / (wg R ((15 + 2 + 12 * ↑c) % 24) * wg R ((15 + 3 + 12 * ↑c) % 24)) = bias R (15 - 12 * ↑c) / (wg R (15 - 12 * ↑c + 2) * wg R (15 - 12 * ↑c + 3)) -/ fin_cases c <;> simp [e, bias]
  have a := rows_law (R := S) fun k hk => by
    --> k : ℕ;  hk : k < 24  ⊢ Trip (S (T0 k)) (S (T1 k)) (S k)
    have := inst% h ((k + 12 * c) % 24)
    --> this : Trip (R (T0 ((k + 12 * ↑c) % 24))) (R (T1 ((k + 12 * ↑c) % 24))) (R ((k + 12 * ↑c) % 24))
    simpa only [e, T k hk]
  --> a : Cyl 24 ((∏ j ∈ range 23, factor S (j + 1)) / ↑UNIT / 4194304 * (2 ^ 58 * (bias S 3 / bias S 15))) fun d => attempt d = 1 ∧ (tilt (turn (chain.Z d 12)) * tilt (turn (chain.Z d 23)) = bias S 3 ∧ tilt (chain.Z d 2) * tilt (chain.Z d 13) = bias S 15) ∧ ∀ k < 24, back (chain.Z d (when k)) = S k
  have := p (3 + 12 * c); have := p (15 - 12 * c); dsimp only
  --> this✝ : 0 < bias2 R (3 + 12 * ↑c);  this : 0 < bias2 R (15 - 12 * ↑c)  ⊢ Cyl 26 (… * …) …
  generalize bias2 R (3 + _) = o, bias2 R (15 - _) = n at *
  --> o n : ℝ;  e1 : bias2 S 3 = o;  e2 : bias2 S 15 = n;  this✝ : 0 < o;  this : 0 < n
  --> ⊢ Cyl 26 (o ^ 2 / (o ^ 2 + n ^ 2) * …) …
  refine (a.step (w := 1) (n := 2) (R := (· = c.1)) ⟨c.1, c.2, by simp⟩ |>.step (w := ⌈512 * o * n / (o * o + n * n)⌉₊) (n := 256)
    (R := (· < 512 * o * n / (o * o + n * n))) ⟨0, by simp; field_simp; linarith [sq_nonneg (o - n)], by simp [Nat.lt_ceil]⟩).mono (fun d ⟨⟨⟨a, b, r⟩, k⟩, t⟩ => ?_) ?_
  --> d : Draw
  --> x✝ : ((attempt d = 1 ∧ (tilt (turn (chain.Z d 12)) * tilt (turn (chain.Z d 23)) = bias S 3 ∧ tilt (chain.Z d 2) * tilt (chain.Z d 13) = bias S 15) ∧ ∀ k < 24, back (chain.Z d (when k)) = S k) ∧ randint d 24 2 = ↑c) ∧ ↑(randint d (24 + 1) 256) < 512 * o * n / (o * o + n * n)
  --> a : attempt d = 1
  --> b : tilt (turn (chain.Z d 12)) * tilt (turn (chain.Z d 23)) = bias S 3 ∧ tilt (chain.Z d 2) * tilt (chain.Z d 13) = bias S 15
  --> r : ∀ k < 24, back (chain.Z d (when k)) = S k;  k : randint d 24 2 = ↑c
  --> t : ↑(randint d (24 + 1) 256) < 512 * o * n / (o * o + n * n)
  --> ⊢ (Closes d ∧ randint d 24 2 = ↑c) ∧ ∀ k < 24, rowAt d k = R k
  · have s : bias S 3 / skipped d 3 = o ∧ bias S 15 / skipped d 15 = n := by simp [← e1, ← e2, bias2, skipped, prod_range_succ, r, wg, T0, T1]
    simp only [Closes, a, b, k, s, rowAt, r _ (Nat.mod_lt _ (by omega)), not_le, (lt_div_iff₀ (by positivity)).1 t, true_and]; rw [e]
    --> ⊢ ∀ k < 24, (fun k => R ((k + 12 * ↑c) % 24)) ((k + 12 * ↑c) % 24) = R k
    exact fun k _ => congrArg R (by omega)
  --> ⊢ o ^ 2 / (o ^ 2 + n ^ 2) * … ≤ (∏ j ∈ range 23, factor S (j + 1)) / ↑UNIT / 4194304 * (2 ^ 58 * (bias S 3 / bias S 15)) * (↑1 / ↑2) * (↑⌈512 * o * n / (o * o + n * n)⌉₊ / ↑256)
  grw [← Nat.le_ceil]; swap; /-> ⊢ 0 ≤ (∏ j ∈ range 23, factor S (j + 1)) / ↑UNIT / 4194304 * (2 ^ 58 * (bias S 3 / bias S 15)) * (↑1 / ↑2) -/ pos
  --> ⊢ … ≤ … * (512 * o * n / (o * o + n * n) / ↑256)
  have q := wg_pos S
  --> q : ∀ (k : ℕ), 0 < wg S k
  have := q 5; have := q 6; have := q 17; have := q 18
  --> this✝² : 0 < wg S 5;  this✝¹ : 0 < wg S 6;  this✝ : 0 < wg S 17;  this : 0 < wg S 18
  rw [mul_assoc (_ * (2 ^ 58 * _)), mul_assoc (_ / 4194304), show 2 ^ 58 * (bias S 3 / bias S 15) * _ = 2 ^ 58 * (wg S 5 * wg S 6 / wg S 17 / wg S 18) * (o ^ 2 / (o ^ 2 + n ^ 2)) by
    rw [(div_eq_iff (by positivity)).1 e1, (div_eq_iff (by positivity)).1 e2]; push_cast; /-> ⊢ 2 ^ 58 * (o * (wg S 5 * wg S 6) / (n * (wg S 17 * wg S 18))) * (1 / 2 * (512 * o * n / (o * o + n * n) / 256)) = … -/ field]
  --> ⊢ … ≤ … * (2 ^ 58 * (wg S 5 * wg S 6 / wg S 17 / wg S 18) * (o ^ 2 / (o ^ 2 + n ^ 2)))
  rw [show ∏ k ∈ range 24, _ = ∏ k ∈ range 24, lk k (S (T1 k)) (S k) * wg S k from .symm <|
    prod_nbij' (fun k => (k + 12 * c) % 24) (fun k => (k + 12 * c) % 24) (by simp; omega) (by simp; omega) (by simp; omega) (by simp; omega) fun k h => by
      --> k : ℕ;  h : k ∈ range 24
      --> ⊢ lk k (S (T1 k)) (S k) * wg S k = lk ((k + 12 * ↑c) % 24) (R (T1 ((k + 12 * ↑c) % 24))) (R ((k + 12 * ↑c) % 24)) * wg R ((k + 12 * ↑c) % 24)
      rw [mem_range] at h; rw [w k h]; simp only [lk, e, T k h, show (k + 12 * c) % 24 % 12 = k % 12 by omega], factor_prod]
  --> ⊢ o ^ 2 / (o ^ 2 + n ^ 2) * ((∏ j ∈ range 23, factor S (j + 1)) * … * 2 ^ 838 / ↑UNIT / 2 ^ 802) ≤ (∏ j ∈ range 23, factor S (j + 1)) / ↑UNIT / 4194304 * (2 ^ 58 * (wg S 5 * wg S 6 / wg S 17 / wg S 18) * (o ^ 2 / (o ^ 2 + n ^ 2)))
  generalize UNIT = U, o ^ 2 / _ = z; apply le_of_eq; /-> U : ℕ;  z : ℝ  ⊢ z * (… / ↑U / 2 ^ 802) = (∏ j ∈ range 23, factor S (j + 1)) / ↑U / 4194304 * (… * z) -/ ring

end

end
end

section -- Up.Machine


/-! The laws of the two tape machines, whatever their heuristics do. -/
set_option maxHeartbeats 400000
noncomputable section
open Finset hiding val
open Classical Numerics Chance

structure Mach {ι : Type} (n : ℕ) (op pos : ℕ → ℕ) (dig : ι → ℕ → ℕ) (T : ℕ → ι → Draw → ℕ → ℕ) : Prop where
  choice : ∀ m i d t, op t % 16 = 0 ∧ op t / 16 < n ∧ pos (op t / 16) = t → T m i d t = if m = 0 then
    pick (if t - 2 < t then T m i d (t - 2) else 0) (if t - 1 < t then T m i d (t - 1) else 0) (randint d (op t / 16) 65536)
    else dig i (op t / 16) % 3
  box : ∀ m i d m' i' d' t, ¬(op t % 16 = 0 ∧ op t / 16 < n ∧ pos (op t / 16) = t) →
    (∀ j, (if j < t then T m i d j else 0) = if j < t then T m' i' d' j else 0) →
    (∀ j x, (if t ≤ j ∧ t / 2 ≤ j ∧ t / 4 ≤ j then x else T m i d j) = if t ≤ j ∧ t / 2 ≤ j ∧ t / 4 ≤ j then x else T m' i' d' j) →
    T m i d t = T m' i' d' t

@[simp] def odds (op pos dig T : ℕ → ℕ) (k : ℕ) := if 2 ≤ pos k ∧ op (pos k) = 16 * k ∧ T (pos k) = dig k % 3 then
  cut (T (pos k - 2)) (T (pos k - 1)) (T (pos k) + 1) - cut (T (pos k - 2)) (T (pos k - 1)) (T (pos k)) else 0
def chance (n : ℕ) (op pos dig T : ℕ → ℕ) : ℝ := (∏ k ∈ range n, (odds op pos dig T k : ℝ)) / 65536 ^ n

namespace Mach
variable {ι : Type} {n : ℕ} {op pos : ℕ → ℕ} {dig : ι → ℕ → ℕ} {T : ℕ → ι → Draw → ℕ → ℕ} (h : Mach n op pos dig T)
include h

theorem agree {m i d m' i' d'} (H : ∀ t, op t % 16 = 0 ∧ op t / 16 < n ∧ pos (op t / 16) = t →
    (∀ j < t, T m i d j = T m' i' d' j) → T m i d t = T m' i' d' t) : T m i d = T m' i' d' := by
  ext t; induction t using Nat.strong_induction_on with | _ t ih =>
  --> t : ℕ;  ih : ∀ m_1 < t, T m i d m_1 = T m' i' d' m_1  ⊢ T m i d t = T m' i' d' t
  exact _root_.by_cases (H t · ih) (h.box _ _ _ _ _ _ t · (by grind) (by grind))

theorem same {m i d e} (H : m = 0 → ∀ k < n, randint d k 65536 = randint e k 65536) : T m i d = T m i e :=
  h.agree fun t c ih => by simp +contextual only [h.choice _ _ _ t c]; /-> ⊢ (if m = 0 then pick (if t - 2 < t then T 0 i d (t - 2) else 0) (if t - 1 < t then T 0 i d (t - 1) else 0) (randint d (op t / 16) 65536) else dig i (op t / 16) % 3) = if m = 0 then pick (if t - 2 < t then T 0 i e (t - 2) else 0) (if t - 1 < t then T 0 i e (t - 1) else 0) (randint e (op t / 16) 65536) else dig i (op t / 16) % 3 -/ grind

theorem simple (m i) : Simple (T m i) :=
  (Simple.pi fun k : Fin n => .rand k 65536).factor fun _ _ e => h.same fun _ k hk => congrFun e ⟨k, hk⟩

theorem hit {i j} (hp : 0 < chance n op pos (dig j) (T 1 j 0)) : Pr (T 0 i · = T 1 j 0) = chance n op pos (dig j) (T 1 j 0) := by
  have hp := hp.ne'
  --> hp : chance n op pos (dig j) (T 1 j 0) ≠ 0
  simp [chance, prod_eq_zero_iff] at hp
  --> hp : ∀ x < n, 2 ≤ pos x ∧ op (pos x) = 16 * x ∧ T 1 j 0 (pos x) = dig j x % 3 ∧ ¬cut (T 1 j 0 (pos x - 2)) (T 1 j 0 (pos x - 1)) (T 1 j 0 (pos x) + 1) - cut (T 1 j 0 (pos x - 2)) (T 1 j 0 (pos x - 1)) (T 1 j 0 (pos x)) = 0
  have pk (x y u v) (_ : u < 65536) (_ : v < 3) : pick x y u = v ↔ u ∈ Ico (cut x y v) (cut x y (v + 1)) := by
    interval_cases v <;> simp [pick, cut] <;> grind
  have key (d k) (hk : k < n) (H : ∀ t < pos k, T 0 i d t = T 1 j 0 t) := (show T 0 i d (pos k) = T 1 j 0 (pos k) ↔ _ by
    have := hp k hk
    --> this : 2 ≤ pos k ∧ op (pos k) = 16 * k ∧ T 1 j 0 (pos k) = dig j k % 3 ∧ ¬cut (T 1 j 0 (pos k - 2)) (T 1 j 0 (pos k - 1)) (T 1 j 0 (pos k) + 1) - cut (T 1 j 0 (pos k - 2)) (T 1 j 0 (pos k - 1)) (T 1 j 0 (pos k)) = 0
    rw [h.choice 0 _ _ _ (by simp [this, hk])]; simp (disch := omega) [H, this.2.1, if_pos]).trans
    (pk (T 1 j 0 (pos k - 2)) (T 1 j 0 (pos k - 1)) _ (T 1 j 0 (pos k)) (randint_lt d k (by omega)) (by grind))
  --> key : ∀ (d : Draw), ∀ k < n, (∀ t < pos k, T 0 i d t = T 1 j 0 t) → (T 0 i d (pos k) = T 1 j 0 (pos k) ↔ randint d k 65536 ∈ Ico (cut (T 1 j 0 (pos k - 2)) (T 1 j 0 (pos k - 1)) (T 1 j 0 (pos k))) (cut (T 1 j 0 (pos k - 2)) (T 1 j 0 (pos k - 1)) (T 1 j 0 (pos k) + 1)))
  refine (congrArg Pr (funext fun d => propext ⟨fun e k hk => (key d k (mem_range.1 hk) (by simp [e])).1 (by rw [e]),
    fun e => h.agree fun t c => c.2.2 ▸ fun ih => (key d _ c.2.1 ih).2 (e _ (mem_range.2 c.2.1))⟩)).trans
    ((Pr_intervals (range n) _ _ _ (by grind [cut])).trans ?_)
  --> ⊢ ∏ k ∈ range n, ↑(cut (T 1 j 0 (pos k - 2)) (T 1 j 0 (pos k - 1)) (T 1 j 0 (pos k) + 1) - cut (T 1 j 0 (pos k - 2)) (T 1 j 0 (pos k - 1)) (T 1 j 0 (pos k))) / ↑65536 = chance n op pos (dig j) (T 1 j 0)
  rw [prod_div_distrib, chance]; congr! 3 with k hk
  --> k : ℕ;  hk : k ∈ range n  ⊢ … - … = odds op pos (dig j) (T 1 j 0) k
  · rw [odds, if_pos (by grind)]
  --> ⊢ ∏ x ∈ range n, ↑65536 = 65536 ^ n
  · simp

theorem law {σ : Type} [Fintype σ] (emb : σ → ι) (inj : emb.Injective) (out : (ℕ → ℕ) → ι) (ok : (ℕ → ℕ) → Prop)
    (hok : ∀ t, ok t → ∃ s, emb s = out t) (c : (ℕ → ℕ) → ℕ) (φ : (ℕ → ℕ) → ℝ) (i) :
    Ex (fun d => let t := T 0 i d; let p := chance n op pos (dig (out t)) t
      ind (ok t ∧ val (c t + 1) ≤ p ∧ uniform d n * p < val (c t + 1)) * φ t) =
    ∑ s, let t := T 1 (emb s) 0; ind (ok t ∧ val (c t + 1) ≤ chance n op pos (dig (out t)) t ∧ out t = emb s) * (val (c t + 1) * φ t) := by
  have := h.simple
  --> this : ∀ (m : ℕ) (i : ι), Simple (T m i)
  have v (c) : 0 < Numerics.val (c + 1) := by simp [Numerics.val, Real.exp_pos]
  rw [Ex_congr (g := fun d => ∑ s, let t := T 1 (emb s) 0; let p := chance n op pos (dig (out t)) t
    ind (ok t ∧ val (c t + 1) ≤ p ∧ out t = emb s) * ((if uniform d n * p < val (c t + 1) then ind (T 0 i d = t) else 0) * φ t))]
  --> ⊢ (Ex fun d => ∑ s, let t := T 1 (emb s) 0; let p := chance n op pos (dig (out t)) t; ind (ok t ∧ val (c t + 1) ≤ p ∧ out t = emb s) * ((if uniform d n * p < val (c t + 1) then ind (T 0 i d = t) else 0) * φ t)) = …
  · dsimp only; rw [Ex_sum]; congr! 1 with s
    --> s : σ;  a✝ : s ∈ univ  ⊢ (long)
    rw [Ex_mul_left, Ex_mul_right, ind]; split; swap; /-> h✝ : ¬(ok (T 1 (emb s) 0) ∧ val (c (T 1 (emb s) 0) + 1) ≤ chance n op pos (dig (out (T 1 (emb s) 0))) (T 1 (emb s) 0) ∧ out (T 1 (emb s) 0) = emb s)  ⊢ 0 * ((Ex fun d => if uniform d n * chance n op pos (dig (out (T 1 (emb s) 0))) (T 1 (emb s) 0) < val (c (T 1 (emb s) 0) + 1) then ind (T 0 i d = T 1 (emb s) 0) else 0) * φ (T 1 (emb s) 0)) = 0 * (val (c (T 1 (emb s) 0) + 1) * φ (T 1 (emb s) 0)) -/ simp
    --> h✝ : ok (T 1 (emb s) 0) ∧ val (c (T 1 (emb s) 0) + 1) ≤ chance n op pos (dig (out (T 1 (emb s) 0))) (T 1 (emb s) 0) ∧ out (T 1 (emb s) 0) = emb s
    --> ⊢ 1 * ((Ex fun d => if uniform d n * chance n op pos (dig (out (T 1 (emb s) 0))) (T 1 (emb s) 0) < val (c (T 1 (emb s) 0) + 1) then ind (T 0 i d = T 1 (emb s) 0) else 0) * φ (T 1 (emb s) 0)) = 1 * (val (c (T 1 (emb s) 0) + 1) * φ (T 1 (emb s) 0))
    obtain ⟨-, a, b⟩ := ‹_ ∧ _›
    --> a : val (c (T 1 (emb s) 0) + 1) ≤ chance n op pos (dig (out (T 1 (emb s) 0))) (T 1 (emb s) 0)
    --> b : out (T 1 (emb s) 0) = emb s
    rw [b] at a ⊢
    --> a : val (c (T 1 (emb s) 0) + 1) ≤ chance n op pos (dig (emb s)) (T 1 (emb s) 0)
    --> ⊢ 1 * ((Ex fun d => if uniform d n * chance n op pos (dig (emb s)) (T 1 (emb s) 0) < val (c (T 1 (emb s) 0) + 1) then ind (T 0 i d = T 1 (emb s) 0) else 0) * φ (T 1 (emb s) 0)) = …
    have p := (v _).trans_le a
    --> p : 0 < chance n op pos (dig (emb s)) (T 1 (emb s) 0)
    rw [Ex_coin n (v _).le a _ (by simple) fun d e _ H => by rw [h.same (e := e) fun _ k hk => by rw [randint, H k hk.ne]; rfl],
      Ex_ind, h.hit p, div_mul_cancel₀ _ p.ne']
  --> ⊢ ∀ (d : Draw), (let t := T 0 i d; …) = ∑ s, let t := T 1 (emb s) 0; let p := chance n op pos (dig (out t)) t; ind (ok t ∧ val (c t + 1) ≤ p ∧ out t = emb s) * ((if uniform d n * p < val (c t + 1) then ind (T 0 i d = t) else 0) * φ t)
  intro d; dsimp only; rw [ind]; split
  --> d : Draw
  --> h✝ : ok (T 0 i d) ∧ val (c (T 0 i d) + 1) ≤ chance n op pos (dig (out (T 0 i d))) (T 0 i d) ∧ uniform d n * chance n op pos (dig (out (T 0 i d))) (T 0 i d) < val (c (T 0 i d) + 1)
  --> ⊢ 1 * φ (T 0 i d) = ∑ s, ind (ok (T 1 (emb s) 0) ∧ val (c (T 1 (emb s) 0) + 1) ≤ chance n op pos (dig (out (T 1 (emb s) 0))) (T 1 (emb s) 0) ∧ out (T 1 (emb s) 0) = emb s) * ((if uniform d n * chance n op pos (dig (out (T 1 (emb s) 0))) (T 1 (emb s) 0) < val (c (T 1 (emb s) 0) + 1) then ind (T 0 i d = T 1 (emb s) 0) else 0) * φ (T 1 (emb s) 0))
  · obtain ⟨a, b, c⟩ := ‹_ ∧ _›
    --> h✝ : ok (T 0 i d) ∧ val (c✝ (T 0 i d) + 1) ≤ … ∧ … < val (c✝ (T 0 i d) + 1);  a : ok (T 0 i d)
    --> b : val (c✝ (T 0 i d) + 1) ≤ chance n op pos (dig (out (T 0 i d))) (T 0 i d)
    --> c : uniform d n * chance n op pos (dig (out (T 0 i d))) (T 0 i d) < val (c✝ (T 0 i d) + 1)
    --> ⊢ 1 * φ (T 0 i d) = ∑ s, ind (ok (T 1 (emb s) 0) ∧ val (c✝ (T 1 (emb s) 0) + 1) ≤ … ∧ out (T 1 (emb s) 0) = emb s) * ((if … < val (c✝ (T 1 (emb s) 0) + 1) then ind (T 0 i d = T 1 (emb s) 0) else 0) * φ (T 1 (emb s) 0))
    obtain ⟨s, hs⟩ := hok _ a
    --> s : σ;  hs : emb s = out (T 0 i d)
    have hp := ((v _).trans_le b).ne'
    --> hp : chance n op pos (dig (out (T 0 i d))) (T 0 i d) ≠ 0
    simp [chance, prod_eq_zero_iff] at hp
    --> hp : ∀ x < n, 2 ≤ pos x ∧ op (pos x) = 16 * x ∧ T 0 i d (pos x) = dig (out (T 0 i d)) x % 3 ∧ ¬cut (T 0 i d (pos x - 2)) (T 0 i d (pos x - 1)) (T 0 i d (pos x) + 1) - cut (T 0 i d (pos x - 2)) (T 0 i d (pos x - 1)) (T 0 i d (pos x)) = 0
    have e : T 1 (emb s) 0 = T 0 i d := h.agree fun t c _ => by
      --> h✝ : ok (T 0 i d) ∧ val (c✝¹ (T 0 i d) + 1) ≤ … ∧ … < val (c✝¹ (T 0 i d) + 1)
      --> b : val (c✝¹ (T 0 i d) + 1) ≤ chance n op pos (dig (out (T 0 i d))) (T 0 i d)
      --> c✝ : uniform d n * chance n op pos (dig (out (T 0 i d))) (T 0 i d) < val (c✝¹ (T 0 i d) + 1);  t : ℕ
      --> c : op t % 16 = 0 ∧ op t / 16 < n ∧ pos (op t / 16) = t;  x✝ : ∀ j < t, T 1 (emb s) 0 j = T 0 i d j
      --> ⊢ T 1 (emb s) 0 t = T 0 i d t
      rw [h.choice _ _ _ t c, hs, ← (hp _ c.2.1).2.2.1, c.2.2]; /-> ⊢ (if 1 = 0 then pick (if t - 2 < t then T 1 (out (T 0 i d)) 0 (t - 2) else 0) (if t - 1 < t then T 1 (out (T 0 i d)) 0 (t - 1) else 0) (randint 0 (op t / 16) 65536) else T 0 i d t) = T 0 i d t -/ rfl
    rw [Fintype.sum_eq_single s fun x hx => by have := inj.ne hx; simp +contextual [ind]; /-> x : σ;  hx : x ≠ s;  this : emb x ≠ emb s  ⊢ uniform d n * chance n op pos (dig (out (T 1 (emb x) 0))) (T 1 (emb x) 0) < val (c✝ (T 1 (emb x) 0) + 1) → T 0 i d = T 1 (emb x) 0 → ok (T 1 (emb x) 0) → val (c✝ (T 1 (emb x) 0) + 1) ≤ chance n op pos (dig (out (T 1 (emb x) 0))) (T 1 (emb x) 0) → out (T 1 (emb x) 0) = emb x → φ (T 1 (emb x) 0) = 0 -/ grind]
    --> ⊢ 1 * φ (T 0 i d) = …
    rw [e]; /-> ⊢ 1 * φ (T 0 i d) = ind (ok (T 0 i d) ∧ val (c✝ (T 0 i d) + 1) ≤ chance n op pos (dig (out (T 0 i d))) (T 0 i d) ∧ out (T 0 i d) = emb s) * ((if uniform d n * chance n op pos (dig (out (T 0 i d))) (T 0 i d) < val (c✝ (T 0 i d) + 1) then ind (T 0 i d = T 0 i d) else 0) * φ (T 0 i d)) -/ simp [a, b, c, hs]
  --> d : Draw
  --> h✝ : ¬(ok (T 0 i d) ∧ val (c (T 0 i d) + 1) ≤ chance n op pos (dig (out (T 0 i d))) (T 0 i d) ∧ uniform d n * chance n op pos (dig (out (T 0 i d))) (T 0 i d) < val (c (T 0 i d) + 1))
  --> ⊢ 0 * φ (T 0 i d) = ∑ s, ind (ok (T 1 (emb s) 0) ∧ val (c (T 1 (emb s) 0) + 1) ≤ chance n op pos (dig (out (T 1 (emb s) 0))) (T 1 (emb s) 0) ∧ out (T 1 (emb s) 0) = emb s) * ((if uniform d n * chance n op pos (dig (out (T 1 (emb s) 0))) (T 1 (emb s) 0) < val (c (T 1 (emb s) 0) + 1) then ind (T 0 i d = T 1 (emb s) 0) else 0) * φ (T 1 (emb s) 0))
  · rw [sum_eq_zero fun x _ => by simp [ind]; grind, zero_mul]

end Mach

set_option hygiene false in
macro "machine" e:ident : tactic => `(tactic| (
  refine ⟨fun m i d t c => ?_, fun m i d m' i' d' t c h1 h2 => ?_⟩
  · rw [$e:ident]; change (if _ then _ else _) = _; exact if_pos c
  · conv => congr <;> rw [$e:ident]
    simp -zeta only [h1, h2]
    change (if _ then _ else _) = if _ then _ else _
    exact (if_neg c).trans (if_neg c).symm))

theorem col_mach (ph cx) : Mach (dNCS ph) (dOPS ph) (dPOSS ph) (cdig ph) fun m i d => col.T ph m i d cx := by machine col.T.eq_def
theorem ring_mach : Mach (dNCF 0) (dOPF 0) (dPOSF 0) (fun i : ℕ × ℕ × ℕ × ℕ => rdig i.1 i.2.1 i.2.2.1 i.2.2.2)
    fun m i d => ring.T m i.1 i.2.1 i.2.2.1 i.2.2.2 d := by machine ring.T.eq_def

def colq (ph c0 c1 a b c2 c3 c4 c5 c6 t : ℕ) := Numerics.val (col ph c0 c1 a b c2 c3 c4 c5 c6 1 t 0 % 33554432)
def qf' (c0 c1 a b c2 c3 c4 c5 c6 a2 b2 : ℕ) := qf c0 c1 a b c2 c3 c4 c5 c6 a2 b2 0
def ff' (u v a b : ℕ) := ff u v a b 0

namespace Numerics
variable (ph c0 c1 a b c2 c3 c4 c5 c6 m t : ℕ)

theorem col.simple : Simple (col ph c0 c1 a b c2 c3 c4 c5 c6 m t) := by
  unfold col
  have := (col_mach ph ·|>.simple m t)
  --> this : ∀ (x : ℕ → ℕ), Simple fun d => T ph m t d x  ⊢ (long)
  dsimp only; simple
theorem ring.simple : Simple (ring m c0 c1 a b t) := by
  have := ring_mach.simple m (c0, c1, a, b)
  --> this : Simple fun d => T m (c0, c1, a, b).1 (c0, c1, a, b).2.1 (c0, c1, a, b).2.2.1 (c0, c1, a, b).2.2.2 d
  unfold ring; dsimp only at *; /-> this : Simple fun d => T m c0 c1 a b d  ⊢ (long) -/ simple

@[simp] theorem qf_eq (d) : qf c0 c1 a b c2 c3 c4 c5 c6 m t d = qf' c0 c1 a b c2 c3 c4 c5 c6 m t := by
  have this (ph t cx) : col.T ph 1 t d cx = col.T ph 1 t 0 cx := (col_mach ph cx).same (by simp)
  simp only [qf', qf, col, this, one_ne_zero, if_false]
@[simp] theorem ff_eq (d) : ff c0 c1 a b d = ff' c0 c1 a b := by
  have this (u v a b) : ring.T 1 u v a b d = ring.T 1 u v a b 0 := ring_mach.same (i := (u, v, a, b)) (by simp)
  simp only [ff', ff, qr, ring, this, one_ne_zero, if_false]
@[simp] theorem gg_eq (d) : gg c0 c1 a b d = ff' c1 c0 (dJA a) (dJA b) := ff_eq ..
theorem val.nonneg : 0 ≤ val t := by unfold val; /-> ⊢ 0 ≤ if t = 0 then 0 else Real.exp (-(↑t / 262144)) -/ pos
theorem qr.nonneg (d) : 0 ≤ qr c0 c1 a b d := by unfold qr; /-> ⊢ 0 ≤ if can c0 c1 = 0 then 0 else val (ring 1 c0 c1 a b 0 d % 33554432) -/ pos
theorem _root_.qf'.nonneg : 0 ≤ qf' c0 c1 a b c2 c3 c4 c5 c6 m t := by unfold qf' qf; /-> ⊢ 0 ≤ val (col 0 c0 c1 a b 0 0 0 0 0 1 c2 0 % 33554432) * val (col 1 c0 c1 a b c2 0 0 0 0 1 c3 0 % 33554432) * val (col 2 c0 c1 a b c2 c3 0 0 0 1 c4 0 % 33554432) * val (col 3 c0 c1 a b c2 c3 c4 0 0 1 c5 0 % 33554432) * val (col 4 c0 c1 a b c2 c3 c4 c5 0 1 c6 0 % 33554432) * val (col 5 c0 c1 a b c2 c3 c4 c5 c6 1 (m + 1538 * t) 0 % 33554432) -/ pos
theorem _root_.ff'.nonneg : 0 ≤ ff' c0 c1 a b := Real.sqrt_nonneg _

theorem unpack {c} (h : c < 33554432) (t) : (t * 33554432 + c) / 33554432 = t ∧ (t * 33554432 + c) % 33554432 = c := by omega
theorem sampled {p q : Prop} {c s t} {_ : Decidable ((c + 1 < 33554432 ∧ p) ∧ q)} {φ : ℕ → ℕ → ℕ → ℝ} :
    letI P := (c + 1 < 33554432 ∧ p) ∧ q; letI r := if P then t * 33554432 + (c + 1) else 0
    ind P * φ t (c + 1) s = if r = 0 then 0 else φ (r / 33554432) (r % 33554432) (if P then s else 0) := by
  by_cases h : (c + 1 < 33554432 ∧ p) ∧ q
  --> h : (c + 1 < 33554432 ∧ p) ∧ q
  · simp only [h, and_self, if_true, unpack h.1.1]; /-> ⊢ ind True * φ t (c + 1) s = if t * 33554432 + (c + 1) = 0 then 0 else φ t (c + 1) s -/ simp
  --> h : ¬((c + 1 < 33554432 ∧ p) ∧ q)
  · simp [h]
theorem evaluated {p q : Prop} {c t} {_ : Decidable ((c < 33554432 ∧ p) ∧ q)} {φ : ℝ → ℝ} {x} (e : (c < 33554432 ∧ p) ∧ q → x = φ (val c)) :
    letI P := (c < 33554432 ∧ p) ∧ q; letI r := val ((if P then t * 33554432 + c else 0) % 33554432)
    ind P * (val c * x) = r * φ r := by
  by_cases h : (c < 33554432 ∧ p) ∧ q
  --> h : (c < 33554432 ∧ p) ∧ q
  · simp only [h, and_self, if_true, unpack h.1.1]; /-> ⊢ ind True * (val c * x) = val c * φ (val c) -/ simp [e h]
  --> h : ¬((c < 33554432 ∧ p) ∧ q)
  · simp [h, val]

theorem col_law (φ : ℕ → ℝ → ℝ) :
    Ex (fun d => let r := col ph c0 c1 a b c2 c3 c4 c5 c6 0 0 d; if r = 0 then 0 else φ (r / 33554432) (val (r % 33554432))) =
    ∑ t ∈ range (if ph < 5 then 282429536481 else 2365444), colq ph c0 c1 a b c2 c3 c4 c5 c6 t * φ t (colq ph c0 c1 a b c2 c3 c4 c5 c6 t) := by
  unfold colq col
  simp -zeta only [↓reduceIte, one_ne_zero]
  extract_lets; rename ℕ → ℕ => cx; clear_value cx
  --> cx : ℕ → ℕ  ⊢ (long)
  generalize (if ph < 5 then _ else _ : ℕ) = N
  --> N : ℕ  ⊢ (long)
  rw [sum_Lt]
  refine (Ex_congr fun d => ?_).trans (((col_mach ph cx).law (σ := Lt N) (·.1) (fun _ _ => Lt.ext) (· (dLENS ph - 1))
    (fun T => ?c T + 1 < 33554432 ∧ T (dLENS ph - 1) < N) (fun _ h => ⟨⟨_, h.2⟩, rfl⟩) ?c
    (fun T => φ (T (dLENS ph - 1)) (val (?c T + 1))) 0).trans (sum_congr rfl fun s _ => ?_))
  case c => exact fun T => (∑ k ∈ range (dNCS ph), dLG (odds (dOPS ph) (dPOSS ph) (cdig ph (T (dLENS ph - 1))) T k)) / 64
  --> d : Draw  ⊢ (long)
  exacts [by symm; apply sampled (φ := fun a b _ => φ a (val b)) (s := 0), by apply evaluated (φ := φ s.1); intro h; /-> s : Lt N;  x✝ : s ∈ univ  ⊢ φ (col.T ph 1 s.val 0 cx (dLENS ph - 1)) (val ((∑ k ∈ range (dNCS ph), dLG (odds (dOPS ph) (dPOSS ph) (cdig ph (col.T ph 1 s.val 0 cx (dLENS ph - 1))) (col.T ph 1 s.val 0 cx) k)) / 64 + 1)) = φ s.val (val ((∑ k ∈ range (dNCS ph), dLG (odds (dOPS ph) (dPOSS ph) (cdig ph (col.T ph 1 s.val 0 cx (dLENS ph - 1))) (col.T ph 1 s.val 0 cx) k)) / 64 + 1)) -/ simp only [h.2.2]]

theorem ring_law (φ : ℕ → ℕ → ℝ) :
    Ex (fun d => if ring 0 0 0 0 0 1 d = 0 then 0 else φ (ring 0 0 0 0 0 1 d / 33554432) (ring 0 0 0 0 0 2 d)) =
    ∑ x : St, (qr ◁ x) 0 * φ x.1.1 ((x.2.1.1 * 1538 + x.2.2.1.1) * 1538 + x.2.2.2.1) := by
  let o (T : ℕ → ℕ) (j) := T (dLENF 0 - j)
  let c (T) := max (∑ k ∈ range (dNCF 0), dLG (odds (dOPF 0) (dPOSF 0) (rdig (o T 5) (o T 4) (o T 3) (o T 2)) T k)) (o T 1) / 64
  refine (Ex_congr fun d => ?_).trans ((ring_mach.law (fun x : St => (·, ·, ·, ·) ◁ x) (fun _ _ => by simp [Prod.ext_iff, Lt.ext_iff])
    (fun T => (o T 5, o T 4, o T 3, o T 2))
    (fun T => c T + 1 < 33554432 ∧ 0 < can (o T 5) (o T 4) ∧ o T 5 < 282429536481 ∧ o T 4 < 282429536481 ∧ o T 3 < 1538 ∧ o T 2 < 1538)
    (fun _ ⟨_, _, a, b, c, d⟩ => ⟨(⟨_, a⟩, ⟨_, b⟩, ⟨_, c⟩, ⟨_, d⟩), rfl⟩) c
    (fun T => φ (o T 5) ((o T 4 * 1538 + o T 3) * 1538 + o T 2)) (0, 0, 0, 0)).trans (sum_congr rfl fun s _ => ?_))
  --> d : Draw  ⊢ (long)
  · simp only [ring, ↓reduceIte, Nat.reduceLT]; symm; apply sampled (φ := fun a _ s => φ a s)
  --> s : St;  x✝ : s ∈ univ  ⊢ (long)
  · rw [qr, ite_eq_right_iff.2 fun h => by rw [ring, if_neg fun ⟨a, _, b⟩ => a.2.1.ne' (by rw [b.1, b.2.1, h])]; /-> h : can s.1.val s.2.1.val = 0  ⊢ 0 = val (0 % 33554432) -/ simp [val]]
    simp only [ring, ↓reduceIte, Nat.reduceLT, one_ne_zero, Prod.mk.injEq]
    apply evaluated (φ := fun _ => _); intro h; /-> ⊢ φ (o (ring.T 1 s.1.val s.2.1.val s.2.2.1.val s.2.2.2.val 0) 5) ((o (ring.T 1 s.1.val s.2.1.val s.2.2.1.val s.2.2.2.val 0) 4 * 1538 + o (ring.T 1 s.1.val s.2.1.val s.2.2.1.val s.2.2.2.val 0) 3) * 1538 + o (ring.T 1 s.1.val s.2.1.val s.2.2.1.val s.2.2.2.val 0) 2) = φ s.1.val ((s.2.1.val * 1538 + s.2.2.1.val) * 1538 + s.2.2.2.val) -/ simp only [h.2.2]

end Numerics

end
end

section -- Up.Spec


/-! The eigenvalue bound.  The operator is `(f (k₁ + k₂) f + H) J`, with symmetric `k₁`, `k₂` and `H`. -/
set_option maxHeartbeats 400000
noncomputable section
open Finset Classical Matrix Numerics

theorem consts_pos : 1 < M ∧ 0 < MK ∧ 0 < UN ∧ 0 < 6 * MK - UN ∧ 0 < TH ∧ 0 < MP ∧ 0 < OM ∧ 0 < TAU ∧ 0 < BW ∧ 0 < TT ∧ 0 < KF ∧ 0 < ON := by
  norm_num [M, MK, UN, TH, TT, MP, OM, TAU, BW, KF, ON]
notation "LEN" => √(M * MK)
macro "consts" : tactic => `(tactic| obtain ⟨_, _, _, _, _, _, _, _, _, _, _, _⟩ := consts_pos)

structure Split (S : Type) [Fintype S] where
  J : S → S
  (f a s : S → ℝ)
  (k1 k2 H : Matrix S S ℝ)
  (y0 μ r σ n r4 r5 c c5 b e κ : ℝ)
  inv : J.Involutive
  nn : (∀ x, 0 ≤ f x) ∧ (∀ x y, 0 ≤ k1 x y) ∧ (∀ x y, 0 ≤ k2 x y) ∧ (∀ x y, 0 ≤ H x y) ∧ 0 ≤ e ∧ 0 ≤ c ∧ (∀ x, 0 ≤ a x) ∧ (∀ x, 0 ≤ s x) ∧
    0 ≤ r ∧ 0 ≤ σ ∧ 0 < n ∧ 0 ≤ r4 ∧ 0 ≤ r5 ∧ 0 ≤ c5 ∧ 0 ≤ b
  s1 : ∀ x y, k1 x y = k1 y x
  s2 : ∀ x y, k2 x y = k2 y x
  sH : ∀ x y, H x y = H y x
  cap : ∀ x y, k1 x y ≤ MK
  row : ∀ x, ∑ y, (k1 x y + k2 x y) * (f y * f (J y)) = a x + s x
  row1 : ∀ x, ∑ y, k1 x y * (f y * f (J y)) ≤ M
  aM : ∀ x, a x ≤ M
  norm : ∑ x, f x ^ 2 ≤ n ^ 2
  main : ∑ x, f x * f (J x) * (a x + s x - 1) ≤ μ
  hr : ∑ x, ((a x + s x + (a (J x) + s (J x))) / 2 - 1 + y0) ^ 2 * (f x * f (J x)) ≤ r ^ 2
  m3 : ∑ x, f x * f (J x) * ∑ y, (k1 x y + k2 x y - TT) * ((k1 x y + k2 x y + (k1 (J x) (J y) + k2 (J x) (J y))) / 2 - TT) * (f y * f (J y)) ≤ σ ^ 2
  m4 : ∑ x, (f x * (a x - 1)) ^ 2 ≤ r4 ^ 2
  m5 : ∑ x, f x ^ 2 * ∑ y, (k1 x y + k2 x y - TT) ^ 2 * (f y * f (J y)) ≤ r5 ^ 2
  h5 : ∑ x, f x ^ 2 * ∑ y, k2 x y ^ 2 * (f y * f (J y)) ≤ c5 ^ 2
  hb : ∑ x, (f x * s x) ^ 2 ≤ b ^ 2
  c0 : ∑ x, ∑ y, (f x * k2 x y * f y) ^ 2 ≤ c ^ 2
  hs : ∑ x, ∑ y, H x y ^ 2 ≤ e ^ 2
  hκ : (fun x => f (J x)) ⬝ᵥ H *ᵥ (fun x => f (J x)) ≤ κ
  small : e * (1 + c) < 1 / 2

namespace Split
variable {S : Type} [Fintype S] (Z : Split S) {u v δ : S → ℝ} {D A B s : ℝ}

abbrev g (x : S) := Z.f (Z.J x)
abbrev p (x : S) := Z.f x * Z.f (Z.J x)
def amp := (1 + Z.c) / (1 - Z.e * (1 + Z.c))
def be (x y : ℝ) := (1 + Z.amp * Z.e / 2) * x + Z.amp * Z.e / 2 * Z.e * y
def form (v u : S → ℝ) := v ⬝ᵥ Z.H *ᵥ u + Z.amp * (nr (Z.H *ᵥ v) * nr (Z.H *ᵥ u))
def rad (D : ℝ) := Z.n + Z.r4 + Z.b + Z.r5 * D
def push (δ : S → ℝ) (x : S) := ∑ y, (Z.k1 x y + Z.k2 x y) * (Z.p y * (1 + δ y))
def vec (δ : S → ℝ) (x : S) := Z.g x * Z.push δ (Z.J x)

theorem amp0 : 0 ≤ Z.amp := div_nonneg (by linarith [Z.nn.2.2.2.2.2.1]) (by linarith [Z.small])
set_option hygiene false in
macro "basics" : tactic => `(tactic| (consts; obtain ⟨f0, k10, k20, H0, e0, c0, a0, _, _, _, _, _, _, _, _⟩ := Z.nn; have := Z.amp0))
theorem ng : nr Z.g ≤ Z.n := (nr_comp Z.inv _).trans_le (nr_le Z.norm (by basics; pos))

theorem form_le (hv : nr v ≤ A) (hu : nr u ≤ B) (hs : v ⬝ᵥ Z.H *ᵥ u ≤ s) (hA : 0 < A * B := by positivity)
    (v0 : ∀ x, 0 ≤ v x := by pos) (u0 : ∀ x, 0 ≤ u x := by pos) : 0 ≤ Z.form v u ∧ Z.form v u ≤ Z.be s (A * B) := by
  basics; unfold form be
  --> left✝¹⁷ : 1 < M;  left✝¹⁶ : 0 < MK;  left✝¹⁵ : 0 < UN;  left✝¹⁴ : 0 < 6 * MK - UN;  left✝¹³ : 0 < TH
  --> left✝¹² : 0 < MP;  left✝¹¹ : 0 < OM;  left✝¹⁰ : 0 < TAU;  left✝⁹ : 0 < BW;  left✝⁸ : 0 < TT
  --> left✝⁷ : 0 < KF;  right✝¹ : 0 < ON;  f0 : ∀ (x : S), 0 ≤ Z.f x;  k10 : ∀ (x y : S), 0 ≤ Z.k1 x y
  --> k20 : ∀ (x y : S), 0 ≤ Z.k2 x y;  H0 : ∀ (x y : S), 0 ≤ Z.H x y;  e0 : 0 ≤ Z.e;  c0 : 0 ≤ Z.c
  --> a0 : ∀ (x : S), 0 ≤ Z.a x;  left✝⁶ : ∀ (x : S), 0 ≤ Z.s x;  left✝⁵ : 0 ≤ Z.r;  left✝⁴ : 0 ≤ Z.σ
  --> left✝³ : 0 < Z.n;  left✝² : 0 ≤ Z.r4;  left✝¹ : 0 ≤ Z.r5;  left✝ : 0 ≤ Z.c5;  right✝ : 0 ≤ Z.b
  --> this : 0 ≤ Z.amp
  --> ⊢ 0 ≤ v ⬝ᵥ Z.H *ᵥ u + Z.amp * (nr (Z.H *ᵥ v) * nr (Z.H *ᵥ u)) ∧ v ⬝ᵥ Z.H *ᵥ u + Z.amp * (nr (Z.H *ᵥ v) * nr (Z.H *ᵥ u)) ≤ (1 + Z.amp * Z.e / 2) * s + Z.amp * Z.e / 2 * Z.e * (A * B)
  refine ⟨by pos, ?_⟩
  --> ⊢ v ⬝ᵥ Z.H *ᵥ u + Z.amp * (nr (Z.H *ᵥ v) * nr (Z.H *ᵥ u)) ≤ (1 + Z.amp * Z.e / 2) * s + Z.amp * Z.e / 2 * Z.e * (A * B)
  grw [row_col_mul Z.sH Z.hs hv hu e0 (by pos) hA, hs]; /-> ⊢ s + Z.amp * (Z.e / 2 * (Z.e * (A * B) + s)) ≤ (1 + Z.amp * Z.e / 2) * s + Z.amp * Z.e / 2 * Z.e * (A * B) -/ linarith

theorem absorb {U : S → ℝ} (u0 : ∀ x, 0 ≤ u x) (v0 : ∀ x, 0 ≤ v x) {z : ℝ} {r : S → ℝ} (z0 : 0 ≤ z)
    (hr : nr r ≤ (1 + Z.c) * nr (Z.H *ᵥ u)) (h : ∀ x, u x ≤ (U + z • Z.g + r) x) :
    v ⬝ᵥ Z.H *ᵥ u ≤ Z.form v U + z * Z.form v Z.g := by
  basics
  --> left✝¹⁷ : 1 < M;  left✝¹⁶ : 0 < MK;  left✝¹⁵ : 0 < UN;  left✝¹⁴ : 0 < 6 * MK - UN;  left✝¹³ : 0 < TH
  --> left✝¹² : 0 < MP;  left✝¹¹ : 0 < OM;  left✝¹⁰ : 0 < TAU;  left✝⁹ : 0 < BW;  left✝⁸ : 0 < TT
  --> left✝⁷ : 0 < KF;  right✝¹ : 0 < ON;  f0 : ∀ (x : S), 0 ≤ Z.f x;  k10 : ∀ (x y : S), 0 ≤ Z.k1 x y
  --> k20 : ∀ (x y : S), 0 ≤ Z.k2 x y;  H0 : ∀ (x y : S), 0 ≤ Z.H x y;  e0 : 0 ≤ Z.e;  c0 : 0 ≤ Z.c
  --> a0 : ∀ (x : S), 0 ≤ Z.a x;  left✝⁶ : ∀ (x : S), 0 ≤ Z.s x;  left✝⁵ : 0 ≤ Z.r;  left✝⁴ : 0 ≤ Z.σ
  --> left✝³ : 0 < Z.n;  left✝² : 0 ≤ Z.r4;  left✝¹ : 0 ≤ Z.r5;  left✝ : 0 ≤ Z.c5;  right✝ : 0 ≤ Z.b
  --> this : 0 ≤ Z.amp
  have a (x) : (Z.H *ᵥ u) x ≤ (Z.H *ᵥ (U + z • Z.g + r)) x := dot_mono h (H0 x)
  have b {v : S → ℝ} (v0 : ∀ x, 0 ≤ v x) := dot_mono a v0
  --> b : ∀ {v : S → ℝ}, (∀ (x : S), 0 ≤ v x) → v ⬝ᵥ Z.H *ᵥ u ≤ v ⬝ᵥ Z.H *ᵥ (U + z • Z.g + r)
  simp only [mulVec_add, mulVec_smul, dotProduct_add, dotProduct_smul, smul_eq_mul] at b
  --> b : ∀ {v : S → ℝ}, (∀ (x : S), 0 ≤ v x) → v ⬝ᵥ Z.H *ᵥ u ≤ v ⬝ᵥ Z.H *ᵥ U + z * v ⬝ᵥ Z.H *ᵥ Z.g + v ⬝ᵥ Z.H *ᵥ r
  have c : nr (Z.H *ᵥ u) ≤ (nr (Z.H *ᵥ U) + z * nr (Z.H *ᵥ Z.g)) / (1 - Z.e * (1 + Z.c)) := by
    have c := (show nr (Z.H *ᵥ u) ^ 2 = _ by rw [nr_sq]; simp only [sq]; rfl).trans_le (b (v := Z.H *ᵥ u) (by pos))
    --> c : nr (Z.H *ᵥ u) ^ 2 ≤ Z.H *ᵥ u ⬝ᵥ Z.H *ᵥ U + z * Z.H *ᵥ u ⬝ᵥ Z.H *ᵥ Z.g + Z.H *ᵥ u ⬝ᵥ Z.H *ᵥ r
    grw [dot_le le_rfl (nr_mv Z.hs hr), dot_le le_rfl le_rfl, dot_le le_rfl le_rfl] at c
    --> c : nr (Z.H *ᵥ u) ^ 2 ≤ nr (Z.H *ᵥ u) * nr (Z.H *ᵥ U) + z * (nr (Z.H *ᵥ u) * nr (Z.H *ᵥ Z.g)) + nr (Z.H *ᵥ u) * (Z.e * ((1 + Z.c) * nr (Z.H *ᵥ u)))
    rw [le_div_iff₀ (by linarith [Z.small])]
    --> ⊢ nr (Z.H *ᵥ u) * (1 - Z.e * (1 + Z.c)) ≤ nr (Z.H *ᵥ U) + z * nr (Z.H *ᵥ Z.g)
    rcases (nr_nonneg (Z.H *ᵥ u)).eq_or_lt with e | e
    --> e : 0 = nr (Z.H *ᵥ u)
    · rw [← e, zero_mul]; /-> ⊢ 0 ≤ nr (Z.H *ᵥ U) + z * nr (Z.H *ᵥ Z.g) -/ pos
    --> e : 0 < nr (Z.H *ᵥ u)
    · exact le_of_mul_le_mul_left (by linarith) e
  have := nr_nonneg (Z.H *ᵥ v)
  --> this : 0 ≤ nr (Z.H *ᵥ v)
  grw [b v0, dot_symm Z.sH r, dot_le le_rfl hr, c]
  --> ⊢ v ⬝ᵥ Z.H *ᵥ U + z * v ⬝ᵥ Z.H *ᵥ Z.g + nr (Z.H *ᵥ v) * ((1 + Z.c) * ((nr (Z.H *ᵥ U) + z * nr (Z.H *ᵥ Z.g)) / (1 - Z.e * (1 + Z.c)))) ≤ Z.form v U + z * Z.form v Z.g
  unfold form amp; apply le_of_eq; /-> ⊢ … = v ⬝ᵥ Z.H *ᵥ U + (1 + Z.c) / (1 - Z.e * (1 + Z.c)) * (nr (Z.H *ᵥ v) * nr (Z.H *ᵥ U)) + z * (v ⬝ᵥ Z.H *ᵥ Z.g + (1 + Z.c) / (1 - Z.e * (1 + Z.c)) * (nr (Z.H *ᵥ v) * nr (Z.H *ᵥ Z.g))) -/ ring

theorem spread {k : Matrix S S ℝ} (hD : ∑ x, Z.p x * δ x ^ 2 = D ^ 2) (D0 : 0 ≤ D) (A0 : 0 ≤ A)
    (h : ∑ x, Z.f x ^ 2 * ∑ y, k x y ^ 2 * Z.p y ≤ A ^ 2) : nr (fun x => Z.f x * |∑ y, k x y * (Z.p y * δ y)|) ≤ A * D := by
  basics; refine nr_le ?_
  --> left✝¹⁷ : 1 < M;  left✝¹⁶ : 0 < MK;  left✝¹⁵ : 0 < UN;  left✝¹⁴ : 0 < 6 * MK - UN;  left✝¹³ : 0 < TH
  --> left✝¹² : 0 < MP;  left✝¹¹ : 0 < OM;  left✝¹⁰ : 0 < TAU;  left✝⁹ : 0 < BW;  left✝⁸ : 0 < TT
  --> left✝⁷ : 0 < KF;  right✝¹ : 0 < ON;  f0 : ∀ (x : S), 0 ≤ Z.f x;  k10 : ∀ (x y : S), 0 ≤ Z.k1 x y
  --> k20 : ∀ (x y : S), 0 ≤ Z.k2 x y;  H0 : ∀ (x y : S), 0 ≤ Z.H x y;  e0 : 0 ≤ Z.e;  c0 : 0 ≤ Z.c
  --> a0 : ∀ (x : S), 0 ≤ Z.a x;  left✝⁶ : ∀ (x : S), 0 ≤ Z.s x;  left✝⁵ : 0 ≤ Z.r;  left✝⁴ : 0 ≤ Z.σ
  --> left✝³ : 0 < Z.n;  left✝² : 0 ≤ Z.r4;  left✝¹ : 0 ≤ Z.r5;  left✝ : 0 ≤ Z.c5;  right✝ : 0 ≤ Z.b
  --> this : 0 ≤ Z.amp  ⊢ ∑ x, (Z.f x * |∑ y, k x y * (Z.p y * δ y)|) ^ 2 ≤ (A * D) ^ 2
  grw [mul_pow, ← h, sum_mul, ← hD]; gcongr with x
  --> x : S;  a✝ : x ∈ univ
  --> ⊢ (Z.f x * |∑ y, k x y * (Z.p y * δ y)|) ^ 2 ≤ (Z.f x ^ 2 * ∑ y, k x y ^ 2 * Z.p y) * ∑ x, Z.p x * δ x ^ 2
  grw [mul_pow, sq_abs, cs_weight Z.p _ _, mul_assoc]

theorem vec_le (hD : ∑ x, Z.p x * δ x ^ 2 = D ^ 2) (D0 : 0 ≤ D) (h0 : ∑ x, Z.p x * δ x = 0) (δ0 : ∀ x, 0 ≤ 1 + δ x) :
    (∀ x, 0 ≤ Z.vec δ x) ∧ nr (Z.vec δ) ≤ Z.rad D ∧ ∃ b : S → ℝ, (∀ x, 0 ≤ b x) ∧ nr b ≤ (Z.c5 * D + Z.b) ∧
      ∀ x, Z.vec δ x ≤ Z.g x * (Z.a (Z.J x) + LEN * D) + b x := by
  basics
  --> left✝¹⁷ : 1 < M;  left✝¹⁶ : 0 < MK;  left✝¹⁵ : 0 < UN;  left✝¹⁴ : 0 < 6 * MK - UN;  left✝¹³ : 0 < TH
  --> left✝¹² : 0 < MP;  left✝¹¹ : 0 < OM;  left✝¹⁰ : 0 < TAU;  left✝⁹ : 0 < BW;  left✝⁸ : 0 < TT
  --> left✝⁷ : 0 < KF;  right✝¹ : 0 < ON;  f0 : ∀ (x : S), 0 ≤ Z.f x;  k10 : ∀ (x y : S), 0 ≤ Z.k1 x y
  --> k20 : ∀ (x y : S), 0 ≤ Z.k2 x y;  H0 : ∀ (x y : S), 0 ≤ Z.H x y;  e0 : 0 ≤ Z.e;  c0 : 0 ≤ Z.c
  --> a0 : ∀ (x : S), 0 ≤ Z.a x;  left✝⁶ : ∀ (x : S), 0 ≤ Z.s x;  left✝⁵ : 0 ≤ Z.r;  left✝⁴ : 0 ≤ Z.σ
  --> left✝³ : 0 < Z.n;  left✝² : 0 ≤ Z.r4;  left✝¹ : 0 ≤ Z.r5;  left✝ : 0 ≤ Z.c5;  right✝ : 0 ≤ Z.b
  --> this : 0 ≤ Z.amp
  have p0 (x) : 0 ≤ Z.push δ x := by unfold push; /-> ⊢ 0 ≤ ∑ y, (Z.k1 x y + Z.k2 x y) * (Z.p y * (1 + δ y)) -/ pos
  have n1 := Z.spread (k := fun x y => Z.k1 x y + Z.k2 x y - TT) hD D0 ‹_› Z.m5
  --> n1 : (nr fun x => Z.f x * |∑ y, (Z.k1 x y + Z.k2 x y - TT) * (Z.p y * δ y)|) ≤ Z.r5 * D
  simp only [sub_mul, sum_sub_distrib, ← mul_sum, h0, mul_zero, sub_zero] at n1
  --> n1 : (nr fun x => Z.f x * |∑ x_1, (Z.k1 x x_1 + Z.k2 x x_1) * (Z.p x_1 * δ x_1)|) ≤ Z.r5 * D
  have n2 := nr_add (Z.spread hD D0 ‹_› Z.h5) (nr_le Z.hb) fun _ => le_rfl
  --> n2 : (nr fun x => Z.f x * |∑ y, Z.k2 x y * (Z.p y * δ y)| + Z.f x * Z.s x) ≤ Z.c5 * D + Z.b
  have n3 : nr (fun x => |Z.f x * (Z.a x - 1)|) ≤ Z.r4 := nr_le (by simpa only [sq_abs] using Z.m4)
  have a (x) : Z.push δ x = Z.a x + Z.s x + ∑ y, (Z.k1 x y + Z.k2 x y) * (Z.p y * δ y) := by
    rw [← Z.row, ← sum_add_distrib, push]; congr! 1; unfold p; /-> a✝ : x✝ ∈ univ  ⊢ (Z.k1 x x✝ + Z.k2 x x✝) * (Z.f x✝ * Z.f (Z.J x✝) * (1 + δ x✝)) = (Z.k1 x x✝ + Z.k2 x x✝) * (Z.f x✝ * Z.f (Z.J x✝)) + (Z.k1 x x✝ + Z.k2 x x✝) * (Z.f x✝ * Z.f (Z.J x✝) * δ x✝) -/ ring
  refine ⟨by unfold vec; pos, ?_, _, by pos, (nr_comp Z.inv _).trans_le n2, fun x => ?_⟩
  --> ⊢ nr (Z.vec δ) ≤ Z.rad D
  · refine (nr_comp Z.inv fun x => Z.f x * Z.push δ x).trans_le
      (nr_add (nr_add (nr_add (nr_le Z.norm) n3 fun _ => le_rfl) (nr_le Z.hb) fun _ => le_rfl) n1 fun x => ?_)
    --> x : S
    --> ⊢ Z.f x * Z.push δ x ≤ Z.f x + |Z.f x * (Z.a x - 1)| + Z.f x * Z.s x + Z.f x * |∑ x_1, (Z.k1 x x_1 + Z.k2 x x_1) * (Z.p x_1 * δ x_1)|
    have := f0 x
    --> this : 0 ≤ Z.f x
    grw [a, ← le_abs_self, ← le_abs_self]; /-> ⊢ Z.f x * (Z.a x + Z.s x + ∑ y, (Z.k1 x y + Z.k2 x y) * (Z.p y * δ y)) ≤ Z.f x + Z.f x * (Z.a x - 1) + Z.f x * Z.s x + Z.f x * … -/ linarith
  --> x : S
  --> ⊢ Z.vec δ x ≤ … + (Z.f (Z.J x) * |∑ y, Z.k2 (Z.J x) y * (Z.p y * δ y)| + Z.f (Z.J x) * Z.s (Z.J x))
  · have b (x) : |∑ y, Z.k1 x y * (Z.p y * δ y)| ≤ LEN * D := by
      refine abs_le_of_sq_le_sq ?_ (by pos)
      --> ⊢ (∑ y, Z.k1 x y * (Z.p y * δ y)) ^ 2 ≤ (√(M * MK) * D) ^ 2
      grw [cs_weight Z.p _ _, hD, mul_pow, Real.sq_sqrt (by pos), ← Z.row1 x, sum_mul _ _ MK]
      --> ⊢ (∑ x_1, Z.k1 x x_1 ^ 2 * Z.p x_1) * D ^ 2 ≤ (∑ i, Z.k1 x i * (Z.f i * Z.f (Z.J i)) * MK) * D ^ 2
      gcongr (∑ y, ?_) * _ with y
      --> y : S;  a✝ : y ∈ univ  ⊢ Z.k1 x y ^ 2 * Z.p y ≤ Z.k1 x y * (Z.f y * Z.f (Z.J y)) * MK
      rw [mul_right_comm _ _ MK]; gcongr ?_ * _; /-> ⊢ 0 ≤ Z.p y -/ pos
      --> ⊢ Z.k1 x y ^ 2 ≤ Z.k1 x y * MK
      nlinarith [Z.cap x y, k10 x y, k20 x y]
    have := f0 (Z.J x)
    --> this : 0 ≤ Z.f (Z.J x)
    simp only [vec, a, add_mul, sum_add_distrib]; grw [← b (Z.J x), ← le_abs_self, ← le_abs_self]; unfold g; /-> ⊢ Z.f (Z.J x) * (Z.a (Z.J x) + Z.s (Z.J x) + (∑ x_1, Z.k1 (Z.J x) x_1 * (Z.p x_1 * δ x_1) + ∑ x_1, Z.k2 (Z.J x) x_1 * (Z.p x_1 * δ x_1))) ≤ Z.f (Z.J x) * (Z.a (Z.J x) + ∑ y, Z.k1 (Z.J x) y * (Z.p y * δ y)) + (Z.f (Z.J x) * ∑ x_1, Z.k2 (Z.J x) x_1 * (Z.p x_1 * δ x_1) + Z.f (Z.J x) * Z.s (Z.J x)) -/ linarith

theorem split_le {u' v' b b' : S → ℝ} (hv : ∀ x, v x ≤ v' x + b x) (hu : ∀ x, u x ≤ u' x + b' x) (nb : nr b ≤ A) (nb' : nr b' ≤ B)
    (v0 : ∀ x, 0 ≤ v x := by pos) (u0 : ∀ x, 0 ≤ u x := by pos) (v1 : ∀ x, 0 ≤ v' x := by pos) (u1 : ∀ x, 0 ≤ u' x := by pos)
    (b0 : ∀ x, 0 ≤ b x := by pos) (b1 : ∀ x, 0 ≤ b' x := by pos) :
    v ⬝ᵥ Z.H *ᵥ u ≤ v' ⬝ᵥ Z.H *ᵥ u' + A * nr (Z.H *ᵥ u) + nr (Z.H *ᵥ v) * B := by
  grw [← dot_le nb le_rfl, ← dot_le le_rfl nb', ← dot_symm Z.sH]
  --> ⊢ v ⬝ᵥ Z.H *ᵥ u ≤ v' ⬝ᵥ Z.H *ᵥ u' + b ⬝ᵥ Z.H *ᵥ u + v ⬝ᵥ Z.H *ᵥ b'
  simp only [dotProduct, mulVec, mul_sum, ← sum_add_distrib]; gcongr with x _ y
  --> x : S;  a✝¹ : x ∈ univ;  y : S;  a✝ : y ∈ univ
  --> ⊢ v x * (Z.H x y * u y) ≤ v' x * (Z.H x y * u' y) + b x * (Z.H x y * u y) + v x * (Z.H x y * b' y)
  have : v x * u y ≤ v' x * u' y + b x * u y + v x * b' y := by
    rcases le_total (u y) (u' y) with h | h <;> nlinarith [hv x, hu y, v0 x, u0 y, v1 x, u1 y, b0 x, b1 y]
  linarith [mul_le_mul_of_nonneg_left this (Z.nn.2.2.2.1 x y)]

theorem core1 (h : 0 ≤ s) : (fun x => Z.g x * (Z.a (Z.J x) + s)) ⬝ᵥ Z.H *ᵥ Z.g ≤ (M + s) * Z.κ := by
  basics
  --> left✝¹⁷ : 1 < M;  left✝¹⁶ : 0 < MK;  left✝¹⁵ : 0 < UN;  left✝¹⁴ : 0 < 6 * MK - UN;  left✝¹³ : 0 < TH
  --> left✝¹² : 0 < MP;  left✝¹¹ : 0 < OM;  left✝¹⁰ : 0 < TAU;  left✝⁹ : 0 < BW;  left✝⁸ : 0 < TT
  --> left✝⁷ : 0 < KF;  right✝¹ : 0 < ON;  f0 : ∀ (x : S), 0 ≤ Z.f x;  k10 : ∀ (x y : S), 0 ≤ Z.k1 x y
  --> k20 : ∀ (x y : S), 0 ≤ Z.k2 x y;  H0 : ∀ (x y : S), 0 ≤ Z.H x y;  e0 : 0 ≤ Z.e;  c0 : 0 ≤ Z.c
  --> a0 : ∀ (x : S), 0 ≤ Z.a x;  left✝⁶ : ∀ (x : S), 0 ≤ Z.s x;  left✝⁵ : 0 ≤ Z.r;  left✝⁴ : 0 ≤ Z.σ
  --> left✝³ : 0 < Z.n;  left✝² : 0 ≤ Z.r4;  left✝¹ : 0 ≤ Z.r5;  left✝ : 0 ≤ Z.c5;  right✝ : 0 ≤ Z.b
  --> this : 0 ≤ Z.amp
  grw [← Z.hκ, dotProduct, dotProduct, mul_sum]; gcongr 1 with x
  --> x : S;  a✝ : x ∈ univ
  --> ⊢ Z.g x * (Z.a (Z.J x) + s) * (Z.H *ᵥ Z.g) x ≤ (M + s) * (Z.f (Z.J x) * (Z.H *ᵥ fun x => Z.f (Z.J x)) x)
  grw [Z.aM]; linarith; /-> ⊢ 0 ≤ Z.g x -/ all_goals pos

theorem core2 (h : 0 ≤ s) : (fun x => Z.g x * (Z.a (Z.J x) + s)) ⬝ᵥ Z.H *ᵥ (fun x => Z.g x * (Z.a (Z.J x) + s)) ≤
    (M + s) * ((1 + s) * Z.κ + Z.e * (Z.r4 * Z.r4) / (M - 1)) := by
  basics
  --> left✝¹⁷ : 1 < M;  left✝¹⁶ : 0 < MK;  left✝¹⁵ : 0 < UN;  left✝¹⁴ : 0 < 6 * MK - UN;  left✝¹³ : 0 < TH
  --> left✝¹² : 0 < MP;  left✝¹¹ : 0 < OM;  left✝¹⁰ : 0 < TAU;  left✝⁹ : 0 < BW;  left✝⁸ : 0 < TT
  --> left✝⁷ : 0 < KF;  right✝¹ : 0 < ON;  f0 : ∀ (x : S), 0 ≤ Z.f x;  k10 : ∀ (x y : S), 0 ≤ Z.k1 x y
  --> k20 : ∀ (x y : S), 0 ≤ Z.k2 x y;  H0 : ∀ (x y : S), 0 ≤ Z.H x y;  e0 : 0 ≤ Z.e;  c0 : 0 ≤ Z.c
  --> a0 : ∀ (x : S), 0 ≤ Z.a x;  left✝⁶ : ∀ (x : S), 0 ≤ Z.s x;  left✝⁵ : 0 ≤ Z.r;  left✝⁴ : 0 ≤ Z.σ
  --> left✝³ : 0 < Z.n;  left✝² : 0 ≤ Z.r4;  left✝¹ : 0 ≤ Z.r5;  left✝ : 0 ≤ Z.c5;  right✝ : 0 ≤ Z.b
  --> this : 0 ≤ Z.amp
  have m : 0 < M - 1 := by linarith
  have n : nr (fun x => Z.f x * max (Z.a x - 1) 0) ≤ Z.r4 := nr_le (le_trans (sum_le_sum fun x _ => by
    --> x : S;  x✝ : x ∈ univ  ⊢ (Z.f x * max (Z.a x - 1) 0) ^ 2 ≤ (Z.f x * (Z.a x - 1)) ^ 2
    rcases max_choice (Z.a x - 1) 0 with h | h <;> simp [h, sq_nonneg]) Z.m4)
  rw [← nr_comp Z.inv] at n
  --> n : (nr fun x => Z.f (Z.J x) * max (Z.a (Z.J x) - 1) 0) ≤ Z.r4
  have n := dot_le n (nr_mv Z.hs n)
  --> n : ((fun x => …) ⬝ᵥ Z.H *ᵥ fun x => Z.f (Z.J x) * max (Z.a (Z.J x) - 1) 0) ≤ Z.r4 * (Z.e * Z.r4)
  rw [mul_left_comm] at n
  --> n : … ≤ Z.e * (Z.r4 * Z.r4)
  grw [← Z.hκ, ← n]
  --> ⊢ … ≤ (M + s) * (((1 + s) * (fun x => Z.f (Z.J x)) ⬝ᵥ Z.H *ᵥ fun x => Z.f (Z.J x)) + ((fun x => Z.f (Z.J x) * max (Z.a (Z.J x) - 1) 0) ⬝ᵥ Z.H *ᵥ fun x => Z.f (Z.J x) * max (Z.a (Z.J x) - 1) 0) / (M - 1))
  simp only [dotProduct, mulVec, mul_sum, sum_div, ← sum_add_distrib]; gcongr 2 with x _ y
  --> x : S;  a✝¹ : x ∈ univ;  y : S;  a✝ : y ∈ univ
  --> ⊢ Z.g x * (Z.a (Z.J x) + s) * (Z.H x y * (Z.g y * (Z.a (Z.J y) + s))) ≤ (M + s) * ((1 + s) * (Z.f (Z.J x) * (Z.H x y * Z.f (Z.J y))) + … * (Z.H x y * (Z.f (Z.J y) * max (Z.a (Z.J y) - 1) 0)) / (M - 1))
  have k (a b) (ha : a ≤ M) (hb : b ≤ M) (_ : 0 ≤ b) : (a + s) * (b + s) ≤ (M + s) * (1 + s + max (a - 1) 0 * max (b - 1) 0 / (M - 1)) := by
    have h1 : max (a - 1) 0 ≤ M - 1 := by grind
    have h2 : max (b - 1) 0 ≤ M - 1 := by grind
    trans (1 + max (a - 1) 0 + s) * (1 + max (b - 1) 0 + s)
    --> ⊢ (a + s) * (b + s) ≤ (1 + max (a - 1) 0 + s) * (1 + max (b - 1) 0 + s)
    · gcongr <;> grind
    --> ⊢ (1 + max (a - 1) 0 + s) * (1 + max (b - 1) 0 + s) ≤ …
    field_simp
    --> ⊢ … * (M - 1) ≤ (M + s) * ((1 + s) * (M - 1) + max (a - 1) 0 * max (b - 1) 0)
    linarith [mul_nonneg (mul_nonneg (sub_nonneg.2 h1) (sub_nonneg.2 h2)) (show 0 ≤ 1 + s by pos)]
  convert mul_le_mul_of_nonneg_left (k _ _ (Z.aM (Z.J x)) (Z.aM (Z.J y)) (a0 _)) (show 0 ≤ Z.g x * Z.H x y * Z.g y by pos) using 1 <;>
    first | rfl | ring

theorem sumJ (v : S → ℝ) : ∑ x, Z.p x * v (Z.J x) = ∑ x, Z.p x * v x := by
  rw [← Z.inv.bijective.sum_comp]; /-> ⊢ ∑ i, Z.p (Z.J i) * v (Z.J (Z.J i)) = ∑ x, Z.p x * v x -/ simp only [p, Z.inv _, mul_comm]

theorem visible (hD : ∑ x, Z.p x * δ x ^ 2 = D ^ 2) (h0 : ∑ x, Z.p x * δ x = 0) (D0 : 0 ≤ D) :
    ∑ x, Z.p x * (1 + δ x) * Z.push (fun x => δ (Z.J x)) x ≤
      ∑ x, Z.p x + Z.μ + 2 * Z.r * D + Z.σ * D ^ 2 := by
  basics
  --> left✝¹⁷ : 1 < M;  left✝¹⁶ : 0 < MK;  left✝¹⁵ : 0 < UN;  left✝¹⁴ : 0 < 6 * MK - UN;  left✝¹³ : 0 < TH
  --> left✝¹² : 0 < MP;  left✝¹¹ : 0 < OM;  left✝¹⁰ : 0 < TAU;  left✝⁹ : 0 < BW;  left✝⁸ : 0 < TT
  --> left✝⁷ : 0 < KF;  right✝¹ : 0 < ON;  f0 : ∀ (x : S), 0 ≤ Z.f x;  k10 : ∀ (x y : S), 0 ≤ Z.k1 x y
  --> k20 : ∀ (x y : S), 0 ≤ Z.k2 x y;  H0 : ∀ (x y : S), 0 ≤ Z.H x y;  e0 : 0 ≤ Z.e;  c0 : 0 ≤ Z.c
  --> a0 : ∀ (x : S), 0 ≤ Z.a x;  left✝⁶ : ∀ (x : S), 0 ≤ Z.s x;  left✝⁵ : 0 ≤ Z.r;  left✝⁴ : 0 ≤ Z.σ
  --> left✝³ : 0 < Z.n;  left✝² : 0 ≤ Z.r4;  left✝¹ : 0 ≤ Z.r5;  left✝ : 0 ≤ Z.c5;  right✝ : 0 ≤ Z.b
  --> this : 0 ≤ Z.amp
  obtain ⟨k, hk⟩ : ∃ k : S → S → ℝ, ∀ x y, Z.k1 x y + Z.k2 x y = k x y := ⟨_, fun _ _ => rfl⟩
  have h1 := (Z.sumJ δ).trans h0
  --> h1 : ∑ x, Z.p x * δ (Z.J x) = 0
  have h2 := (Z.sumJ (δ · ^ 2)).trans hD
  --> h2 : ∑ x, Z.p x * δ (Z.J x) ^ 2 = D ^ 2
  have main := Z.main; have hr := Z.hr; have m3 := Z.m3
  --> main : ∑ x, Z.f x * Z.f (Z.J x) * (Z.a x + Z.s x - 1) ≤ Z.μ
  --> hr : ∑ x, ((Z.a x + Z.s x + (Z.a (Z.J x) + Z.s (Z.J x))) / 2 - 1 + Z.y0) ^ 2 * (Z.f x * Z.f (Z.J x)) ≤ Z.r ^ 2
  --> m3 : ∑ x, Z.f x * Z.f (Z.J x) * ∑ y, (Z.k1 x y + Z.k2 x y - TT) * ((Z.k1 x y + Z.k2 x y + (Z.k1 (Z.J x) (Z.J y) + Z.k2 (Z.J x) (Z.J y))) / 2 - TT) * (Z.f y * Z.f (Z.J y)) ≤ Z.σ ^ 2
  have ks (x y) : k x y = k y x := by rw [← hk, Z.s1, Z.s2, hk]
  have p0 (x) : 0 ≤ Z.p x := by pos
  simp only [push, ← Z.row, hk, ← p.eq_1] at main hr m3 ⊢
  --> main : ∑ x, Z.p x * (∑ x_1, k x x_1 * Z.p x_1 - 1) ≤ Z.μ
  --> hr : ∑ x, ((∑ x_1, k x x_1 * Z.p x_1 + ∑ x_1, k (Z.J x) x_1 * Z.p x_1) / 2 - 1 + Z.y0) ^ 2 * Z.p x ≤ Z.r ^ 2
  --> m3 : ∑ x, Z.p x * ∑ x_1, (k x x_1 - TT) * ((k x x_1 + k (Z.J x) (Z.J x_1)) / 2 - TT) * Z.p x_1 ≤ Z.σ ^ 2
  --> ⊢ ∑ x, Z.p x * (1 + δ x) * ∑ x_1, k x x_1 * (Z.p x_1 * (1 + δ (Z.J x_1))) ≤ …
  have h3 := Z.sumJ fun x => δ (Z.J x) * ∑ y, k x y * Z.p y
  --> h3 : ∑ x, Z.p x * (δ (Z.J (Z.J x)) * ∑ y, k (Z.J x) y * Z.p y) = ∑ x, Z.p x * (δ (Z.J x) * ∑ y, k x y * Z.p y)
  have sym {F E : S → S → ℝ} (h : ∀ x y, F x y + F (Z.J y) (Z.J x) = E x y + E (Z.J y) (Z.J x)) : ∑ x, ∑ y, F x y = ∑ x, ∑ y, E x y := by
    have a (F : S → S → ℝ) : ∑ x, ∑ y, F (Z.J y) (Z.J x) = ∑ x, ∑ y, F x y :=
      sum_comm.trans (Fintype.sum_bijective _ Z.inv.bijective _ _ fun _ => Z.inv.bijective.sum_comp _)
    have := Fintype.sum_congr _ _ fun x => Fintype.sum_congr _ _ (h x)
    --> this : ∑ a, ∑ a_1, (F a a_1 + F (Z.J a_1) (Z.J a)) = ∑ a, ∑ a_1, (E a a_1 + E (Z.J a_1) (Z.J a))
    simp only [sum_add_distrib, a F, a E] at this; /-> this : ∑ x, ∑ x_1, F x x_1 + ∑ x, ∑ x_1, F x x_1 = ∑ x, ∑ x_1, E x x_1 + ∑ x, ∑ x_1, E x x_1 -/ linarith only [this]
  have pJ (x) : Z.p (Z.J x) = Z.p x := by rw [p, Z.inv, mul_comm]
  generalize Z.p = p at *
  --> p : S → ℝ;  hD : ∑ x, p x * δ x ^ 2 = D ^ 2;  h0 : ∑ x, p x * δ x = 0;  h1 : ∑ x, p x * δ (Z.J x) = 0
  --> h2 : ∑ x, p x * δ (Z.J x) ^ 2 = D ^ 2;  p0 : ∀ (x : S), 0 ≤ p x
  --> main : ∑ x, p x * (∑ x_1, k x x_1 * p x_1 - 1) ≤ Z.μ
  --> hr : ∑ x, ((∑ x_1, k x x_1 * p x_1 + ∑ x_1, k (Z.J x) x_1 * p x_1) / 2 - 1 + Z.y0) ^ 2 * p x ≤ Z.r ^ 2
  --> m3 : ∑ x, p x * ∑ x_1, (k x x_1 - TT) * ((k x x_1 + k (Z.J x) (Z.J x_1)) / 2 - TT) * p x_1 ≤ Z.σ ^ 2
  --> h3 : ∑ x, p x * (δ (Z.J (Z.J x)) * ∑ y, k (Z.J x) y * p y) = ∑ x, p x * (δ (Z.J x) * ∑ y, k x y * p y)
  --> pJ : ∀ (x : S), p (Z.J x) = p x
  --> ⊢ ∑ x, p x * (1 + δ x) * ∑ x_1, k x x_1 * (p x_1 * (1 + δ (Z.J x_1))) ≤ ∑ x, p x + Z.μ + 2 * Z.r * D + Z.σ * D ^ 2
  have a := cs_weight (fun z : S × S => p z.1 * p z.2) (fun z => (k z.1 z.2 + k (Z.J z.1) (Z.J z.2)) / 2 - TT) fun z => δ z.1 * δ (Z.J z.2)
  --> a : (∑ x, ((k x.1 x.2 + k (Z.J x.1) (Z.J x.2)) / 2 - TT) * (p x.1 * p x.2 * (δ x.1 * δ (Z.J x.2)))) ^ 2 ≤ (∑ x, ((k x.1 x.2 + k (Z.J x.1) (Z.J x.2)) / 2 - TT) ^ 2 * (p x.1 * p x.2)) * ∑ x, p x.1 * p x.2 * (δ x.1 * δ (Z.J x.2)) ^ 2
  have e1 : ∑ x, ∑ y, ((k x y + k (Z.J x) (Z.J y)) / 2 - TT) ^ 2 * (p x * p y) = ∑ x, p x * ∑ y, (k x y - TT) * ((k x y + k (Z.J x) (Z.J y)) / 2 - TT) * p y ∧
      ∑ x, ∑ y, ((k x y + k (Z.J x) (Z.J y)) / 2 - TT) * (p x * p y * (δ x * δ (Z.J y))) = ∑ x, ∑ y, (k x y - TT) * (p x * p y * (δ x * δ (Z.J y))) := by
    simp only [mul_sum]; /-> ⊢ … = ∑ x, ∑ i, p x * ((k x i - TT) * ((k x i + k (Z.J x) (Z.J i)) / 2 - TT) * p i) ∧ … -/ constructor <;> refine sym fun x y => ?_ <;> simp only [Z.inv _, pJ, ks y, ks (Z.J y)] <;> ring
  have e2 : ∑ x, ∑ y, p x * p y * (δ x * δ (Z.J y)) ^ 2 = (∑ x, p x * δ x ^ 2) * ∑ x, p x * δ (Z.J x) ^ 2 := by
    rw [sum_mul_sum]; congr! 2; /-> x✝¹ : S;  a✝¹ : x✝¹ ∈ univ;  x✝ : S;  a✝ : x✝ ∈ univ  ⊢ p x✝¹ * p x✝ * (δ x✝¹ * δ (Z.J x✝)) ^ 2 = p x✝¹ * δ x✝¹ ^ 2 * (p x✝ * δ (Z.J x✝) ^ 2) -/ ring
  simp only [Fintype.sum_prod_type, e1, e2, hD, h2] at a
  --> a : (∑ x, ∑ y, (k x y - TT) * (p x * p y * (δ x * δ (Z.J y)))) ^ 2 ≤ (∑ x, p x * ∑ y, (k x y - TT) * ((k x y + k (Z.J x) (Z.J y)) / 2 - TT) * p y) * (D ^ 2 * D ^ 2)
  have a := le_of_sq_le_sq (b := Z.σ * D ^ 2) (a.trans (by grw [m3]; linarith)) (by pos)
  --> a : ∑ x, ∑ y, (k x y - TT) * (p x * p y * (δ x * δ (Z.J y))) ≤ Z.σ * D ^ 2
  have b := le_of_sq_le_sq (b := Z.r * D) ((cs_weight p _ δ).trans ((mul_le_mul_of_nonneg_right hr (by pos)).trans (by rw [hD, mul_pow]))) (by pos)
  --> b : ∑ x, ((∑ x_1, k x x_1 * p x_1 + ∑ x_1, k (Z.J x) x_1 * p x_1) / 2 - 1 + Z.y0) * (p x * δ x) ≤ Z.r * D
  have c : ∑ x, ∑ y, p x * (k x y * p y * δ (Z.J y)) = ∑ x, ∑ y, p x * (k x y * p y * δ (Z.J x)) := by
    rw [sum_comm]; congr! 2; rw [ks]; /-> x✝¹ : S;  a✝¹ : x✝¹ ∈ univ;  x✝ : S;  a✝ : x✝ ∈ univ  ⊢ p x✝ * (k x✝¹ x✝ * p x✝¹ * δ (Z.J x✝¹)) = p x✝¹ * (k x✝¹ x✝ * p x✝ * δ (Z.J x✝¹)) -/ ring
  have d : ∑ x, p x * (1 + δ x) * ∑ y, k x y * (p y * (1 + δ (Z.J y))) + ∑ x, ∑ y, p x * (k x y * p y * δ (Z.J x)) =
      ∑ x, p x * (1 + δ x) * ∑ y, k x y * p y + ∑ x, p x * (δ (Z.J x) * ∑ y, k x y * p y) + ∑ x, ∑ y, p x * (k x y * p y * δ (Z.J y)) +
      ∑ x, ∑ y, (k x y - TT) * (p x * p y * (δ x * δ (Z.J y))) + TT * ((∑ x, p x * δ x) * ∑ x, p x * δ (Z.J x)) := by
    rw [sum_mul_sum]; simp only [mul_sum, ← sum_add_distrib]; congr! 2; /-> x✝¹ : S;  a✝¹ : x✝¹ ∈ univ;  x✝ : S;  a✝ : x✝ ∈ univ  ⊢ p x✝¹ * (1 + δ x✝¹) * (k x✝¹ x✝ * (p x✝ * (1 + δ (Z.J x✝)))) + p x✝¹ * (k x✝¹ x✝ * p x✝ * δ (Z.J x✝¹)) = p x✝¹ * (1 + δ x✝¹) * (k x✝¹ x✝ * p x✝) + p x✝¹ * (δ (Z.J x✝¹) * (k x✝¹ x✝ * p x✝)) + p x✝¹ * (k x✝¹ x✝ * p x✝ * δ (Z.J x✝)) + (k x✝¹ x✝ - TT) * (p x✝¹ * p x✝ * (δ x✝¹ * δ (Z.J x✝))) + TT * (p x✝¹ * δ x✝¹ * (p x✝ * δ (Z.J x✝))) -/ ring
  have e (a : S → ℝ) : ∑ x, p x * (1 + δ x) * a x + ∑ x, p x * (δ (Z.J (Z.J x)) * a (Z.J x)) =
      ∑ x, p x + ∑ x, p x * (a x - 1) + 2 * ∑ x, ((a x + a (Z.J x)) / 2 - 1 + Z.y0) * (p x * δ x) + 2 * (1 - Z.y0) * ∑ x, p x * δ x := by
    simp only [mul_sum, ← sum_add_distrib, Z.inv _]; congr! 1; /-> x✝ : S;  a✝ : x✝ ∈ univ  ⊢ p x✝ * (1 + δ x✝) * a x✝ + p x✝ * (δ x✝ * a (Z.J x✝)) = p x✝ + p x✝ * (a x✝ - 1) + 2 * (((a x✝ + a (Z.J x✝)) / 2 - 1 + Z.y0) * (p x✝ * δ x✝)) + 2 * (1 - Z.y0) * (p x✝ * δ x✝) -/ ring
  rw [h0] at d e
  --> d : … = … + TT * (0 * ∑ x, p x * δ (Z.J x));  e : ∀ (a : S → ℝ), … = … + 2 * (1 - Z.y0) * 0
  linarith [e fun x => ∑ y, k x y * p y]

theorem bound (u0 : ∀ x, 0 ≤ u x) (u1 : ∃ x, 0 < u x)
    (hu : ∀ x, u (Z.J x) ≤ ∑ y, (Z.f x * (Z.k1 x y + Z.k2 x y) * Z.f y + Z.H x y) * u y) {t : ℝ} (t0 : 0 < t) (e1 : 0 < Z.e)
    (ht : (Z.c5 / (2 * t) + 0.7 * Z.b / Z.e) * Z.e < 1)
    (hm : MK * (2 * Z.κ + Z.e * (1 + Z.c) * Z.e * (Z.n * Z.n)) < 1) : ∃ D, 0 ≤ excess D Z.μ Z.r Z.σ Z.n Z.r4 Z.r5 Z.c Z.c5 Z.b Z.e Z.κ t := by
  basics
  --> left✝¹⁷ : 1 < M;  left✝¹⁶ : 0 < MK;  left✝¹⁵ : 0 < UN;  left✝¹⁴ : 0 < 6 * MK - UN;  left✝¹³ : 0 < TH
  --> left✝¹² : 0 < MP;  left✝¹¹ : 0 < OM;  left✝¹⁰ : 0 < TAU;  left✝⁹ : 0 < BW;  left✝⁸ : 0 < TT
  --> left✝⁷ : 0 < KF;  right✝¹ : 0 < ON;  f0 : ∀ (x : S), 0 ≤ Z.f x;  k10 : ∀ (x y : S), 0 ≤ Z.k1 x y
  --> k20 : ∀ (x y : S), 0 ≤ Z.k2 x y;  H0 : ∀ (x y : S), 0 ≤ Z.H x y;  e0 : 0 ≤ Z.e;  c0 : 0 ≤ Z.c
  --> a0 : ∀ (x : S), 0 ≤ Z.a x;  left✝⁶ : ∀ (x : S), 0 ≤ Z.s x;  left✝⁵ : 0 ≤ Z.r;  left✝⁴ : 0 ≤ Z.σ
  --> left✝³ : 0 < Z.n;  left✝² : 0 ≤ Z.r4;  left✝¹ : 0 ≤ Z.r5;  left✝ : 0 ≤ Z.c5;  right✝ : 0 ≤ Z.b
  --> this : 0 ≤ Z.amp
  have sm := Z.small
  --> sm : Z.e * (1 + Z.c) < 1 / 2
  have κ0 : 0 ≤ Z.κ := le_trans (by pos) Z.hκ
  have den : 0 < 1 - MK * Z.be Z.κ (Z.n * Z.n) := by
    have : Z.amp ≤ 2 * (1 + Z.c) := (div_le_iff₀ (by linarith)).2 (by nlinarith)
    have : Z.amp * Z.e / 2 ≤ Z.e * (1 + Z.c) := by grw [this]; /-> ⊢ 2 * (1 + Z.c) * Z.e / 2 ≤ Z.e * (1 + Z.c) -/ linarith
    refine sub_pos.2 (lt_of_le_of_lt ?_ hm); unfold be; /-> ⊢ MK * ((1 + Z.amp * Z.e / 2) * Z.κ + Z.amp * Z.e / 2 * Z.e * (Z.n * Z.n)) ≤ MK * (2 * Z.κ + Z.e * (1 + Z.c) * Z.e * (Z.n * Z.n)) -/ gcongr <;> linarith
  have b00 := (Z.form_le Z.ng Z.ng Z.hκ).2
  --> b00 : Z.form Z.g Z.g ≤ Z.be Z.κ (Z.n * Z.n)
  let φ (u : S → ℝ) (x) := ∑ y, (Z.k1 x y + Z.k2 x y) * Z.f y * u y
  wlog hn : ∑ x, Z.p x * φ u x = 0 ∨ ∑ x, Z.p x * φ u x = ∑ x, Z.p x ∧ 0 < ∑ x, Z.p x generalizing u with w
  --> w : ∀ {u : S → ℝ}, (∀ (x : S), 0 ≤ u x) → (∃ x, 0 < u x) → (∀ (x : S), u (Z.J x) ≤ ∑ y, (Z.f x * (Z.k1 x y + Z.k2 x y) * Z.f y + Z.H x y) * u y) → ∑ x, Z.p x * φ u x = 0 ∨ ∑ x, Z.p x * φ u x = ∑ x, Z.p x ∧ 0 < ∑ x, Z.p x → ∃ D, 0 ≤ excess D Z.μ Z.r Z.σ Z.n Z.r4 Z.r5 Z.c Z.c5 Z.b Z.e Z.κ t
  --> hn : ¬(∑ x, Z.p x * φ u x = 0 ∨ ∑ x, Z.p x * φ u x = ∑ x, Z.p x ∧ 0 < ∑ x, Z.p x)
  · have a : 0 < ∑ x, Z.p x * φ u x := lt_of_le_of_ne' (by unfold φ; pos) (by tauto)
    obtain ⟨x, _, hx⟩ := exists_ne_zero_of_sum_ne_zero a.ne'
    --> x : S;  left✝ : x ∈ univ;  hx : Z.p x * φ u x ≠ 0
    have b : 0 < ∑ x, Z.p x := sum_pos' (by pos) ⟨x, ‹_›, lt_of_le_of_ne' (by pos) (left_ne_zero_of_mul hx)⟩
    have := div_pos b a
    --> this : 0 < (∑ x, Z.p x) / ∑ x, Z.p x * φ u x
    refine w (u := fun x => u x * _) (fun x => mul_nonneg (u0 x) this.le) (u1.imp fun _ _ => by positivity) (fun x => ?_) (.inr ⟨?_, b⟩)
    --> left✝ : x✝ ∈ univ;  hx : Z.p x✝ * φ u x✝ ≠ 0
    --> ⊢ u (Z.J x) * ((∑ x, Z.p x) / ∑ x, Z.p x * φ u x) ≤ ∑ y, (Z.f x * (Z.k1 x y + Z.k2 x y) * Z.f y + Z.H x y) * (u y * ((∑ x, Z.p x) / ∑ x, Z.p x * φ u x))
    · simp only [← mul_assoc, ← sum_mul]; /-> ⊢ … ≤ (∑ i, (Z.f x * (Z.k1 x i + Z.k2 x i) * Z.f i + Z.H x i) * u i) * ((∑ x, Z.p x) / ∑ x, Z.p x * φ u x) -/ grw [hu]
    --> ⊢ ∑ x, Z.p x * φ (fun x => u x * ((∑ x, Z.p x) / ∑ x, Z.p x * φ u x)) x = ∑ x, Z.p x
    · refine .trans ?_ (mul_div_cancel₀ _ a.ne'); generalize (_ / _ : ℝ) = t; /-> t0 : 0 < t✝;  ht : (Z.c5 / (2 * t✝) + 0.7 * Z.b / Z.e) * Z.e < 1;  w : ∀ {u : S → ℝ}, (∀ (x : S), 0 ≤ u x) → (∃ x, 0 < u x) → … → … → ∃ D, 0 ≤ excess D Z.μ Z.r Z.σ Z.n Z.r4 Z.r5 Z.c Z.c5 Z.b Z.e Z.κ t✝  ⊢ ∑ x, Z.p x * φ (fun x => u x * t) x = (∑ x, Z.p x * φ u x) * t -/ simp only [φ, ← mul_assoc, ← sum_mul]
  --> hn : ∑ x, Z.p x * φ u x = 0 ∨ ∑ x, Z.p x * φ u x = ∑ x, Z.p x ∧ 0 < ∑ x, Z.p x
  obtain ⟨δ, hδ⟩ : ∃ δ : S → ℝ, ∀ x, φ u x = 1 + δ x := ⟨fun x => φ u x - 1, by simp⟩
  have δ0 (x) : 0 ≤ 1 + δ x := by rw [← hδ]; unfold φ; /-> ⊢ 0 ≤ ∑ y, (Z.k1 x y + Z.k2 x y) * Z.f y * u y -/ pos
  simp only [hδ] at hn
  --> hn : ∑ x, Z.p x * (1 + δ x) = 0 ∨ ∑ x, Z.p x * (1 + δ x) = ∑ x, Z.p x ∧ 0 < ∑ x, Z.p x
  have ab := fun U v => @absorb S _ Z u v U u0
  --> ab : ∀ (U v : S → ℝ), (∀ (x : S), 0 ≤ v x) → ∀ {z : ℝ} {r : S → ℝ}, 0 ≤ z → nr r ≤ (1 + Z.c) * nr (Z.H *ᵥ u) → (∀ (x : S), u x ≤ (U + z • Z.g + r) x) → v ⬝ᵥ Z.H *ᵥ u ≤ Z.form v U + z * Z.form v Z.g
  have h0 : ∀ x, 0 ≤ (Z.H *ᵥ u) x := by pos
  have a (x) : u x ≤ Z.g x * (1 + δ (Z.J x)) + (Z.H *ᵥ u) (Z.J x) := by
    refine (Z.inv x ▸ hu (Z.J x) : u x ≤ _).trans_eq ?_
    --> ⊢ ∑ y, (Z.f (Z.J x) * (Z.k1 (Z.J x) y + Z.k2 (Z.J x) y) * Z.f y + Z.H (Z.J x) y) * u y = …
    simp only [← hδ, φ, mulVec, dotProduct, mul_sum, ← sum_add_distrib]; congr! 1; /-> a✝ : x✝ ∈ univ  ⊢ (Z.f (Z.J x) * (Z.k1 (Z.J x) x✝ + Z.k2 (Z.J x) x✝) * Z.f x✝ + Z.H (Z.J x) x✝) * u x✝ = Z.g x * ((Z.k1 (Z.J x) x✝ + Z.k2 (Z.J x) x✝) * Z.f x✝ * u x✝) + Z.H (Z.J x) x✝ * u x✝ -/ ring
  generalize Z.H *ᵥ u = h at *
  --> h : S → ℝ
  --> ab : ∀ (U v : S → ℝ), (∀ (x : S), 0 ≤ v x) → ∀ {z : ℝ} {r : S → ℝ}, 0 ≤ z → nr r ≤ (1 + Z.c) * nr h → … → v ⬝ᵥ h ≤ Z.form v U + z * Z.form v Z.g
  --> h0 : ∀ (x : S), 0 ≤ h x;  a : ∀ (x : S), u x ≤ Z.g x * (1 + δ (Z.J x)) + h (Z.J x)
  have a (x) : 1 + δ x ≤ Z.push (fun x => δ (Z.J x)) x + ∑ y, (Z.k1 x y + Z.k2 x y) * Z.f y * h (Z.J y) := by
    rw [← hδ, push, ← sum_add_distrib]
    --> ⊢ φ u x ≤ ∑ x_1, ((Z.k1 x x_1 + Z.k2 x x_1) * (Z.p x_1 * (1 + δ (Z.J x_1))) + (Z.k1 x x_1 + Z.k2 x x_1) * Z.f x_1 * h (Z.J x_1))
    exact sum_le_sum fun y _ => (mul_le_mul_of_nonneg_left (a y) (by pos)).trans_eq (by ring)
  let r := (fun x y => Z.f x * Z.k2 x y * Z.f y) *ᵥ fun x => h (Z.J x)
  have r0 (x) : 0 ≤ r x := mv_nonneg (by pos) (by pos) x
  have nr' : nr (fun x => h (Z.J x) + r (Z.J x)) ≤ (1 + Z.c) * nr h := by
    rw [nr_comp Z.inv fun x => h x + r x, one_add_mul]
    --> ⊢ (nr fun x => h x + r x) ≤ nr h + Z.c * nr h
    exact nr_add le_rfl (nr_mv Z.c0 (nr_comp Z.inv h).le) fun _ => le_rfl
  set U := Z.vec fun x => δ (Z.J x)
  have b (x) : u x ≤ U x + MK * Z.g ⬝ᵥ h * Z.g x + (h (Z.J x) + r (Z.J x)) := by
    have := f0 (Z.J x)
    --> this : 0 ≤ Z.f (Z.J x)
    grw [‹∀ x, u x ≤ _› x, a, dotProduct, ← Z.inv.bijective.sum_comp fun x => Z.g x * h x]
    --> ⊢ Z.g x * (Z.push (fun x => δ (Z.J x)) (Z.J x) + ∑ y, (Z.k1 (Z.J x) y + Z.k2 (Z.J x) y) * Z.f y * h (Z.J y)) + h (Z.J x) ≤ U x + (MK * ∑ i, Z.g (Z.J i) * h (Z.J i)) * Z.g x + (h (Z.J x) + r (Z.J x))
    rw [add_comm (h _), ← add_assoc, add_le_add_iff_right, mul_add, add_assoc]
    --> ⊢ Z.g x * Z.push (fun x => δ (Z.J x)) (Z.J x) + Z.g x * … ≤ U x + (… + r (Z.J x))
    refine add_le_add le_rfl ?_
    --> ⊢ … ≤ … + r (Z.J x)
    simp only [r, mulVec, dotProduct, mul_sum, sum_mul, ← sum_add_distrib, g, Z.inv _]; gcongr with y
    --> y : S;  a✝ : y ∈ univ
    --> ⊢ Z.f (Z.J x) * (… * h (Z.J y)) ≤ MK * (Z.f y * h (Z.J y)) * Z.f (Z.J x) + Z.f (Z.J x) * Z.k2 (Z.J x) y * Z.f y * h (Z.J y)
    have := f0 y; have := h0 (Z.J y)
    --> this✝ : 0 ≤ Z.f y;  this : 0 ≤ h (Z.J y)
    grw [Z.cap]; /-> ⊢ Z.f (Z.J x) * ((MK + Z.k2 (Z.J x) y) * Z.f y * h (Z.J y)) ≤ … -/ linarith
  have ab {v} (v0) := ab U v v0 (by pos) nr' b
  --> ab : ∀ {v : S → ℝ}, (∀ (x : S), 0 ≤ v x) → v ⬝ᵥ h ≤ Z.form v U + MK * Z.g ⬝ᵥ h * Z.form v Z.g
  have z0 : 0 ≤ Z.g ⬝ᵥ h := by pos
  have z : Z.g ⬝ᵥ h ≤ Z.form Z.g U / (1 - MK * Z.be Z.κ (Z.n * Z.n)) := by
    have := ab (v := Z.g) (by pos)
    --> this : Z.g ⬝ᵥ h ≤ Z.form Z.g U + MK * Z.g ⬝ᵥ h * Z.form Z.g Z.g
    grw [b00] at this; rw [le_div_iff₀ den]; /-> this : Z.g ⬝ᵥ h ≤ Z.form Z.g U + MK * Z.g ⬝ᵥ h * Z.be Z.κ (Z.n * Z.n)  ⊢ Z.g ⬝ᵥ h * (1 - MK * Z.be Z.κ (Z.n * Z.n)) ≤ Z.form Z.g U -/ linarith
  rcases hn with hn | ⟨hn, F0⟩
  --> hn : ∑ x, Z.p x * (1 + δ x) = 0
  · rw [← Z.sumJ, sum_eq_zero_iff_of_nonneg (by pos)] at hn
    --> hn : ∀ i ∈ univ, Z.p i * (1 + δ (Z.J i)) = 0
    have U0 : U = 0 := by ext x; simp only [U, vec, push, hn _ (mem_univ _)]; /-> x : S  ⊢ Z.g x * ∑ x_1, (Z.k1 (Z.J x) x_1 + Z.k2 (Z.J x) x_1) * 0 = 0 x -/ simp
    have f (v) : Z.form v U = 0 := by simp [U0, form, nr]
    have z := le_antisymm (by simpa [f] using z) z0
    --> z : Z.g ⬝ᵥ h = 0
    obtain rfl : h = 0 := dotProduct_self_eq_zero.1 (le_antisymm (by simpa [f, z] using ab h0) (by pos))
    obtain ⟨x, hx⟩ := u1
    --> x : S;  hx : 0 < u x
    simpa [U0, r, mulVec, dotProduct] using hx.trans_le (b x)
  --> hn : ∑ x, Z.p x * (1 + δ x) = ∑ x, Z.p x;  F0 : 0 < ∑ x, Z.p x
  obtain ⟨D, D0, hD⟩ : ∃ D, 0 ≤ D ∧ ∑ x, Z.p x * δ x ^ 2 = D ^ 2 := ⟨_, Real.sqrt_nonneg _, (Real.sq_sqrt (by pos)).symm⟩
  have m0 : ∑ x, Z.p x * δ x = 0 := by simpa [mul_add, sum_add_distrib] using hn
  have vi := Z.visible hD m0 D0
  --> vi : ∑ x, Z.p x * (1 + δ x) * Z.push (fun x => δ (Z.J x)) x ≤ ∑ x, Z.p x + Z.μ + 2 * Z.r * D + Z.σ * D ^ 2
  have key : ∑ x, Z.p x + 2 * ∑ x, Z.p x * δ x + D ^ 2 ≤ ∑ x, Z.p x * (1 + δ x) * Z.push (fun x => δ (Z.J x)) x + Z.vec δ ⬝ᵥ h := by
    rw [dotProduct, ← Z.inv.bijective.sum_comp fun x => _ * h x, ← hD]
    --> ⊢ ∑ x, Z.p x + 2 * ∑ x, Z.p x * δ x + ∑ x, Z.p x * δ x ^ 2 ≤ … + ∑ i, Z.vec δ (Z.J i) * h (Z.J i)
    simp only [vec, push.eq_1 Z δ, g, Z.inv _, mul_sum, sum_mul]
    --> ⊢ ∑ x, Z.p x + ∑ i, 2 * (Z.p i * δ i) + ∑ x, Z.p x * δ x ^ 2 ≤ … + ∑ x, ∑ i, Z.f x * ((Z.k1 x i + Z.k2 x i) * (Z.p i * (1 + δ i))) * h (Z.J x)
    rw [sum_comm]; simp only [← sum_add_distrib]; gcongr 1 with x
    --> x : S;  a✝ : x ∈ univ
    --> ⊢ Z.p x + 2 * (Z.p x * δ x) + Z.p x * δ x ^ 2 ≤ … + ∑ x_1, Z.f x_1 * ((Z.k1 x_1 x + Z.k2 x_1 x) * (Z.p x * (1 + δ x))) * h (Z.J x_1)
    refine le_trans (by linarith) ((mul_le_mul_of_nonneg_left (a x) (show 0 ≤ Z.p x * (1 + δ x) by pos)).trans_eq ?_)
    --> ⊢ Z.p x * (1 + δ x) * (Z.push (fun x => δ (Z.J x)) x + ∑ y, (Z.k1 x y + Z.k2 x y) * Z.f y * h (Z.J y)) = …
    rw [mul_add, mul_sum]; congr! 2; rw [Z.s1, Z.s2]; /-> a✝ : x✝ ∈ univ  ⊢ Z.p x * (1 + δ x) * ((Z.k1 x✝ x + Z.k2 x✝ x) * Z.f x✝ * h (Z.J x✝)) = Z.f x✝ * ((Z.k1 x✝ x + Z.k2 x✝ x) * (Z.p x * (1 + δ x))) * h (Z.J x✝) -/ ring
  obtain ⟨v0, nv, b, b0, nb, hb⟩ := Z.vec_le hD D0 m0 δ0
  --> v0 : ∀ (x : S), 0 ≤ Z.vec δ x;  nv : nr (Z.vec δ) ≤ Z.rad D;  b : S → ℝ;  b0 : ∀ (x : S), 0 ≤ b x
  --> nb : nr b ≤ Z.c5 * D + Z.b;  hb : ∀ (x : S), Z.vec δ x ≤ Z.g x * (Z.a (Z.J x) + √(M * MK) * D) + b x
  obtain ⟨U0, nU, b', b1, nb', hb'⟩ := Z.vec_le ((Z.sumJ (δ · ^ 2)).trans hD) D0 ((Z.sumJ δ).trans m0) fun _ => δ0 _
  --> U0 : ∀ (x : S), 0 ≤ Z.vec (fun x => δ (Z.J x)) x;  nU : nr (Z.vec fun x => δ (Z.J x)) ≤ Z.rad D
  --> b' : S → ℝ;  b1 : ∀ (x : S), 0 ≤ b' x;  nb' : nr b' ≤ Z.c5 * D + Z.b
  --> hb' : ∀ (x : S), Z.vec (fun x => δ (Z.J x)) x ≤ Z.g x * (Z.a (Z.J x) + √(M * MK) * D) + b' x
  have A0 : 0 < Z.rad D := by unfold rad; /-> ⊢ 0 < Z.n + Z.r4 + Z.b + Z.r5 * D -/ positivity
  have s10 {v b : S → ℝ} (nb : nr b ≤ (Z.c5 * D + Z.b)) (hb : ∀ x, v x ≤ ((fun x => Z.g x * (Z.a (Z.J x) + LEN * D)) + b) x) :
      v ⬝ᵥ Z.H *ᵥ Z.g ≤ (M + LEN * D) * Z.κ + (Z.c5 * D + Z.b) * Z.e * Z.n := by
    grw [dotProduct_comm, dot_mono hb (by pos), dotProduct_comm, add_dotProduct, Z.core1 (by pos), dot_le nb (nr_mv Z.hs Z.ng)]
    --> ⊢ (M + √(M * MK) * D) * Z.κ + (Z.c5 * D + Z.b) * (Z.e * Z.n) ≤ …
    linarith
  obtain ⟨p10, b10⟩ := Z.form_le nv Z.ng (s10 nb hb)
  --> p10 : 0 ≤ Z.form (Z.vec δ) Z.g
  --> b10 : Z.form (Z.vec δ) Z.g ≤ Z.be ((M + √(M * MK) * D) * Z.κ + (Z.c5 * D + Z.b) * Z.e * Z.n) (Z.rad D * Z.n)
  have s01 := s10 nb' hb'
  --> s01 : (Z.vec fun x => δ (Z.J x)) ⬝ᵥ Z.H *ᵥ Z.g ≤ (M + √(M * MK) * D) * Z.κ + (Z.c5 * D + Z.b) * Z.e * Z.n
  grw [dot_symm Z.sH, dotProduct_comm] at s01
  --> s01 : (Z.g ⬝ᵥ Z.H *ᵥ Z.vec fun x => δ (Z.J x)) ≤ (M + √(M * MK) * D) * Z.κ + (Z.c5 * D + Z.b) * Z.e * Z.n
  have b01 := (Z.form_le Z.ng nU s01).2
  --> b01 : Z.form Z.g (Z.vec fun x => δ (Z.J x)) ≤ Z.be ((M + √(M * MK) * D) * Z.κ + (Z.c5 * D + Z.b) * Z.e * Z.n) (Z.n * Z.rad D)
  have s11 : Z.vec δ ⬝ᵥ Z.H *ᵥ U ≤ ((M + LEN * D) * ((1 + LEN * D) * Z.κ + Z.e * (Z.r4 * Z.r4) / (M - 1)) + Z.c5 * t * (D * D) + Z.b * Z.e / 1.4 +
      (Z.c5 / (2 * t) + 0.7 * Z.b / Z.e) * (Z.rad D * Z.rad D * (Z.e * Z.e))) / (1 - (Z.c5 / (2 * t) + 0.7 * Z.b / Z.e) * Z.e) := by
    have a := Z.split_le hb hb' nb nb'
    --> a : (Z.vec δ ⬝ᵥ Z.H *ᵥ Z.vec fun x => δ (Z.J x)) ≤ ((fun x => Z.g x * (Z.a (Z.J x) + √(M * MK) * D)) ⬝ᵥ Z.H *ᵥ fun x => Z.g x * (Z.a (Z.J x) + √(M * MK) * D)) + (Z.c5 * D + Z.b) * nr (Z.H *ᵥ Z.vec fun x => δ (Z.J x)) + nr (Z.H *ᵥ Z.vec δ) * (Z.c5 * D + Z.b)
    grw [Z.core2 (by pos)] at a
    --> a : … ≤ (M + √(M * MK) * D) * ((1 + √(M * MK) * D) * Z.κ + Z.e * (Z.r4 * Z.r4) / (M - 1)) + … + …
    have b : nr (Z.H *ᵥ Z.vec δ) ^ 2 + nr (Z.H *ᵥ U) ^ 2 ≤ (Z.rad D * Z.e) ^ 2 + Z.e * Z.vec δ ⬝ᵥ Z.H *ᵥ U :=
      le_of_mul_le_mul_left (by linarith only [row_col Z.sH Z.hs nv nU e0 (by pos)]) (pow_pos A0 2)
    rw [le_div_iff₀ (by linarith)]
    --> ⊢ Z.vec δ ⬝ᵥ Z.H *ᵥ U * … ≤ (M + √(M * MK) * D) * ((1 + √(M * MK) * D) * Z.κ + Z.e * (Z.r4 * Z.r4) / (M - 1)) + Z.c5 * t * (D * D) + Z.b * Z.e / 1.4 + (Z.c5 / (2 * t) + 0.7 * Z.b / Z.e) * (Z.rad D * Z.rad D * (Z.e * Z.e))
    have c (X) : (Z.c5 * D + Z.b) * X ≤ (Z.c5 * t * (D * D) + Z.b * Z.e / 1.4) / 2 + (Z.c5 / (2 * t) + 0.7 * Z.b / Z.e) * X ^ 2 :=
      sub_nonneg.1 (le_of_le_of_eq (b := Z.c5 / (2 * t) * (X - t * D) ^ 2 + 0.7 * Z.b / Z.e * (X - Z.e / 1.4) ^ 2) (by pos) (by norm_num; /-> X : ℝ  ⊢ Z.c5 / (2 * t) * (X - t * D) ^ 2 + 7 / 10 * Z.b / Z.e * (X - Z.e / (7 / 5)) ^ 2 = (Z.c5 * t * (D * D) + Z.b * Z.e / (7 / 5)) / 2 + (Z.c5 / (2 * t) + 7 / 10 * Z.b / Z.e) * X ^ 2 - (Z.c5 * D + Z.b) * X -/ field))
    linear_combination a + (Z.c5 / (2 * t) + 0.7 * Z.b / Z.e) * b + c (nr (Z.H *ᵥ Z.vec δ)) + c (nr (Z.H *ᵥ U))
  have := p10.trans b10
  --> this : 0 ≤ Z.be ((M + √(M * MK) * D) * Z.κ + (Z.c5 * D + Z.b) * Z.e * Z.n) (Z.rad D * Z.n)
  have T := ab v0
  --> T : Z.vec δ ⬝ᵥ h ≤ Z.form (Z.vec δ) U + MK * Z.g ⬝ᵥ h * Z.form (Z.vec δ) Z.g
  grw [(Z.form_le nv nU s11).2, b10, z, b01] at T
  refine ⟨D, ?_⟩
  --> ⊢ 0 ≤ excess D Z.μ Z.r Z.σ Z.n Z.r4 Z.r5 Z.c Z.c5 Z.b Z.e Z.κ t
  simp only [excess, be, amp, rad] at T ⊢
  linear_combination T + key + vi - 2 * m0

end Split

end
end

section -- Up.Vis



/-! The visible and hidden parts of the transfer matrix, and their averages over the colours. -/
set_option maxHeartbeats 400000
noncomputable section
open Finset Classical Numerics Chance BigOperators

theorem Numerics.rat.nonneg {x y} (h : 0 ≤ x) : 0 ≤ rat x y := by unfold rat; /-> ⊢ 0 ≤ if y ≤ x then 1 else x / y -/ split <;> pos
theorem rat_le {x y} (h : 0 ≤ x := by pos) : rat x y ≤ 1 := by unfold rat; split; rfl; /-> h✝ : ¬y ≤ x  ⊢ x / y ≤ 1 -/ exact div_le_one_of_le₀ (by pos) (by pos)
theorem rat_mul {x y} (h : 0 ≤ x := by pos) : rat x y * y = min x y := by unfold rat; /-> ⊢ (if y ≤ x then 1 else x / y) * y = min x y -/ grind
theorem rat_anti {x y z} (k : y ≤ z) (h : 0 ≤ x := by pos) : rat x z ≤ rat x y := by
  rw [rat.eq_1 x y]; split; exact rat_le; rw [rat, if_neg (by linarith)]; gcongr; /-> h✝ : ¬y ≤ x  ⊢ 0 < y -/ linarith

def withArgs (f : Lean.Term) (s : String) : Lean.MacroM Lean.Term := pure (Lean.Syntax.mkApp f (s.splitOn.toArray.map (Lean.mkIdent <| .mkSimple ·)))
macro:80 f:term:80 " ▣" : term => withArgs f "c0 c1 a b c5 c6 a2 b2"
macro:80 f:term:80 " ▦" : term => withArgs f "c0 c1 a b c2 c3 c4 c5 c6 a2 b2"
macro "simple_def" f:ident+ : tactic => `(tactic| (unfold $f*; (try simp only [ff_eq, gg_eq, qf_eq, view]); simple))
namespace Numerics
variable (s f g p r : ℝ) (c0 c1 a b c2 c3 c4 c5 c6 a2 b2 : ℕ) (d : Draw)
theorem xs_tight (h : 0 ≤ s) : Tight s (xs s ▣) :=
  .sum 6 (f := fun g => fill 3 s c0 c1 a b (pc g c5) (pc g c6) (sa g a2) (sa g b2)) fun _ _ => (fill_tight ..).2 rfl h
theorem xs.simple : Simple (xs s ▣) := by simple_def xs
theorem xs.nonneg (h : 0 ≤ s) : 0 ≤ (xs s ▣) d := ((xs_tight s ▣) h).nn d
theorem level1.simple : Simple (level1 s ▣) := by simple_def level1
theorem level1.nonneg (h : 0 ≤ s) : 0 ≤ (level1 s ▣) d := by consts; unfold level1; /-> left✝¹⁰ : 1 < M;  left✝⁹ : 0 < MK;  left✝⁸ : 0 < UN;  left✝⁷ : 0 < 6 * MK - UN;  left✝⁶ : 0 < TH;  left✝⁵ : 0 < MP;  left✝⁴ : 0 < OM;  left✝³ : 0 < TAU;  left✝² : 0 < BW;  left✝¹ : 0 < TT;  left✝ : 0 < KF;  right✝ : 0 < ON  ⊢ 0 ≤ if s = 0 then 0 else xs (UN * s) c0 c1 a b c5 c6 a2 b2 d / (6 * s) -/ pos
theorem clip.simple : Simple (clip s ▣) := by simple_def clip
theorem damp.simple : Simple (damp s f ▣) := by simple_def damp
theorem hide.simple : Simple (hide f g p r ▦) := by simple_def hide vis
theorem clip.nonneg (h : 0 ≤ s) : 0 ≤ (clip s ▣) d := by consts; /-> left✝¹⁰ : 1 < M;  left✝⁹ : 0 < MK;  left✝⁸ : 0 < UN;  left✝⁷ : 0 < 6 * MK - UN;  left✝⁶ : 0 < TH;  left✝⁵ : 0 < MP;  left✝⁴ : 0 < OM;  left✝³ : 0 < TAU;  left✝² : 0 < BW;  left✝¹ : 0 < TT;  left✝ : 0 < KF;  right✝ : 0 < ON -/ exact sub_nonneg.2 rat_le
theorem clip_le (h : 0 ≤ s) : (clip s ▣) d ≤ 1 := by consts; exact sub_le_self _ (by pos)
theorem damp_eq : (damp s f ▣) d = 1 - (clip f ▣) d * (1 - rat OM s) := by unfold damp rat; /-> ⊢ (if s ≤ OM then 1 else 1 - clip f c0 c1 a b c5 c6 a2 b2 d * (1 - OM / s)) = 1 - clip f c0 c1 a b c5 c6 a2 b2 d * (1 - if s ≤ OM then 1 else OM / s) -/ split <;> simp
theorem damp.nonneg (h : 0 ≤ f) : 0 ≤ (damp s f ▣) d := by
  consts; have := sub_nonneg.2 (rat_le (x := OM) (y := s)); grw [damp_eq, clip_le]; simp; pos; /-> left✝¹⁰ : 1 < M;  left✝⁹ : 0 < MK;  left✝⁸ : 0 < UN;  left✝⁷ : 0 < 6 * MK - UN;  left✝⁶ : 0 < TH;  left✝⁵ : 0 < MP;  left✝⁴ : 0 < OM;  left✝³ : 0 < TAU;  left✝² : 0 < BW;  left✝¹ : 0 < TT;  left✝ : 0 < KF;  right✝ : 0 < ON;  this : 0 ≤ 1 - rat OM s  ⊢ 0 ≤ f -/ pos
theorem damp_le (h : 0 ≤ f) : (damp s f ▣) d ≤ 1 := by consts; grw [damp_eq, rat_le]; simp; /-> left✝¹⁰ : 1 < M;  left✝⁹ : 0 < MK;  left✝⁸ : 0 < UN;  left✝⁷ : 0 < 6 * MK - UN;  left✝⁶ : 0 < TH;  left✝⁵ : 0 < MP;  left✝⁴ : 0 < OM;  left✝³ : 0 < TAU;  left✝² : 0 < BW;  left✝¹ : 0 < TT;  left✝ : 0 < KF;  right✝ : 0 < ON  ⊢ 0 ≤ clip f c0 c1 a b c5 c6 a2 b2 d -/ pos
theorem faint.nonneg : 0 ≤ faint f s p r := by unfold faint; /-> ⊢ 0 ≤ if f < TH ∧ s ≤ OM then max (p - r) 0 else 0 -/ positivity
theorem seen_eq (z) : seen p r z f g s = min p r * z + faint f s p r + faint g s r p := ite_eq_right_iff.2 (by unfold faint; /-> ⊢ s ≤ OM ∧ z = 1 ∧ (f < TH ∧ p = 1 ∧ r ≤ 1 ∨ g < TH ∧ r = 1 ∧ p ≤ 1) → 1 = (min p r * z + if f < TH ∧ s ≤ OM then max (p - r) 0 else 0) + if g < TH ∧ s ≤ OM then max (r - p) 0 else 0 -/ grind)
theorem seen.nonneg {z} (_ : 0 ≤ p) (_ : 0 ≤ r) (_ : 0 ≤ z) : 0 ≤ seen p r z f g s := by rw [seen_eq]; /-> ⊢ 0 ≤ min p r * z + faint f s p r + faint g s r p -/ pos
theorem seen_le {z w} (_ : p ≤ 1) (_ : r ≤ 1) (_ : 0 ≤ z) (_ : z ≤ w) (h : s ≤ OM → w = 1) (_ : 0 ≤ min p r) : seen p r z f g s ≤ w := by
  have : min p r * z ≤ w := (mul_le_of_le_one_left ‹_› (by simp [*])).trans ‹_›
  have (k : s ≤ OM) : min p r * z ≤ min p r := mul_le_of_le_one_right ‹_› (h k ▸ ‹_›)
  simp only [seen_eq]; unfold faint; generalize min p r * z = t at *; /-> t : ℝ;  this✝ : t ≤ w;  this : s ≤ OM → t ≤ min p r  ⊢ ((t + if f < TH ∧ s ≤ OM then max (p - r) 0 else 0) + if g < TH ∧ s ≤ OM then max (r - p) 0 else 0) ≤ w -/ grind (splits := 30)
theorem vis_eq (_ : 0 ≤ f) (_ : 0 ≤ r) : (vis f g p r ▦) d = seen ((view f p ▦) d) (view r g c6 c5 (dJA a2) (dJA b2) c4 c3 c2 c1 c0 (dJA a) (dJA b) d)
    ((damp (skew f g p r) (f * r) ▣) d) (g / f) (p / r) (skew f g p r) := by
  consts; simp only [vis, damp]
  --> left✝¹⁰ : 1 < M;  left✝⁹ : 0 < MK;  left✝⁸ : 0 < UN;  left✝⁷ : 0 < 6 * MK - UN;  left✝⁶ : 0 < TH
  --> left✝⁵ : 0 < MP;  left✝⁴ : 0 < OM;  left✝³ : 0 < TAU;  left✝² : 0 < BW;  left✝¹ : 0 < TT
  --> left✝ : 0 < KF;  right✝ : 0 < ON  ⊢ (long)
  generalize e1 : (view f p ▦) d = u, e2 : view r g c6 _ _ _ _ _ _ _ _ _ _ d = v, 1 - (_ : ℝ) * _ = z, skew f g p r = s, g / f = x, p / r = y
  --> u v z s x y : ℝ;  e1 : view f p c0 c1 a b c2 c3 c4 c5 c6 a2 b2 d = u
  --> e2 : view r g c6 c5 (dJA a2) (dJA b2) c4 c3 c2 c1 c0 (dJA a) (dJA b) d = v
  --> ⊢ (if (1 ≤ if y < TH then v else u) ∧ s ≤ OM ∧ (x < TH ∨ y < TH) then 1 else seen (if y < TH then u else if y < TH then v else u) (if y < TH then if y < TH then v else u else v) (if s ≤ OM then 1 else 1 - clip (f * r) c0 c1 a b c5 c6 a2 b2 d * (1 - OM / s)) x y s) = seen u v (if s ≤ OM then 1 else 1 - clip (f * r) c0 c1 a b c5 c6 a2 b2 d * (1 - OM / s)) x y s
  have : u ≤ 1 ∧ v ≤ 1 := by simp only [← e1, ← e2, view, qf_eq]; /-> ⊢ rat (M * (qf' c0 c1 a b c2 c3 c4 c5 c6 a2 b2 * f)) (wt c0 c1 a b c2 c3 c4 c5 c6 a2 b2 * p) ≤ 1 ∧ rat (M * (qf' c6 c5 (dJA a2) (dJA b2) c4 c3 c2 c1 c0 (dJA a) (dJA b) * r)) (wt c6 c5 (dJA a2) (dJA b2) c4 c3 c2 c1 c0 (dJA a) (dJA b) * g) ≤ 1 -/ exact ⟨rat_le, rat_le⟩
  clear * - this; simp only [seen_eq]; unfold faint; by_cases h : y < TH <;> simp [h] <;> intro _ h <;> simp [h] <;> grind
theorem hide_mem (_ : 0 ≤ f) (_ : 0 ≤ r) : (hide f g p r ▦) d ∈ unitInterval := by
  consts; unfold hide; split; /-> left✝¹⁰ : 1 < M;  left✝⁹ : 0 < MK;  left✝⁸ : 0 < UN;  left✝⁷ : 0 < 6 * MK - UN;  left✝⁶ : 0 < TH;  left✝⁵ : 0 < MP;  left✝⁴ : 0 < OM;  left✝³ : 0 < TAU;  left✝² : 0 < BW;  left✝¹ : 0 < TT;  left✝ : 0 < KF;  right✝ : 0 < ON;  h✝ : f * r = 0  ⊢ 1 ∈ unitInterval -/ simp
  --> left✝¹⁰ : 1 < M;  left✝⁹ : 0 < MK;  left✝⁸ : 0 < UN;  left✝⁷ : 0 < 6 * MK - UN;  left✝⁶ : 0 < TH
  --> left✝⁵ : 0 < MP;  left✝⁴ : 0 < OM;  left✝³ : 0 < TAU;  left✝² : 0 < BW;  left✝¹ : 0 < TT
  --> left✝ : 0 < KF;  right✝ : 0 < ON;  h✝ : ¬f * r = 0
  --> ⊢ 1 - vis f g p r c0 c1 a b c2 c3 c4 c5 c6 a2 b2 d ∈ unitInterval
  simp only [vis_eq, *, view, qf_eq]
  --> ⊢ 1 - seen (rat (M * (qf' c0 c1 a b c2 c3 c4 c5 c6 a2 b2 * f)) (wt c0 c1 a b c2 c3 c4 c5 c6 a2 b2 * p)) (rat (M * (qf' c6 c5 (dJA a2) (dJA b2) c4 c3 c2 c1 c0 (dJA a) (dJA b) * r)) (wt c6 c5 (dJA a2) (dJA b2) c4 c3 c2 c1 c0 (dJA a) (dJA b) * g)) (damp (skew f g p r) (f * r) c0 c1 a b c5 c6 a2 b2 d) (g / f) (p / r) (skew f g p r) ∈ unitInterval
  exact Set.Icc.one_sub_mem ⟨by pos, seen_le _ _ _ _ _ rat_le rat_le (by pos) (by apply damp_le; pos) (by simp) (by pos)⟩
end Numerics

section
variable [Ok] (x y : St) (m : Mid) (g : G) (F : St → St → ℝ)

def av (F : St → ℝ) (x : St) := 𝔼 g : G, F (g • x)
def avg (x y : St) := av (fun x => av (F x) y) x
def tw (t : Fin 3) : G := ⟨t, by omega⟩
def av3 (F : St → ℝ) (x : St) := 𝔼 t, F (tw t • x)

@[simp] theorem av_smul (F) : av F (g • x) = av F x := Fintype.expect_equiv (Equiv.mulRight g) _ _ (by simp [mul_smul])
@[simp] theorem av3_smul (F t) : av3 F (tw t • x) = av3 F x := Fintype.expect_equiv (Equiv.addRight t) _ _ fun s => by
  --> ⊢ F (tw s • tw t • x) = F (tw ((Equiv.addRight t) s) • x)
  rw [smul_smul]; congr 2; /-> ⊢ tw s * tw t = tw ((Equiv.addRight t) s) -/ fin_cases s <;> fin_cases t <;> rfl
@[simp] theorem avg_left : avg F (g • x) y = avg F x y := av_smul ..
@[simp] theorem avg_right : avg F x (g • y) = avg F x y := by simp [avg]
theorem av_mono {F F' : St → ℝ} (h : ∀ x, F x ≤ F' x) : av F x ≤ av F' x := expect_le_expect fun _ _ => h _
theorem av.nonneg {F : St → ℝ} (h : ∀ x, 0 ≤ F x) : 0 ≤ av F x := expect_nonneg fun _ _ => h _
theorem av3.nonneg {F : St → ℝ} (h : ∀ x, 0 ≤ F x) : 0 ≤ av3 F x := expect_nonneg fun _ _ => h _
theorem avg.nonneg (h : ∀ x y, 0 ≤ F x y) : 0 ≤ avg F x y := by unfold avg; /-> ⊢ 0 ≤ av (fun x => av (F x) y) x -/ pos
theorem sum_mean {ι : Type} [Fintype ι] [Nonempty ι] (e : ι → G) {w F : St → ℝ} (h : ∀ i x, w (e i • x) = w x) :
    ∑ x, w x * 𝔼 i, F (e i • x) = ∑ x, w x * F x := by
  simp only [mul_expect]; rw [← expect_sum_comm, ← Fintype.expect_const (ι := ι) (∑ x, _)]
  --> ⊢ 𝔼 i, ∑ j, w j * F (e i • j) = 𝔼 _i, ∑ x, w x * F x
  exact expect_congr rfl fun i _ => by simpa [h] using sum_act (e i) fun x => w x * F x
theorem sum_av {w F : St → ℝ} (h : ∀ (g : G) x, w (g • x) = w x := by simp) : ∑ x, w x * av F x = ∑ x, w x * F x := sum_mean id h
theorem sum_avg {w : St → St → ℝ} (h : ∀ (g : G) x y, w (g • x) y = w x y ∧ w x (g • y) = w x y := by simp) :
    ∑ x, ∑ y, w x y * avg F x y = ∑ x, ∑ y, w x y * F x y := by
  unfold avg; rw [sum_comm, sum_congr rfl fun y _ => sum_av (by simp [h]), sum_comm]
  --> ⊢ ∑ y, ∑ x, w y x * av (F y) x = ∑ x, ∑ y, w x y * F x y
  exact sum_congr rfl fun x _ => sum_av (by simp [h])
theorem av_sq (F) : av F x ^ 2 ≤ av (F · ^ 2) x := by simpa [av] using expect_mul_sq_le_sq_mul_sq univ (fun g : G => F (g • x)) 1
theorem avg_av3 : avg (fun x => av3 (F x)) = avg F := by
  ext x y; refine expect_congr rfl fun g _ => (expect_comm ..).trans (.trans ?_ (Fintype.expect_const (ι := Fin 3) _))
  --> x y : St;  g : G;  x✝ : g ∈ univ  ⊢ 𝔼 j, 𝔼 i, F (g • x) (tw j • i • y) = 𝔼 _i, av (F (g • x)) y
  exact expect_congr rfl fun t _ => Fintype.expect_equiv (Equiv.mulLeft (tw t)) _ _ (by simp [mul_smul])
theorem avg_sq (w : St → St → ℝ) (h : ∀ (g : G) x y, w (g • x) y = w x y ∧ w x (g • y) = w x y := by simp) (h0 : ∀ x y, 0 ≤ w x y := by pos) :
    ∑ x, ∑ y, w x y * avg F x y ^ 2 ≤ ∑ x, ∑ y, w x y * av3 (F x) y ^ 2 := by
  rw [← sum_avg (fun x y => av3 (F x) y ^ 2) h, ← avg_av3]; gcongr 3; /-> x : St;  a✝¹ : x ∈ univ;  y : St;  a✝ : y ∈ univ  ⊢ 0 ≤ w x y -/ pos
  --> x : St;  a✝¹ : x ∈ univ;  y : St;  a✝ : y ∈ univ
  --> ⊢ avg (fun x => av3 (F x)) x y ^ 2 ≤ avg (fun x y => av3 (F x) y ^ 2) x y
  exact (av_sq ..).trans (av_mono _ fun _ => av_sq ..)
theorem avg_J (h : ∀ x y, F (J y) (J x) = F x y) : avg F (J y) (J x) = avg F x y := by
  simp only [avg, av, ← J_smul, h]; /-> ⊢ 𝔼 g, 𝔼 i, F (i • x) (g • y) = 𝔼 g, 𝔼 g_1, F (g • x) (g_1 • y) -/ apply expect_comm
theorem avg_X : avg X x y = av (X x) y := by
  refine .trans (expect_congr rfl fun g _ => ?_) (Fintype.expect_const (ι := G) _)
  --> g : G;  x✝ : g ∈ univ  ⊢ av (X (g • x)) y = av (X x) y
  exact (Fintype.expect_equiv (Equiv.mulLeft g) _ _ (by simp [mul_smul, X_smul])).symm
theorem avg_X_le {F : ℕ → ℝ} (h : ∀ g : G, X x (g • y) ≤ F g.1) : 6 * avg X x y ≤ ∑ g ∈ range 6, F g := by
  grw [sum_Lt, ← h, avg_X, av, ← Fintype.card_mul_expect]; /-> ⊢ 6 * 𝔼 g, X x (g • y) ≤ ↑(Fintype.card (Lt 6)) * 𝔼 i, X x (i • y) -/ simp

def fv := ff' ◁ x
def Q := qf' ◁ x ◀ m ◁ y
abbrev fg := fv x * fv (J y)
macro:80 f:term:80 " ⧓ " x:ident y:ident : term => `($f (fv $x) (fv (J $x)) (fv $y) (fv (J $y)))
abbrev Blk := St → St → Mid → ℝ
def mir (φ : Blk) : Blk := fun x y m => φ (J y) (J x) (Jm m)
def sk := skew ⧓ x y
def rt := fv (J x) / fv x
def cl := clip (fg x y) ◁ x ◁ y
def tr := 1 - rat (6 * MK * fg x y) (6 * avg X x y)
def un := min (avg X x y / fg x y) (1.25 * MK)
def pf := if fg x y = 0 then 0 else rat (M * (Q x y m * fv x)) (W x m y * fv y)
def vw := min (pf x y m) (mir pf x y m)
def vc := vw x y m * (1 - Ex (cl x y) * (1 - rat OM (sk x y)))
def vx := faint (rt x) (sk x y) (pf x y m) (mir pf x y m)
def sn (z : ℝ) := vw x y m * z + vx x y m + mir vx x y m
def vh := 1 - (vc x y m + vx x y m + mir vx x y m)
def vz := sn x y m (Ex (cl x y) * rat OM (sk x y))
def sh := share (Q x y m * fg x x) (Q (J y) (J x) (Jm m) * fg (J y) (J y))
def vmix (α β η : ℝ) : Blk := fun x y m => (α + β * sh x y m) * vc x y m + η * vx x y m
def Mt (φ : Blk) (x y) := ∑ m, W x m y * φ x y m
abbrev Hm := Mt vh
def kk (φ : Blk) (x y) := avg (Mt φ) x (J y) / (fv x * fv y)
def uu (n : ℕ) (x y) := if n = 0 then 0 else if n = 1 then un x y else un (J x) (J y)
def push0 (φ : Blk) (γ : ℝ) (δ x) := ∑ y, fv y / fv x * (γ + uu δ x y) * Mt φ x y

theorem fv_def : fv x = √(MP * av (fun x => (qr ◁ x) 0) x) := by
  rw [fv, ff', ff, sum_Lt, av, Fintype.expect_eq_sum_div_card]; congr 1; simp; /-> ⊢ MP / 6 * ∑ x_1, qr (pc x_1.val x.1.val) (pc x_1.val x.2.1.val) (sa x_1.val x.2.2.1.val) (sa x_1.val x.2.2.2.val) 0 = MP * ((∑ x_1, qr (pc x_1.val x.1.val) (pc x_1.val x.2.1.val) (sa x_1.val x.2.2.1.val) (sa x_1.val x.2.2.2.val) 0) / 6) -/ ring
@[simp] theorem fv_smul : fv (g • x) = fv x := by simp only [fv_def, av_smul]
@[simp] theorem pair_smul : sk (g • x) y = sk x y ∧ sk x (g • y) = sk x y ∧ tr (g • x) y = tr x y ∧ tr x (g • y) = tr x y ∧
    un (g • x) y = un x y ∧ un x (g • y) = un x y ∧ rt (g • x) = rt x := by simp [sk, tr, un, fg, rt]
theorem sk_J : sk (J y) (J x) = sk x y := by simp [sk, skew, add_comm, mul_comm]
@[simp] theorem fv_eq : ff' ◁ x = fv x ∧ ff' x.2.1.1 x.1.1 (dJA x.2.2.1.1) (dJA x.2.2.2.1) = fv (J x) := ⟨rfl, rfl⟩
@[simp] theorem WQ_eq : wt ◁ x ◀ m ◁ y = W x m y ∧ qf' ◁ x ◀ m ◁ y = Q x y m := ⟨rfl, rfl⟩
theorem fg_J : fg (J y) (J x) = fg x y := by simp [fg, mul_comm]
theorem sn_eq (z) : sn x y m z = seen (pf x y m) (mir pf x y m) z (fv (J x) / fv x) (fv y / fv (J y)) (sk x y) := by
  simp [sn, seen_eq, vw, vx, mir, sk_J, rt]
theorem pf_eq (h : fg x y ≠ 0) (d) : pf x y m = (view (fv x) (fv y) ◁ x ◀ m ◁ y) d ∧
    mir pf x y m = (view (fv (J y)) (fv (J x)) ◁ J y ◀ Jm m ◁ J x) d := by simp only [mir, pf, fg_J, h, view, qf_eq]; exact ⟨rfl, rfl⟩

theorem fv.nonneg : 0 ≤ fv x := Real.sqrt_nonneg _
theorem rt.nonneg : 0 ≤ rt x := by unfold rt; /-> ⊢ 0 ≤ fv (J x) / fv x -/ pos
theorem Q.nonneg : 0 ≤ Q x y m := qf'.nonneg ..
theorem sk.nonneg : 0 ≤ sk x y := by unfold sk skew; /-> ⊢ 0 ≤ max (max (fv (J x) / fv x + fv y / fv (J y)) 1) (fv (J x) / fv x * (fv y / fv (J y))) -/ positivity
theorem tr.nonneg : 0 ≤ tr x y := by consts; exact sub_nonneg.2 rat_le
theorem un.nonneg : 0 ≤ un x y := by consts; unfold un; /-> left✝¹⁰ : 1 < M;  left✝⁹ : 0 < MK;  left✝⁸ : 0 < UN;  left✝⁷ : 0 < 6 * MK - UN;  left✝⁶ : 0 < TH;  left✝⁵ : 0 < MP;  left✝⁴ : 0 < OM;  left✝³ : 0 < TAU;  left✝² : 0 < BW;  left✝¹ : 0 < TT;  left✝ : 0 < KF;  right✝ : 0 < ON  ⊢ 0 ≤ min (avg X x y / fg x y) (1.25 * MK) -/ pos
theorem uu.nonneg (n x y) : 0 ≤ uu n x y := by unfold uu; /-> ⊢ 0 ≤ if n = 0 then 0 else if n = 1 then un x y else un (J x) (J y) -/ pos
theorem cl.nonneg (d) : 0 ≤ cl x y d := by unfold cl; /-> ⊢ 0 ≤ clip (fg x y) x.1.val x.2.1.val x.2.2.1.val x.2.2.2.val y.1.val y.2.1.val y.2.2.1.val y.2.2.2.val d -/ pos
theorem cl.simple : Simple (cl x y) := clip.simple ..
theorem pf.nonneg : 0 ≤ pf x y m := by consts; unfold pf; /-> left✝¹⁰ : 1 < M;  left✝⁹ : 0 < MK;  left✝⁸ : 0 < UN;  left✝⁷ : 0 < 6 * MK - UN;  left✝⁶ : 0 < TH;  left✝⁵ : 0 < MP;  left✝⁴ : 0 < OM;  left✝³ : 0 < TAU;  left✝² : 0 < BW;  left✝¹ : 0 < TT;  left✝ : 0 < KF;  right✝ : 0 < ON  ⊢ 0 ≤ if fg x y = 0 then 0 else rat (M * (Q x y m * fv x)) (W x m y * fv y) -/ pos
theorem pf_le : pf x y m ≤ 1 := by consts; unfold pf; split; simp; /-> left✝¹⁰ : 1 < M;  left✝⁹ : 0 < MK;  left✝⁸ : 0 < UN;  left✝⁷ : 0 < 6 * MK - UN;  left✝⁶ : 0 < TH;  left✝⁵ : 0 < MP;  left✝⁴ : 0 < OM;  left✝³ : 0 < TAU;  left✝² : 0 < BW;  left✝¹ : 0 < TT;  left✝ : 0 < KF;  right✝ : 0 < ON;  h✝ : ¬fg x y = 0  ⊢ rat (M * (Q x y m * fv x)) (W x m y * fv y) ≤ 1 -/ exact rat_le
theorem mir.nonneg {φ : Blk} (h : ∀ x y m, 0 ≤ φ x y m) : 0 ≤ mir φ x y m := h ..
theorem vw.nonneg : 0 ≤ vw x y m := by unfold vw; /-> ⊢ 0 ≤ min (pf x y m) (mir pf x y m) -/ pos
theorem vx.nonneg : 0 ≤ vx x y m := faint.nonneg ..
theorem sn.nonneg {z} (_ : 0 ≤ z) : 0 ≤ sn x y m z := by unfold sn; /-> ⊢ 0 ≤ vw x y m * z + vx x y m + mir vx x y m -/ pos
theorem vc_eq : vc x y m = vw x y m * Ex (damp (sk x y) (fg x y) ◁ x ◁ y) := by rw [Ex_congr fun _ => damp_eq ..]; ex_lin; /-> ⊢ vc x y m = vw x y m * (1 - Ex (clip (fg x y) x.1.val x.2.1.val x.2.2.1.val x.2.2.2.val y.1.val y.2.1.val y.2.2.1.val y.2.2.2.val) * (1 - rat OM (sk x y))) -/ rfl
theorem vc.nonneg : 0 ≤ vc x y m := by rw [vc_eq]; /-> ⊢ 0 ≤ vw x y m * Ex (damp (sk x y) (fg x y) x.1.val x.2.1.val x.2.2.1.val x.2.2.2.val y.1.val y.2.1.val y.2.2.1.val y.2.2.2.val) -/ pos
theorem sh.nonneg : 0 ≤ sh x y m := by unfold sh share; /-> ⊢ 0 ≤ if Q x y m * fg x x + Q (J y) (J x) (Jm m) * fg (J y) (J y) = 0 then 1 / 2 else Q x y m * fg x x / (Q x y m * fg x x + Q (J y) (J x) (Jm m) * fg (J y) (J y)) -/ pos
theorem Mt.nonneg {φ : Blk} (h : ∀ x y m, 0 ≤ φ x y m) : 0 ≤ Mt φ x y := by unfold Mt; /-> ⊢ 0 ≤ ∑ m, W x m y * φ x y m -/ pos
theorem kk.nonneg {φ : Blk} (h : ∀ x y m, 0 ≤ φ x y m) : 0 ≤ kk φ x y := by unfold kk; /-> ⊢ 0 ≤ avg (Mt φ) x (J y) / (fv x * fv y) -/ pos
theorem sh_J : sh (J y) (J x) (Jm m) = 1 - sh x y m := by simp only [sh, share, J_J, Jm_Jm]; /-> ⊢ (if Q (J y) (J x) (Jm m) * fg (J y) (J y) + Q x y m * fg x x = 0 then 1 / 2 else Q (J y) (J x) (Jm m) * fg (J y) (J y) / (Q (J y) (J x) (Jm m) * fg (J y) (J y) + Q x y m * fg x x)) = 1 - if Q x y m * fg x x + Q (J y) (J x) (Jm m) * fg (J y) (J y) = 0 then 1 / 2 else Q x y m * fg x x / (Q x y m * fg x x + Q (J y) (J x) (Jm m) * fg (J y) (J y)) -/ grind only
theorem vanish (h : fg x y = 0) : vw x y m = 0 ∧ vc x y m = 0 ∧ vx x y m = 0 ∧ mir vx x y m = 0 := by
  simp only [vc, vw, vx, mir, pf, fg_J, h]; simp [faint]

theorem hide_eq (d) : (hide ⧓ x y ◁ x ◀ m ◁ y) d = 1 - sn x y m (1 - cl x y d * (1 - rat OM (sk x y))) := by
  unfold hide; split_ifs with h; /-> h : fv x * fv (J y) = 0  ⊢ 1 = 1 - sn x y m (1 - cl x y d * (1 - rat OM (sk x y))) -/ simp [sn, vanish x y m h]
  --> h : ¬fv x * fv (J y) = 0
  --> ⊢ 1 - vis (fv x) (fv (J x)) (fv y) (fv (J y)) x.1.val x.2.1.val x.2.2.1.val x.2.2.2.val m.1.val m.2.1.val m.2.2.val y.1.val y.2.1.val y.2.2.1.val y.2.2.2.val d = …
  rw [vis_eq, damp_eq, sn_eq]; simp only [pf_eq x y m h d]; rfl; pos; /-> ⊢ 0 ≤ fv (J y) -/ pos
theorem hide_law : Ex (hide ⧓ x y ◁ x ◀ m ◁ y) = vh x y m := by rw [Ex_congr (hide_eq x y m)]; unfold sn; ex_lin; /-> ⊢ 1 - (vw x y m * (1 - Ex (cl x y) * (1 - rat OM (sk x y))) + vx x y m + mir vx x y m) = vh x y m -/ rfl
theorem vh.nonneg : 0 ≤ vh x y m := hide_law x y m ▸ Ex_nonneg fun d => (((hide_mem ⧓ x y ◁ x ◀ m ◁ y) d) (by pos) (by pos)).1
theorem Hm.nonneg : 0 ≤ Hm x y := Mt.nonneg x y vh.nonneg

theorem xs_law (u) : 6 * avg X x y ≤ Ex (xs u ◁ x ◁ y) := by
  unfold xs; rw [Ex_sum]; /-> ⊢ 6 * avg X x y ≤ ∑ i ∈ range 6, Ex fun d => fill 3 u x.1.val x.2.1.val x.2.2.1.val x.2.2.2.val (pc i y.1.val) (pc i y.2.1.val) (sa i y.2.2.1.val) (sa i y.2.2.2.val) (part d i) -/ exact avg_X_le x y fun g => by rw [Ex_part _ _]; /-> g : G  ⊢ X x (g • y) ≤ Ex (fill 3 u x.1.val x.2.1.val x.2.2.1.val x.2.2.2.val (pc g.val y.1.val) (pc g.val y.2.1.val) (sa g.val y.2.2.1.val) (sa g.val y.2.2.2.val)) -/ exact X_le_fill u x (g • y)
theorem cl_law : letI F (x y : St) := Ex fun d => 1 - rat ((6 * MK - UN) * fg x y) ((xs (UN * fg x y) ◁ x ◁ y) (part d 0))
    Ex (cl x y) = (F x y + F (J y) (J x)) / 2 := by
  refine (Ex_bind_rand 0 2 (fun i d => 1 - rat ((6 * MK - UN) * fg x y) (if i = 0 then (xs (UN * fg x y) ◁ x ◁ y) (part d 0)
    else (xs (UN * fg x y) ◁ J y ◁ J x) (part d 0))) two_pos fun _ _ _ a _ => by rw [a]).trans ?_
  --> ⊢ (∑ i ∈ range 2, Ex fun d => 1 - rat ((6 * MK - UN) * fg x y) (if i = 0 then xs (UN * fg x y) x.1.val x.2.1.val x.2.2.1.val x.2.2.2.val y.1.val y.2.1.val y.2.2.1.val y.2.2.2.val (part d 0) else xs (UN * fg x y) (J y).1.val (J y).2.1.val (J y).2.2.1.val (J y).2.2.2.val (J x).1.val (J x).2.1.val (J x).2.2.1.val (J x).2.2.2.val (part d 0))) / ↑2 = …
  simp [sum_range_succ, fg_J]
theorem vc_J : vc (J y) (J x) (Jm m) = vc x y m := by simp only [vc, vw, mir, cl_law, sk_J, J_J, Jm_Jm, min_comm, add_comm]

theorem tr_le : tr x y ≤ Ex (cl x y) := by
  consts
  --> left✝¹⁰ : 1 < M;  left✝⁹ : 0 < MK;  left✝⁸ : 0 < UN;  left✝⁷ : 0 < 6 * MK - UN;  left✝⁶ : 0 < TH
  --> left✝⁵ : 0 < MP;  left✝⁴ : 0 < OM;  left✝³ : 0 < TAU;  left✝² : 0 < BW;  left✝¹ : 0 < TT
  --> left✝ : 0 < KF;  right✝ : 0 < ON
  have k (x y : St) : tr x y ≤ Ex fun d => 1 - rat ((6 * MK - UN) * fg x y) ((xs (UN * fg x y) ◁ x ◁ y) d) := by
    rw [tr, show 6 * MK * fg x y = (6 * MK - UN) * fg x y + UN * fg x y by ring]
    --> ⊢ 1 - rat ((6 * MK - UN) * fg x y + UN * fg x y) (6 * avg X x y) ≤ …
    obtain ⟨_, u0, _⟩ : 0 ≤ (6 * MK - UN) * fg x y ∧ 0 ≤ UN * fg x y ∧ 0 ≤ 6 * avg X x y := by and_intros <;> pos
    have l := xs_law x y
    --> l : ∀ (u : ℝ), 6 * avg X x y ≤ Ex (xs u x.1.val x.2.1.val x.2.2.1.val x.2.2.2.val y.1.val y.2.1.val y.2.2.1.val y.2.2.2.val)
    generalize (6 * MK - UN) * fg x y = c, UN * fg x y = u, 6 * avg X x y = m at *
    --> c u m : ℝ;  left✝ : 0 ≤ c;  u0 : 0 ≤ u;  right✝ : 0 ≤ m
    --> l : ∀ (u : ℝ), m ≤ Ex (xs u x.1.val x.2.1.val x.2.2.1.val x.2.2.2.val y.1.val y.2.1.val y.2.2.1.val y.2.2.2.val)
    --> ⊢ 1 - rat (c + u) m ≤ Ex fun d => 1 - rat c (xs u x.1.val x.2.1.val x.2.2.1.val x.2.2.2.val y.1.val y.2.1.val y.2.2.1.val y.2.2.2.val d)
    rw [rat]; split; rw [sub_self]; /-> h✝ : m ≤ c + u  ⊢ 0 ≤ Ex fun d => 1 - rat c (xs u x.1.val x.2.1.val x.2.2.1.val x.2.2.2.val y.1.val y.2.1.val y.2.2.1.val y.2.2.2.val d) -/ exact Ex_nonneg fun _ => sub_nonneg.2 rat_le
    --> h✝ : ¬m ≤ c + u  ⊢ 1 - (c + u) / m ≤ …
    have : 0 < m := by linarith
    refine le_trans (le_of_eq (by field)) (((xs_tight u ◁ x ◁ y) u0).bound (1 - rat c ·) (fun _ _ h => sub_le_sub_left (rat_anti h) _)
      (1 - c / m) (c / m ^ 2) (1 / m ^ 2) (l u) fun t _ => ?_)
    --> t : ℝ;  x✝ : 0 ≤ t  ⊢ 1 - c / m + c / m ^ 2 * (t - m) - 1 / m ^ 2 * (t - m) ^ 2 ≤ 1 - rat c t
    unfold rat; split; field_simp; /-> h✝ : t ≤ c  ⊢ m * (m - c) + c * (t - m) - (t - m) ^ 2 ≤ m ^ 2 * (1 - 1) -/ nlinarith
    --> h✝ : ¬t ≤ c  ⊢ 1 - c / m + c / m ^ 2 * (t - m) - 1 / m ^ 2 * (t - m) ^ 2 ≤ 1 - c / t
    have : 0 < t := by linarith
    field_simp; /-> ⊢ t * (m * (m - c) + c * (t - m) - (t - m) ^ 2) ≤ m ^ 2 * (t - c) -/ nlinarith [mul_nonneg (show 0 ≤ t - c by linarith) (sq_nonneg (t - m))]
  have k (x y) := (k x y).trans_eq (Ex_part _ 0).symm
  --> k : ∀ (x y : St), tr x y ≤ Ex fun d => 1 - rat ((6 * MK - UN) * fg x y) (xs (UN * fg x y) x.1.val x.2.1.val x.2.2.1.val x.2.2.2.val y.1.val y.2.1.val y.2.2.1.val y.2.2.2.val (part d 0))
  simp only [cl_law]; grw [← k, ← k]; /-> ⊢ tr x y ≤ (tr x y + tr (J y) (J x)) / 2 -/ simp [tr, fg_J, avg_J _ _ _ X_J]

theorem un_le : un x y ≤ Ex fun d => KF * min ((level1 (fg x y) ◁ x ◁ y) d) (2 * MK) := by
  consts; by_cases h : fg x y = 0 <;> simp only [level1, h, ↓reduceIte]; rw [un, h, div_zero]; /-> left✝¹⁰ : 1 < M;  left✝⁹ : 0 < MK;  left✝⁸ : 0 < UN;  left✝⁷ : 0 < 6 * MK - UN;  left✝⁶ : 0 < TH;  left✝⁵ : 0 < MP;  left✝⁴ : 0 < OM;  left✝³ : 0 < TAU;  left✝² : 0 < BW;  left✝¹ : 0 < TT;  left✝ : 0 < KF;  right✝ : 0 < ON;  h : fg x y = 0  ⊢ min 0 (1.25 * MK) ≤ Ex fun d => KF * min 0 (2 * MK) -/ exact min_le_of_left_le (by pos)
  --> left✝¹⁰ : 1 < M;  left✝⁹ : 0 < MK;  left✝⁸ : 0 < UN;  left✝⁷ : 0 < 6 * MK - UN;  left✝⁶ : 0 < TH
  --> left✝⁵ : 0 < MP;  left✝⁴ : 0 < OM;  left✝³ : 0 < TAU;  left✝² : 0 < BW;  left✝¹ : 0 < TT
  --> left✝ : 0 < KF;  right✝ : 0 < ON;  h : ¬fg x y = 0
  --> ⊢ un x y ≤ Ex fun d => KF * min (xs (UN * fg x y) x.1.val x.2.1.val x.2.2.1.val x.2.2.2.val y.1.val y.2.1.val y.2.2.1.val y.2.2.2.val d / (6 * fg x y)) (2 * MK)
  have p : 0 < fg x y := lt_of_le_of_ne' (by pos) h
  have a : 6 * fg x y * un x y ≤ 6 * avg X x y := by grw [un, min_le_left, mul_assoc, mul_div_cancel₀ _ h]
  have b : un x y ≤ 1.25 * MK := min_le_right ..
  have : 0 < 18 * MK - UN := by linarith
  generalize fg x y = f at *
  --> f : ℝ;  h : ¬f = 0;  p : 0 < f;  a : 6 * f * un x y ≤ 6 * avg X x y
  --> ⊢ un x y ≤ Ex fun d => KF * min (xs (UN * f) x.1.val x.2.1.val x.2.2.1.val x.2.2.2.val y.1.val y.2.1.val y.2.2.1.val y.2.2.2.val d / (6 * f)) (2 * MK)
  refine le_trans (le_of_eq (by unfold KF; field)) (((xs_tight (UN * f) ◁ x ◁ y) (by pos)).bound (fun t => KF * min (t / (6 * f)) (2 * MK))
    (fun _ _ h => by dsimp only; gcongr) (KF * un x y) (KF / (6 * f)) (KF / (3 * MK * (6 * f) ^ 2)) (a.trans (xs_law ..)) fun t _ => ?_)
  --> t : ℝ;  x✝ : 0 ≤ t
  --> ⊢ KF * un x y + KF / (6 * f) * (t - 6 * f * un x y) - KF / (3 * MK * (6 * f) ^ 2) * (t - 6 * f * un x y) ^ 2 ≤ KF * min (t / (6 * f)) (2 * MK)
  obtain ⟨t, rfl⟩ : ∃ s, t = 6 * f * s := ⟨t / (6 * f), by field⟩
  --> ⊢ KF * un x y + KF / (6 * f) * (6 * f * t - 6 * f * un x y) - KF / (3 * MK * (6 * f) ^ 2) * (6 * f * t - 6 * f * un x y) ^ 2 ≤ KF * min (6 * f * t / (6 * f)) (2 * MK)
  field_simp; rw [min_def]; /-> ⊢ (un x y + (t - un x y)) * 3 * MK - (t - un x y) ^ 2 ≤ 3 * MK * if t ≤ MK * 2 then t else MK * 2 -/ split <;> nlinarith [sq_nonneg (t - un x y), sq_nonneg (t - un x y - 3 / 2 * MK)]

variable (φ ψ : Blk)
theorem kk_mir : kk (mir φ) x y = kk φ y x := by
  have a (x y) : Mt (mir φ) x y = Mt φ (J y) (J x) := by rw [Mt, ← sum_Jm]; /-> ⊢ ∑ x_1, W x (Jm x_1) y * mir φ x y (Jm x_1) = Mt φ (J y) (J x) -/ simp [Mt, mir, ← W_J x]
  simp only [kk, avg, av, a, J_smul, J_J]; /-> ⊢ (𝔼 g, 𝔼 i, Mt φ (i • y) (g • J x)) / (fv x * fv y) = (𝔼 g, 𝔼 g_1, Mt φ (g • y) (g_1 • J x)) / (fv y * fv x) -/ rw [expect_comm, mul_comm]
theorem kk_add : kk (φ + ψ) x y = kk φ x y + kk ψ x y := by simp [kk, avg, av, Mt, mul_add, sum_add_distrib, expect_add_distrib, add_div]
theorem kk_fg (h : ∀ x y m, fg x y = 0 → φ x y m = 0 := by intro x y m h; simp [vmix, vz, sn, vanish x y m h]) :
    fv x * kk φ x y * fv y = avg (Mt φ) x (J y) := by
  rw [mul_right_comm]; /-> ⊢ fv x * fv y * kk φ x y = avg (Mt φ) x (J y) -/ exact mul_div_cancel_of_imp' fun e => by simp [avg, av, Mt, h, fg, e]
theorem kk_row (γ δ) (h : ∀ x y m, fg x y = 0 → φ x y m = 0 := by intro x y m h; simp [vmix, vanish x y m h]) (x) :
    ∑ y, kk φ x y * (γ + uu δ x (J y)) * fg y y = av (push0 φ γ δ) x := by
  trans ∑ y, fv y / fv x * (γ + uu δ x y) * avg (Mt φ) x y
  --> ⊢ ∑ y, kk φ x y * (γ + uu δ x (J y)) * fg y y = ∑ y, fv y / fv x * (γ + uu δ x y) * avg (Mt φ) x y
  · symm; rw [← sum_J]; congr! 1 with y
    --> y : St;  a✝ : y ∈ univ
    --> ⊢ fv (J y) / fv x * (γ + uu δ x (J y)) * avg (Mt φ) x (J y) = kk φ x y * (γ + uu δ x (J y)) * fg y y
    by_cases e : fv x = 0; /-> e : fv x = 0 -/ simp [kk, e]
    --> e : ¬fv x = 0
    rw [← kk_fg _ _ _ h, fg]; /-> ⊢ … * (fv x * kk φ x y * fv y) = kk φ x y * (γ + uu δ x (J y)) * (fv y * fv (J y)) -/ field
  --> ⊢ ∑ y, fv y / fv x * (γ + uu δ x y) * avg (Mt φ) x y = av (push0 φ γ δ) x
  rw [avg.eq_unfold, av.eq_unfold]; simp only [mul_expect _ (fun g : G => 𝔼 h : G, Mt φ (g • x) _)]
  --> ⊢ ∑ x_1, 𝔼 i, fv x_1 / fv x * (γ + uu δ x x_1) * 𝔼 h, Mt φ (i • x) (h • x_1) = 𝔼 g, push0 φ γ δ (g • x)
  rw [← expect_sum_comm]; /-> ⊢ 𝔼 i, ∑ j, fv j / fv x * (γ + uu δ x j) * 𝔼 h, Mt φ (i • x) (h • j) = 𝔼 g, push0 φ γ δ (g • x) -/ exact expect_congr rfl fun g _ => (sum_av (by simp [uu])).trans (by simp [push0, uu])
theorem avg_VH : avg X x (J y) = fv x * (kk vc x y + kk vx x y + kk vx y x) * fv y + avg Hm x (J y) := by
  rw [← kk_mir x y, ← kk_add, ← kk_add, kk_fg _ _ _]; /-> ⊢ avg X x (J y) = avg (Mt (vc + vx + mir vx)) x (J y) + avg Hm x (J y) -/ simp [avg, av, ← expect_add_distrib, Mt, vh, X, mul_sub]
theorem Hm_J : Hm (J y) (J x) = Hm x y := by rw [Hm, Mt, ← sum_Jm]; /-> ⊢ ∑ x_1, W (J y) (Jm x_1) (J x) * vh (J y) (J x) (Jm x_1) = Mt vh x y -/ simp [Mt, vh, vc_J, mir, add_right_comm]

def k2 := kk vc x y - min (kk vc x y) MK + kk vx x y + kk vx y x
theorem k2.nonneg : 0 ≤ k2 x y := add_nonneg (add_nonneg (by simp) (by pos)) (by pos)
theorem k2_le : k2 x y ≤ kk vz x y := by
  consts
  --> left✝¹⁰ : 1 < M;  left✝⁹ : 0 < MK;  left✝⁸ : 0 < UN;  left✝⁷ : 0 < 6 * MK - UN;  left✝⁶ : 0 < TH
  --> left✝⁵ : 0 < MP;  left✝⁴ : 0 < OM;  left✝³ : 0 < TAU;  left✝² : 0 < BW;  left✝¹ : 0 < TT
  --> left✝ : 0 < KF;  right✝ : 0 < ON
  rw [show vz = (fun x y m => vw x y m * (Ex (cl x y) * rat OM (sk x y))) + vx + mir vx from rfl, kk_add, kk_add, kk_mir, k2]
  --> ⊢ kk vc x y - min (kk vc x y) MK + kk vx x y + kk vx y x ≤ kk (fun x y m => vw x y m * (Ex (cl x y) * rat OM (sk x y))) x y + kk vx x y + kk vx y x
  gcongr; rw [min_def]; split; rw [sub_self]; /-> h✝ : kk vc x y ≤ MK  ⊢ 0 ≤ kk (fun x y m => vw x y m * (Ex (cl x y) * rat OM (sk x y))) x y -/ pos
  --> h✝ : ¬kk vc x y ≤ MK
  --> ⊢ kk vc x y - MK ≤ kk (fun x y m => vw x y m * (Ex (cl x y) * rat OM (sk x y))) x y
  have p : 0 < fv x * fv y := lt_of_le_of_ne' (by pos) fun e => ‹¬_› (by simp [kk, e, ‹0 < MK›.le])
  unfold kk; rw [div_sub' p.ne']; gcongr
  --> ⊢ avg (Mt vc) x (J y) - fv x * fv y * MK ≤ avg (Mt fun x y m => …) x (J y)
  obtain ⟨y, rfl⟩ : ∃ z, y = J z := ⟨J y, by simp⟩
  --> ⊢ avg (Mt vc) x (J (J y)) - fv x * fv (J y) * MK ≤ avg … x (J (J y))
  have := sub_nonneg.2 (rat_le (x := OM) (y := sk x y))
  --> this : 0 ≤ 1 - rat OM (sk x y)
  have a : avg (Mt vc) x y ≤ avg (Mt vw) x y * (1 - tr x y * (1 - rat OM (sk x y))) := by
    simp only [avg, av, expect_mul, Mt, vc, sum_mul, mul_assoc, pair_smul]; grw [← tr_le]; simp; /-> h✝ : ¬kk vc x✝ (J y) ≤ MK;  p : 0 < fv x✝ * fv (J y);  this : 0 ≤ 1 - rat OM (sk x✝ y);  g✝ : G;  a✝² : g✝ ∈ univ;  g : G;  a✝¹ : g ∈ univ;  x : Mid;  a✝ : x ∈ univ  ⊢ 0 ≤ vw (g✝ • x✝) (g • y) x -/ all_goals pos
  have b : (1 - tr x y) * (6 * avg (Mt vw) x y) ≤ 6 * MK * fg x y := by
    grw [tr, sub_sub_cancel, show avg (Mt vw) x y ≤ avg X x y from av_mono _ fun _ => av_mono _ fun _ => sum_le_sum fun _ _ =>
      mul_le_of_le_one_right (by pos) (min_le_of_left_le (pf_le ..)), rat_mul, min_le_left]; /-> ⊢ 0 ≤ rat (6 * MK * fg x y) (6 * avg X x y) -/ pos
  rw [J_J]; trans avg (Mt vw) x y * (tr x y * rat OM (sk x y)); unfold fg at b; /-> b : (1 - tr x y) * (6 * avg (Mt vw) x y) ≤ 6 * MK * (fv x * fv (J y))  ⊢ avg (Mt vc) x y - fv x * fv (J y) * MK ≤ avg (Mt vw) x y * (tr x y * rat OM (sk x y)) -/ linarith
  --> ⊢ avg (Mt vw) x y * (tr x y * rat OM (sk x y)) ≤ avg … x y
  simp only [avg, av, expect_mul, Mt, sum_mul, mul_assoc, pair_smul]; grw [← tr_le]; simp; /-> h✝ : ¬kk vc x✝ (J y) ≤ MK;  p : 0 < fv x✝ * fv (J y);  this : 0 ≤ 1 - rat OM (sk x✝ y);  a : avg (Mt vc) x✝ y ≤ avg (Mt vw) x✝ y * (1 - tr x✝ y * (1 - rat OM (sk x✝ y)));  b : (1 - tr x✝ y) * (6 * avg (Mt vw) x✝ y) ≤ 6 * MK * fg x✝ y;  g✝ : G;  a✝² : g✝ ∈ univ;  g : G;  a✝¹ : g ∈ univ;  x : Mid;  a✝ : x ∈ univ  ⊢ 0 ≤ rat OM (sk x✝ y) -/ all_goals pos

def hsH := ∑ x, ∑ y, av3 (Hm x) y ^ 2
def BS (ψ : St → St → Fin 3 → Mid → Mid → ℝ) := ∑ x, ∑ y, ∑ t, ∑ m, ∑ n, W x m y * W x n (tw t • y) * ψ x y t m n / 3
theorem av3_mul (w F E : St → ℝ) (h : ∀ (g : G) x, w (g • x) = w x) : ∑ x, w x * (av3 E x * av3 F x) = ∑ x, ∑ t, w x * (F x * E (tw t • x)) / 3 := by
  simp only [← mul_assoc]; refine (sum_mean tw (by simp [h])).trans (sum_congr rfl fun x _ => ?_)
  --> x : St;  x✝ : x ∈ univ  ⊢ w x * av3 E x * F x = ∑ x_1, w x * F x * E (tw x_1 • x) / 3
  simp [av3, Fintype.expect_eq_sum_div_card, Fin.sum_univ_three]; /-> ⊢ w x * ((E (tw 0 • x) + E (tw 1 • x) + E (tw 2 • x)) / 3) * F x = w x * F x * E (tw 0 • x) / 3 + w x * F x * E (tw 1 • x) / 3 + w x * F x * E (tw 2 • x) / 3 -/ ring
theorem hsH_eq : hsH = BS fun x y t m n => vh x y m * vh x (tw t • y) n := by
  have b := av3_mul 1; simp at b
  --> b : ∀ (F E : St → ℝ), ∑ x, av3 E x * av3 F x = ∑ x, ∑ x_1, F x * E (tw x_1 • x) / 3
  simp only [hsH, sq, b, BS, Mt, sum_mul_sum, sum_div]; congr! 5; /-> x✝⁴ : St;  a✝⁴ : x✝⁴ ∈ univ;  x✝³ : St;  a✝³ : x✝³ ∈ univ;  x✝² : Fin 3;  a✝² : x✝² ∈ univ;  x✝¹ : Mid;  a✝¹ : x✝¹ ∈ univ;  x✝ : Mid;  a✝ : x✝ ∈ univ  ⊢ W x✝⁴ x✝¹ x✝³ * vh x✝⁴ x✝³ x✝¹ * (W x✝⁴ x✝ (tw x✝² • x✝³) * vh x✝⁴ (tw x✝² • x✝³) x✝) / 3 = W x✝⁴ x✝¹ x✝³ * W x✝⁴ x✝ (tw x✝² • x✝³) * (vh x✝⁴ x✝³ x✝¹ * vh x✝⁴ (tw x✝² • x✝³) x✝) / 3 -/ ring
theorem le_BS (w : St → St → ℝ) (h : ∀ (g : G) x y, w (g • x) y = w x y ∧ w x (g • y) = w x y) (h0 : ∀ x y, 0 ≤ w x y) :
    ∑ x, ∑ y, w x y * avg (Mt φ) x y ^ 2 ≤ BS fun x y _ m _ => w x y * φ x y m ^ 2 := by
  have a (x y) : av3 (Mt φ x) y ^ 2 ≤ av3 (X x) y * av3 (Mt (φ ^ 2) x) y := by
    have := cs_weight (fun z : Fin 3 × Mid => W x z.2 (tw z.1 • y)) 1 fun z => φ x (tw z.1 • y) z.2
    --> this : (∑ x_1, 1 x_1 * (W x x_1.2 (tw x_1.1 • y) * φ x (tw x_1.1 • y) x_1.2)) ^ 2 ≤ (∑ x_1, 1 x_1 ^ 2 * W x x_1.2 (tw x_1.1 • y)) * ∑ x_1, W x x_1.2 (tw x_1.1 • y) * φ x (tw x_1.1 • y) x_1.2 ^ 2
    simp only [Fintype.sum_prod_type (α₁ := Fin 3), Pi.one_apply, one_pow, one_mul] at this
    --> this : (∑ x_1, ∑ x_2, W x x_2 (tw x_1 • y) * φ x (tw x_1 • y) x_2) ^ 2 ≤ (∑ x_1, ∑ x_2, W x x_2 (tw x_1 • y)) * ∑ x_1, ∑ x_2, W x x_2 (tw x_1 • y) * φ x (tw x_1 • y) x_2 ^ 2
    simp [av3, Fintype.expect_eq_sum_div_card, Mt, X]; /-> ⊢ ((∑ t, ∑ m, W x m (tw t • y) * φ x (tw t • y) m) / 3) ^ 2 ≤ (∑ t, ∑ m, W x m (tw t • y)) / 3 * ((∑ t, ∑ x_1, W x x_1 (tw t • y) * φ x (tw t • y) x_1 ^ 2) / 3) -/ linarith
  grw [avg_sq _ w h h0, a]; swap; pos
  --> ⊢ ∑ x, ∑ y, w x y * (av3 (X x) y * av3 (Mt (φ ^ 2) x) y) ≤ BS fun x y x_1 m x_2 => w x y * φ x y m ^ 2
  simp only [fun x F E => av3_mul (w x) F E (by simp [h]), BS, Mt, X, sum_mul_sum]; simp only [mul_sum, sum_div, Pi.pow_apply]
  --> ⊢ ∑ x, ∑ x_1, ∑ x_2, ∑ x_3, ∑ i, w x x_1 * (W x x_3 x_1 * φ x x_1 x_3 ^ 2 * W x i (tw x_2 • x_1)) / 3 ≤ ∑ x, ∑ x_1, ∑ x_2, ∑ x_3, ∑ x_4, W x x_3 x_1 * W x x_4 (tw x_2 • x_1) * (w x x_1 * φ x x_1 x_3 ^ 2) / 3
  apply le_of_eq; congr! 5; /-> x✝⁴ : St;  a✝⁴ : x✝⁴ ∈ univ;  x✝³ : St;  a✝³ : x✝³ ∈ univ;  x✝² : Fin 3;  a✝² : x✝² ∈ univ;  x✝¹ : Mid;  a✝¹ : x✝¹ ∈ univ;  x✝ : Mid;  a✝ : x✝ ∈ univ  ⊢ w x✝⁴ x✝³ * (W x✝⁴ x✝¹ x✝³ * φ x✝⁴ x✝³ x✝¹ ^ 2 * W x✝⁴ x✝ (tw x✝² • x✝³)) / 3 = W x✝⁴ x✝¹ x✝³ * W x✝⁴ x✝ (tw x✝² • x✝³) * (w x✝⁴ x✝³ * φ x✝⁴ x✝³ x✝¹ ^ 2) / 3 -/ ring

theorem grows_avg (h : Grows X) : ∃ u : St → ℝ, (∀ x, 0 ≤ u x) ∧ (∃ x, 0 < u x) ∧ ∀ x, u (J x) ≤ ∑ y, avg X x (J y) * u y := by
  obtain ⟨u, u0, ⟨z, hz⟩, h⟩ := h
  --> u : St → ℝ;  u0 : ∀ (x : St), 0 ≤ u x;  h : ∀ (x : St), u x ≤ ∑ y, X x y * u y;  z : St;  hz : 0 < u z
  refine ⟨fun x => av u (J x), by pos, ⟨J z, ?_⟩, fun x => ?_⟩
  --> ⊢ 0 < (fun x => av u (J x)) (J z)
  · simp [av, Fintype.expect_eq_sum_div_card]; /-> ⊢ 0 < ∑ i, u (i • z) -/ exact sum_pos' (by pos) ⟨1, by simpa⟩
  --> x : St  ⊢ (fun x => av u (J x)) (J x) ≤ ∑ y, avg X x (J y) * (fun x => av u (J x)) y
  rw [← sum_J]; simp only [J_J, avg_X, mul_comm (av (X x) _)]
  --> ⊢ av u x ≤ ∑ x_1, av u x_1 * av (X x) x_1
  rw [sum_av]; simp only [av, expect_mul]; rw [← expect_sum_comm]; gcongr with g
  --> g : G;  a✝ : g ∈ univ  ⊢ u (g • x) ≤ ∑ j, u (g • j) * X x j
  grw [h, ← sum_act g]; /-> ⊢ ∑ x_1, X (g • x) (g • x_1) * u (g • x_1) ≤ ∑ j, u (g • j) * X x j -/ simp [X_smul, mul_comm]

end

end
end

section -- Up.Sample

/-! The law of `sample`. -/
set_option maxHeartbeats 400000
noncomputable section
open Finset hiding val
open Classical Numerics Chance BigOperators

theorem up_eq (x : ℝ) (k) : up x (2 ^ k / 2) = min ⌈x⌉₊ (2 ^ k - 1) := by
  induction k generalizing x with
  --> ⊢ up x (2 ^ 0 / 2) = min ⌈x⌉₊ (2 ^ 0 - 1)
  | zero => rw [up]; /-> ⊢ (if 2 ^ 0 / 2 = 0 then 0 else if x ≤ ↑(2 ^ 0 / 2 - 1) then up x (2 ^ 0 / 2 / 2) else 2 ^ 0 / 2 + up (x - ↑(2 ^ 0 / 2)) (2 ^ 0 / 2 / 2)) = min ⌈x⌉₊ (2 ^ 0 - 1) -/ simp
  | succ k ih =>
    --> ih : ∀ (x : ℝ), up x (2 ^ k / 2) = min ⌈x⌉₊ (2 ^ k - 1)
    --> ⊢ up x (2 ^ (k + 1) / 2) = min ⌈x⌉₊ (2 ^ (k + 1) - 1)
    rw [show 2 ^ (k + 1) / 2 = 2 ^ k by omega, up, ih, ih, Nat.ceil_sub_natCast]
    --> ⊢ (if 2 ^ k = 0 then 0 else if x ≤ ↑(2 ^ k - 1) then min ⌈x⌉₊ (2 ^ k - 1) else 2 ^ k + min (⌈x⌉₊ - 2 ^ k) (2 ^ k - 1)) = min ⌈x⌉₊ (2 ^ (k + 1) - 1)
    have := k.two_pow_pos; simp only [← Nat.ceil_le]; /-> this : 0 < 2 ^ k  ⊢ (if 2 ^ k = 0 then 0 else if ⌈x⌉₊ ≤ 2 ^ k - 1 then min ⌈x⌉₊ (2 ^ k - 1) else …) = min ⌈x⌉₊ (2 ^ (k + 1) - 1) -/ split_ifs <;> omega
theorem up_lt (k x) : up x (2 ^ k / 2) < 2 ^ k := by have := k.two_pow_pos; rw [up_eq]; /-> this : 0 < 2 ^ k  ⊢ min ⌈x⌉₊ (2 ^ k - 1) < 2 ^ k -/ omega
theorem up_le (k) {x} (h : 0 ≤ x) : up x (2 ^ k / 2) ≤ x + 1 := by grw [up_eq, min_le_left, Nat.ceil_lt_add_one h]
theorem le_up (k) {x : ℝ} {p} (h : x ≤ (2 ^ k - 1 : ℕ)) (e : 2 ^ k / 2 = p := by rfl) : x ≤ up x p := by
  rw [← e, up_eq, min_eq_left (Nat.ceil_le.2 h)]; /-> ⊢ x ≤ ↑⌈x⌉₊ -/ exact Nat.le_ceil x

def firstOf (R N : Draw → ℝ) : ℕ → Draw → ℝ
  | 0 => fun _ => 0
  | k + 1 => fun d => R (part d k) + N (part d k) * firstOf R N k d

theorem firstOf_law {R N} (hR : Simple R) (hN : Simple N) (k) : Simple (firstOf R N k) ∧
    (∀ d e, (∀ j < k, part d j = part e j) → firstOf R N k d = firstOf R N k e) ∧ Ex (firstOf R N k) = (∑ i ∈ range k, Ex N ^ i) * Ex R := by
  induction k with
  --> ⊢ Simple (firstOf R N 0) ∧ (∀ (d e : Draw), (∀ j < 0, part d j = part e j) → firstOf R N 0 d = firstOf R N 0 e) ∧ Ex (firstOf R N 0) = (∑ i ∈ range 0, Ex N ^ i) * Ex R
  | zero => simp [firstOf, Simple.const]
  | succ k ih =>
    --> ih : Simple (firstOf R N k) ∧ (∀ (d e : Draw), (∀ j < k, part d j = part e j) → firstOf R N k d = firstOf R N k e) ∧ Ex (firstOf R N k) = (∑ i ∈ range k, Ex N ^ i) * Ex R
    --> ⊢ Simple (firstOf R N (k + 1)) ∧ (∀ (d e : Draw), (∀ j < k + 1, part d j = part e j) → firstOf R N (k + 1) d = firstOf R N (k + 1) e) ∧ Ex (firstOf R N (k + 1)) = (∑ i ∈ range (k + 1), Ex N ^ i) * Ex R
    obtain ⟨a, b, c⟩ := ih; rw [firstOf]
    --> a : Simple (firstOf R N k)
    --> b : ∀ (d e : Draw), (∀ j < k, part d j = part e j) → firstOf R N k d = firstOf R N k e
    --> c : Ex (firstOf R N k) = (∑ i ∈ range k, Ex N ^ i) * Ex R
    --> ⊢ (Simple fun d => R (part d k) + N (part d k) * firstOf R N k d) ∧ (∀ (d e : Draw), (∀ j < k + 1, part d j = part e j) → (fun d => R (part d k) + N (part d k) * firstOf R N k d) d = (fun d => R (part d k) + N (part d k) * firstOf R N k d) e) ∧ (Ex fun d => R (part d k) + N (part d k) * firstOf R N k d) = …
    refine ⟨by simple, fun d e h => by simp [h, b d e (by grind)], ?_⟩
    --> ⊢ (Ex fun d => R (part d k) + N (part d k) * firstOf R N k d) = (∑ i ∈ range (k + 1), Ex N ^ i) * Ex R
    rw [Ex_add, Ex_part R k, Ex_bind k N (· * firstOf R N k ·) fun _ d e h _ _ => by rw [b d e fun j a => h j a.ne]]
    --> ⊢ (Ex R + Ex fun e => Ex fun x2 => N e * firstOf R N k x2) = (∑ i ∈ range (k + 1), Ex N ^ i) * Ex R
    simp only [Ex_mul_left, Ex_mul_right, c, geom_sum_succ]; /-> ⊢ Ex R + Ex N * ((∑ i ∈ range k, Ex N ^ i) * Ex R) = (Ex N * ∑ i ∈ range k, Ex N ^ i + 1) * Ex R -/ ring

section
variable [Ok] (x y : St) (m : Mid)
namespace Numerics
variable (n : ℕ) (p q f g : ℝ) (c0 c1 a b c2 c3 c4 c5 c6 a2 b2 : ℕ)
theorem weigh.simple : Simple (weigh n q f g ▦) := by simple_def weigh measure
theorem grow5.simple : Simple (grow5 n q f g c0 c1 a b c2 c3 c4 c5 c6) := by simple_def grow5
theorem grow4.simple : Simple (grow4 n q f g c0 c1 a b c2 c3 c4 c5) := by simple_def grow4
theorem grow3.simple : Simple (grow3 n q f g c0 c1 a b c2 c3 c4) := by simple_def grow3
theorem grow2.simple : Simple (grow2 n q f g c0 c1 a b c2 c3) := by simple_def grow2
theorem grow1.simple : Simple (grow1 n q f g c0 c1 a b c2) := by simple_def grow1
theorem grow0.simple : Simple (grow0 n q f g c0 c1 a b) := by simple_def grow0
theorem either.simple : Simple (either n f g c0 c1 a b) := by simple_def either
theorem twice.simple : Simple (twice p q f g c0 c1 a b) := by simple_def twice
theorem thin.simple : Simple (thin c0 c1 a b) := by unfold thin; simp only [ff_eq, gg_eq]; exact .cond (.unif ..) (by simple) (.const _)
theorem plain.simple : Simple (plain c0 c1 a b) := by simple_def plain
theorem begin.simple : Simple (begin n a b) := by simple_def begin
theorem others.simple : Simple (others a) := by simple_def others
theorem retry.simple (k) : Simple (retry k) := by
  induction k <;> rw [funext (retry.eq_def _)] <;> simp only [if_true, Nat.add_sub_cancel] <;> simple
theorem sample.simple (n) : Simple (sample n) := by unfold sample; (try simp only [ff_eq, gg_eq, qf_eq]); /-> ⊢ Simple fun d => if retry 0 (part d 0) = 0 then 0 else begin n (retry 0 (part d 0)) (others (retry 0 (part d 0)) (part d 0)) (part d 1) -/ simple
end Numerics

theorem col_step {ph c0 c1 a b c2 c3 c4 c5 c6} (F : ℕ → ℝ → Draw → ℕ) {φ : ℕ → ℝ} (h : φ 0 = 0) (hF : ∀ a b, Simple (F a b) := by simple) :
    Ex (fun d => φ (let r := col ph c0 c1 a b c2 c3 c4 c5 c6 0 0 (part d 0); if r = 0 then 0 else F (r / 33554432) (val (r % 33554432)) (part d 1))) =
    letI q := colq ph c0 c1 a b c2 c3 c4 c5 c6; ∑ t ∈ range (if ph < 5 then 282429536481 else 2365444), q t * Ex fun d => φ (F t (q t) d) := by
  rw [← col_law (φ := fun t q => Ex fun d => φ (F t q d))]; given 0
  --> ⊢ (Ex fun e => Ex fun d => φ (if col ph c0 c1 a b c2 c3 c4 c5 c6 0 0 e = 0 then 0 else F (col ph c0 c1 a b c2 c3 c4 c5 c6 0 0 e / 33554432) (val (col ph c0 c1 a b c2 c3 c4 c5 c6 0 0 e % 33554432)) (part d 1))) = Ex fun d => if col ph c0 c1 a b c2 c3 c4 c5 c6 0 0 d = 0 then 0 else Ex fun d_1 => φ (F (col ph c0 c1 a b c2 c3 c4 c5 c6 0 0 d / 33554432) (val (col ph c0 c1 a b c2 c3 c4 c5 c6 0 0 d % 33554432)) d_1)
  refine Ex_congr fun d => ?_
  --> d : Draw
  --> ⊢ (Ex fun d_1 => φ (if … then 0 else F … … (part d_1 1))) = if col ph c0 c1 a b c2 c3 c4 c5 c6 0 0 d = 0 then 0 else Ex fun d_1 => φ (F (col ph c0 c1 a b c2 c3 c4 c5 c6 0 0 d / 33554432) (val (col ph c0 c1 a b c2 c3 c4 c5 c6 0 0 d % 33554432)) d_1)
  split; simp [h]; /-> h✝ : ¬col ph c0 c1 a b c2 c3 c4 c5 c6 0 0 d = 0  ⊢ (Ex fun d_1 => φ (F … … (part d_1 1))) = … -/ exact Ex_part (fun d => φ (F _ _ d)) 1

theorem grow_law (n f g) {φ : ℕ → ℝ} (h : φ 0 = 0) : Ex (fun d => φ ((grow0 n 1 f g ◁ x) d)) =
    ∑ y, ∑ m, Q x y m * Ex fun d => φ ((weigh n (Q x y m) f g ◁ x ◀ m ◁ y) d) := by
  have h0 (q c0 c1 a b) : Ex (fun d => φ (grow0 n q f g c0 c1 a b d)) = _ :=
    col_step (fun t v => grow1 n (q * v) f g c0 c1 a b t) h
  --> h0 : ∀ (q : ℝ) (c0 c1 a b : ℕ), (Ex fun d => φ (grow0 n q f g c0 c1 a b d)) = ∑ t ∈ range (if 0 < 5 then 282429536481 else 2365444), colq 0 c0 c1 a b 0 0 0 0 0 t * Ex fun d => φ (grow1 n (q * colq 0 c0 c1 a b 0 0 0 0 0 t) f g c0 c1 a b t d)
  have h1 (q c0 c1 a b c2) : Ex (fun d => φ (grow1 n q f g c0 c1 a b c2 d)) = _ :=
    col_step (fun t v => grow2 n (q * v) f g c0 c1 a b c2 t) h
  --> h1 : ∀ (q : ℝ) (c0 c1 a b c2 : ℕ), (Ex fun d => φ (grow1 n q f g c0 c1 a b c2 d)) = ∑ t ∈ range (if 1 < 5 then 282429536481 else 2365444), colq 1 c0 c1 a b c2 0 0 0 0 t * Ex fun d => φ (grow2 n (q * colq 1 c0 c1 a b c2 0 0 0 0 t) f g c0 c1 a b c2 t d)
  have h2 (q c0 c1 a b c2 c3) : Ex (fun d => φ (grow2 n q f g c0 c1 a b c2 c3 d)) = _ :=
    col_step (fun t v => grow3 n (q * v) f g c0 c1 a b c2 c3 t) h
  --> h2 : ∀ (q : ℝ) (c0 c1 a b c2 c3 : ℕ), (Ex fun d => φ (grow2 n q f g c0 c1 a b c2 c3 d)) = ∑ t ∈ range (if 2 < 5 then 282429536481 else 2365444), colq 2 c0 c1 a b c2 c3 0 0 0 t * Ex fun d => φ (grow3 n (q * colq 2 c0 c1 a b c2 c3 0 0 0 t) f g c0 c1 a b c2 c3 t d)
  have h3 (q c0 c1 a b c2 c3 c4) : Ex (fun d => φ (grow3 n q f g c0 c1 a b c2 c3 c4 d)) = _ :=
    col_step (fun t v => grow4 n (q * v) f g c0 c1 a b c2 c3 c4 t) h
  --> h3 : ∀ (q : ℝ) (c0 c1 a b c2 c3 c4 : ℕ), (Ex fun d => φ (grow3 n q f g c0 c1 a b c2 c3 c4 d)) = ∑ t ∈ range (if 3 < 5 then 282429536481 else 2365444), colq 3 c0 c1 a b c2 c3 c4 0 0 t * Ex fun d => φ (grow4 n (q * colq 3 c0 c1 a b c2 c3 c4 0 0 t) f g c0 c1 a b c2 c3 c4 t d)
  have h4 (q c0 c1 a b c2 c3 c4 c5) : Ex (fun d => φ (grow4 n q f g c0 c1 a b c2 c3 c4 c5 d)) = _ :=
    col_step (fun t v => grow5 n (q * v) f g c0 c1 a b c2 c3 c4 c5 t) h
  --> h4 : ∀ (q : ℝ) (c0 c1 a b c2 c3 c4 c5 : ℕ), (Ex fun d => φ (grow4 n q f g c0 c1 a b c2 c3 c4 c5 d)) = ∑ t ∈ range (if 4 < 5 then 282429536481 else 2365444), colq 4 c0 c1 a b c2 c3 c4 c5 0 t * Ex fun d => φ (grow5 n (q * colq 4 c0 c1 a b c2 c3 c4 c5 0 t) f g c0 c1 a b c2 c3 c4 c5 t d)
  have h5 (q c0 c1 a b c2 c3 c4 c5 c6) : Ex (fun d => φ (grow5 n q f g c0 c1 a b c2 c3 c4 c5 c6 d)) = _ :=
    col_step (fun t v => weigh n (q * v) f g c0 c1 a b c2 c3 c4 c5 c6 (t % 1538) (t / 1538)) h
  --> h5 : ∀ (q : ℝ) (c0 c1 a b c2 c3 c4 c5 c6 : ℕ), (Ex fun d => φ (grow5 n q f g c0 c1 a b c2 c3 c4 c5 c6 d)) = ∑ t ∈ range (if 5 < 5 then 282429536481 else 2365444), colq 5 c0 c1 a b c2 c3 c4 c5 c6 t * Ex fun d => φ (weigh n (q * colq 5 c0 c1 a b c2 c3 c4 c5 c6 t) f g c0 c1 a b c2 c3 c4 c5 c6 (t % 1538) (t / 1538) d)
  have e (a b : Flg) : (a.1 + 1538 * b.1) % 1538 = a.1 ∧ (a.1 + 1538 * b.1) / 1538 = b.1 := by om
  have s (F : ℕ → ℝ) : ∑ t ∈ range 2365444, F t = ∑ a : Flg, ∑ b : Flg, F (a.1 + 1538 * b.1) := by
    rw [sum_comm, show 2365444 = 1538 * 1538 from rfl, sum_blocks]; /-> ⊢ ∑ c ∈ range 1538, ∑ j ∈ range 1538, F (1538 * c + j) = ∑ y, ∑ x, F (x.val + 1538 * y.val) -/ simp only [sum_Lt, add_comm]
  rw [sum_comm]; simp only [h0, h1, h2, h3, h4, h5, Nat.reduceLT, if_true, if_false, s, e]
  simp only [sum_Lt, Fintype.sum_prod_type, mul_sum, ← mul_assoc, one_mul, Q, qf', qf, colq]

theorem WID_eq (k) : ∃ n, WID k = 2 ^ n ∧ (2 : ℝ) ≤ WID k := by
  unfold WID; split_ifs; /-> h✝ : k = 0  ⊢ ∃ n, 262144 = 2 ^ n ∧ 2 ≤ ↑262144 -/ exacts [⟨18, by norm_num⟩, ⟨17, by norm_num⟩, ⟨13, by norm_num⟩, ⟨8, by norm_num⟩, ⟨7, by norm_num⟩]
def Rec (s r : ℕ) := r = 0 ∨ ∃ y a b c e f, pack s y a b c e f = r
theorem stat_pack {i s} (h : i < 24 ∧ i / 6 = s) (y a b c e f) :
    stat i (pack s y a b c e f) = LO i + STEP i * enc i y ([a, b, c, e, f].getD (i % 6) (LO i)) := by
  have l (k x) : enc (6 * s + k) y x < WID (k % 6) := by obtain ⟨n, e, -⟩ := WID_eq (k % 6); rw [enc, Nat.mul_add_mod, e]; /-> n : ℕ;  e : WID (k % 6) = 2 ^ n  ⊢ up ((min x (PP (6 * s + k) + max (min y 1) 0 * (QQ (6 * s + k) - PP (6 * s + k))) - LO (6 * s + k)) / STEP (6 * s + k)) (2 ^ n / 2) < 2 ^ n -/ apply up_lt
  have z : enc i y (LO i) = 0 := by
    obtain ⟨n, e, -⟩ := WID_eq (i % 6)
    --> n : ℕ;  e : WID (i % 6) = 2 ^ n
    rw [enc, e, up_eq, Nat.ceil_eq_zero.2 (div_nonpos_of_nonpos_of_nonneg (by simp) (Ok.step i h.1).1.le)]; /-> ⊢ min 0 (2 ^ n - 1) = 0 -/ simp
  rw [stat, pack, if_neg (by omega)]; congr 3
  --> ⊢ (POS 0 * enc (6 * s + 0) y a + POS 1 * enc (6 * s + 1) y b + POS 2 * enc (6 * s + 2) y c + POS 3 * enc (6 * s + 3) y e + POS 4 * enc (6 * s + 4) y f + 1 - 1) / POS (i % 6) % WID (i % 6) = enc i y …
  obtain ⟨k, _, rfl⟩ : ∃ k < 6, i = 6 * s + k := ⟨i % 6, by omega⟩
  --> ⊢ … / POS ((6 * s + k) % 6) % WID ((6 * s + k) % 6) = enc (6 * s + k) y ([a, b, c, e, f].getD ((6 * s + k) % 6) (LO (6 * s + k)))
  have l := And.intro (l 0 a) (And.intro (l 1 b) (And.intro (l 2 c) (And.intro (l 3 e) (l 4 f))))
  --> l : enc (6 * s + 0) y a < WID (0 % 6) ∧ enc (6 * s + 1) y b < WID (1 % 6) ∧ enc (6 * s + 2) y c < WID (2 % 6) ∧ enc (6 * s + 3) y e < WID (3 % 6) ∧ enc (6 * s + 4) y f < WID (4 % 6)
  interval_cases k <;> simp [POS, prod_range_succ, WID] at l ⊢ <;> omega
theorem stat_le {s r} (h : Rec s r) : ∃ y, 0 ≤ y ∧ y ≤ 1 ∧ ∀ i, i < 24 ∧ i / 6 = s → stat i r ≤ PP i + y * (QQ i - PP i) + STEP i := by
  obtain rfl | ⟨y, a, b, c, e, f, rfl⟩ := h
  --> ⊢ ∃ y, 0 ≤ y ∧ y ≤ 1 ∧ ∀ (i : ℕ), i < 24 ∧ i / 6 = s → stat i 0 ≤ PP i + y * (QQ i - PP i) + STEP i
  · exact ⟨1, by simp, le_rfl, fun i h => by obtain ⟨_, _, _, _⟩ := Ok.step i h.1; simp [stat]; /-> i : ℕ;  h : i < 24 ∧ i / 6 = s;  left✝² : 0 < STEP i;  left✝¹ : LO i ≤ PP i;  left✝ : LO i ≤ QQ i;  right✝ : 0 ≤ QQ i  ⊢ 0 ≤ QQ i + STEP i -/ pos⟩
  --> y a b c e f : ℝ
  --> ⊢ ∃ y_1, 0 ≤ y_1 ∧ y_1 ≤ 1 ∧ ∀ (i : ℕ), i < 24 ∧ i / 6 = s → stat i (pack s y a b c e f) ≤ PP i + y_1 * (QQ i - PP i) + STEP i
  obtain ⟨t, e, _, _⟩ : ∃ t, max (min y 1) 0 = t ∧ 0 ≤ t ∧ t ≤ 1 := by simp
  --> ⊢ ∃ y_1, 0 ≤ y_1 ∧ y_1 ≤ 1 ∧ ∀ (i : ℕ), i < 24 ∧ i / 6 = s → stat i (pack s y a b c e✝ f) ≤ PP i + y_1 * (QQ i - PP i) + STEP i
  refine ⟨t, ‹_›, ‹_›, fun i h => ?_⟩
  --> i : ℕ;  h : i < 24 ∧ i / 6 = s  ⊢ stat i (pack s y a b c e✝ f) ≤ PP i + t * (QQ i - PP i) + STEP i
  obtain ⟨_, _, _, _⟩ := Ok.step i h.1; obtain ⟨n, k, -⟩ := WID_eq (i % 6)
  --> left✝² : 0 < STEP i;  left✝¹ : LO i ≤ PP i;  left✝ : LO i ≤ QQ i;  right✝ : 0 ≤ QQ i;  n : ℕ
  --> k : WID (i % 6) = 2 ^ n
  grw [stat_pack h, enc, k, e, up_eq, min_le_right _ (PP i + _), ← up_eq, up_le n (div_nonneg (by nlinarith) (by pos))]
  --> ⊢ LO i + STEP i * ((PP i + t * (QQ i - PP i) - LO i) / STEP i + 1) ≤ PP i + t * (QQ i - PP i) + STEP i
  apply le_of_eq; /-> ⊢ LO i + STEP i * ((PP i + t * (QQ i - PP i) - LO i) / STEP i + 1) = PP i + t * (QQ i - PP i) + STEP i -/ field
set_option hygiene false in
macro "ranges" : tactic => `(tactic| simp only [LO, PP, QQ, Nat.reduceMod, Nat.reduceEqDiff, ↓reduceIte, List.getD_cons_succ, List.getD_cons_zero, List.getD_nil, Nat.cast_one, Nat.cast_zero])
theorem le_stat (i) {s y a b c e f} (hy : 0 ≤ y ∧ y ≤ 1) (k : [a, b, c, e, f].getD (i % 6) (LO i) ≤ PP i + y * (QQ i - PP i) := by ranges; linarith)
    (h : i < 24 ∧ i / 6 = s := by decide) : [a, b, c, e, f].getD (i % 6) (LO i) ≤ stat i (pack s y a b c e f) := by
  obtain ⟨p, _, _, _⟩ := Ok.step i h.1; obtain ⟨n, e, w⟩ := WID_eq (i % 6)
  --> k : [a, b, c, e✝, f].getD (i % 6) (LO i) ≤ PP i + y * (QQ i - PP i);  p : 0 < STEP i
  --> left✝¹ : LO i ≤ PP i;  left✝ : LO i ≤ QQ i;  right✝ : 0 ≤ QQ i;  n : ℕ;  e : WID (i % 6) = 2 ^ n
  --> w : 2 ≤ ↑(WID (i % 6))  ⊢ [a, b, c, e✝, f].getD (i % 6) (LO i) ≤ stat i (pack s y a b c e✝ f)
  grw [stat_pack h, enc, e, min_eq_left hy.2, max_eq_left hy.1, min_eq_left k, ← le_up n]; apply le_of_eq; /-> ⊢ … = LO i + STEP i * (([a, b, c, e✝, f].getD (i % 6) (LO i) - LO i) / STEP i) -/ field
  --> ⊢ ([a, b, c, e✝, f].getD (i % 6) (LO i) - LO i) / STEP i ≤ ↑(2 ^ n - 1)
  have : STEP i * _ = _ := div_mul_cancel₀ _ (by linarith)
  --> this : STEP i * (↑(WID (i % 6)) - 1.1) = max (PP i) (QQ i) - LO i + 1e-6
  grw [k, div_le_iff₀ p, Nat.cast_pred n.two_pow_pos, ← e]; /-> ⊢ PP i + y * (QQ i - PP i) - LO i ≤ (↑(WID (i % 6)) - 1) * STEP i -/ nlinarith [le_max_left (PP i) (QQ i), le_max_right (PP i) (QQ i)]

theorem ob_ok (r) : 0 ≤ ob0 r ∧ ob0 r ≤ M ∧ 0 ≤ ob1 r ∧ ob1 r ≤ 2 * ob0 r ∧ ob2 r ≤ ob0 r ∧ ob3 r ≤ KF * (2 * MK) ∧ 0 ≤ ob3 r := by
  consts; unfold ob1 ob2 ob3 ob0; /-> left✝¹⁰ : 1 < M;  left✝⁹ : 0 < MK;  left✝⁸ : 0 < UN;  left✝⁷ : 0 < 6 * MK - UN;  left✝⁶ : 0 < TH;  left✝⁵ : 0 < MP;  left✝⁴ : 0 < OM;  left✝³ : 0 < TAU;  left✝² : 0 < BW;  left✝¹ : 0 < TT;  left✝ : 0 < KF;  right✝ : 0 < ON  ⊢ (long) -/ and_intros <;> first | pos | exact min_le_right .. | grw [min_le_right]
theorem ob_zero : ob0 0 = 0 ∧ ob1 0 = 0 ∧ ob2 0 = 0 := by norm_num [ob0, ob1, ob2, M]
theorem pack_ok (r s) {p t} (_ : p ≤ 1) (_ : t ≤ TH * TH) : letI A := packA r s p t
    mute p * Numerics.square r s (toll p) ≤ stat 0 A ∧ mute p * ((ob1 r + ob1 s) / 2 - 1) ≤ stat 1 A ∧ mute p * spread (ob1 s) s ≤ stat 2 A ∧ p ≤ stat 3 A ∧ t ≤ stat 4 A ∧ 1 ≤ stat 5 A ∧
    Numerics.square r s 0 ≤ stat 6 (packB r s) ∧ spread (ob0 s) s ≤ stat 7 (packB r s) := by
  consts; obtain ⟨_, _, _, _, r2, -⟩ := ob_ok r; obtain ⟨_, _, _, _, s2, s3, _⟩ := ob_ok s
  --> left✝¹⁸ : 1 < M;  left✝¹⁷ : 0 < MK;  left✝¹⁶ : 0 < UN;  left✝¹⁵ : 0 < 6 * MK - UN;  left✝¹⁴ : 0 < TH
  --> left✝¹³ : 0 < MP;  left✝¹² : 0 < OM;  left✝¹¹ : 0 < TAU;  left✝¹⁰ : 0 < BW;  left✝⁹ : 0 < TT
  --> left✝⁸ : 0 < KF;  right✝¹ : 0 < ON;  left✝⁷ : 0 ≤ ob0 r;  left✝⁶ : ob0 r ≤ M;  left✝⁵ : 0 ≤ ob1 r
  --> left✝⁴ : ob1 r ≤ 2 * ob0 r;  r2 : ob2 r ≤ ob0 r;  left✝³ : 0 ≤ ob0 s;  left✝² : ob0 s ≤ M
  --> left✝¹ : 0 ≤ ob1 s;  left✝ : ob1 s ≤ 2 * ob0 s;  s2 : ob2 s ≤ ob0 s;  s3 : ob3 s ≤ KF * (2 * MK)
  --> right✝ : 0 ≤ ob3 s
  obtain ⟨y, e, hy, a, b⟩ : ∃ y, max (ob0 r) (ob0 s) / M = y ∧ (0 ≤ y ∧ y ≤ 1) ∧ ob0 r ≤ y * M ∧ ob0 s ≤ y * M :=
    ⟨_, rfl, by field_simp; /-> ⊢ (0 * M ≤ max (ob0 r) (ob0 s) ∧ max (ob0 r) (ob0 s) ≤ M) ∧ ob0 r ≤ max (ob0 r) (ob0 s) ∧ ob0 s ≤ max (ob0 r) (ob0 s) -/ simp [*]⟩
  have q (c) (_ : 0 ≤ c) : Numerics.square r s c ≤ 1.00001 + y * M * (M - 2 + 2 * c) := by
    have : y * M ≤ M := by nlinarith
    grw [Numerics.square, r2, s2]; rcases le_total (ob0 r) (ob0 s) with h | h
    --> h : ob0 r ≤ ob0 s
    --> ⊢ (ob0 r - 1) * (ob0 s - 1) + c * (ob0 r + ob0 s) + 4e-6 ≤ 1.00001 + y * M * (M - 2 + 2 * c)
    all_goals have : M ≤ 2 := (by norm_num [M]); simp [h] at e; field_simp at e; nlinarith
  have k (v z) (_ : 0 ≤ v) (h : v ≤ z) : spread v s ≤ z * (KF * (2 * MK)) + 1.0001 * TT := by grw [spread, s3, ← h]; simp; /-> ⊢ 0 ≤ 2 * TT * v -/ pos
  have := q 0 le_rfl; have := q (M - 1) (by pos); have : 0 ≤ MK * KF := (by pos); have := k _ _ ‹_› b; have := k (ob1 s) (2 * y * M) ‹_› (by pos)
  --> this✝ : spread (ob0 s) s ≤ y * M * (KF * (2 * MK)) + 1.0001 * TT
  --> this : spread (ob1 s) s ≤ 2 * y * M * (KF * (2 * MK)) + 1.0001 * TT
  simp only [packA, packB, e, Numerics.square, spread] at *
  --> q : ∀ (c : ℝ), 0 ≤ c → (ob0 r - 1) * (ob0 s - 1) + c * (ob2 r + ob2 s) + 4e-6 ≤ 1.00001 + y * M * (M - 2 + 2 * c)
  --> k : ∀ (v z : ℝ), 0 ≤ v → v ≤ z → v * ob3 s - 2 * TT * v + 1.0001 * TT ≤ z * (KF * (2 * MK)) + 1.0001 * TT
  --> this✝³ : (ob0 r - 1) * (ob0 s - 1) + 0 * (ob2 r + ob2 s) + 4e-6 ≤ 1.00001 + y * M * (M - 2 + 2 * 0)
  --> this✝² : (ob0 r - 1) * (ob0 s - 1) + (M - 1) * (ob2 r + ob2 s) + 4e-6 ≤ 1.00001 + y * M * (M - 2 + 2 * (M - 1))
  --> this✝ : ob0 s * ob3 s - 2 * TT * ob0 s + 1.0001 * TT ≤ y * M * (KF * (2 * MK)) + 1.0001 * TT
  --> this : ob1 s * ob3 s - 2 * TT * ob1 s + 1.0001 * TT ≤ 2 * y * M * (KF * (2 * MK)) + 1.0001 * TT
  --> e : True  ⊢ (long)
  have hz : 0 ≤ 1 - mute p * (1 - y) ∧ 1 - mute p * (1 - y) ≤ 1 := by unfold mute TH; /-> ⊢ 0 ≤ 1 - (if p < 2 * 7e-2 then 2 * 7e-2 else 1) * (1 - y) ∧ 1 - (if p < 2 * 7e-2 then 2 * 7e-2 else 1) * (1 - y) ≤ 1 -/ split <;> constructor <;> linarith only [hy.1, hy.2]
  refine ⟨le_stat 0 hz ?_, le_stat 1 hz ?_, le_stat 2 hz ?_, le_stat 3 hz, le_stat 4 hz, le_stat 5 hz, le_stat 6 hy ?_, le_stat 7 hy⟩
  --> ⊢ [mute p * ((ob0 r - 1) * (ob0 s - 1) + toll p * (ob2 r + ob2 s) + 4e-6), mute p * ((ob1 r + ob1 s) / 2 - 1), mute p * (ob1 s * ob3 s - 2 * TT * ob1 s + 1.0001 * TT), p, t].getD (0 % 6) (LO 0) ≤ PP 0 + (1 - mute p * (1 - y)) * (QQ 0 - PP 0)
  all_goals clear hz q k e; ranges; by_cases h : p < 2 * TH <;> (try simp only [mute, toll, h, ↓reduceIte]) <;> simp only [M, TH] at * <;> linarith

def Noted (v w s k : ℝ) (r) := v ≤ ob0 r ∧ ob0 r ≤ v + 2e-6 ∧ w ≤ ob1 r ∧ ob1 r ≤ w + 2e-5 ∧ s ≤ ob2 r ∧ k ≤ ob3 r ∧ 0 ≤ k
theorem note_ok {v h s k} (H : v + s ≤ M) (_ : h ≤ 1) (_ : 0 ≤ v) (_ : 0 ≤ h) (_ : 0 ≤ s) (_ : 0 ≤ k) :
    Noted (v + s) (2 * (v * h + s)) s (KF * min k (2 * MK)) (note v h s k) := by
  consts; obtain ⟨_, _⟩ : M ≤ 1.99 ∧ MK ≤ 63 := by norm_num [M, MK]
  have : v * h ≤ v := mul_le_of_le_one_right ‹_› ‹_›
  have := min_le_right k (2 * MK)
  --> this : min k (2 * MK) ≤ 2 * MK
  have u (n x) (a : 0 ≤ x) (b : x ≤ 2 ^ n - 1) : ∃ m : ℕ, up x (2 ^ n / 2) = m ∧ m < 2 ^ n ∧ x ≤ m ∧ m ≤ x + 1 :=
    ⟨_, rfl, up_lt .., le_up n (by simpa), up_le n a⟩
  obtain ⟨a, a1, _, _, _⟩ := u 20 (524288 * (v + s)) (by pos) (by pos)
  --> a : ℕ;  a1 : up (524288 * (v + s)) (2 ^ 20 / 2) = a;  left✝¹ : a < 2 ^ 20
  --> left✝ : 524288 * (v + s) ≤ ↑a;  right✝ : ↑a ≤ 524288 * (v + s) + 1
  obtain ⟨b, b1, _, _, _⟩ := u 18 (131072 * (v * h + s)) (by pos) (by pos)
  --> b : ℕ;  b1 : up (131072 * (v * h + s)) (2 ^ 18 / 2) = b;  left✝¹ : b < 2 ^ 18
  --> left✝ : 131072 * (v * h + s) ≤ ↑b;  right✝ : ↑b ≤ 131072 * (v * h + s) + 1
  obtain ⟨c, c1, _, _, _⟩ := u 12 (2048 * s) (by pos) (by pos)
  --> c : ℕ;  c1 : up (2048 * s) (2 ^ 12 / 2) = c;  left✝¹ : c < 2 ^ 12;  left✝ : 2048 * s ≤ ↑c
  --> right✝ : ↑c ≤ 2048 * s + 1
  obtain ⟨e, e1, _, _, _⟩ := u 14 (128 * min k (2 * MK)) (by pos) (by pos)
  --> e : ℕ;  e1 : up (128 * min k (2 * MK)) (2 ^ 14 / 2) = e;  left✝¹ : e < 2 ^ 14
  --> left✝ : 128 * min k (2 * MK) ≤ ↑e;  right✝ : ↑e ≤ 128 * min k (2 * MK) + 1
  obtain ⟨n, hn, l⟩ : ∃ n, note v h s k = n ∧ n % 1048576 = a ∧ n / 1048576 % 262144 = b ∧ n / 274877906944 % 4096 = c ∧ n / 1125899906842624 = e :=
    ⟨_, rfl, by simp at a1 b1 c1 e1; unfold note; /-> a1 : up (524288 * (v + s)) 524288 = a;  b1 : up (131072 * (v * h + s)) 131072 = b;  c1 : up (2048 * s) 2048 = c;  e1 : up (128 * min k (2 * MK)) 8192 = e  ⊢ (long) -/ omega⟩
  have p : v + s ≤ ob0 n := le_min (by simp only [l]; linarith) H
  rw [hn]; refine ⟨p, min_le_of_left_le ?_, le_min ?_ ?_, min_le_of_left_le ?_, le_min ?_ ?_, mul_le_mul_of_nonneg_left (le_min ?_ ?_) ?_, by pos⟩
  --> ⊢ ↑(n % 1048576) / 524288 ≤ v + s + 2e-6
  all_goals (try simp only [l]); linarith

theorem weigh_ok (n) : ∃ (v k : Draw → ℝ) (s : ℝ), Simple v ∧ Simple k ∧ 0 ≤ s ∧ (∀ d, 0 ≤ v d) ∧ Q x y m * Ex v = fv y / fv x * (W x m y * vc x y m) ∧
    Q x y m * s = fv y / fv x * (W x m y * vx x y m) ∧ (uu n x y ≤ Ex k ∨ fg x y = 0) ∧
    ∀ d, Noted (v (part d 0) + s) (2 * (v (part d 0) * sh x y m + s)) s (k (part d 1)) ((weigh n (Q x y m) (fv x) (fv (J x)) ◁ x ◀ m ◁ y) d) := by
  consts; by_cases h : fg x y = 0
  --> left✝¹⁰ : 1 < M;  left✝⁹ : 0 < MK;  left✝⁸ : 0 < UN;  left✝⁷ : 0 < 6 * MK - UN;  left✝⁶ : 0 < TH
  --> left✝⁵ : 0 < MP;  left✝⁴ : 0 < OM;  left✝³ : 0 < TAU;  left✝² : 0 < BW;  left✝¹ : 0 < TT
  --> left✝ : 0 < KF;  right✝ : 0 < ON;  h : fg x y = 0
  · refine ⟨fun _ => 0, fun _ => 0, 0, .const _, .const _, ?_⟩
    --> ⊢ 0 ≤ 0 ∧ (∀ (d : Draw), 0 ≤ (fun x => 0) d) ∧ (Q x y m * Ex fun x => 0) = fv y / fv x * (W x m y * vc x y m) ∧ Q x y m * 0 = fv y / fv x * (W x m y * vx x y m) ∧ ((uu n x y ≤ Ex fun x => 0) ∨ fg x y = 0) ∧ ∀ (d : Draw), Noted ((fun x => 0) (part d 0) + 0) (2 * ((fun x => 0) (part d 0) * sh x y m + 0)) 0 ((fun x => 0) (part d 1)) …
    simp only [weigh, gg_eq, fv_eq, un, h, vanish x y m h]; norm_num [Noted, ob_zero, ob_ok]
  --> left✝¹⁰ : 1 < M;  left✝⁹ : 0 < MK;  left✝⁸ : 0 < UN;  left✝⁷ : 0 < 6 * MK - UN;  left✝⁶ : 0 < TH
  --> left✝⁵ : 0 < MP;  left✝⁴ : 0 < OM;  left✝³ : 0 < TAU;  left✝² : 0 < BW;  left✝¹ : 0 < TT
  --> left✝ : 0 < KF;  right✝ : 0 < ON;  h : ¬fg x y = 0
  obtain ⟨z, z0, hz⟩ : ∃ z, 0 ≤ z ∧ z = W x m y * fv y / (Q x y m * fv x) := ⟨_, by pos, rfl⟩
  have a : pf x y m * (W x m y * fv y) ≤ M * (Q x y m * fv x) := by grw [pf, if_neg h, rat_mul, min_le_left]
  have b (t) (h : t ≤ 1) : vw x y m * t + vx x y m ≤ pf x y m := by grw [h]; clear * -; unfold vw vx faint; grind only [min_def, max_def]; /-> ⊢ 0 ≤ vw x y m -/ pos
  have c (t) (_ : 0 ≤ t) (k : t ≤ pf x y m) : Q x y m * (z * t) = fv y / fv x * (W x m y * t) := by
    by_cases h : Q x y m = 0; swap; rw [hz]; /-> h : ¬Q x y m = 0  ⊢ Q x y m * (W x m y * fv y / (Q x y m * fv x) * t) = fv y / fv x * (W x m y * t) -/ field
    --> h : Q x y m = 0
    grw [← k] at a; swap; /-> ⊢ 0 ≤ W x m y * fv y -/ pos
    --> a : t * (W x m y * fv y) ≤ M * (Q x y m * fv x)
    have := le_antisymm a (by rw [h, zero_mul, mul_zero]; pos); rw [h] at this ⊢; /-> this : t * (W x m y * fv y) = M * (0 * fv x)  ⊢ 0 * (z * t) = fv y / fv x * (W x m y * t) -/ linear_combination -this / fv x
  have dl (d) : (damp (sk x y) (fg x y) ◁ x ◁ y) d ≤ 1 := by apply damp_le; /-> ⊢ 0 ≤ fg x y -/ pos
  have := b _ (Ex_le dl); rw [← vc_eq] at this
  --> this : vc x y m + vx x y m ≤ pf x y m
  refine ⟨fun d => z * vw x y m * (damp (sk x y) (fg x y) ◁ x ◁ y) d, fun d => KF * min (if n = 0 then 0 else if n = 1 then (level1 (fg x y) ◁ x ◁ y) d else (level1 (fg (J x) (J y)) ◁ J x ◁ J y) d) (2 * MK),
    z * vx x y m, by simple, by simple, by pos, by pos, ?_, c _ (by pos) (by linarith [vc.nonneg x y m]), .inl (by unfold uu; split_ifs; pos; apply un_le; apply un_le), fun d => ?_⟩
  --> ⊢ (Q x y m * Ex fun d => z * vw x y m * damp (sk x y) (fg x y) x.1.val x.2.1.val x.2.2.1.val x.2.2.2.val y.1.val y.2.1.val y.2.2.1.val y.2.2.2.val d) = fv y / fv x * (W x m y * vc x y m)
  · rw [Ex_mul_left, mul_assoc, ← vc_eq, c _ (by pos) (by linarith [vx.nonneg x y m])]
  --> d : Draw  ⊢ (long)
  refine (congrArg (Noted _ _ _ _) ?_).mp (note_ok ?_ (sub_nonneg.1 (sh_J x y m ▸ sh.nonneg ..)) (by pos) (by pos) (by pos) (by pos))
  · simp only [weigh, Numerics.measure, ff_eq, gg_eq, qf_eq, fv_eq, h, if_false, vw, vx, pf_eq x y m h d, view, hz, sh, fg, J_J, sk, rt, Q]; simp only [J, Jf, Jm, W, wt, dJA_dJA, mul_comm (half x.1.1 ..)]
  --> ⊢ (fun d => z * vw x y m * damp (sk x y) (fg x y) x.1.val x.2.1.val x.2.2.1.val x.2.2.2.val y.1.val y.2.1.val y.2.2.1.val y.2.2.2.val d) (part d 0) + z * vx x y m ≤ M
  · dsimp only; grw [mul_assoc, ← mul_add, b _ (dl _), mul_comm, hz, mul_div]; /-> ⊢ pf x y m * (W x m y * fv y) / (Q x y m * fv x) ≤ M -/ exact div_le_of_le_mul₀ (by pos) (by pos) a

def mean (n) (u : ℕ → ℝ) (x) := Ex fun d => u ((grow0 n 1 (fv x) (fv (J x)) ◁ x) d)
theorem le_mean (n) (u : ℕ → ℝ) (α β η γ δ c) (h0 : c ≤ u 0)
    (h : ∀ v h s k r, Noted (v + s) (2 * (v * h + s)) s k r → ((α + β * h) * v + η * s) * (γ + (min δ 1 : ℕ) * k) + c ≤ u r)
    (p : 0 ≤ α ∧ 0 ≤ β ∧ 0 ≤ η ∧ (δ = 0 ∨ δ = n) := by simp) (x) : push0 (vmix α β η) γ δ x + c ≤ mean n u x := by
  grw [mean, ← Ex_mono (f := fun d => (fun r => if r = 0 then 0 else u r - c) ((grow0 n 1 (fv x) (fv (J x)) ◁ x) d) + c) (by grind only),
    Ex_add, Ex_const, grow_law (φ := fun r => if r = 0 then 0 else u r - c) (h := rfl), add_le_add_iff_right]
  --> ⊢ push0 (vmix α β η) γ δ x ≤ ∑ y, ∑ m, Q x y m * Ex fun d => if weigh n (Q x y m) (fv x) (fv (J x)) x.1.val x.2.1.val x.2.2.1.val x.2.2.2.val m.1.val m.2.1.val m.2.2.val y.1.val y.2.1.val y.2.2.1.val y.2.2.2.val d = 0 then 0 else u (weigh n (Q x y m) (fv x) (fv (J x)) x.1.val x.2.1.val x.2.2.1.val x.2.2.2.val m.1.val m.2.1.val m.2.2.val y.1.val y.2.1.val y.2.2.1.val y.2.2.2.val d) - c
  simp only [push0, Mt, mul_sum]; gcongr 2 with y _ m
  --> y : St;  a✝¹ : y ∈ univ;  m : Mid;  a✝ : m ∈ univ
  --> ⊢ fv y / fv x * (γ + uu δ x y) * (W x m y * vmix α β η x y m) ≤ …
  obtain ⟨v, k, s, _, _, _, v0, a, b, l, e⟩ := weigh_ok x y m n
  --> v k : Draw → ℝ;  s : ℝ;  left✝² : Simple v;  left✝¹ : Simple k;  left✝ : 0 ≤ s
  --> v0 : ∀ (d : Draw), 0 ≤ v d;  a : Q x y m * Ex v = fv y / fv x * (W x m y * vc x y m)
  --> b : Q x y m * s = fv y / fv x * (W x m y * vx x y m);  l : uu n x y ≤ Ex k ∨ fg x y = 0
  --> e : ∀ (d : Draw), Noted (v (part d 0) + s) (2 * (v (part d 0) * sh x y m + s)) s (k (part d 1)) (weigh n (Q x y m) (fv x) (fv (J x)) x.1.val x.2.1.val x.2.2.1.val x.2.2.2.val m.1.val m.2.1.val m.2.2.val y.1.val y.2.1.val y.2.2.1.val y.2.2.2.val d)
  obtain ⟨_, _, _, p⟩ := p
  --> left✝² : 0 ≤ α;  left✝¹ : 0 ≤ β;  left✝ : 0 ≤ η;  p : δ = 0 ∨ δ = n
  have l (h : fg x y ≠ 0) : uu δ x y ≤ (min δ 1 : ℕ) * Ex k := by have := l.resolve_right h; rcases δ with _ | δ; simp [uu]; obtain rfl := p.resolve_left (by omega); simpa
  grw [← Ex_mono (f := fun d => ((α + β * sh x y m) * v (part d 0) + η * s) * (γ + (min δ 1 : ℕ) * k (part d 1))) fun d => ?_,
    Ex_two ((α + β * sh x y m) * v · + η * s) (γ + (min δ 1 : ℕ) * k ·)]
  --> ⊢ … ≤ Q x y m * ((Ex fun x_1 => (α + β * sh x y m) * v x_1 + η * s) * Ex fun x => γ + ↑(min δ 1) * k x)
  · ex_lin; by_cases z : fg x y = 0
    --> z : fg x y = 0  ⊢ … ≤ Q x y m * (((α + β * sh x y m) * Ex v + η * s) * (γ + ↑(min δ 1) * Ex k))
    · simp only [vmix, vanish x y m z] at a b ⊢; /-> a : Q x y m * Ex v = fv y / fv x * (W x m y * 0);  b : Q x y m * s = fv y / fv x * (W x m y * 0)  ⊢ fv y / fv x * (γ + uu δ x y) * (W x m y * ((α + β * sh x y m) * 0 + η * 0)) ≤ … -/ linear_combination -(γ + (min δ 1 : ℕ) * Ex k) * ((α + β * sh x y m) * a + η * b)
    --> z : ¬fg x y = 0  ⊢ … ≤ Q x y m * (((α + β * sh x y m) * Ex v + η * s) * (γ + ↑(min δ 1) * Ex k))
    grw [← l z, vmix]; linear_combination -(γ + uu δ x y) * ((α + β * sh x y m) * a + η * b); /-> ⊢ 0 ≤ (α + β * sh x y m) * Ex v + η * s -/ all_goals pos
  --> ⊢ 0 ≤ Q x y m
  · pos
  --> d : Draw  ⊢ ((α + β * sh x y m) * v (part d 0) + η * s) * (γ + ↑(min δ 1) * k (part d 1)) ≤ …
  split_ifs with z; swap; /-> z : ¬weigh n (Q x y m) (fv x) (fv (J x)) x.1.val x.2.1.val x.2.2.1.val x.2.2.2.val m.1.val m.2.1.val m.2.2.val y.1.val y.2.1.val y.2.2.1.val y.2.2.2.val d = 0  ⊢ ((α + β * sh x y m) * v (part d 0) + η * s) * (γ + ↑(min δ 1) * k (part d 1)) ≤ u (weigh n (Q x y m) (fv x) (fv (J x)) x.1.val x.2.1.val x.2.2.1.val x.2.2.2.val m.1.val m.2.1.val m.2.2.val y.1.val y.2.1.val y.2.2.1.val y.2.2.2.val d) - c -/ linarith only [h _ _ _ _ _ (e d)]
  --> z : weigh n (Q x y m) (fv x) (fv (J x)) x.1.val x.2.1.val x.2.2.1.val x.2.2.2.val m.1.val m.2.1.val m.2.2.val y.1.val y.2.1.val y.2.2.1.val y.2.2.2.val d = 0
  --> ⊢ ((α + β * sh x y m) * v (part d 0) + η * s) * (γ + ↑(min δ 1) * k (part d 1)) ≤ 0
  have := (e d).1; rw [z, ob_zero.1] at this
  --> this : v (part d 0) + s ≤ 0
  simp [show v (part d 0) = 0 ∧ s = 0 by constructor <;> linarith [v0 (part d 0)]]

theorem vmix.nonneg {α β η} (_ : 0 ≤ α) (_ : 0 ≤ β) (_ : 0 ≤ η) : 0 ≤ vmix α β η x y m := by unfold vmix; /-> ⊢ 0 ≤ (α + β * sh x y m) * vc x y m + η * vx x y m -/ pos
theorem push0.nonneg {φ : Blk} (_ : ∀ x y m, 0 ≤ φ x y m) : 0 ≤ push0 φ 1 0 x := by unfold push0; /-> ⊢ 0 ≤ ∑ y, fv y / fv x * (1 + uu 0 x y) * Mt φ x y -/ pos
abbrev row0 := push0 (vmix 1 0 1) 1 0
theorem mean_ok (n x) : row0 x + 0 ≤ mean n ob0 x ∧ mean n ob0 x ≤ row0 x + 2e-6 ∧ push0 (vmix 0 2 2) 1 0 x + 0 ≤ mean n ob1 x ∧
    push0 (vmix 0 0 1) 1 0 x + 0 ≤ mean n ob2 x ∧ push0 (vmix 0 2 2) (-2 * TT) n x + TT ≤ mean n (fun r => spread (ob1 r) r) x ∧
    push0 (vmix 1 0 1) (-2 * TT) 1 x + TT ≤ mean 1 (fun r => spread (ob0 r) r) x := by
  consts
  --> left✝¹⁰ : 1 < M;  left✝⁹ : 0 < MK;  left✝⁸ : 0 < UN;  left✝⁷ : 0 < 6 * MK - UN;  left✝⁶ : 0 < TH
  --> left✝⁵ : 0 < MP;  left✝⁴ : 0 < OM;  left✝³ : 0 < TAU;  left✝² : 0 < BW;  left✝¹ : 0 < TT
  --> left✝ : 0 < KF;  right✝ : 0 < ON
  have a := le_mean n (-1 * ob0 ·) 1 0 1 (-1) 0 (-2e-6) (by norm_num [ob_zero]) (fun _ _ _ _ _ h => by simp; linarith [h.2.1]) (x := x)
  --> a : push0 (vmix 1 0 1) (-1) 0 x + -2e-6 ≤ mean n (fun x => -1 * ob0 x) x
  rw [mean, Ex_mul_left, ← mean, show push0 _ _ _ x = -row0 x by simp [push0, uu]] at a
  --> a : -row0 x + -2e-6 ≤ -1 * mean n ob0 x
  refine ⟨?_, by linarith, ?_, ?_, ?_, ?_⟩ <;> refine le_mean _ _ _ _ _ _ _ _ (by simp [ob_zero, spread] <;> linarith) (fun v h s k r ⟨a, p, b, q, _, c, _⟩ => ?_) (x := x)
  --> v h s k : ℝ;  r : ℕ;  x✝ : Noted (v + s) (2 * (v * h + s)) s k r;  a : v + s ≤ ob0 r
  --> p : ob0 r ≤ v + s + 2e-6;  b : 2 * (v * h + s) ≤ ob1 r;  q : ob1 r ≤ 2 * (v * h + s) + 2e-5
  --> left✝ : s ≤ ob2 r;  c : k ≤ ob3 r;  right✝ : 0 ≤ k
  --> ⊢ ((1 + 0 * h) * v + 1 * s) * (1 + ↑(min 0 1) * k) + 0 ≤ ob0 r
  all_goals obtain ⟨_, _, _, -⟩ := ob_ok r; try simp only [Nat.zero_min, Nat.cast_zero]; linarith
  --> left✝² : 0 ≤ ob0 r;  left✝¹ : ob0 r ≤ M;  left✝ : 0 ≤ ob1 r
  --> ⊢ ((0 + 2 * h) * v + 2 * s) * (-2 * TT + ↑(min n 1) * k) + TT ≤ spread (ob1 r) r
  all_goals unfold spread; have c : (min n 1 : ℕ) * k ≤ ob3 r := by grw [min_le_right n 1]; simpa
  --> c : ↑(min n 1) * k ≤ ob3 r
  --> ⊢ ((0 + 2 * h) * v + 2 * s) * (-2 * TT + ↑(min n 1) * k) + TT ≤ ob1 r * ob3 r - 2 * TT * ob1 r + 1.0001 * TT
  exacts [by linear_combination mul_le_mul b c (by pos) ‹_› + 2 * TT * q + 6e-5 * ‹0 < TT›, by rw [min_self, Nat.cast_one]; /-> ⊢ ((1 + 0 * h) * v + 1 * s) * (-2 * TT + 1 * k) + TT ≤ ob0 r * ob3 r - 2 * TT * ob0 r + 1.0001 * TT -/ linear_combination mul_le_mul a ‹k ≤ _› ‹_› ‹_› + 2 * TT * p + 96e-6 * ‹0 < TT›]

def reach (k : ℕ) := (∑ i ∈ range (k + 1), Ex (fun d => ind (ring 0 0 0 0 0 1 d = 0)) ^ i) / MP
def drawn (ψ : ℕ → ℕ → ℕ → ℕ → ℝ) (g d) := letI r := ring 0 0 0 0 0 1 d; letI s := ring 0 0 0 0 0 2 d
  if r = 0 then 0 else ψ (pc g (r / 33554432)) (pc g (s / 2365444)) (sa g (s / 1538 % 1538)) (sa g (s % 1538))
theorem unpack3 (c) {a b} (_ : a < 1538) (_ : b < 1538) : letI s := (c * 1538 + a) * 1538 + b
    s / 2365444 = c ∧ s / 1538 % 1538 = a ∧ s % 1538 = b := by omega

theorem drawn_law (ψ) : (∑ g ∈ range 6, Ex (drawn ψ g)) / 6 = (∑ x, fv x ^ 2 * ψ ◁ x) / MP := by
  consts
  --> left✝¹⁰ : 1 < M;  left✝⁹ : 0 < MK;  left✝⁸ : 0 < UN;  left✝⁷ : 0 < 6 * MK - UN;  left✝⁶ : 0 < TH
  --> left✝⁵ : 0 < MP;  left✝⁴ : 0 < OM;  left✝³ : 0 < TAU;  left✝² : 0 < BW;  left✝¹ : 0 < TT
  --> left✝ : 0 < KF;  right✝ : 0 < ON
  have a (x) : fv x ^ 2 * ψ ◁ x / MP = ψ ◁ x * av (fun x => (qr ◁ x) 0) x := by rw [fv_def, Real.sq_sqrt (by pos)]; /-> ⊢ MP * … * ψ x.1.val x.2.1.val x.2.2.1.val x.2.2.2.val / MP = ψ x.1.val x.2.1.val x.2.2.1.val x.2.2.2.val * av (fun x => qr x.1.val x.2.1.val x.2.2.1.val x.2.2.2.val 0) x -/ field
  simp only [sum_div, a, av, mul_expect, sum_Lt]; rw [← expect_sum_comm, Fintype.expect_eq_sum_div_card, sum_div]
  --> ⊢ ∑ i, Ex (drawn ψ i.val) / 6 = ∑ i, (∑ j, ψ j.1.val j.2.1.val j.2.2.1.val j.2.2.2.val * qr (i • j).1.val (i • j).2.1.val (i • j).2.2.1.val (i • j).2.2.2.val 0) / ↑(Fintype.card G)
  refine Fintype.sum_equiv (.inv G) _ _ fun g => congrArg₂ _ ?_ (by simp)
  --> g : G
  --> ⊢ Ex (drawn ψ g.val) = ∑ j, … * qr ((Equiv.inv G) g • j).1.val ((Equiv.inv G) g • j).2.1.val ((Equiv.inv G) g • j).2.2.1.val ((Equiv.inv G) g • j).2.2.2.val 0
  refine (ring_law fun r s => ψ (pc g.1 r) (pc g.1 (s / 2365444)) (sa g.1 (s / 1538 % 1538)) (sa g.1 (s % 1538))).trans ?_
  --> ⊢ ∑ x, qr x.1.val x.2.1.val x.2.2.1.val x.2.2.2.val 0 * ψ (pc g.val x.1.val) (pc g.val (((x.2.1.val * 1538 + x.2.2.1.val) * 1538 + x.2.2.2.val) / 2365444)) (sa g.val (((x.2.1.val * 1538 + x.2.2.1.val) * 1538 + x.2.2.2.val) / 1538 % 1538)) (sa g.val (((x.2.1.val * 1538 + x.2.2.1.val) * 1538 + x.2.2.2.val) % 1538)) = …
  refine Fintype.sum_bijective _ (MulAction.bijective g) _ _ fun x => ?_
  --> x : St
  --> ⊢ … = ψ (g • x).1.val (g • x).2.1.val (g • x).2.2.1.val (g • x).2.2.2.val * qr ((Equiv.inv G) g • g • x).1.val ((Equiv.inv G) g • g • x).2.1.val ((Equiv.inv G) g • g • x).2.2.1.val ((Equiv.inv G) g • g • x).2.2.2.val 0
  simp only [unpack3, Lt.lt, Equiv.inv_apply, inv_smul_smul]; /-> ⊢ … * ψ (pc g.val x.1.val) (pc g.val x.2.1.val) (sa g.val x.2.2.1.val) (sa g.val x.2.2.2.val) = … * qr x.1.val x.2.1.val x.2.2.1.val x.2.2.2.val 0 -/ apply mul_comm

theorem retry_law (k) (hk : k < 63) (F : ℕ → ℕ → ℕ → ℕ → Draw → ℝ) (z : ℝ) (hF : ∀ a b c e, Simple (F a b c e) := by simple) :
    Ex (fun d => let s := retry k (part d 0); let t := others s (part d 0)
      if s = 0 then z else F (s / 64) (t / 2365444) (t / 1538 % 1538) (t % 1538) (part d 1)) =
    z + reach k * ∑ x, fv x ^ 2 * (Ex (F ◁ x) - z) := by
  let R := drawn fun a b c e => Ex (F a b c e) - z
  let N d := ind (ring 0 0 0 0 0 1 d = 0)
  choose a b c using fun g => firstOf_law (R := R g) (N := N) (by unfold R drawn; simple) (by unfold N; simple) (k + 1)
  --> a : ∀ (g : ℕ), Simple (firstOf (R g) N (k + 1))
  --> b : ∀ (g : ℕ) (d e : Draw), (∀ j < k + 1, part d j = part e j) → firstOf (R g) N (k + 1) d = firstOf (R g) N (k + 1) e
  --> c : ∀ (g : ℕ), Ex (firstOf (R g) N (k + 1)) = (∑ i ∈ range (k + 1), Ex N ^ i) * Ex (R g)
  refine (Ex_bind 0 (fun d => (retry k d, others (retry k d) d))
    fun s d => if s.1 = 0 then z else F (s.1 / 64) (s.2 / 2365444) (s.2 / 1538 % 1538) (s.2 % 1538) (part d 1)).trans ?_
  --> ⊢ (Ex fun e => Ex fun d => if (retry k e, others (retry k e) e).1 = 0 then z else F ((retry k e, others (retry k e) e).1 / 64) ((retry k e, others (retry k e) e).2 / 2365444) ((retry k e, others (retry k e) e).2 / 1538 % 1538) ((retry k e, others (retry k e) e).2 % 1538) (part d 1)) = …
  rw [Ex_congr (g := fun d => z + firstOf (R (randint d 0 6)) N (k + 1) d), Ex_add (.const _) ((Simple.rand 0 6).bind _ a),
    Ex_bind_rand 0 6 _ (by omega) (fun g d e h _ => b g d e (by simp [h])) a]
  --> ⊢ (Ex fun x => z) + (∑ i ∈ range 6, Ex (firstOf (R i) N (k + 1))) / ↑6 = …
  · simp only [c, ← mul_sum, mul_div_assoc, Nat.cast_ofNat, R, drawn_law, reach, N, Ex_const]; /-> ⊢ z + (∑ x ∈ range (k + 1), (Ex fun d => ind (ring 0 0 0 0 0 1 d = 0)) ^ x) * ((∑ x, …) / MP) = z + (∑ x ∈ range (k + 1), (Ex fun d => ind (ring 0 0 0 0 0 1 d = 0)) ^ x) / MP * ∑ x, fv x ^ 2 * (Ex (F x.1.val x.2.1.val x.2.2.1.val x.2.2.2.val) - z) -/ ring
  --> ⊢ ∀ (d : Draw), (Ex fun d_1 => if (retry k d, others (retry k d) d).1 = 0 then z else F ((retry k d, others (retry k d) d).1 / 64) ((retry k d, others (retry k d) d).2 / 2365444) ((retry k d, others (retry k d) d).2 / 1538 % 1538) ((retry k d, others (retry k d) d).2 % 1538) (part d_1 1)) = z + firstOf (R (randint d 0 6)) N (k + 1) d
  intro d; simp only [Ex_ite, Ex_const, Ex_part _ 1 (hF ..)]; clear a b c
  --> d : Draw
  --> ⊢ (if retry k d = 0 then z else Ex (F (retry k d / 64) (others (retry k d) d / 2365444) (others (retry k d) d / 1538 % 1538) (others (retry k d) d % 1538))) = …
  have s (a) : sa (randint d 0 6) (a % 1538) < 1538 := by unfold sa; /-> ⊢ (if randint d 0 6 / 3 % 2 = 1 then dSA (a % 1538) else a % 1538) < 1538 -/ split <;> simp [Ok.flag, Nat.mod_lt]
  induction k using Nat.strong_induction_on with | _ k ih =>
  --> ih : ∀ m < k, m < 63 → (if retry m d = 0 then z else Ex (F (retry m d / 64) (others (retry m d) d / 2365444) (others (retry m d) d / 1538 % 1538) (others (retry m d) d % 1538))) = z + firstOf (R (randint d 0 6)) N (m + 1) d
  have e (c) : (c * 64 + k + 1) / 64 = c ∧ (c * 64 + k + 1) % 64 - 1 = k := by omega
  rw [retry, firstOf]
  by_cases h : ring 0 0 0 0 0 1 (part d k) = 0
  --> h : ring 0 0 0 0 0 1 (part d k) = 0  ⊢ (long)
  · rcases k with _ | k
    --> ih : ∀ m < 0, m < 63 → (if retry m d = 0 then z else Ex (F (retry m d / 64) (others (retry m d) d / 2365444) (others (retry m d) d / 1538 % 1538) (others (retry m d) d % 1538))) = z + firstOf (R (randint d 0 6)) N (m + 1) d
    --> hk : 0 < 63;  e : ∀ (c : ℕ), (c * 64 + 0 + 1) / 64 = c ∧ (c * 64 + 0 + 1) % 64 - 1 = 0
    --> h : ring 0 0 0 0 0 1 (part d 0) = 0  ⊢ (long)
    · simp [h, R, drawn, firstOf]
    --> ih : ∀ m < k + 1, …;  hk : k + 1 < 63
    --> e : ∀ (c : ℕ), (c * 64 + (k + 1) + 1) / 64 = c ∧ (c * 64 + (k + 1) + 1) % 64 - 1 = k + 1
    --> h : ring 0 0 0 0 0 1 (part d (k + 1)) = 0  ⊢ (long)
    · simpa [h, R, N, drawn] using ih k (by omega) (by omega)
  --> h : ¬ring 0 0 0 0 0 1 (part d k) = 0  ⊢ (long)
  · simp only [Nat.pos_of_ne_zero h, if_true, others, e, unpack3, s, N, h, R, drawn]; simp

def CC (p : ℝ) := letI q := max (1 - p) 0; (1 + q) * (1 + q ^ 2) * (1 + q ^ 4 + q ^ 8) / MP
theorem le_reach {p} (h : (∑ x, fv x ^ 2) / MP ≤ p) : CC p ≤ reach 11 := by
  consts
  --> left✝¹⁰ : 1 < M;  left✝⁹ : 0 < MK;  left✝⁸ : 0 < UN;  left✝⁷ : 0 < 6 * MK - UN;  left✝⁶ : 0 < TH
  --> left✝⁵ : 0 < MP;  left✝⁴ : 0 < OM;  left✝³ : 0 < TAU;  left✝² : 0 < BW;  left✝¹ : 0 < TT
  --> left✝ : 0 < KF;  right✝ : 0 < ON
  have a := drawn_law fun _ _ _ _ => 1
  --> a : (∑ g ∈ range 6, Ex (drawn (fun x x_1 x_2 x_3 => 1) g)) / 6 = (∑ x, fv x ^ 2 * 1) / MP
  unfold drawn at a; rw [sum_const, Ex_cond _ _, card_range, nsmul_eq_mul] at a; simp only [mul_one] at a
  --> a : ↑6 * (1 + (Pr fun d => ring 0 0 0 0 0 1 d = 0) * (0 - 1)) / 6 = (∑ x, fv x ^ 2) / MP
  rw [← a] at h
  --> h : ↑6 * (1 + (Pr fun d => ring 0 0 0 0 0 1 d = 0) * (0 - 1)) / 6 ≤ p
  rw [CC, reach, Ex_ind, show ∀ q : ℝ, (1 + q) * (1 + q ^ 2) * (1 + q ^ 4 + q ^ 8) = ∑ i ∈ range 12, q ^ i by simp [sum_range_succ]; /-> ⊢ ∀ (q : ℝ), … = 1 + q + q ^ 2 + q ^ 3 + q ^ 4 + q ^ 5 + q ^ 6 + q ^ 7 + q ^ 8 + q ^ 9 + q ^ 10 + q ^ 11 -/ grind only]
  --> ⊢ (∑ i ∈ range 12, max (1 - p) 0 ^ i) / MP ≤ (∑ i ∈ range (11 + 1), (Pr fun d => ring 0 0 0 0 0 1 d = 0) ^ i) / MP
  gcongr; /-> i : ℕ;  a✝ : i ∈ range 12  ⊢ max (1 - p) 0 ≤ Pr fun d => ring 0 0 0 0 0 1 d = 0 -/ exact max_le (by push_cast at h; linarith) (by pos)

theorem sample_law (n) (φ : ℕ → ℝ) (h : φ 0 = 0) : Ex (fun d => φ (sample n d)) =
    (∑ x, fv x ^ 2 * Ex fun d => φ (if n = 0 then (thin ◁ x) d else (plain ◁ x) d)) / MP := by
  refine (Ex_congr fun d => ?_).trans ((retry_law 0 (by omega) (fun a b c e d => φ (if n = 0 then thin a b c e d else plain a b c e d)) 0).trans ?_)
  --> d : Draw
  --> ⊢ φ (sample n d) = have s := retry 0 (part d 0); have t := others s (part d 0); if s = 0 then 0 else φ (if n = 0 then thin (s / 64) (t / 2365444) (t / 1538 % 1538) (t % 1538) (part d 1) else plain (s / 64) (t / 2365444) (t / 1538 % 1538) (t % 1538) (part d 1))
  · simp only [sample, begin]; rw [apply_ite φ, h]
  --> ⊢ 0 + reach 0 * ∑ x, fv x ^ 2 * ((Ex …) - 0) = (∑ x, fv x ^ 2 * Ex fun d => φ (if n = 0 then thin x.1.val x.2.1.val x.2.2.1.val x.2.2.2.val d else plain x.1.val x.2.1.val x.2.2.1.val x.2.2.2.val d)) / MP
  · simp [reach, inv_mul_eq_div]

def mn (n i) := Ex fun d => stat i (sample n d)
abbrev ev (F : St → ℝ) (x) := (F x + F (J x)) / 2

theorem pair_law {r s : Draw → ℕ} (_ : Simple r) (_ : Simple s) {A B : (ℕ → ℝ) → ℝ} (hA : ∀ u, Ex (fun d => u (r d)) = A u) (hB : ∀ u, Ex (fun d => u (s d)) = B u)
    {F : ℕ → ℕ → ℝ} (u v : ℕ → ℝ) (c e) (h : ∀ r s, c * ((ob0 r - 1) * (ob0 s - 1)) + u r + v s + e ≤ F r s) :
    c * ((A ob0 - 1) * (B ob0 - 1)) + A u + B v + e ≤ Ex fun d => F (r (part d 0)) (s (part d 1)) := by
  grw [← Ex_mono fun d => h (r (part d 0)) (s (part d 1))]; given 0; ex_lin
  --> ⊢ … ≤ ((c * (((Ex fun d => ob0 (r d)) - 1) * ((Ex fun d => ob0 (s (part d 1))) - 1)) + Ex fun d => u (r d)) + Ex fun d => v (s (part d 1))) + e
  simp only [fun u : ℕ → ℝ => Ex_part (fun d => u (s d)) 1, hA, hB, le_rfl]
theorem near_sq {a b c : ℝ} (_ : 0 ≤ a) (h : a ≤ b ∧ b ≤ a + 2e-6 ∧ a ≤ c ∧ c ≤ a + 2e-6) : (a - 1) ^ 2 ≤ (b - 1) * (c - 1) + 4e-6 := by
  obtain ⟨_, _, _, _⟩ := h; /-> left✝² : a ≤ b;  left✝¹ : b ≤ a + 2e-6;  left✝ : a ≤ c;  right✝ : c ≤ a + 2e-6 -/ nlinarith [mul_nonneg (show 0 ≤ b - a by pos) (show 0 ≤ c - a by pos)]

theorem lawB : (∑ x, fv x ^ 2 * (row0 x - 1) ^ 2) / MP ≤ mn 1 6 ∧ (∑ x, fv x ^ 2 * (push0 (vmix 1 0 1) (-2 * TT) 1 x + TT)) / MP ≤ mn 1 7 := by
  consts; choose a b _ _ _ c using mean_ok
  --> left✝¹⁰ : 1 < M;  left✝⁹ : 0 < MK;  left✝⁸ : 0 < UN;  left✝⁷ : 0 < 6 * MK - UN;  left✝⁶ : 0 < TH
  --> left✝⁵ : 0 < MP;  left✝⁴ : 0 < OM;  left✝³ : 0 < TAU;  left✝² : 0 < BW;  left✝¹ : 0 < TT
  --> left✝ : 0 < KF;  right✝ : 0 < ON;  a : ∀ (n : ℕ) (x : St), row0 x + 0 ≤ mean n ob0 x
  --> b : ∀ (n : ℕ) (x : St), mean n ob0 x ≤ row0 x + 2e-6
  --> h✝² : ∀ (n : ℕ) (x : St), push0 (vmix 0 2 2) 1 0 x + 0 ≤ mean n ob1 x
  --> h✝¹ : ∀ (n : ℕ) (x : St), push0 (vmix 0 0 1) 1 0 x + 0 ≤ mean n ob2 x
  --> h✝ : ∀ (n : ℕ) (x : St), push0 (vmix 0 2 2) (-2 * TT) n x + TT ≤ mean n (fun r => spread (ob1 r) r) x
  --> c : ∀ (n : ℕ) (x : St), push0 (vmix 1 0 1) (-2 * TT) 1 x + TT ≤ mean 1 (fun r => spread (ob0 r) r) x
  choose _ _ _ _ _ _ p6 p7 using (pack_ok · · le_rfl le_rfl)
  --> h✝⁵ : ∀ (x1 x2 : ℕ), mute 1 * square x1 x2 (toll 1) ≤ stat 0 (packA x1 x2 1 (TH * TH))
  --> h✝⁴ : ∀ (x1 x2 : ℕ), mute 1 * ((ob1 x1 + ob1 x2) / 2 - 1) ≤ stat 1 (packA x1 x2 1 (TH * TH))
  --> h✝³ : ∀ (x1 x2 : ℕ), mute 1 * spread (ob1 x2) x2 ≤ stat 2 (packA x1 x2 1 (TH * TH))
  --> h✝² : ∀ (x1 x2 : ℕ), 1 ≤ stat 3 (packA x1 x2 1 (TH * TH))
  --> h✝¹ : ∀ (x1 x2 : ℕ), TH * TH ≤ stat 4 (packA x1 x2 1 (TH * TH))
  --> h✝ : ∀ (x1 x2 : ℕ), 1 ≤ stat 5 (packA x1 x2 1 (TH * TH))
  --> p6 : ∀ (x1 x2 : ℕ), square x1 x2 0 ≤ stat 6 (packB x1 x2)
  --> p7 : ∀ (x1 x2 : ℕ), spread (ob0 x2) x2 ≤ stat 7 (packB x1 x2)
  have k (x i) := pair_law (A := (mean 0 · x)) (B := (mean 1 · x)) (grow0.simple ..) (grow0.simple ..) (fun _ => rfl) (fun _ => rfl) (F := (stat i <| packB · ·))
  --> k : ∀ (x : St) (i : ℕ) (u v : ℕ → ℝ) (c e : ℝ), (∀ (r s : ℕ), c * ((ob0 r - 1) * (ob0 s - 1)) + u r + v s + e ≤ stat i (packB r s)) → c * ((mean 0 ob0 x - 1) * (mean 1 ob0 x - 1)) + mean 0 u x + mean 1 v x + e ≤ Ex fun d => stat i (packB (grow0 0 1 (fv x) (fv (J x)) x.1.val x.2.1.val x.2.2.1.val x.2.2.2.val (part d 0)) (grow0 1 1 (fv x) (fv (J x)) x.1.val x.2.1.val x.2.2.1.val x.2.2.2.val (part d 1)))
  have z (n x) : mean n 0 x = 0 := Ex_const 0
  constructor <;> rw [mn, sample_law _ (stat _) rfl] <;> gcongr with x <;> simp only [plain, ff_eq, gg_eq, fv_eq, one_ne_zero, if_false]
  --> x : St;  a✝ : x ∈ univ
  --> ⊢ (row0 x - 1) ^ 2 ≤ Ex fun d => stat 6 (packB (grow0 0 1 (fv x) (fv (J x)) x.1.val x.2.1.val x.2.2.1.val x.2.2.2.val (part d 0)) (grow0 1 1 (fv x) (fv (J x)) x.1.val x.2.1.val x.2.2.1.val x.2.2.2.val (part d 1)))
  · grw [← k x 6 0 0 1 4e-6 fun r s => by simpa [Numerics.square] using p6 r s, near_sq (b := mean 0 ob0 x) (c := mean 1 ob0 x) (by unfold row0; pos) (by simp at a; /-> a : ∀ (n : ℕ) (a a_1 : Col) (a_2 b : Flg), row0 (a, a_1, a_2, b) ≤ mean n ob0 (a, a_1, a_2, b)  ⊢ row0 x ≤ mean 0 ob0 x ∧ mean 0 ob0 x ≤ row0 x + 2e-6 ∧ row0 x ≤ mean 1 ob0 x ∧ mean 1 ob0 x ≤ row0 x + 2e-6 -/ simp [a, b])]
    --> ⊢ (mean 0 ob0 x - 1) * (mean 1 ob0 x - 1) + 4e-6 ≤ 1 * ((mean 0 ob0 x - 1) * (mean 1 ob0 x - 1)) + mean 0 0 x + mean 1 0 x + 4e-6
    simp [z]
  --> x : St;  a✝ : x ∈ univ
  --> ⊢ push0 (vmix 1 0 1) (-2 * TT) 1 x + TT ≤ Ex fun d => stat 7 (packB (grow0 0 1 (fv x) (fv (J x)) x.1.val x.2.1.val x.2.2.1.val x.2.2.2.val (part d 0)) (grow0 1 1 (fv x) (fv (J x)) x.1.val x.2.1.val x.2.2.1.val x.2.2.2.val (part d 1)))
  · grw [← k x 7 0 (fun r => spread (ob0 r) r) 0 0 (by simpa), c 0]; /-> ⊢ mean 1 (fun r => spread (ob0 r) r) x ≤ 0 * ((mean 0 ob0 x - 1) * (mean 1 ob0 x - 1)) + mean 0 0 x + mean 1 (fun r => spread (ob0 r) r) x + 0 -/ simp [z]

def keep := 2 * fv x * fv (J x) / (fv x * fv x + fv (J x) * fv (J x))
def dim := (if fv x < TH * fv (J x) then fv x * fv x else if fv (J x) < TH * fv x then fv (J x) * fv (J x) else 0) / (fv x * fv x + fv (J x) * fv (J x))
theorem keep_le : keep x ≤ 1 := div_le_one_of_le₀ (by linarith [sq_nonneg (fv x - fv (J x))]) (by pos)
theorem dim_le : dim x ≤ TH * TH := by
  consts; refine div_le_of_le_mul₀ (by pos) (by pos) ?_
  --> left✝¹⁰ : 1 < M;  left✝⁹ : 0 < MK;  left✝⁸ : 0 < UN;  left✝⁷ : 0 < 6 * MK - UN;  left✝⁶ : 0 < TH
  --> left✝⁵ : 0 < MP;  left✝⁴ : 0 < OM;  left✝³ : 0 < TAU;  left✝² : 0 < BW;  left✝¹ : 0 < TT
  --> left✝ : 0 < KF;  right✝ : 0 < ON
  --> ⊢ (if fv x < TH * fv (J x) then fv x * fv x else if fv (J x) < TH * fv x then fv (J x) * fv (J x) else 0) ≤ TH * TH * (fv x * fv x + fv (J x) * fv (J x))
  split_ifs <;> first | pos | linarith [mul_self_lt_mul_self (fv.nonneg _) ‹_›, sq_nonneg (TH * fv x), sq_nonneg (TH * fv (J x))]
theorem sum_even {F E : St → ℝ} (h : ∀ x, F x + F (J x) = E x + E (J x)) : ∑ x, F x = ∑ x, E x := by
  have := sum_congr (s₁ := univ) rfl fun x _ => h x
  --> this : ∑ x, (F x + F (J x)) = ∑ x, (E x + E (J x))
  simp only [sum_add_distrib, sum_J F, sum_J E] at this; /-> this : ∑ x, F x + ∑ x, F x = ∑ x, E x + ∑ x, E x -/ linarith
theorem sum_keep (F) : ∑ x, fv x ^ 2 * (keep x * ev F x) = ∑ x, fg x x * F x := sum_even fun x => by
  --> ⊢ fv x ^ 2 * (keep x * ev F x) + fv (J x) ^ 2 * (keep (J x) * ev F (J x)) = fg x x * F x + fg (J x) (J x) * F (J x)
  simp only [keep, ev, fg, J_J]; by_cases h : fv x = 0; simp [h]; /-> h : ¬fv x = 0  ⊢ fv x ^ 2 * (2 * fv x * fv (J x) / (fv x * fv x + fv (J x) * fv (J x)) * ((F x + F (J x)) / 2)) + fv (J x) ^ 2 * (2 * fv (J x) * fv x / (fv (J x) * fv (J x) + fv x * fv x) * ((F (J x) + F x) / 2)) = fv x * fv (J x) * F x + fv (J x) * fv x * F (J x) -/ field
theorem sum_dim : ∑ x, fv x ^ 2 * dim x = ∑ x, (ind (fv (J x) < TH * fv x) * fv (J x)) ^ 2 := sum_even fun x => by
  --> ⊢ fv x ^ 2 * dim x + fv (J x) ^ 2 * dim (J x) = (ind (fv (J x) < TH * fv x) * fv (J x)) ^ 2 + (ind (fv (J (J x)) < TH * fv (J x)) * fv (J (J x))) ^ 2
  consts; have : TH ≤ 1 := by norm_num [TH]
  --> left✝¹⁰ : 1 < M;  left✝⁹ : 0 < MK;  left✝⁸ : 0 < UN;  left✝⁷ : 0 < 6 * MK - UN;  left✝⁶ : 0 < TH
  --> left✝⁵ : 0 < MP;  left✝⁴ : 0 < OM;  left✝³ : 0 < TAU;  left✝² : 0 < BW;  left✝¹ : 0 < TT
  --> left✝ : 0 < KF;  right✝ : 0 < ON
  have := fv.nonneg x; have := fv.nonneg (J x)
  --> this✝ : 0 ≤ fv x;  this : 0 ≤ fv (J x)
  simp only [dim, ind, J_J]; split_ifs; /-> h✝¹ : fv x < TH * fv (J x);  h✝ : fv (J x) < TH * fv x  ⊢ fv x ^ 2 * (fv x * fv x / (fv x * fv x + fv (J x) * fv (J x))) + fv (J x) ^ 2 * (fv (J x) * fv (J x) / (fv (J x) * fv (J x) + fv x * fv x)) = (1 * fv (J x)) ^ 2 + (1 * fv x) ^ 2 -/ nlinarith
  --> h✝¹ : fv x < TH * fv (J x);  h✝ : ¬fv (J x) < TH * fv x
  --> ⊢ fv x ^ 2 * (fv x * fv x / (fv x * fv x + fv (J x) * fv (J x))) + fv (J x) ^ 2 * (fv x * fv x / (fv (J x) * fv (J x) + fv x * fv x)) = (0 * fv (J x)) ^ 2 + (1 * fv x) ^ 2
  · have : 0 < fv (J x) := (by nlinarith); field
  --> h✝¹ : ¬fv x < TH * fv (J x);  h✝ : fv (J x) < TH * fv x
  --> ⊢ fv x ^ 2 * (fv (J x) * fv (J x) / (fv x * fv x + fv (J x) * fv (J x))) + fv (J x) ^ 2 * (fv (J x) * fv (J x) / (fv (J x) * fv (J x) + fv x * fv x)) = (1 * fv (J x)) ^ 2 + (0 * fv x) ^ 2
  · have : 0 < fv x := (by nlinarith); field
  --> h✝¹ : ¬fv x < TH * fv (J x);  h✝ : ¬fv (J x) < TH * fv x
  --> ⊢ fv x ^ 2 * (0 / (fv x * fv x + fv (J x) * fv (J x))) + fv (J x) ^ 2 * (0 / (fv (J x) * fv (J x) + fv x * fv x)) = (0 * fv (J x)) ^ 2 + (0 * fv x) ^ 2
  simp

abbrev mean2 (u x) := (ev (mean 1 u) x + ev (mean 2 u) x) / 2
theorem mean_mul (n c u x) : mean n (c * u ·) x = c * mean n u x := Ex_mul_left ..
theorem toll_eq : (M - 1) * push0 (vmix 0 0 1) 1 0 x = toll (keep x) * push0 (vmix 0 0 1) 1 0 x := by
  by_cases h : rt x < TH; swap; /-> h : ¬rt x < TH -/ simp [push0, Mt, vmix, vx, faint, h]
  --> h : rt x < TH
  rw [toll, if_pos]; refine lt_of_le_of_lt ?_ (mul_lt_mul_of_pos_left h two_pos); unfold keep rt
  --> ⊢ 2 * fv x * fv (J x) / (fv x * fv x + fv (J x) * fv (J x)) ≤ 2 * (fv (J x) / fv x)
  have := fv.nonneg (J x); obtain e | e := (fv.nonneg x).eq_or_lt; /-> this : 0 ≤ fv (J x);  e : 0 = fv x -/ simp [← e]
  --> this : 0 ≤ fv (J x);  e : 0 < fv x
  field_simp; /-> ⊢ fv x ^ 2 * fv (J x) ≤ fv (J x) * (fv x ^ 2 + fv (J x) ^ 2) -/ linarith [pow_nonneg this 3]
theorem thin_law (i) (u v : St → ℕ → ℝ) (c e) (F E : St → ℝ) (h0 : ∀ x, E x ≤ stat i (pack 0 1 0 0 0 (keep x) (dim x)))
    (h : ∀ x r s, mute (keep x) * (c * ((ob0 r - 1) * (ob0 s - 1)) + u x r + v x s + e) + E x ≤ stat i (packA r s (keep x) (dim x)))
    (k : ∀ x, ev F x ≤ c * ((ev (mean 0 ob0) x - 1) * (mean2 ob0 x - 1)) + ev (mean 0 (u x)) x + mean2 (v x) x + e) :
    (∑ x, fg x x * F x + ∑ x, fv x ^ 2 * E x) / MP ≤ mn 0 i := by
  consts; rw [mn, sample_law _ (stat _) rfl, ← sum_keep, ← sum_add_distrib]; simp only [← mul_add]; gcongr with x
  --> left✝¹⁰ : 1 < M;  left✝⁹ : 0 < MK;  left✝⁸ : 0 < UN;  left✝⁷ : 0 < 6 * MK - UN;  left✝⁶ : 0 < TH
  --> left✝⁵ : 0 < MP;  left✝⁴ : 0 < OM;  left✝³ : 0 < TAU;  left✝² : 0 < BW;  left✝¹ : 0 < TT
  --> left✝ : 0 < KF;  right✝ : 0 < ON;  x : St;  a✝ : x ∈ univ
  --> ⊢ keep x * ev F x + E x ≤ Ex fun d => stat i (if True then thin x.1.val x.2.1.val x.2.2.1.val x.2.2.2.val d else plain x.1.val x.2.1.val x.2.2.1.val x.2.2.2.val d)
  have a (n u) : Ex (fun d => u ((either n (fv x) (fv (J x)) ◁ x) d)) = ev (mean n u) x := by
    refine (Ex_bind_rand 0 2 (fun i d => u (if i = 0 then (grow0 n 1 (fv x) (fv (J x)) ◁ x) (part d 0) else
      (grow0 n 1 (fv (J x)) (fv x) ◁ J x) (part d 0))) two_pos fun _ _ _ a _ => by rw [a]).trans ?_
    --> ⊢ (∑ i ∈ range 2, Ex fun d => u (if i = 0 then grow0 n 1 (fv x) (fv (J x)) x.1.val x.2.1.val x.2.2.1.val x.2.2.2.val (part d 0) else grow0 n 1 (fv (J x)) (fv x) (J x).1.val (J x).2.1.val (J x).2.2.1.val (J x).2.2.2.val (part d 0))) / ↑2 = ev (mean n u) x
    simp [sum_range_succ, ev, mean, fun f g (x : St) => Ex_part (fun d => u ((grow0 n 1 f g ◁ x) d)) 0]
  have a (n) := pair_law (either.simple ..) (either.simple ..) (a 0) (a n) (F := (stat i <| packA · · (keep x) (dim x)))
    (mute (keep x) * u x ·) (mute (keep x) * v x ·) (mute (keep x) * c) (mute (keep x) * e + E x) fun r s => by linarith only [h x r s]
  have p : 0 ≤ keep x := by unfold keep; /-> ⊢ 0 ≤ 2 * fv x * fv (J x) / (fv x * fv x + fv (J x) * fv (J x)) -/ pos
  obtain ⟨m, w⟩ : 0 < mute (keep x) ∧ keep x ≤ mute (keep x) := by unfold mute; /-> ⊢ (0 < if keep x < 2 * TH then 2 * TH else 1) ∧ keep x ≤ if keep x < 2 * TH then 2 * TH else 1 -/ split <;> constructor <;> linarith [keep_le x]
  have := sub_nonneg.2 ((div_le_one m).2 w)
  --> this : 0 ≤ 1 - keep x / mute (keep x)
  refine le_of_le_of_eq ?_ ((Ex_choose 0 p w (fun d => stat i ((twice (keep x) (dim x) (fv x) (fv (J x)) ◁ x) (part d 0)))
    (fun _ => stat i (pack 0 1 0 0 0 (keep x) (dim x))) (by simp +contextual)).symm.trans (Ex_congr fun d => ?_))
  --> ⊢ keep x * ev F x + E x ≤ (keep x / mute (keep x) * Ex fun d => stat i (twice (keep x) (dim x) (fv x) (fv (J x)) x.1.val x.2.1.val x.2.2.1.val x.2.2.2.val (part d 0))) + (1 - keep x / mute (keep x)) * Ex fun x_1 => stat i (pack 0 1 0 0 0 (keep x) (dim x))
  · rw [Ex_part (fun d => stat i ((twice _ _ _ _ ◁ x) d)) 0]; unfold twice
    --> ⊢ keep x * ev F x + E x ≤ (keep x / mute (keep x) * Ex fun d => stat i (packA (either 0 (fv x) (fv (J x)) x.1.val x.2.1.val x.2.2.1.val x.2.2.2.val (part d 0)) (either (randint d 0 2 + 1) (fv x) (fv (J x)) x.1.val x.2.1.val x.2.2.1.val x.2.2.2.val (part d 1)) (keep x) (dim x))) + …
    grw [Ex_bind_rand 0 2 (fun i d => stat _ (packA (either _ _ _ _ _ _ _ (part d 0)) (either (i + 1) _ _ _ _ _ _ (part d 1)) _ _)) two_pos ?_ ?_,
      sum_range_succ, sum_range_one, ← a, ← a, k, Ex_const, ← h0]
    simp only [mean2, ev, mean_mul]; push_cast; apply le_of_eq; field; intro _ _ _ a _; rw [a]; /-> ⊢ ∀ (a : ℕ), Simple fun d => stat i (packA … (either (a + 1) (fv x) (fv (J x)) x.1.val x.2.1.val x.2.2.1.val x.2.2.2.val (part d 1)) (keep x) (dim x)) -/ simple
  --> d : Draw
  --> ⊢ (if uniform d 0 * mute (keep x) < keep x then stat i (twice (keep x) (dim x) (fv x) (fv (J x)) x.1.val x.2.1.val x.2.2.1.val x.2.2.2.val (part d 0)) else stat i (pack 0 1 0 0 0 (keep x) (dim x))) = …
  · simp only [thin, ff_eq, gg_eq, ← apply_ite]; rfl

theorem lawA : (∑ x, fg x x * ((ev row0 x - 1) ^ 2 + 2 * (M - 1) * push0 (vmix 0 0 1) 1 0 x)) / MP ≤ mn 0 0 ∧
    (∑ x, fg x x * (push0 (vmix 0 2 2) 1 0 x + -1)) / MP ≤ mn 0 1 ∧ (∑ x, fg x x * ((push0 (vmix 0 2 2) (-2 * TT) 1 x + push0 (vmix 0 2 2) (-2 * TT) 2 x) / 2 + TT)) / MP ≤ mn 0 2 ∧
    (∑ x, fg x x) / MP ≤ mn 0 3 ∧ (∑ x, fv x ^ 2 * dim x) / MP ≤ mn 0 4 ∧ (∑ x, fv x ^ 2) / MP ≤ mn 0 5 := by
  consts; choose a b m1 m2 m3 _ using mean_ok
  --> left✝¹⁰ : 1 < M;  left✝⁹ : 0 < MK;  left✝⁸ : 0 < UN;  left✝⁷ : 0 < 6 * MK - UN;  left✝⁶ : 0 < TH
  --> left✝⁵ : 0 < MP;  left✝⁴ : 0 < OM;  left✝³ : 0 < TAU;  left✝² : 0 < BW;  left✝¹ : 0 < TT
  --> left✝ : 0 < KF;  right✝ : 0 < ON;  a : ∀ (n : ℕ) (x : St), row0 x + 0 ≤ mean n ob0 x
  --> b : ∀ (n : ℕ) (x : St), mean n ob0 x ≤ row0 x + 2e-6
  --> m1 : ∀ (n : ℕ) (x : St), push0 (vmix 0 2 2) 1 0 x + 0 ≤ mean n ob1 x
  --> m2 : ∀ (n : ℕ) (x : St), push0 (vmix 0 0 1) 1 0 x + 0 ≤ mean n ob2 x
  --> m3 : ∀ (n : ℕ) (x : St), push0 (vmix 0 2 2) (-2 * TT) n x + TT ≤ mean n (fun r => spread (ob1 r) r) x
  --> a✝ : ∀ (n : ℕ) (x : St), push0 (vmix 1 0 1) (-2 * TT) 1 x + TT ≤ mean 1 (fun r => spread (ob0 r) r) x
  choose p0 p1 p2 p3 p4 p5 _ using fun x r s => pack_ok r s (keep_le x) (dim_le x)
  --> p0 : ∀ (x : St) (r s : ℕ), mute (keep x) * square r s (toll (keep x)) ≤ stat 0 (packA r s (keep x) (dim x))
  --> p1 : ∀ (x : St) (r s : ℕ), mute (keep x) * ((ob1 r + ob1 s) / 2 - 1) ≤ stat 1 (packA r s (keep x) (dim x))
  --> p2 : ∀ (x : St) (r s : ℕ), mute (keep x) * spread (ob1 s) s ≤ stat 2 (packA r s (keep x) (dim x))
  --> p3 : ∀ (x : St) (r s : ℕ), keep x ≤ stat 3 (packA r s (keep x) (dim x))
  --> p4 : ∀ (x : St) (r s : ℕ), dim x ≤ stat 4 (packA r s (keep x) (dim x))
  --> p5 : ∀ (x : St) (r s : ℕ), 1 ≤ stat 5 (packA r s (keep x) (dim x))
  --> a✝ : ∀ (x : St) (r s : ℕ), square r s 0 ≤ stat 6 (packB r s) ∧ spread (ob0 s) s ≤ stat 7 (packB r s)
  have z (n x) : mean n 0 x = 0 := Ex_const 0
  have q (i) (h : i < 6) (x) : _ ≤ stat i (pack 0 1 0 0 0 (keep x) (dim x)) :=
    le_stat i (by simp) (by interval_cases i <;> ranges <;> linarith [keep_le x, dim_le x, show 0 ≤ M * MK * KF by pos, show 0 ≤ (M - 1) * (M - 1 + 4 * TH * M) by norm_num [M, TH]]) (by omega)
  --> q : ∀ i < 6, ∀ (x : St), [0, 0, 0, keep x, dim x].getD (i % 6) (LO i) ≤ stat i (pack 0 1 0 0 0 (keep x) (dim x))
  refine ⟨le_trans (by simp) (thin_law 0 (fun x r => toll (keep x) * ob2 r) (fun x r => toll (keep x) * ob2 r) 1 4e-6 (fun x => (ev row0 x - 1) ^ 2 + 2 * (M - 1) * push0 (vmix 0 0 1) 1 0 x) _ (q 0 (by simp)) ?_ ?_),
    le_trans (by simp) (thin_law 1 (fun _ r => 1 / 2 * ob1 r) (fun _ r => 1 / 2 * ob1 r) 0 (-1) (push0 (vmix 0 2 2) 1 0 · + -1) _ (q 1 (by simp)) ?_ ?_),
    le_trans (by simp) (thin_law 2 0 (fun _ r => spread (ob1 r) r) 0 0 (fun x => (push0 (vmix 0 2 2) (-2 * TT) 1 x + push0 (vmix 0 2 2) (-2 * TT) 2 x) / 2 + TT) _ (q 2 (by simp)) ?_ ?_), ?_, ?_, ?_⟩
  --> ⊢ ∀ (x : St) (r s : ℕ), mute (keep x) * (1 * ((ob0 r - 1) * (ob0 s - 1)) + toll (keep x) * ob2 r + toll (keep x) * ob2 s + 4e-6) + [0, 0, 0, keep x, dim x].getD (0 % 6) (LO 0) ≤ stat 0 (packA r s (keep x) (dim x))
  · intros; grw [← p0, Numerics.square]; ranges; /-> x✝ : St;  r✝ s✝ : ℕ  ⊢ mute (keep x✝) * (1 * ((ob0 r✝ - 1) * (ob0 s✝ - 1)) + toll (keep x✝) * ob2 r✝ + toll (keep x✝) * ob2 s✝ + 4e-6) + 0 ≤ mute (keep x✝) * ((ob0 r✝ - 1) * (ob0 s✝ - 1) + toll (keep x✝) * (ob2 r✝ + ob2 s✝) + 4e-6) -/ linarith only
  --> ⊢ ∀ (x : St), ev (fun x => (ev row0 x - 1) ^ 2 + …) x ≤ 1 * ((ev (mean 0 ob0) x - 1) * (mean2 ob0 x - 1)) + ev (mean 0 fun r => toll (keep x) * ob2 r) x + mean2 (fun r => toll (keep x) * ob2 r) x + 4e-6
  · intro x; have := near_sq (a := ev row0 x) (b := ev (mean 0 ob0) x) (c := mean2 ob0 x) (by unfold ev row0; pos) (by
      --> x : St
      --> ⊢ ev row0 x ≤ ev (mean 0 ob0) x ∧ ev (mean 0 ob0) x ≤ ev row0 x + 2e-6 ∧ ev row0 x ≤ mean2 ob0 x ∧ mean2 ob0 x ≤ ev row0 x + 2e-6
      unfold mean2 ev; /-> ⊢ (row0 x + row0 (J x)) / 2 ≤ (mean 0 ob0 x + mean 0 ob0 (J x)) / 2 ∧ (mean 0 ob0 x + mean 0 ob0 (J x)) / 2 ≤ (row0 x + row0 (J x)) / 2 + 2e-6 ∧ (row0 x + row0 (J x)) / 2 ≤ ((mean 1 ob0 x + mean 1 ob0 (J x)) / 2 + (mean 2 ob0 x + mean 2 ob0 (J x)) / 2) / 2 ∧ ((mean 1 ob0 x + mean 1 ob0 (J x)) / 2 + (mean 2 ob0 x + mean 2 ob0 (J x)) / 2) / 2 ≤ (row0 x + row0 (J x)) / 2 + 2e-6 -/ and_intros <;> linarith [a 2 x, b 2 x, a 2 (J x), b 2 (J x), a 0 x, a 1 x, b 0 x, b 1 x, a 0 (J x), a 1 (J x), b 0 (J x), b 1 (J x)])
    --> x : St;  this : (ev row0 x - 1) ^ 2 ≤ (ev (mean 0 ob0) x - 1) * (mean2 ob0 x - 1) + 4e-6
    have : 0 ≤ toll (keep x) := by unfold toll; /-> ⊢ 0 ≤ if keep x < 2 * TH then M - 1 else 0 -/ split <;> pos
    have := toll_eq x; have e := toll_eq (J x); rw [show keep (J x) = keep x by simp only [keep, J_J]; ring] at e
    --> this : (M - 1) * push0 (vmix 0 0 1) 1 0 x = toll (keep x) * push0 (vmix 0 0 1) 1 0 x
    --> e : (M - 1) * push0 (vmix 0 0 1) 1 0 (J x) = toll (keep x) * push0 (vmix 0 0 1) 1 0 (J x)
    simp only [mean2, ev, mean_mul, J_J] at *; grw [← m2, ← m2, ← m2, ← m2, ← m2, ← m2]; /-> this✝¹ : ((row0 x + row0 (J x)) / 2 - 1) ^ 2 ≤ ((mean 0 ob0 x + mean 0 ob0 (J x)) / 2 - 1) * (((mean 1 ob0 x + mean 1 ob0 (J x)) / 2 + (mean 2 ob0 x + mean 2 ob0 (J x)) / 2) / 2 - 1) + 4e-6  ⊢ (long) -/ linarith
  --> ⊢ ∀ (x : St) (r s : ℕ), mute (keep x) * (0 * ((ob0 r - 1) * (ob0 s - 1)) + 1 / 2 * ob1 r + 1 / 2 * ob1 s + -1) + [0, 0, 0, keep x, dim x].getD (1 % 6) (LO 1) ≤ stat 1 (packA r s (keep x) (dim x))
  · intros; grw [← p1]; ranges; /-> x✝ : St;  r✝ s✝ : ℕ  ⊢ mute (keep x✝) * (0 * ((ob0 r✝ - 1) * (ob0 s✝ - 1)) + 1 / 2 * ob1 r✝ + 1 / 2 * ob1 s✝ + -1) + 0 ≤ mute (keep x✝) * ((ob1 r✝ + ob1 s✝) / 2 - 1) -/ linarith only
  --> ⊢ ∀ (x : St), ev (fun x => push0 (vmix 0 2 2) 1 0 x + -1) x ≤ 0 * ((ev (mean 0 ob0) x - 1) * (mean2 ob0 x - 1)) + ev (mean 0 fun r => 1 / 2 * ob1 r) x + mean2 (fun r => 1 / 2 * ob1 r) x + -1
  · intro x; simp only [mean2, ev, mean_mul]; grw [← m1, ← m1, ← m1, ← m1, ← m1, ← m1]; /-> x : St  ⊢ (long) -/ linarith only
  --> ⊢ ∀ (x : St) (r s : ℕ), mute (keep x) * (0 * ((ob0 r - 1) * (ob0 s - 1)) + 0 x r + spread (ob1 s) s + 0) + [0, 0, 0, keep x, dim x].getD (2 % 6) (LO 2) ≤ stat 2 (packA r s (keep x) (dim x))
  · simpa using p2
  --> ⊢ ∀ (x : St), ev (fun x => … + TT) x ≤ 0 * ((ev (mean 0 ob0) x - 1) * (mean2 ob0 x - 1)) + ev (mean 0 (0 x)) x + mean2 (fun r => spread (ob1 r) r) x + 0
  · intro x; simp only [mean2, ev, Pi.zero_apply, z]; grw [← m3, ← m3, ← m3, ← m3]; linarith only
  --> ⊢ (∑ x, fg x x) / MP ≤ mn 0 3
  all_goals exact le_trans (by simp [← sum_keep 1, LO, show ∑ x, fg x x = ∑ x, fv x ^ 2 * keep x by simpa [ev] using (sum_keep 1).symm]) <|
    thin_law _ 0 0 0 0 0 _ (q _ (by simp)) (by simp [p3, p4, p5, LO]) (by simp [mean2, ev, z])

end

end
end

section -- Lib.Bet

/-! Nonnegative payoffs whose mean is at most `exp (-c)`. -/
noncomputable section
open Finset Classical Chance

structure Bet (f : Draw → ℝ) (c : ℝ) : Prop where
  le : Ex f ≤ Real.exp (-c)
  nn : ∀ d, 0 ≤ f d
  s : Simple f

namespace Bet
variable {f : Draw → ℝ} {c : ℝ}
theorem of (h : Ex f ≤ 1 - c) (h0 : ∀ d, 0 ≤ f d) (hf : Simple f := by simple) : Bet f c := ⟨h.trans (Real.one_sub_le_exp_neg c), h0, hf⟩
theorem mono (h : Bet f c) {e} (he : e ≤ c) : Bet f e := ⟨by grw [h.le, he], h.nn, h.s⟩
theorem sub (h : Bet f c) (i) : Bet (fun d => f (part d i)) c := ⟨(Ex_part f i h.s).trans_le h.le, fun _ => h.nn _, h.s.sub1 i⟩
theorem prod (s) {f : ℕ → Draw → ℝ} {c : ℕ → ℝ} (h : ∀ i ∈ s, Bet (f i) (c i)) :
    Bet (fun d => ∏ i ∈ s, f i (part d i)) (∑ i ∈ s, c i) := by
  refine ⟨?_, fun d => prod_nonneg fun i a => (h i a).nn _, .bigprod fun i a => (h i a).s.sub1 i⟩
  --> ⊢ (Ex fun d => ∏ i ∈ s, f i (part d i)) ≤ Real.exp (-∑ i ∈ s, c i)
  have := Ex_prod s (fun i => if i ∈ s then f i else 0) fun i => by split; /-> i : ℕ;  h✝ : i ∈ s  ⊢ Simple (f i) -/ exacts [(h i ‹_›).s, .const 0]
  --> this : (Ex fun d => ∏ i ∈ s, (if i ∈ s then f i else 0) (part d i)) = ∏ i ∈ s, Ex (if i ∈ s then f i else 0)
  simp +contextual only [if_true] at this; rw [this, ← sum_neg_distrib, Real.exp_sum]
  --> this : (Ex fun d => ∏ x ∈ s, f x (part d x)) = ∏ x ∈ s, Ex (f x)
  --> ⊢ ∏ x ∈ s, Ex (f x) ≤ ∏ x ∈ s, Real.exp (-c x)
  exact prod_le_prod (fun i a => Ex_nonneg (h i a).nn) fun i a => (h i a).le
theorem pow (h : Bet f c) (n) : Bet (fun d => ∏ i ∈ range n, f (part d i)) (n * c) := by
  simpa using prod (range n) (fun _ _ => h)
end Bet

/-- Markov's inequality with a random threshold. -/
theorem markov_rand {f : Draw → ℝ} {P : Draw → Prop} (hP : 1 / 10 ^ 9 < Pr P) (h : Ex f ≤ 1) (h0 : ∀ d, 0 ≤ f d) (hf : Simple f)
    (k : ∀ d e, (∀ j ≠ 4, part d j = part e j) → f d = f e) : ∃ d, P d ∧ f d < 1000000000 * ((randint (part d 4) 0 4096 + 1 : ℕ) / 4096) := by
  contrapose! hP; grw [Pr_mono hP]
  --> hP : ∀ (d : Draw), P d → 1000000000 * (↑(randint (part d 4) 0 4096 + 1) / 4096) ≤ f d
  --> ⊢ (Pr fun d => 1000000000 * (↑(randint (part d 4) 0 4096 + 1) / 4096) ≤ f d) ≤ 1 / 10 ^ 9
  have := (Simple.rand 0 4096).sub1 4
  --> this : Simple fun d => randint (part d 4) 0 4096
  rw [← Ex_ind, Ex_bind 4 (randint · 0 4096) (fun i d => ind (1000000000 * ((i + 1 : ℕ) / 4096) ≤ f d)) fun _ d e h _ _ => by rw [k d e h],
    Ex_rand 0 4096 fun i => Ex fun d => ind (1000000000 * ((i + 1 : ℕ) / 4096) ≤ f d), ← Ex_sum]
  --> ⊢ (Ex fun d => ∑ i ∈ range 4096, ind (1000000000 * (↑(i + 1) / 4096) ≤ f d)) / ↑4096 ≤ 1 / 10 ^ 9
  have a (x : ℝ) (_ : 0 ≤ x) (n) : ∑ i ∈ range n, ind (1000000000 * ((i + 1 : ℕ) / 4096) ≤ x) ≤ 4096e-9 * x := by
    induction n; simp; /-> ⊢ 0 ≤ 4096e-9 * x -/ pos
    --> a✝ : ∑ i ∈ range n✝, ind (1000000000 * (↑(i + 1) / 4096) ≤ x) ≤ 4096e-9 * x
    --> ⊢ ∑ i ∈ range (n✝ + 1), ind (1000000000 * (↑(i + 1) / 4096) ≤ x) ≤ 4096e-9 * x
    rw [sum_range_succ, ind]; split; grw [ind_le]; /-> h✝ : 1000000000 * (↑(n✝ + 1) / 4096) ≤ x  ⊢ ∑ x ∈ range n✝, 1 + 1 ≤ 4096e-9 * x -/ all_goals simp at *; linarith
  grw [Ex_mono fun d => a _ (h0 d) 4096, Ex_mul_left, h]; /-> ⊢ 4096e-9 * 1 / ↑4096 ≤ 1 / 10 ^ 9 -/ norm_num

end
end

section -- Up.White


/-! The test of the hidden part against the trial vectors. -/
set_option maxHeartbeats 400000
noncomputable section
open Finset Classical Numerics Chance BigOperators
section
variable [Ok] (x y : St)

theorem BOPEN_pos : 0 < BOPEN := Ok.base.1
theorem alpha_ineq {j z} (hj : j < NJ) (z0 : 0 ≤ z) : z ≤ dAL j * (1 - Real.exp (-z)) + dBE j * z ^ 2 := by
  obtain ⟨a0, b0, a⟩ := Ok.alpha j hj
  --> a0 : 0 ≤ dAL j;  b0 : 1 / 20 ≤ dBE j
  --> a : ∀ i < 2000, (1 - dBE j * (↑i / 100)) * (↑(i + 1) / 100) ≤ dAL j * (1 - Real.exp (-(↑(i + 1) / 100)))
  rcases le_or_gt 20 z with h | h
  --> h : 20 ≤ z
  · grw [← b0, Real.exp_le_one_iff.2 (by pos)]; /-> ⊢ z ≤ dAL j * (1 - 1) + 1 / 20 * z ^ 2 -/ nlinarith
  --> h : z < 20
  have a := a ⌊100 * z⌋₊ ((Nat.floor_lt (by pos)).2 (by push_cast; /-> ⊢ 100 * z < 2000 -/ linarith))
  --> a : (1 - dBE j * (↑⌊100 * z⌋₊ / 100)) * (↑(⌊100 * z⌋₊ + 1) / 100) ≤ dAL j * (1 - Real.exp (-(↑(⌊100 * z⌋₊ + 1) / 100)))
  have b := Nat.floor_le (a := 100 * z) (by pos); have c := Nat.lt_floor_add_one (100 * z)
  --> b : ↑⌊100 * z⌋₊ ≤ 100 * z;  c : 100 * z < ↑⌊100 * z⌋₊ + 1
  push_cast at a; generalize ⌊100 * z⌋₊ = i at *
  --> i : ℕ;  b : ↑i ≤ 100 * z;  c : 100 * z < ↑i + 1
  --> a : (1 - dBE j * (↑i / 100)) * ((↑i + 1) / 100) ≤ dAL j * (1 - Real.exp (-((↑i + 1) / 100)))
  obtain ⟨t, t0, t1, e⟩ : ∃ t, 0 ≤ t ∧ t ≤ 1 ∧ t * ((i + 1) / 100) = z :=
    ⟨z / ((i + 1) / 100), by pos, div_le_one_of_le₀ (by linarith) (by pos), by field⟩
  have := convexOn_exp.2 (x := -((i + 1) / 100)) (y := 0) trivial trivial t0 (sub_nonneg.2 t1) (by simp)
  --> this : Real.exp (t • -((↑i + 1) / 100) + (1 - t) • 0) ≤ t • Real.exp (-((↑i + 1) / 100)) + (1 - t) • Real.exp 0
  simp [e] at this
  --> this : Real.exp (-z) ≤ t * Real.exp (-((↑i + 1) / 100)) + (1 - t)
  linear_combination dAL j * this + t * a - (1 - dBE j * (i / 100)) * e + mul_le_mul_of_nonneg_left b (show 0 ≤ dBE j * z / 100 by pos)

namespace Numerics
theorem hid.simple (g f r s c0 c1 a b c5 c6 a2 b2) : Simple (hid g f r s ▣) := by simple_def hid
theorem dive.simple (g f c0 c1 a b c5 c6 a2 b2) : Simple (dive g f c0 c1 a b c5 c6 a2 b2) := by unfold dive; /-> ⊢ Simple fun d => have r := up (fill 1 1 c0 c1 a b c5 c6 a2 b2 (part d 0)) 9223372036854775808; if r = 0 then 0 else hid g f (r - 1) (up (fill 2 1 c0 c1 a b c5 c6 a2 b2 (part d 0)) 9223372036854775808) c0 c1 a b c5 c6 a2 b2 (part d 1) -/ simple
theorem sound.simple (g f c0 c1 a b c5 c6 a2 b2) : Simple (sound g f c0 c1 a b c5 c6 a2 b2) := by
  unfold sound; simp only [fill_eq]; have := fun i x y => (Simple.unif 0 x y).sub1 i; /-> this : ∀ (i : ℕ) (x y : ℝ), Simple fun d => uniform (part d i) 0 * x < y  ⊢ (long) -/ simple
theorem probe.simple (c0 c1 a b c5 c6 a2 b2) : Simple (probe c0 c1 a b c5 c6 a2 b2) := by unfold probe; simp only [ff_eq, gg_eq]; /-> ⊢ Simple fun d => ∏ x ∈ range 3, sound (ff' c1 c0 (dJA a) (dJA b)) (ff' c5 c6 a2 b2) c0 c1 a b (pc x c5) (pc x c6) a2 b2 (part d x) -/ simple
theorem white2.simple (s t) : Simple (white2 s t) := by unfold white2 white3; /-> ⊢ Simple fun d => have r := retry 11 (part d 0); if r = 0 then 1 else probe (t / 2365444) (s / 64) (dJA (t / 1538 % 1538)) (dJA (t % 1538)) (r / 64) (others r (part d 0) / 2365444) (others r (part d 0) / 1538 % 1538) (others r (part d 0) % 1538) (part d 1) -/ simple
theorem white.simple : Simple white := by unfold white; /-> ⊢ Simple fun d => have s := retry 11 (part d 0); if s = 0 then 1 else white2 s (others s (part d 0)) (part d 1) -/ simple

theorem dive_mem {g f c0 c1 a b c5 c6 a2 b2 d} : dive g f c0 c1 a b c5 c6 a2 b2 d ∈ unitInterval := by
  simp only [dive, hid, ff_eq, gg_eq, qf_eq]; split; /-> h✝ : up (fill 1 1 c0 c1 a b c5 c6 a2 b2 (part d 0)) 9223372036854775808 = 0  ⊢ 0 ∈ unitInterval -/ simp
  --> h✝ : ¬up (fill 1 1 c0 c1 a b c5 c6 a2 b2 (part d 0)) 9223372036854775808 = 0  ⊢ (long)
  apply hide_mem <;> pos
theorem dive_ok {g f c0 c1 a b c5 c6 a2 b2 d p} [Decidable p] : 0 ≤ 1 - if p then BW * dive g f c0 c1 a b c5 c6 a2 b2 d else 0 := by
  consts; split; grw [dive_mem.2]; norm_num [BW]; /-> left✝¹⁰ : 1 < M;  left✝⁹ : 0 < MK;  left✝⁸ : 0 < UN;  left✝⁷ : 0 < 6 * MK - UN;  left✝⁶ : 0 < TH;  left✝⁵ : 0 < MP;  left✝⁴ : 0 < OM;  left✝³ : 0 < TAU;  left✝² : 0 < BW;  left✝¹ : 0 < TT;  left✝ : 0 < KF;  right✝ : 0 < ON;  h✝ : ¬p  ⊢ 0 ≤ 1 - 0 -/ simp
theorem sound.nonneg (g f c0 c1 a b c5 c6 a2 b2 d) : 0 ≤ sound g f c0 c1 a b c5 c6 a2 b2 d :=
  ite_nonneg le_rfl (prod_nonneg fun _ _ => dive_ok)
theorem probe.nonneg (c0 c1 a b c5 c6 a2 b2 d) : 0 ≤ probe c0 c1 a b c5 c6 a2 b2 d := prod_nonneg (by pos)
end Numerics

theorem dive_law : Hm x y ≤ xo ◁ x ◁ y * Ex (dive (fv (J x)) (fv y) ◁ x ◁ y) := by
  refine le_of_le_of_eq (fill_sum x y (fun m d h => ?_) (by pos) (fun _ => Ex_nonneg fun _ => ite_nonneg le_rfl ?_) ?_)
    (congrArg _ <| Eq.symm <| Ex_bind 0 (fun d => ((fill 1 1 ◁ x ◁ y) d, (fill 2 1 ◁ x ◁ y) d)) fun a d => letI u := (up · 9223372036854775808)
      if u a.1 = 0 then 0 else (hid (fv (J x)) (fv y) (u a.1 - 1) (u a.2) ◁ x ◁ y) (part d 1))
  rotate_left
  --> x✝¹ x✝ : Draw  ⊢ (long)
  · refine And.left (b := _ ≤ (1 : ℝ)) (by apply hide_mem <;> apply Real.sqrt_nonneg)
  · exact Simple.factor (f := fun d => ((fill 1 1 ◁ x ◁ y) d, (fill 2 1 ◁ x ◁ y) d)) (by simple) fun _ _ h => by rw [h]
  --> m : Mid;  d : Draw;  h : Fills x m y d  ⊢ (long)
  have a (n : ℕ) (h : n < 2 ^ 64) : up n 9223372036854775808 = n := (up_eq n 64).trans (by rw [Nat.ceil_natCast]; /-> n : ℕ;  h : n < 2 ^ 64  ⊢ min n (2 ^ 64 - 1) = n -/ omega)
  simp only [h.1, h.2]; rw [ a _ (by unfold half1; om), a _ (by unfold half2; /-> ⊢ m.2.1.val / 1048576 + 1048576 * m.2.2.val < 2 ^ 64 -/ om)]
  --> ⊢ vh x y m ≤ Ex fun x_1 => if half1 m = 0 then 0 else hid (fv (J x)) (fv y) (half1 m - 1) (half2 m) x.1.val x.2.1.val x.2.2.1.val x.2.2.2.val y.1.val y.2.1.val y.2.2.1.val y.2.2.2.val (part x_1 1)
  have e : half1 m ≠ 0 ∧ (half1 m - 1) / 1048576 = m.1.1 ∧ (half1 m - 1) % 1048576 = m.2.1.1 % 1048576 ∧
    half2 m % 1048576 = m.2.1.1 / 1048576 ∧ half2 m / 1048576 = m.2.2.1 := by unfold half1 half2; /-> ⊢ 1 + m.2.1.val % 1048576 + 1048576 * m.1.val ≠ 0 ∧ (1 + m.2.1.val % 1048576 + 1048576 * m.1.val - 1) / 1048576 = m.1.val ∧ (1 + m.2.1.val % 1048576 + 1048576 * m.1.val - 1) % 1048576 = m.2.1.val % 1048576 ∧ (m.2.1.val / 1048576 + 1048576 * m.2.2.val) % 1048576 = m.2.1.val / 1048576 ∧ (m.2.1.val / 1048576 + 1048576 * m.2.2.val) / 1048576 = m.2.2.val -/ and_intros <;> om
  simp only [e, hid, if_false, Nat.mod_add_div, ff_eq, gg_eq, fv_eq]; /-> ⊢ vh x y m ≤ Ex fun x_1 => hide (fv x) (fv (J x)) (fv y) (fv (J y)) x.1.val x.2.1.val x.2.2.1.val x.2.2.2.val m.1.val m.2.1.val m.2.2.val y.1.val y.2.1.val y.2.2.1.val y.2.2.2.val (part x_1 1) -/ rw [Ex_part _ 1, hide_law]

theorem sound_bet : Bet (sound (fv (J x)) (fv y) ◁ x ◁ y) (BW * Hm x y / (3 * TAU * (fv (J x) * fv y))) := by
  consts; refine ⟨?_, by pos, by simple⟩
  --> left✝¹⁰ : 1 < M;  left✝⁹ : 0 < MK;  left✝⁸ : 0 < UN;  left✝⁷ : 0 < 6 * MK - UN;  left✝⁶ : 0 < TH
  --> left✝⁵ : 0 < MP;  left✝⁴ : 0 < OM;  left✝³ : 0 < TAU;  left✝² : 0 < BW;  left✝¹ : 0 < TT
  --> left✝ : 0 < KF;  right✝ : 0 < ON  ⊢ Ex … ≤ Real.exp (-…)
  have : 0 ≤ 3 * TAU * (fv (J x) * fv y) := by pos
  grw [dive_law]; unfold sound; simp only [fill_eq]
  rw [mul_left_comm BW, mul_div_right_comm]
  generalize e : xo ◁ x ◁ y / _ = z; generalize up z _ = n
  --> z : ℝ
  --> e : xo x.1.val x.2.1.val x.2.2.1.val x.2.2.2.val y.1.val y.2.1.val y.2.2.1.val y.2.2.2.val / (3 * TAU * (fv (J x) * fv y)) = z
  --> n : ℕ
  --> ⊢ (Ex fun d => if ↑n < z then 0 else ∏ x_1 ∈ range n, (1 - if uniform (part d x_1) 0 * ↑n < z then BW * dive (fv (J x)) (fv y) x.1.val x.2.1.val x.2.2.1.val x.2.2.2.val y.1.val y.2.1.val y.2.2.1.val y.2.2.2.val (part (part d x_1) 0) else 0)) ≤ Real.exp (-(z * (BW * Ex (dive (fv (J x)) (fv y) x.1.val x.2.1.val x.2.2.1.val x.2.2.2.val y.1.val y.2.1.val y.2.2.1.val y.2.2.2.val))))
  have z0 : 0 ≤ z := by rw [← e]; /-> ⊢ 0 ≤ xo x.1.val x.2.1.val x.2.2.1.val x.2.2.2.val y.1.val y.2.1.val y.2.2.1.val y.2.2.2.val / (3 * TAU * (fv (J x) * fv y)) -/ pos
  by_cases h : n < z <;> simp only [h, if_true, if_false]; simp; /-> h : ↑n < z  ⊢ 0 ≤ Real.exp (-(z * (BW * Ex (dive (fv (J x)) (fv y) x.1.val x.2.1.val x.2.2.1.val x.2.2.2.val y.1.val y.2.1.val y.2.2.1.val y.2.2.2.val)))) -/ pos
  --> h : ¬↑n < z  ⊢ (Ex fun d => …) ≤ …
  rw [not_lt] at h
  --> h : z ≤ ↑n
  refine ((Bet.of (f := fun d => 1 - if uniform d 0 * n < z then BW * (dive (fv (J x)) (fv y) ◁ x ◁ y) (part d 0) else 0)
    (by rw [Ex_sub, Ex_const]) fun _ => dive_ok).pow n).le.trans_eq ?_
  --> ⊢ Real.exp (-(↑n * Ex fun d => if uniform d 0 * ↑n < z then BW * dive (fv (J x)) (fv y) x.1.val x.2.1.val x.2.2.1.val x.2.2.2.val y.1.val y.2.1.val y.2.2.1.val y.2.2.2.val (part d 0) else 0)) = …
  rw [Ex_coin 0 z0 h _, Ex_mul_left, Ex_part _ 0, ← mul_assoc, mul_div_cancel_of_imp' fun _ => by linarith]

def hsW := 1 - Ex white
theorem white_le : hsW ≤ Ex fun d => stat 12 (bleach d) := by
  rw [hsW, ← Ex_const 1, ← Ex_sub]; refine Ex_mono (fun d => ?_) (by simple) (by simple_def bleach)
  --> d : Draw  ⊢ 1 - white d ≤ stat 12 (bleach d)
  have : 0 ≤ white d := ite_nonneg zero_le_one (ite_nonneg zero_le_one (probe.nonneg ..))
  exact le_stat 12 (by simp)

theorem white_law {p e w} (h : (∑ x, fv x ^ 2) / MP ≤ p) (he : hsH ≤ e) (hw : hsW ≤ w) :
    0 ≤ hsW ∧ ∀ j < NJ, ∑ x, ∑ y, fv (J x) * fv y * av3 (Hm x) y ≤ dAL j * (TAU / BW * w / (CC p * CC p)) + dBE j * (e / (TAU / BW)) := by
  consts
  --> left✝¹⁰ : 1 < M;  left✝⁹ : 0 < MK;  left✝⁸ : 0 < UN;  left✝⁷ : 0 < 6 * MK - UN;  left✝⁶ : 0 < TH
  --> left✝⁵ : 0 < MP;  left✝⁴ : 0 < OM;  left✝³ : 0 < TAU;  left✝² : 0 < BW;  left✝¹ : 0 < TT
  --> left✝ : 0 < KF;  right✝ : 0 < ON
  have : 0 < CC p := by unfold CC; /-> ⊢ 0 < (1 + max (1 - p) 0) * (1 + max (1 - p) 0 ^ 2) * (1 + max (1 - p) 0 ^ 4 + max (1 - p) 0 ^ 8) / MP -/ positivity
  let z x y := BW * av3 (Hm x) y / (TAU * (fv (J x) * fv y))
  have z0 (x y) : 0 ≤ z x y := by unfold z; /-> ⊢ 0 ≤ BW * av3 (Hm x) y / (TAU * (fv (J x) * fv y)) -/ pos
  have z1 (x y) : 0 ≤ 1 - Real.exp (-z x y) := by simp [z0]
  have a (x y : St) : Ex (probe ◁ x ◁ y) ≤ Real.exp (-z x y) := by
    unfold probe; simp only [ff_eq, gg_eq, fv_eq]
    --> ⊢ (Ex fun d => ∏ x_1 ∈ range 3, sound (fv (J x)) (fv y) x.1.val x.2.1.val x.2.2.1.val x.2.2.2.val (pc x_1 y.1.val) (pc x_1 y.2.1.val) y.2.2.1.val y.2.2.2.val (part d x_1)) ≤ Real.exp (-z x y)
    refine ((Bet.prod (range 3) (f := fun g => (sound (fv (J x)) (fv y) ◁ x) (pc g y.1.1) (pc g y.2.1.1) y.2.2.1.1 y.2.2.2.1)
      (c := fun g => BW * Hm x (tw (.ofNat 3 g) • y) / (3 * TAU * (fv (J x) * fv y))) fun g h => ?_).mono (le_of_eq ?_)).le
    --> g : ℕ;  h : g ∈ range 3
    --> ⊢ Bet (sound (fv (J x)) (fv y) x.1.val x.2.1.val x.2.2.1.val x.2.2.2.val (pc g y.1.val) (pc g y.2.1.val) y.2.2.1.val y.2.2.2.val) (BW * Hm x (tw (Fin.ofNat 3 g) • y) / (3 * TAU * (fv (J x) * fv y)))
    · rw [← fv_smul y (tw (.ofNat 3 g))]; have := sound_bet x (tw (.ofNat 3 g) • y); fin_cases h <;> exact this
    --> ⊢ z x y = ∑ i ∈ range 3, BW * Hm x (tw (Fin.ofNat 3 i) • y) / (3 * TAU * (fv (J x) * fv y))
    · simp [z, av3, Fintype.expect_eq_sum_div_card, sum_range, Fin.sum_univ_three]; /-> ⊢ BW * ((Hm x (tw 0 • y) + Hm x (tw 1 • y) + Hm x (tw 2 • y)) / 3) / (TAU * (fv (J x) * fv y)) = BW * Hm x (tw 0 • y) / (3 * TAU * (fv (J x) * fv y)) + BW * Hm x (tw 1 • y) / (3 * TAU * (fv (J x) * fv y)) + BW * Hm x (tw 2 • y) / (3 * TAU * (fv (J x) * fv y)) -/ ring
  have b : CC p ^ 2 * ∑ x, fv (J x) ^ 2 * ∑ y, fv y ^ 2 * (1 - Real.exp (-z x y)) ≤ hsW := by
    have b := retry_law 11 (by omega) (fun u v a b d => let r := retry 11 (part d 0)
      if r = 0 then 1 else white3 u v a b r (others r (part d 0)) (part d 1)) 1 (by unfold white3; /-> ⊢ ∀ (a b c e : ℕ), Simple fun d => let r := retry 11 (part d 0); if r = 0 then 1 else probe b a (dJA c) (dJA e) (r / 64) (others r (part d 0) / 2365444) (others r (part d 0) / 1538 % 1538) (others r (part d 0) % 1538) (part d 1) -/ simple)
    change Ex white = _ at b
    --> b : Ex white = 1 + reach 11 * ∑ x, fv x ^ 2 * ((Ex fun d => let r := retry 11 (part d 0); if r = 0 then 1 else white3 x.1.val x.2.1.val x.2.2.1.val x.2.2.2.val r (others r (part d 0)) (part d 1)) - 1)
    simp only [white3, fun u v a b => retry_law 11 (by omega) (probe u v a b) 1] at b
    --> b : Ex white = 1 + reach 11 * ∑ x, fv x ^ 2 * (1 + reach 11 * ∑ x_1, fv x_1 ^ 2 * (Ex (probe x.2.1.val x.1.val (dJA x.2.2.1.val) (dJA x.2.2.2.val) x_1.1.val x_1.2.1.val x_1.2.2.1.val x_1.2.2.2.val) - 1) - 1)
    grw [le_reach h, ← a, hsW, b, ← sum_J]; swap; /-> ⊢ 0 ≤ ∑ x, fv (J x) ^ 2 * ∑ y, fv y ^ 2 * (1 - Real.exp (-z x y)) -/ pos
    --> ⊢ reach 11 ^ 2 * ∑ x, fv (J (J x)) ^ 2 * ∑ y, fv y ^ 2 * (1 - Ex (probe (J x).1.val (J x).2.1.val (J x).2.2.1.val (J x).2.2.2.val y.1.val y.2.1.val y.2.2.1.val y.2.2.2.val)) ≤ 1 - (1 + reach 11 * ∑ x, fv x ^ 2 * (1 + reach 11 * ∑ x_1, fv x_1 ^ 2 * (Ex (probe x.2.1.val x.1.val (dJA x.2.2.1.val) (dJA x.2.2.2.val) x_1.1.val x_1.2.1.val x_1.2.2.1.val x_1.2.2.2.val) - 1) - 1))
    simp only [J_J, sub_add_cancel_left, add_sub_cancel_left, mul_sum, ← sum_neg_distrib]
    --> ⊢ ∑ x, ∑ i, reach 11 ^ 2 * (fv x ^ 2 * (fv i ^ 2 * (1 - Ex (probe (J x).1.val (J x).2.1.val (J x).2.2.1.val (J x).2.2.2.val i.1.val i.2.1.val i.2.2.1.val i.2.2.2.val)))) ≤ ∑ x, ∑ x_1, -(reach 11 * (fv x ^ 2 * (reach 11 * (fv x_1 ^ 2 * …))))
    apply le_of_eq; congr! 2; simp only [J, Jf]; /-> x✝¹ : St;  a✝¹ : x✝¹ ∈ univ;  x✝ : St;  a✝ : x✝ ∈ univ  ⊢ reach 11 ^ 2 * (fv x✝¹ ^ 2 * (fv x✝ ^ 2 * (1 - Ex (probe x✝¹.2.1.val x✝¹.1.val (dJA x✝¹.2.2.1.val) (dJA x✝¹.2.2.2.val) x✝.1.val x✝.2.1.val x✝.2.2.1.val x✝.2.2.2.val)))) = -(reach 11 * (fv x✝¹ ^ 2 * (reach 11 * (fv x✝ ^ 2 * (Ex (probe x✝¹.2.1.val x✝¹.1.val (dJA x✝¹.2.2.1.val) (dJA x✝¹.2.2.2.val) x✝.1.val x✝.2.1.val x✝.2.2.1.val x✝.2.2.2.val) - 1))))) -/ ring
  refine ⟨le_trans (by pos) b, fun j hj => ?_⟩
  --> j : ℕ;  hj : j < NJ
  obtain ⟨_, _, -⟩ := Ok.alpha j hj; have : 0 ≤ dBE j := by linarith
  --> left✝¹ : 0 ≤ dAL j;  left✝ : 1 / 20 ≤ dBE j
  grw [← hw, ← b, ← he, hsH]; simp only [mul_sum, sum_div, ← sum_add_distrib]; gcongr 2 with x _ y
  --> x : St;  a✝¹ : x ∈ univ;  y : St;  a✝ : y ∈ univ
  --> ⊢ fv (J x) * fv y * av3 (Hm x) y ≤ dAL j * (TAU / BW * (CC p ^ 2 * (fv (J x) ^ 2 * (fv y ^ 2 * (1 - Real.exp (-z x y))))) / (CC p * CC p)) + dBE j * (av3 (Hm x) y ^ 2 / (TAU / BW))
  convert mul_le_mul_of_nonneg_left (alpha_ineq hj (z0 x y)) (show 0 ≤ TAU / BW * (fv (J x) * fv y) ^ 2 by pos) using 0
  --> ⊢ … ↔ TAU / BW * (fv (J x) * fv y) ^ 2 * z x y ≤ TAU / BW * (fv (J x) * fv y) ^ 2 * (dAL j * (1 - Real.exp (-z x y)) + dBE j * z x y ^ 2)
  by_cases h : fv (J x) * fv y = 0
  --> h : fv (J x) * fv y = 0
  · rcases mul_eq_zero.1 h with h | h <;> simp [h] <;> pos
  --> h : ¬fv (J x) * fv y = 0
  obtain ⟨_, _⟩ := mul_ne_zero_iff.1 h
  --> left✝ : fv (J x) ≠ 0;  right✝ : fv y ≠ 0
  generalize Real.exp _ = w; unfold z; /-> hw : hsW ≤ w✝  ⊢ fv (J x) * fv y * av3 (Hm x) y ≤ dAL j * (TAU / BW * (CC p ^ 2 * (fv (J x) ^ 2 * (fv y ^ 2 * (1 - w)))) / (CC p * CC p)) + … ↔ TAU / BW * (fv (J x) * fv y) ^ 2 * (BW * av3 (Hm x) y / (TAU * (fv (J x) * fv y))) ≤ TAU / BW * (fv (J x) * fv y) ^ 2 * (dAL j * (1 - w) + dBE j * (BW * av3 (Hm x) y / (TAU * (fv (J x) * fv y))) ^ 2) -/ congr! 1 <;> field

theorem Numerics.pair.simple (h f g p q c0 c1 a b c2 c3 c4 c5 c6 a2 b2) : Simple (pair h f g p q ▦) := by simple_def pair
theorem Numerics.judge.simple (c0 c1 a b c2 c3 c4 c5 c6 a2 b2 e f g h i) : Simple ((judge ▦) e f g h i) := by simple_def judge verdict both

variable (t : Fin 3) (m n : Mid)
abbrev jd := (judge ◁ x ◀ m ◁ y ◀ n) (pc t y.1.1) (pc t y.2.1.1)
def boost (F : Draw → ℝ) (d) := if uniform d 0 * max (sk x y) ON < sk x y then F (part d 0) * F (part d 0) * (max (sk x y) ON / sk x y) else 0
theorem jd_eq (d) : jd x y t m n d = letI z := tw t • y; packK ((hide ⧓ x y ◁ x ◀ m ◁ y) (part d 0) * (hide ⧓ x z ◁ x ◀ n ◁ z) (part d 1))
    (boost x y (fun d => sn x y m (cl x y d * rat OM (sk x y))) d) (boost x y (fun _ => vx x y m) d) (rt x) (rt (J y)) := by
  have a (h z : ℝ) : (if h = 0 then 0 else h * z) = h * z := by simp +contextual
  simp only [jd, judge, ff_eq, gg_eq, fv_eq, J_smul, fv_smul, rt, J_J, boost]; by_cases h : fg x y = 0
  --> h : fg x y = 0  ⊢ (long)
  · simp only [hide, h, sn, vanish x y m h]; simp [packK]
  --> h : ¬fg x y = 0  ⊢ (long)
  rw [if_neg h]; simp only [verdict, both, pair, a, ← sk.eq_1, hide_eq x y m, sn_eq, vx, pf_eq x y m h d]
  simp only [Prod.smul_fst, Prod.smul_snd, smul_col, show ∀ a : Flg, tw t • a = a by fin_cases t <;> exact fun _ => rfl]
  by_cases k : uniform d 0 * max (sk x y) ON < sk x y <;> simp only [k, if_true, if_false, packK, zero_mul] <;> rfl

theorem sk_ge : rt x + rt (J y) ≤ sk x y ∧ rt x * rt (J y) ≤ sk x y ∧ 1 ≤ sk x y := by simp [sk, skew, rt]
theorem packK_ok {h} {F E : Draw → ℝ} (d) (h0 : 0 ≤ h) (a : 0 ≤ E (part d 0)) (b : E (part d 0) ≤ F (part d 0)) (c : F (part d 0) ≤ 1 - h) (e : F (part d 0) ≤ rat OM (sk x y)) :
    letI c := boost x y F d; letI r := packK h c (boost x y E d) (rt x) (rt (J y))
    h ≤ stat 18 r ∧ c * (rt x + rt (J y)) ≤ stat 19 r ∧ c * (rt x * rt (J y)) ≤ stat 20 r ∧ c * 1 ≤ stat 21 r ∧ boost x y E d * 1 ≤ stat 22 r := by
  consts; obtain ⟨s1, s2, _⟩ := sk_ge x y
  --> left✝¹⁰ : 1 < M;  left✝⁹ : 0 < MK;  left✝⁸ : 0 < UN;  left✝⁷ : 0 < 6 * MK - UN;  left✝⁶ : 0 < TH
  --> left✝⁵ : 0 < MP;  left✝⁴ : 0 < OM;  left✝³ : 0 < TAU;  left✝² : 0 < BW;  left✝¹ : 0 < TT
  --> left✝ : 0 < KF;  right✝¹ : 0 < ON;  s1 : rt x + rt (J y) ≤ sk x y;  s2 : rt x * rt (J y) ≤ sk x y
  --> right✝ : 1 ≤ sk x y
  obtain ⟨_, _⟩ : 1 ≤ ON ∧ ON ≤ OM := by norm_num [ON, OM]
  have : 0 ≤ 1 - h := by linarith
  have k (F : Draw → ℝ) (a : 0 ≤ F (part d 0)) (c : F (part d 0) ≤ 1 - h) (e : F (part d 0) ≤ rat OM (sk x y)) :
      boost x y F d ≤ (1 - h) * ON ∧ ∀ s ≤ sk x y, boost x y F d * s ≤ (1 - h) * OM := by
    unfold boost; split; swap; simp only [zero_mul]; /-> h✝ : ¬uniform d 0 * max (sk x y) ON < sk x y  ⊢ 0 ≤ (1 - h) * ON ∧ ∀ s ≤ sk x y, 0 ≤ (1 - h) * OM -/ constructor <;> pos
    --> h✝ : uniform d 0 * max (sk x y) ON < sk x y
    --> ⊢ F (part d 0) * F (part d 0) * (max (sk x y) ON / sk x y) ≤ (1 - h) * ON ∧ ∀ s ≤ sk x y, F (part d 0) * F (part d 0) * (max (sk x y) ON / sk x y) * s ≤ (1 - h) * OM
    have := rat.nonneg (y := sk x y) ‹0 < OM›.le
    --> this : 0 ≤ rat OM (sk x y)
    refine ⟨?_, fun s hs => ?_⟩ <;> (try grw [hs]) <;> grw [mul_le_mul c e a ‹_›] <;> simp only [mul_assoc] <;> gcongr
    --> ⊢ rat OM (sk x y) * (max (sk x y) ON / sk x y) ≤ ON
    · grw [rat_le]; field_simp; /-> ⊢ max (sk x y) ON ≤ sk x y * ON -/ apply max_le <;> nlinarith
    --> s : ℝ;  hs : s ≤ sk x y  ⊢ rat OM (sk x y) * (max (sk x y) ON / sk x y * sk x y) ≤ OM
    · rw [div_mul_cancel₀ _ (by pos), mul_max_of_nonneg _ _ this, rat_mul]; grw [rat_le]; /-> ⊢ max (min OM (sk x y)) (1 * ON) ≤ OM -/ simpa
  obtain ⟨_, q⟩ := k F (by pos) c e; have := (k E a (by pos) (by pos)).1; have := q _ s1; have := q _ s2
  --> left✝ : boost x y F d ≤ (1 - h) * ON;  q : ∀ s ≤ sk x y, boost x y F d * s ≤ (1 - h) * OM
  --> this✝¹ : boost x y E d ≤ (1 - h) * ON;  this✝ : boost x y F d * (rt x + rt (J y)) ≤ (1 - h) * OM
  --> this : boost x y F d * (rt x * rt (J y)) ≤ (1 - h) * OM
  have hy : 0 ≤ h ∧ h ≤ 1 := ⟨h0, by pos⟩
  simp only [mul_one]; generalize boost x y F d = c, boost x y E d = e at *
  --> c e : ℝ;  left✝ : c ≤ (1 - h) * ON;  q : ∀ s ≤ sk x y, c * s ≤ (1 - h) * OM
  --> this✝¹ : e ≤ (1 - h) * ON;  this✝ : c * (rt x + rt (J y)) ≤ (1 - h) * OM
  --> this : c * (rt x * rt (J y)) ≤ (1 - h) * OM
  --> ⊢ h ≤ stat 18 (packK h c e (rt x) (rt (J y))) ∧ c * (rt x + rt (J y)) ≤ stat 19 (packK h c e (rt x) (rt (J y))) ∧ c * (rt x * rt (J y)) ≤ stat 20 (packK h c e (rt x) (rt (J y))) ∧ c ≤ stat 21 (packK h c e (rt x) (rt (J y))) ∧ e ≤ stat 22 (packK h c e (rt x) (rt (J y)))
  exact ⟨le_stat 18 hy, le_stat 19 hy, le_stat 20 hy, le_stat 21 hy, le_stat 22 hy⟩

theorem jd_law : letI E i := Ex fun d => stat i (jd x y t m n d)
    vh x y m * vh x (tw t • y) n ≤ E 18 ∧ (rt x + rt (J y)) * vz x y m ^ 2 ≤ E 19 ∧ rt x * rt (J y) * vz x y m ^ 2 ≤ E 20 ∧
    1 * vz x y m ^ 2 ≤ E 21 ∧ 1 * vx x y m ^ 2 ≤ E 22 := by
  consts; have := (sk_ge x y).2.2
  --> left✝¹⁰ : 1 < M;  left✝⁹ : 0 < MK;  left✝⁸ : 0 < UN;  left✝⁷ : 0 < 6 * MK - UN;  left✝⁶ : 0 < TH
  --> left✝⁵ : 0 < MP;  left✝⁴ : 0 < OM;  left✝³ : 0 < TAU;  left✝² : 0 < BW;  left✝¹ : 0 < TT
  --> left✝ : 0 < KF;  right✝ : 0 < ON;  this : 1 ≤ sk x y
  choose h0 h1 using fun (y : St) (m : Mid) d => show _ ∧ _ from ((hide_mem ⧓ x y ◁ x ◀ m ◁ y) d) (by pos) (by pos)
  --> h0 : ∀ (y : St) (m : Mid) (d : Draw), 0 ≤ hide (fv x) (fv (J x)) (fv y) (fv (J y)) x.1.val x.2.1.val x.2.2.1.val x.2.2.2.val m.1.val m.2.1.val m.2.2.val y.1.val y.2.1.val y.2.2.1.val y.2.2.2.val d
  --> h1 : ∀ (y : St) (m : Mid) (d : Draw), hide (fv x) (fv (J x)) (fv y) (fv (J y)) x.1.val x.2.1.val x.2.2.1.val x.2.2.2.val m.1.val m.2.1.val m.2.2.val y.1.val y.2.1.val y.2.2.1.val y.2.2.2.val d ≤ 1
  have (eq := e) z := tw t • y
  --> z : St;  e : z = tw t • y
  have a (d) := packK_ok x y (F := fun d => sn x y m (cl x y d * rat OM (sk x y))) (E := fun _ => vx x y m) d (mul_nonneg (h0 y m (part d 0)) (h0 z n (part d 1))) (by pos)
  have c (d) : cl x y d ≤ 1 := by apply clip_le; pos
  have := vw.nonneg x y m
  --> this : 0 ≤ vw x y m
  have a (d) := a d (le_add_of_le_of_nonneg (le_add_of_nonneg_left (by pos)) (by pos))
    (by grw [h1 z, hide_eq, sn, sn]; linear_combination vw x y m * c (part d 0); /-> d : Draw  ⊢ 0 ≤ hide (fv x) (fv (J x)) (fv y) (fv (J y)) x.1.val x.2.1.val x.2.2.1.val x.2.2.2.val m.1.val m.2.1.val m.2.2.val y.1.val y.2.1.val y.2.2.1.val y.2.2.2.val (part d 0) -/ pos)
    ((sn_eq ..).trans_le (seen_le _ _ _ _ _ (pf_le ..) (pf_le ..) (by pos) (mul_le_of_le_one_left (by pos) (c _)) (if_pos ·) this))
  subst e; simp only [← jd_eq] at a
  have k {F E : Draw → ℝ} {w v} (h : ∀ d, boost x y F d * w ≤ E d) (e : Ex F = v) (_ : 0 ≤ w) (s : Simple F) (_ : Simple E) : w * v ^ 2 ≤ Ex E := by
    unfold boost at h
    --> h : ∀ (d : Draw), (if uniform d 0 * max (sk x y) ON < sk x y then F (part d 0) * F (part d 0) * (max (sk x y) ON / sk x y) else 0) * w ≤ E d
    grw [← Ex_mono h, Ex_mul_right, Ex_coin 0 (by pos) (le_max_left ..) _, Ex_mul_right, ← e, Ex_sq s, Ex_part (fun d => F d * F d) 0]
    --> ⊢ (w * Ex fun x => F x ^ 2) ≤ sk x y / max (sk x y) ON * ((Ex fun d => F d * F d) * (max (sk x y) ON / sk x y)) * w
    simp only [sq]; generalize Ex _ = a; apply le_of_eq; /-> a : ℝ  ⊢ w * a = sk x y / max (sk x y) ON * (a * (max (sk x y) ON / sk x y)) * w -/ field
  choose a b c e f using a; beta_reduce; have : Simple (jd x y t m n) := judge.simple ..
  --> b : ∀ (d : Draw), boost x y (fun d => sn x y m (cl x y d * rat OM (sk x y))) d * (rt x + rt (J y)) ≤ stat 19 (jd x y t m n d)
  --> c : ∀ (d : Draw), boost x y (fun d => sn x y m (cl x y d * rat OM (sk x y))) d * (rt x * rt (J y)) ≤ stat 20 (jd x y t m n d)
  --> e : ∀ (d : Draw), boost x y (fun d => sn x y m (cl x y d * rat OM (sk x y))) d * 1 ≤ stat 21 (jd x y t m n d)
  --> f : ∀ (d : Draw), boost x y (fun x_1 => vx x y m) d * 1 ≤ stat 22 (jd x y t m n d)
  --> ⊢ (vh x y m * vh x (tw t • y) n ≤ Ex fun d => stat 18 (jd x y t m n d)) ∧ ((rt x + rt (J y)) * vz x y m ^ 2 ≤ Ex fun d => stat 19 (jd x y t m n d)) ∧ (rt x * rt (J y) * vz x y m ^ 2 ≤ Ex fun d => stat 20 (jd x y t m n d)) ∧ (1 * vz x y m ^ 2 ≤ Ex fun d => stat 21 (jd x y t m n d)) ∧ 1 * vx x y m ^ 2 ≤ Ex fun d => stat 22 (jd x y t m n d)
  refine ⟨by grw [← Ex_mono a, Ex_two _ _, hide_law, hide_law], k b ?_ ?_ ?_ ?_, k c ?_ ?_ ?_ ?_, k e ?_ ?_ ?_ ?_, k f (by simp) ?_ ?_ ?_⟩
  --> ⊢ (Ex fun d => sn x y m (cl x y d * rat OM (sk x y))) = vz x y m
  all_goals first | with_reducible exact this.map _ | simple | (show _ = _; unfold sn; ex_lin; rfl) | pos

end

end
end

section -- Up.Harm

/-! Bounds on the means of the statistics bound the eigenvalue. -/
set_option maxHeartbeats 600000
noncomputable section
open Finset Classical Numerics Chance BigOperators

theorem le_peak (a b c D : ℝ) (h : peak a b c < 0) : (1 - D ^ 2) * a + (D ^ 2 + D) / 2 * b + (D ^ 2 - D) / 2 * c < 0 := by
  unfold peak at h; split_ifs at h with k; swap; /-> k : ¬0 < 2 * a - b - c;  h : 1 < 0 -/ linarith
  --> k : 0 < 2 * a - b - c;  h : a + (b - c) * (b - c) / (8 * (2 * a - b - c)) < 0
  refine lt_of_le_of_lt ?_ h; rw [← sub_le_iff_le_add', le_div_iff₀ (by pos)]; /-> ⊢ ((1 - D ^ 2) * a + (D ^ 2 + D) / 2 * b + (D ^ 2 - D) / 2 * c - a) * (8 * (2 * a - b - c)) ≤ (b - c) * (b - c) -/ linarith [sq_nonneg (b - c - 2 * (2 * a - b - c) * D)]
theorem Split.good {S} [Fintype S] (Z : Split S) {u : S → ℝ} (u0 : ∀ x, 0 ≤ u x) (u1 : ∃ x, 0 < u x)
    (hu : ∀ x, u (Z.J x) ≤ ∑ y, (Z.f x * (Z.k1 x y + Z.k2 x y) * Z.f y + Z.H x y) * u y) : ¬good Z.μ Z.r Z.σ Z.n Z.r4 Z.r5 Z.c Z.c5 Z.b Z.e Z.κ < 0 := by
  basics; simp only [Numerics.good]; split_ifs with h; swap; simp
  --> left✝¹⁷ : 1 < M;  left✝¹⁶ : 0 < MK;  left✝¹⁵ : 0 < UN;  left✝¹⁴ : 0 < 6 * MK - UN;  left✝¹³ : 0 < TH
  --> left✝¹² : 0 < MP;  left✝¹¹ : 0 < OM;  left✝¹⁰ : 0 < TAU;  left✝⁹ : 0 < BW;  left✝⁸ : 0 < TT
  --> left✝⁷ : 0 < KF;  right✝¹ : 0 < ON;  f0 : ∀ (x : S), 0 ≤ Z.f x;  k10 : ∀ (x y : S), 0 ≤ Z.k1 x y
  --> k20 : ∀ (x y : S), 0 ≤ Z.k2 x y;  H0 : ∀ (x y : S), 0 ≤ Z.H x y;  e0 : 0 ≤ Z.e;  c0 : 0 ≤ Z.c
  --> a0 : ∀ (x : S), 0 ≤ Z.a x;  left✝⁶ : ∀ (x : S), 0 ≤ Z.s x;  left✝⁵ : 0 ≤ Z.r;  left✝⁴ : 0 ≤ Z.σ
  --> left✝³ : 0 < Z.n;  left✝² : 0 ≤ Z.r4;  left✝¹ : 0 ≤ Z.r5;  left✝ : 0 ≤ Z.c5;  right✝ : 0 ≤ Z.b
  --> this : 0 ≤ Z.amp
  --> h : 0 < Z.e ∧ 0 < Z.n ∧ Z.e * (1 + Z.c) < 1 / 2 ∧ (Z.c5 / (2 * (Z.e / (3.5 * Z.r + Z.e / 2))) + 0.7 * Z.b / Z.e) * Z.e < 1 ∧ MK * (2 * Z.κ + Z.e * (1 + Z.c) * Z.e * (Z.n * Z.n)) < 1
  --> ⊢ ¬peak (excess 0 Z.μ Z.r Z.σ Z.n Z.r4 Z.r5 Z.c Z.c5 Z.b Z.e Z.κ (Z.e / (3.5 * Z.r + Z.e / 2))) (excess 1 Z.μ Z.r Z.σ Z.n Z.r4 Z.r5 Z.c Z.c5 Z.b Z.e Z.κ (Z.e / (3.5 * Z.r + Z.e / 2))) (excess (-1) Z.μ Z.r Z.σ Z.n Z.r4 Z.r5 Z.c Z.c5 Z.b Z.e Z.κ (Z.e / (3.5 * Z.r + Z.e / 2))) < 0
  obtain ⟨a, -, -, b, c⟩ := h; obtain ⟨D, h⟩ := Z.bound u0 u1 hu (by positivity) a b c
  --> a : 0 < Z.e;  b : (Z.c5 / (2 * (Z.e / (3.5 * Z.r + Z.e / 2))) + 0.7 * Z.b / Z.e) * Z.e < 1
  --> c : MK * (2 * Z.κ + Z.e * (1 + Z.c) * Z.e * (Z.n * Z.n)) < 1;  D : ℝ
  --> h : 0 ≤ excess D Z.μ Z.r Z.σ Z.n Z.r4 Z.r5 Z.c Z.c5 Z.b Z.e Z.κ (Z.e / (3.5 * Z.r + Z.e / 2))
  refine fun k => (le_peak _ _ _ D k).not_ge (h.trans_eq ?_)
  --> k : peak (excess 0 Z.μ Z.r Z.σ Z.n Z.r4 Z.r5 Z.c Z.c5 Z.b Z.e Z.κ (Z.e / (3.5 * Z.r + Z.e / 2))) (excess 1 Z.μ Z.r Z.σ Z.n Z.r4 Z.r5 Z.c Z.c5 Z.b Z.e Z.κ (Z.e / (3.5 * Z.r + Z.e / 2))) (excess (-1) Z.μ Z.r Z.σ Z.n Z.r4 Z.r5 Z.c Z.c5 Z.b Z.e Z.κ (Z.e / (3.5 * Z.r + Z.e / 2))) < 0
  --> ⊢ excess D Z.μ Z.r Z.σ Z.n Z.r4 Z.r5 Z.c Z.c5 Z.b Z.e Z.κ (Z.e / (3.5 * Z.r + Z.e / 2)) = (1 - D ^ 2) * excess 0 Z.μ Z.r Z.σ Z.n Z.r4 Z.r5 Z.c Z.c5 Z.b Z.e Z.κ (Z.e / (3.5 * Z.r + Z.e / 2)) + (D ^ 2 + D) / 2 * excess 1 Z.μ Z.r Z.σ Z.n Z.r4 Z.r5 Z.c Z.c5 Z.b Z.e Z.κ (Z.e / (3.5 * Z.r + Z.e / 2)) + (D ^ 2 - D) / 2 * excess (-1) Z.μ Z.r Z.σ Z.n Z.r4 Z.r5 Z.c Z.c5 Z.b Z.e Z.κ (Z.e / (3.5 * Z.r + Z.e / 2))
  simp only [excess, div_eq_mul_inv _ (_ - _ : ℝ)]
  generalize (1 + Z.c) * _ * Z.e / 2 = u, Z.c5 / _ + _ = v; /-> u0 : ∀ (x : S), 0 ≤ u✝ x;  u1 : ∃ x, 0 < u✝ x;  hu : ∀ (x : S), u✝ (Z.J x) ≤ ∑ y, (Z.f x * (Z.k1 x y + Z.k2 x y) * Z.f y + Z.H x y) * u✝ y;  u v : ℝ  ⊢ (long) -/ ring

section
variable [Ok] (x y : St)
attribute [-simp] Prod.forall
@[simp] theorem rt_smul (g : G) : rt (g • x) = rt x := by simp [rt]
theorem row0.nonneg : 0 ≤ row0 x := by unfold row0; /-> ⊢ 0 ≤ push0 (vmix 1 0 1) 1 0 x -/ pos
def bm (i) := BS fun x y t m n => Ex fun d => stat i (jd x y t m n d)
abbrev kt := kk vc x y + kk vx x y + kk vx y x
def sr := ∑ y, kk vx y x * fg y y
theorem sr.nonneg : 0 ≤ sr x := by unfold sr; /-> ⊢ 0 ≤ ∑ y, kk vx y x * fg y y -/ pos
theorem sum_symm {F E : St → St → ℝ} (h : ∀ x y, F x y + F y x = E x y + E y x) : ∑ x, ∑ y, F x y = ∑ x, ∑ y, E x y := by
  have := Fintype.sum_congr _ _ fun x => Fintype.sum_congr _ _ (h x)
  --> this : ∑ a, ∑ a_1, (F a a_1 + F a_1 a) = ∑ a, ∑ a_1, (E a a_1 + E a_1 a)
  simp only [sum_add_distrib] at this; rw [← sum_comm (f := F), ← sum_comm (f := E)] at this; /-> this : ∑ x, ∑ x_1, F x x_1 + ∑ x, ∑ y, F x y = ∑ x, ∑ x_1, E x x_1 + ∑ x, ∑ y, E x y -/ linarith
theorem kc_symm : kk vc y x = kk vc x y := by rw [← kk_mir, show mir vc = vc from funext₃ vc_J]
theorem k2_symm : k2 y x = k2 x y := by rw [k2, kc_symm, k2, add_right_comm]
theorem kk_mix (α β η) : kk (vmix α β η) x y = α * kk vc x y + β * kk (sh * vc) x y + η * kk vx x y := by
  simp only [kk, avg, av, Mt, mul_div, ← add_div, mul_expect, ← expect_add_distrib, mul_sum, ← sum_add_distrib, vmix, Pi.mul_apply]; congr! 4; ring
theorem sum_push (w : St → ℝ) (α β η γ δ) (h : ∀ (g : G) x, w (g • x) = w x := by simp [fg]) :
    ∑ x, w x * push0 (vmix α β η) γ δ x = ∑ x, ∑ y, w x * (kk (vmix α β η) x y * (γ + uu δ x (J y)) * fg y y) := by
  simp only [← mul_sum, kk_row (vmix α β η) γ δ, sum_av h]
theorem sum_both (γ δ) : ∑ x, fg x x * push0 (vmix 0 2 2) γ δ x = ∑ x, ∑ y, fg x x * (kt x y * (γ + uu δ x (J y)) * fg y y) := by
  rw [sum_push _ _ _ _ _ _]; refine sum_symm fun x y => ?_
  --> x y : St
  --> ⊢ fg x x * (kk (vmix 0 2 2) x y * (γ + uu δ x (J y)) * fg y y) + fg y y * (kk (vmix 0 2 2) y x * (γ + uu δ y (J x)) * fg x x) = … + fg y y * (kt y x * (γ + uu δ y (J x)) * fg x x)
  have : kk vc x y = kk (sh * vc) x y + kk (sh * vc) y x := by rw [← kk_mir x y, ← kk_add]; refine congrArg (kk · x y) ?_; ext; simp [mir, sh_J, vc_J]; /-> x✝ : Mid  ⊢ vc x✝² x✝¹ x✝ = sh x✝² x✝¹ x✝ * vc x✝² x✝¹ x✝ + (1 - sh x✝² x✝¹ x✝) * vc x✝² x✝¹ x✝ -/ ring
  have e (x y) : un (J y) (J x) = un x y := by rw [un, avg_J _ _ _ X_J, fg_J, un]
  simp only [kk_mix, kt, kc_symm x y, this, uu, ← e y, ← e (J y), J_J]; ring
theorem row_eq : ∑ y, (kk vc x y + kk vx x y) * fg y y = av row0 x := by simpa [kk_mix, uu] using kk_row (vmix 1 0 1) 1 0 (x := x)
theorem row_le : av row0 x ≤ M := expect_le univ_nonempty fun _ _ => by grw [← add_zero (row0 _), (mean_ok 0 _).1]; /-> ⊢ mean 0 ob0 (x✝¹ • x) ≤ M -/ exact Ex_le fun _ => (ob_ok _).2.1
theorem kt_row : ∑ y, kt x y * fg y y = av row0 x + sr x := by simp only [← row_eq, sr, ← sum_add_distrib, ← add_mul]
theorem sum_jensen (w F : St → ℝ) (h : ∀ (g : G) x, w (g • x) = w x := by simp [fg]) (_ : ∀ x, 0 ≤ w x := by pos) :
    ∑ x, w x * (av F x - 1) ^ 2 ≤ ∑ x, w x * (F x - 1) ^ 2 := by
  grw [← sum_av (F := fun x => (F x - 1) ^ 2) h, ← av_sq]; simp [av, expect_sub_distrib]; /-> x : St;  a✝ : x ∈ univ  ⊢ 0 ≤ w x -/ pos

theorem bm_law : hsH ≤ bm 18 ∧ ∑ x, fv x ^ 2 * ∑ y, k2 x y ^ 2 * fg y y ≤ bm 19 / 2 ∧ ∑ x, fg x x * ∑ y, k2 x y ^ 2 * fg y y ≤ bm 20 ∧
    ∑ x, ∑ y, (fv x * k2 x y * fv y) ^ 2 ≤ bm 21 ∧ ∑ x, ∑ y, (fv x * kk vx x y * fv y) ^ 2 ≤ bm 22 := by
  choose a b c e f using jd_law
  --> a : ∀ (x y : St) (t : Fin 3) (m n : Mid), vh x y m * vh x (tw t • y) n ≤ (fun i => Ex fun d => stat i (jd x y t m n d)) 18
  --> b : ∀ (x y : St) (t : Fin 3) (m n : Mid), (rt x + rt (J y)) * vz x y m ^ 2 ≤ (fun i => Ex fun d => stat i (jd x y t m n d)) 19
  --> c : ∀ (x y : St) (t : Fin 3) (m n : Mid), rt x * rt (J y) * vz x y m ^ 2 ≤ (fun i => Ex fun d => stat i (jd x y t m n d)) 20
  --> e : ∀ (x y : St) (t : Fin 3) (m n : Mid), 1 * vz x y m ^ 2 ≤ (fun i => Ex fun d => stat i (jd x y t m n d)) 21
  --> f : ∀ (x y : St) (t : Fin 3) (m n : Mid), 1 * vx x y m ^ 2 ≤ (fun i => Ex fun d => stat i (jd x y t m n d)) 22
  have m {φ ψ : St → St → Fin 3 → Mid → Mid → ℝ} (h : ∀ x y t m n, φ x y t m n ≤ ψ x y t m n) : BS φ ≤ BS ψ := by unfold BS; grw [h]; /-> x : St;  a✝⁴ : x ∈ univ;  y : St;  a✝³ : y ∈ univ;  t : Fin 3;  a✝² : t ∈ univ;  m : Mid;  a✝¹ : m ∈ univ;  n : Mid;  a✝ : n ∈ univ  ⊢ 0 ≤ W x m y * W x n (tw t • y) -/ pos
  have k (φ) (w : St → St → ℝ) (h h0) {ψ} (e) := (Fintype.sum_congr _ _ fun _ => sum_J _).trans_le ((le_BS φ (w · <| J ·) h h0).trans (@m _ ψ e))
  --> k : ∀ (φ : Blk) (w : St → St → ℝ), (∀ (g : G) (x y : St), w (g • x) (J y) = w x (J y) ∧ w x (J (g • y)) = w x (J y)) → (∀ (x y : St), 0 ≤ w x (J y)) → ∀ {ψ : St → St → Fin 3 → Mid → Mid → ℝ}, (∀ (x y : St) (t : Fin 3) (m n : Mid), w x (J y) * φ x y m ^ 2 ≤ ψ x y t m n) → ∑ a, ∑ x, w a (J (J x)) * avg (Mt φ) a (J x) ^ 2 ≤ BS ψ
  have z (x y) : (fv x * k2 x y * fv y) ^ 2 ≤ avg (Mt vz) x (J y) ^ 2 := by rw [← kk_fg _ _ _]; /-> ⊢ (fv x * k2 x y * fv y) ^ 2 ≤ (fv x * kk vz x y * fv y) ^ 2 -/ gcongr <;> first | apply k2_le | pos
  have r (x) : fg x x = rt x * fv x ^ 2 := by unfold rt fg; /-> ⊢ fv x * fv (J x) = fv (J x) / fv x * fv x ^ 2 -/ grind only
  refine ⟨hsH_eq.trans_le (m a), ?_, ?_, ?_, ?_⟩
  --> ⊢ ∑ x, fv x ^ 2 * ∑ y, k2 x y ^ 2 * fg y y ≤ bm 19 / 2
  · grw [bm, ← k vz (rt · + rt ·) (by simp) (by pos) b, ← z]; simp only [J_J, mul_sum, sum_div, r]
    --> ⊢ ∑ x, ∑ i, fv x ^ 2 * (k2 x i ^ 2 * (rt i * fv i ^ 2)) ≤ ∑ x, ∑ i, (rt x + rt i) * (fv x * k2 x i * fv i) ^ 2 / 2
    exact (sum_symm fun x y => by rw [k2_symm]; ring).le; /-> a : St;  a✝¹ : a ∈ univ;  x : St;  a✝ : x ∈ univ  ⊢ 0 ≤ rt a + rt (J (J x)) -/ pos
  --> ⊢ ∑ x, fg x x * ∑ y, k2 x y ^ 2 * fg y y ≤ bm 20
  · grw [bm, ← k vz (rt · * rt ·) (by simp) (by pos) c, ← z]; simp only [J_J, mul_sum, r]; apply le_of_eq; congr! 2; ring; /-> a : St;  a✝¹ : a ∈ univ;  x : St;  a✝ : x ∈ univ  ⊢ 0 ≤ rt a * rt (J (J x)) -/ pos
  --> ⊢ ∑ x, ∑ y, (fv x * k2 x y * fv y) ^ 2 ≤ bm 21
  · grw [bm, ← k vz 1 (by simp) (by simp) e, z]; /-> ⊢ ∑ x, ∑ y, avg (Mt vz) x (J y) ^ 2 ≤ ∑ a, ∑ x, 1 a (J (J x)) * avg (Mt vz) a (J x) ^ 2 -/ simp
  --> ⊢ ∑ x, ∑ y, (fv x * kk vx x y * fv y) ^ 2 ≤ bm 22
  · grw [bm, ← k vx 1 (by simp) (by simp) f]; /-> ⊢ ∑ x, ∑ y, (fv x * kk vx x y * fv y) ^ 2 ≤ ∑ a, ∑ x, 1 a (J (J x)) * avg (Mt vx) a (J x) ^ 2 -/ simp [(kk_fg · · vx)]

theorem sr_le (w : St → ℝ) (_ : ∀ x, 0 ≤ w x := by pos) : ∑ x, w x * sr x ^ 2 ≤ (∑ x, fv x ^ 2 * ∑ y, kk vx x y ^ 2 * w y) * ∑ x, fv x ^ 2 * dim x := by
  have a (x) : sr x ^ 2 ≤ (∑ y, (fv y * kk vx y x) ^ 2) * ∑ x, fv x ^ 2 * dim x := by
    grw [sum_dim, ← sum_mul_sq_le_sq_mul_sq, sr]; apply le_of_eq; congr! 2 with y
    --> y : St;  a✝ : y ∈ univ
    --> ⊢ kk vx y x * fg y y = fv y * kk vx y x * (ind (fv (J y) < TH * fv y) * fv (J y))
    rcases (fv.nonneg y).eq_or_lt with h | h; /-> h : 0 = fv y -/ simp [fg, ← h]
    --> h : 0 < fv y
    rw [← div_lt_iff₀ h, ← rt]; by_cases k : rt y < TH; simp [k, fg]; /-> k : rt y < TH  ⊢ kk vx y x * (fv y * fv (J y)) = fv y * kk vx y x * fv (J y) -/ ring
    --> k : ¬rt y < TH  ⊢ kk vx y x * fg y y = fv y * kk vx y x * (ind (rt y < TH) * fv (J y))
    simp [kk, avg, av, Mt, vx, faint, k]
  grw [a]; swap; pos
  --> ⊢ ∑ x, w x * ((∑ y, (fv y * kk vx y x) ^ 2) * ∑ x, fv x ^ 2 * dim x) ≤ …
  generalize ∑ x, _ * dim x = t; simp only [mul_sum, sum_mul]; rw [sum_comm]; apply le_of_eq; congr! 2; /-> t : ℝ;  x✝¹ : St;  a✝¹ : x✝¹ ∈ univ;  x✝ : St;  a✝ : x✝ ∈ univ  ⊢ w x✝ * ((fv x✝¹ * kk vx x✝¹ x✝) ^ 2 * t) = fv x✝¹ ^ 2 * (kk vx x✝¹ x✝ ^ 2 * w x✝) * t -/ ring

theorem min_le_un {k} (h : k ≤ kt x y) : min k (1.25 * MK) ≤ un x (J y) := by
    grw [un, h, avg_VH, ← avg.nonneg x (J y) Hm (by pos), fg, J_J]; swap; /-> ⊢ 0 ≤ fg x (J y) -/ pos
    --> ⊢ min (kt x y) (1.25 * MK) ≤ min ((fv x * (kk vc x y + kk vx x y + kk vx y x) * fv y + 0) / (fv x * fv y)) (1.25 * MK)
    gcongr; by_cases e : fv x * fv y = 0; /-> e : fv x * fv y = 0  ⊢ kt x y ≤ (fv x * (kk vc x y + kk vx x y + kk vx y x) * fv y + 0) / (fv x * fv y) -/ simp [kt, kk, e, mul_comm (fv y)]
    --> e : ¬fv x * fv y = 0
    --> ⊢ kt x y ≤ (fv x * (kk vc x y + kk vx x y + kk vx y x) * fv y + 0) / (fv x * fv y)
    rw [add_zero, mul_right_comm, mul_div_cancel_left₀ _ e]
theorem sq_le_un {k l} (k0 : 0 ≤ k) (_ : 0 ≤ l) (h : k ≤ kt x y) : l * k ≤ l * un x (J y) + 25 / 16 * k2 x y ^ 2 + (l - k) * (k - min k (1.25 * MK)) := by
  consts
  --> left✝¹⁰ : 1 < M;  left✝⁹ : 0 < MK;  left✝⁸ : 0 < UN;  left✝⁷ : 0 < 6 * MK - UN;  left✝⁶ : 0 < TH
  --> left✝⁵ : 0 < MP;  left✝⁴ : 0 < OM;  left✝³ : 0 < TAU;  left✝² : 0 < BW;  left✝¹ : 0 < TT
  --> left✝ : 0 < KF;  right✝ : 0 < ON
  grw [← min_le_un x y h, ← show k - min k MK ≤ k2 x y by have := k2.nonneg x y; unfold k2 kt at *; /-> h : k ≤ kk vc x y + kk vx x y + kk vx y x;  this : 0 ≤ kk vc x y - min (kk vc x y) MK + kk vx x y + kk vx y x  ⊢ k - min k MK ≤ kk vc x y - min (kk vc x y) MK + kk vx x y + kk vx y x -/ grind only [min_def]]
  --> ⊢ l * k ≤ l * min k (1.25 * MK) + 25 / 16 * (k - min k MK) ^ 2 + (l - k) * (k - min k (1.25 * MK))
  simp only [min_def]; /-> ⊢ l * k ≤ (l * if k ≤ 1.25 * MK then k else 1.25 * MK) + 25 / 16 * (k - if k ≤ MK then k else MK) ^ 2 + (l - k) * (k - if k ≤ 1.25 * MK then k else 1.25 * MK) -/ split_ifs <;> linarith [sq_nonneg (k - MK), sq_nonneg (3 * k - 5 * MK)]
  --> ⊢ 0 ≤ k - min k MK
  simp
theorem cross_le : ∑ x, ∑ y, fg x x * ((kt x y - kt (J x) (J y)) * (kt (J x) (J y) - min (kt (J x) (J y)) (1.25 * MK) + TT) + 25 / 16 * (k2 (J x) (J y) ^ 2 - k2 x y ^ 2)) * fg y y ≤ 0 := by
  have a {F : St → St → ℝ} (h : ∀ x y, F x y + F (J x) (J y) ≤ 0) : ∑ x, ∑ y, F x y ≤ 0 := by
    have := sum_nonpos (s := univ) fun x _ => sum_nonpos (s := univ) fun y _ => h x y
    --> this : ∑ i, ∑ i_1, (F i i_1 + F (J i) (J i_1)) ≤ 0
    simp only [sum_add_distrib, fun x => sum_J (F x), sum_J fun x => ∑ y, F x y] at this; /-> this : ∑ x, ∑ x_1, F x x_1 + ∑ x, ∑ x_1, F x x_1 ≤ 0 -/ linarith
  have b (k l c : ℝ) : (k - l) * (l - min l c - (k - min k c)) ≤ 0 := mul_nonpos_iff.2 (by clear a; /-> k l c : ℝ  ⊢ 0 ≤ k - l ∧ l - min l c - (k - min k c) ≤ 0 ∨ k - l ≤ 0 ∧ 0 ≤ l - min l c - (k - min k c) -/ grind only [min_def])
  refine a fun x y => le_of_eq_of_le ?_ (mul_nonpos_of_nonneg_of_nonpos (a := fg x x * fg y y) (by clear a b; pos) (b (kt x y) (kt (J x) (J y)) (1.25 * MK)))
  --> x y : St
  --> ⊢ … + fg (J x) (J x) * ((kt (J x) (J y) - kt (J (J x)) (J (J y))) * (kt (J (J x)) (J (J y)) - min (kt (J (J x)) (J (J y))) (1.25 * MK) + TT) + 25 / 16 * (k2 (J (J x)) (J (J y)) ^ 2 - k2 (J x) (J y) ^ 2)) * fg (J y) (J y) = fg x x * fg y y * ((kt x y - kt (J x) (J y)) * (kt (J x) (J y) - min (kt (J x) (J y)) (1.25 * MK) - (kt x y - min (kt x y) (1.25 * MK))))
  simp only [fg, J_J]; /-> ⊢ fv x * fv (J x) * … * (fv y * fv (J y)) + fv (J x) * fv x * ((kt (J x) (J y) - kt x y) * (kt x y - min (kt x y) (1.25 * MK) + TT) + 25 / 16 * (k2 x y ^ 2 - k2 (J x) (J y) ^ 2)) * (fv (J y) * fv y) = fv x * fv (J x) * (fv y * fv (J y)) * … -/ ring

attribute [local irreducible] fv kk un push0 av dim in
theorem harm_ok (gr : Grows X) {b1 b2 b3 b4 b5 b6 b7 b19 b20 b21 b22 m2 w e2} (h0 : mn 0 0 ≤ m2) (h1 : mn 0 1 ≤ b1) (h2 : mn 0 2 ≤ b2) (h3 : mn 0 3 ≤ b3)
    (h4 : mn 0 4 ≤ b4) (h5 : mn 0 5 ≤ b5) (h6 : mn 1 6 ≤ b6) (h7 : mn 1 7 ≤ b7) (hw : hsW ≤ w) (he : bm 18 ≤ e2) (h19 : bm 19 ≤ BOPEN * b19)
    (h20 : bm 20 ≤ BOPEN * b20) (h21 : bm 21 ≤ BOPEN * b21) (h22 : bm 22 ≤ BOPEN * b22) : ¬harm b1 b2 b3 b4 b5 b6 b7 b19 b20 b21 b22 m2 w e2 < 0 := by
  consts; intro g
  --> left✝¹⁰ : 1 < M;  left✝⁹ : 0 < MK;  left✝⁸ : 0 < UN;  left✝⁷ : 0 < 6 * MK - UN;  left✝⁶ : 0 < TH
  --> left✝⁵ : 0 < MP;  left✝⁴ : 0 < OM;  left✝³ : 0 < TAU;  left✝² : 0 < BW;  left✝¹ : 0 < TT
  --> left✝ : 0 < KF;  right✝ : 0 < ON;  g : harm b1 b2 b3 b4 b5 b6 b7 b19 b20 b21 b22 m2 w e2 < 0  ⊢ False
  obtain ⟨v, v0, v1, hv⟩ := grows_avg gr
  --> v : St → ℝ;  v0 : ∀ (x : St), 0 ≤ v x;  v1 : ∃ x, 0 < v x
  --> hv : ∀ (x : St), v (J x) ≤ ∑ y, avg X x (J y) * v y
  obtain ⟨a0, a1, a2, a3, a4, a5⟩ := lawA; obtain ⟨a6, a7⟩ := lawB; obtain ⟨c0, c1, c2, c3, c4⟩ := bm_law
  --> a0 : (∑ x, fg x x * ((ev row0 x - 1) ^ 2 + 2 * (M - 1) * push0 (vmix 0 0 1) 1 0 x)) / MP ≤ mn 0 0
  --> a1 : (∑ x, fg x x * (push0 (vmix 0 2 2) 1 0 x + -1)) / MP ≤ mn 0 1
  --> a2 : (∑ x, fg x x * ((push0 (vmix 0 2 2) (-2 * TT) 1 x + push0 (vmix 0 2 2) (-2 * TT) 2 x) / 2 + TT)) / MP ≤ mn 0 2
  --> a3 : (∑ x, fg x x) / MP ≤ mn 0 3;  a4 : (∑ x, fv x ^ 2 * dim x) / MP ≤ mn 0 4
  --> a5 : (∑ x, fv x ^ 2) / MP ≤ mn 0 5;  a6 : (∑ x, fv x ^ 2 * (row0 x - 1) ^ 2) / MP ≤ mn 1 6
  --> a7 : (∑ x, fv x ^ 2 * (push0 (vmix 1 0 1) (-2 * TT) 1 x + TT)) / MP ≤ mn 1 7;  c0 : hsH ≤ bm 18
  --> c1 : ∑ x, fv x ^ 2 * ∑ y, k2 x y ^ 2 * fg y y ≤ bm 19 / 2
  --> c2 : ∑ x, fg x x * ∑ y, k2 x y ^ 2 * fg y y ≤ bm 20
  --> c3 : ∑ x, ∑ y, (fv x * k2 x y * fv y) ^ 2 ≤ bm 21
  --> c4 : ∑ x, ∑ y, (fv x * kk vx x y * fv y) ^ 2 ≤ bm 22
  grw [h0] at a0; grw [h1] at a1; grw [h2] at a2; grw [h3] at a3; grw [h4] at a4; grw [h5] at a5; grw [h6] at a6; grw [h7] at a7
  --> a0 : (∑ x, fg x x * ((ev row0 x - 1) ^ 2 + 2 * (M - 1) * push0 (vmix 0 0 1) 1 0 x)) / MP ≤ m2
  --> a1 : (∑ x, fg x x * (push0 (vmix 0 2 2) 1 0 x + -1)) / MP ≤ b1
  --> a2 : (∑ x, fg x x * ((push0 (vmix 0 2 2) (-2 * TT) 1 x + push0 (vmix 0 2 2) (-2 * TT) 2 x) / 2 + TT)) / MP ≤ b2
  --> a3 : (∑ x, fg x x) / MP ≤ b3;  a4 : (∑ x, fv x ^ 2 * dim x) / MP ≤ b4;  a5 : (∑ x, fv x ^ 2) / MP ≤ b5
  --> a6 : (∑ x, fv x ^ 2 * (row0 x - 1) ^ 2) / MP ≤ b6
  --> a7 : (∑ x, fv x ^ 2 * (push0 (vmix 1 0 1) (-2 * TT) 1 x + TT)) / MP ≤ b7
  grw [he] at c0; grw [h19] at c1; grw [h20] at c2; grw [h21] at c3; grw [h22] at c4
  --> c0 : hsH ≤ e2;  c1 : ∑ x, fv x ^ 2 * ∑ y, k2 x y ^ 2 * fg y y ≤ BOPEN * b19 / 2
  --> c2 : ∑ x, fg x x * ∑ y, k2 x y ^ 2 * fg y y ≤ BOPEN * b20
  --> c3 : ∑ x, ∑ y, (fv x * k2 x y * fv y) ^ 2 ≤ BOPEN * b21
  --> c4 : ∑ x, ∑ y, (fv x * kk vx x y * fv y) ^ 2 ≤ BOPEN * b22
  replace hw := (white_law a5 c0 hw).2
  --> hw : ∀ j < NJ, ∑ x, ∑ y, fv (J x) * fv y * av3 (Hm x) y ≤ dAL j * (TAU / BW * w / (CC b5 * CC b5)) + dBE j * (e2 / (TAU / BW))
  clear h0 h1 h2 h3 h4 h5 h6 h7 he h19 h20 h21 h22
  simp only [div_le_iff₀' ‹0 < MP›, mul_add, mul_div, ← sum_div, sum_add_distrib, sum_both, ← sum_mul] at a0 a1 a2 a3 a4 a5 a6 a7
  --> a0 : ∑ x, fg x x * (ev row0 x - 1) ^ 2 + ∑ x, fg x x * (2 * (M - 1) * push0 (vmix 0 0 1) 1 0 x) ≤ MP * m2
  --> a1 : ∑ x, ∑ x_1, fg x x * ((kt x x_1 * 1 + kt x x_1 * uu 0 x (J x_1)) * fg x_1 x_1) + (∑ i, fg i i) * -1 ≤ MP * b1
  --> a2 : (∑ x, ∑ x_1, fg x x * ((kt x x_1 * (-2 * TT) + kt x x_1 * uu 1 x (J x_1)) * fg x_1 x_1) + ∑ x, ∑ x_1, fg x x * ((kt x x_1 * (-2 * TT) + kt x x_1 * uu 2 x (J x_1)) * fg x_1 x_1)) / 2 + (∑ i, fg i i) * TT ≤ MP * b2
  --> a3 : ∑ x, fg x x ≤ MP * b3;  a4 : ∑ x, fv x ^ 2 * dim x ≤ MP * b4;  a5 : ∑ x, fv x ^ 2 ≤ MP * b5
  --> a6 : ∑ x, fv x ^ 2 * (row0 x - 1) ^ 2 ≤ MP * b6
  --> a7 : ∑ x, fv x ^ 2 * push0 (vmix 1 0 1) (-2 * TT) 1 x + (∑ i, fv i ^ 2) * TT ≤ MP * b7
  have q {a b : ℝ} (h : a ≤ b) : a ≤ √b ^ 2 := by simp [Real.sq_sqrt', h]
  have T {a b} (_ : 0 ≤ a) (h : a ≤ b) : a * (TT ^ 2 * ∑ x, fg x x) ≤ a * TT + TT * max (TT * (MP * b3) - 1) 0 * b := by
    grw [← h, ← le_max_left, ← a3]; /-> ⊢ a * (TT ^ 2 * ∑ x, fg x x) ≤ a * TT + TT * (TT * ∑ x, fg x x - 1) * a -/ linarith only
  have t0 : 0 ≤ ∑ x, fv x ^ 2 * dim x := by rw [sum_dim]; /-> ⊢ 0 ≤ ∑ x, (ind (fv (J x) < TH * fv x) * fv (J x)) ^ 2 -/ pos
  have k (x y) : min (kk vc x y) MK + k2 x y = kt x y := by unfold k2 kt; /-> ⊢ min (kk vc x y) MK + (kk vc x y - min (kk vc x y) MK + kk vx x y + kk vx y x) = kk vc x y + kk vx x y + kk vx y x -/ ring
  obtain ⟨-, n, sm, -⟩ := of_not_not fun h => g.not_ge (zero_le_one.trans (if_neg h).ge)
  --> n : 0 < √(MP * b5);  sm : √e2 * (1 + √(BOPEN * b21)) < 1 / 2
  refine Split.good ⟨J, fv, av row0, sr, fun x y => min (kk vc x y) MK, k2, fun x y => avg Hm x (J y), max (-b1) 0 / max b3 0.1, _, _, _, _, _, _, _, _, _, _, _, J_J,
    by and_intros <;> pos, fun _ _ => by rw [kc_symm], fun _ _ => k2_symm .., fun _ _ => by rw [← avg_J _ _ _ Hm_J, J_J], by simp, ?_, fun x => ?_, row_le,
    q a5, ?_, q ?_, q ?_, q ?_, q ?_, q c1, q ?_, q c3, q ?_, ?_, sm⟩ v0 v1 (fun x => ?_) g <;> (try dsimp only) <;> clear g n sm q <;> try simp only [k, ← fg.eq_1]
  --> ⊢ ∀ (x : St), ∑ x_1, kt x x_1 * fg x_1 x_1 = av row0 x + sr x
  · exact kt_row
  --> x : St  ⊢ ∑ x_1, min (kk vc x x_1) MK * fg x_1 x_1 ≤ M
  · grw [← row_le x, ← row_eq, min_le_left]; gcongr; pos; simp; pos; /-> a✝ : x ∈ univ  ⊢ 0 ≤ fg x x -/ pos
  --> ⊢ ∑ x, fg x x * (av row0 x + sr x - 1) ≤ MP * b1
  · grw [← a1]; simp only [← kt_row, mul_sub, sum_sub_distrib, mul_sum]; /-> ⊢ ∑ x, ∑ i, fg x x * (kt x i * fg i i) - ∑ x, fg x x * 1 ≤ ∑ x, ∑ x_1, fg x x * ((kt x x_1 * 1 + kt x x_1 * uu 0 x (J x_1)) * fg x_1 x_1) + (∑ i, fg i i) * -1 -/ simp [uu]
  --> ⊢ ∑ x, ((av row0 x + sr x + (av row0 (J x) + sr (J x))) / 2 - 1 + max (-b1) 0 / max b3 0.1) ^ 2 * fg x x ≤ MP * (m2 + BOPEN * b19 / 2 * b4) + max (-b1) 0 / max b3 0.1 * MP * (2 * b1 + max (-b1) 0 / max b3 0.1 * b3)
  · have b (x) : ((av row0 x + sr x + (av row0 (J x) + sr (J x))) / 2 - 1) ^ 2 ≤ (av (ev row0) x - 1) ^ 2 + ev (fun x => 2 * (M - 1) * sr x + sr x ^ 2) x := by
      rw [show av (ev row0) x = ev (av row0) x by simp [av, ev, ← expect_div, expect_add_distrib]]
      --> ⊢ … ≤ (ev (av row0) x - 1) ^ 2 + …
      have := sr.nonneg x; have := sr.nonneg (J x); unfold ev
      --> this✝ : 0 ≤ sr x;  this : 0 ≤ sr (J x)
      --> ⊢ … ≤ ((av row0 x + av row0 (J x)) / 2 - 1) ^ 2 + (… x + (fun x => 2 * (M - 1) * sr x + sr x ^ 2) (J x)) / 2
      linear_combination (sr x + sr (J x)) / 2 * (row_le x + row_le (J x)) + sq_nonneg (sr x - sr (J x)) / 4
    have c (F) : ∑ x, fg x x * ev F x = ∑ x, fg x x * F x := sum_even fun x => by simp only [ev, fg, J_J]; /-> F : St → ℝ;  x : St  ⊢ fv x * fv (J x) * ((F x + F (J x)) / 2) + fv (J x) * fv x * ((F (J x) + F x) / 2) = fv x * fv (J x) * F x + fv (J x) * fv x * F (J x) -/ ring
    have e : ∑ x, fg x x * sr x = ∑ x, fg x x * push0 (vmix 0 0 1) 1 0 x := by
      rw [sum_push _ _ _ _ _ _, sum_comm]; simp only [sr, mul_sum, kk_mix, uu, if_true]; congr! 2; /-> x✝¹ : St;  a✝¹ : x✝¹ ∈ univ;  x✝ : St;  a✝ : x✝ ∈ univ  ⊢ fg x✝¹ x✝¹ * (kk vx x✝ x✝¹ * fg x✝ x✝) = fg x✝ x✝ * ((0 * kk vc x✝ x✝¹ + 0 * kk (sh * vc) x✝ x✝¹ + 1 * kk vx x✝ x✝¹) * (1 + 0) * fg x✝¹ x✝¹) -/ ring
    have f := (sr_le fun x => fg x x).trans (mul_le_mul (le_trans (by gcongr with x _ y <;> first | pos | (rw [k2]; linarith only [kk.nonneg y x vx.nonneg, min_le_left (kk vc x y) MK])) c1) a4 t0 (le_trans (by pos) c1))
    --> f : ∑ x, fg x x * sr x ^ 2 ≤ BOPEN * b19 / 2 * (MP * b4)
    generalize hy : max (-b1) 0 / _ = y; have : 0 ≤ y := by rw [← hy]; /-> y : ℝ;  hy : max (-b1) 0 / max b3 0.1 = y  ⊢ 0 ≤ max (-b1) 0 / max b3 0.1 -/ positivity
    --> y : ℝ;  hy : max (-b1) 0 / max b3 0.1 = y
    --> ⊢ ∑ x, (… + y) ^ 2 * fg x x ≤ MP * (m2 + BOPEN * b19 / 2 * b4) + y * MP * (2 * b1 + y * b3)
    have m : ∑ x, fg x x * (av row0 x + sr x - 1) ≤ MP * b1 := by grw [← a1]; simp only [← kt_row, mul_sub, sum_sub_distrib, mul_sum]; simp [uu]
    rw [← c] at m
    --> m : ∑ x, fg x x * ev (fun x => av row0 x + sr x - 1) x ≤ MP * b1
    suffices h : ∑ x, ((av row0 x + sr x + (av row0 (J x) + sr (J x))) / 2 - 1) ^ 2 * fg x x ≤ MP * (m2 + BOPEN * b19 / 2 * b4) by
      --> h : ∑ x, ((av row0 x + sr x + (av row0 (J x) + sr (J x))) / 2 - 1) ^ 2 * fg x x ≤ MP * (m2 + BOPEN * b19 / 2 * b4)
      refine le_trans ?_ ((add_le_add (add_le_add h (mul_le_mul_of_nonneg_left m (a := 2 * y) (by pos))) (mul_le_mul_of_nonneg_left a3 (sq_nonneg y))).trans (by linarith only))
      --> ⊢ … ≤ ∑ x, ((av row0 x + sr x + (av row0 (J x) + sr (J x))) / 2 - 1) ^ 2 * fg x x + 2 * y * ∑ x, fg x x * ev (fun x => av row0 x + sr x - 1) x + y ^ 2 * ∑ x, fg x x
      simp only [mul_sum, ← sum_add_distrib, ev]; gcongr 1; /-> x : St;  a✝ : x ∈ univ  ⊢ … ≤ … + 2 * y * (fg x x * ((av row0 x + sr x - 1 + (av row0 (J x) + sr (J x) - 1)) / 2)) + y ^ 2 * fg x x -/ linarith only
    grw [b]; swap; /-> x : St;  a✝ : x ∈ univ  ⊢ 0 ≤ fg x x -/ pos
    --> ⊢ ∑ x, ((av (ev row0) x - 1) ^ 2 + ev (fun x => 2 * (M - 1) * sr x + sr x ^ 2) x) * fg x x ≤ MP * (m2 + BOPEN * b19 / 2 * b4)
    simp only [mul_comm _ (fg _ _), mul_add, sum_add_distrib, c, mul_left_comm _ (2 * (M - 1)), ← mul_sum, e] at a0 ⊢
    --> a0 : ∑ x, fg x x * (ev row0 x - 1) ^ 2 + 2 * (M - 1) * ∑ i, fg i i * push0 (vmix 0 0 1) 1 0 i ≤ MP * m2
    --> ⊢ ∑ x, fg x x * (av (ev row0) x - 1) ^ 2 + (2 * (M - 1) * ∑ x, fg x x * push0 (vmix 0 0 1) 1 0 x + ∑ x, fg x x * sr x ^ 2) ≤ MP * m2 + MP * (BOPEN * b19 / 2 * b4)
    linarith only [a0, f, sum_jensen (fun x => fg x x) (ev row0)]
  --> ⊢ ∑ x, fg x x * ∑ x_1, (kt x x_1 - TT) * ((kt x x_1 + kt (J x) (J x_1)) / 2 - TT) * fg x_1 x_1 ≤ MP * (b2 + TT * max (TT * (MP * b3) - 1) 0 * b3) + 25 / 16 * BOPEN * b20
  · refine le_trans ?_ ((add_le_add (add_le_add (sub_le_sub_right a2 ((∑ x, fg x x) * TT)) (T (by pos) a3)) (mul_le_mul_of_nonneg_left c2 (a := 25 / 16) (by pos))).trans (by linarith only))
    --> ⊢ … ≤ (∑ x, ∑ x_1, fg x x * ((kt x x_1 * (-2 * TT) + kt x x_1 * uu 1 x (J x_1)) * fg x_1 x_1) + ∑ x, ∑ x_1, fg x x * ((kt x x_1 * (-2 * TT) + kt x x_1 * uu 2 x (J x_1)) * fg x_1 x_1)) / 2 + (∑ i, fg i i) * TT - (∑ x, fg x x) * TT + (∑ x, fg x x) * (TT ^ 2 * ∑ x, fg x x) + 25 / 16 * ∑ x, fg x x * ∑ y, k2 x y ^ 2 * fg y y
    refine le_trans ?_ (add_le_of_nonpos_right (div_nonpos_of_nonpos_of_nonneg cross_le two_pos.le))
    --> ⊢ … ≤ … + (∑ x, ∑ y, fg x x * ((kt x y - kt (J x) (J y)) * (kt (J x) (J y) - min (kt (J x) (J y)) (1.25 * MK) + TT) + 25 / 16 * (k2 (J x) (J y) ^ 2 - k2 x y ^ 2)) * fg y y) / 2
    rw [add_sub_cancel_right, sum_mul]; simp only [mul_sum, sum_div, ← sum_add_distrib, uu, J_J, Nat.reduceEqDiff, ↓reduceIte]; gcongr 2 with x _ y
    --> x : St;  a✝¹ : x ∈ univ;  y : St;  a✝ : y ∈ univ
    --> ⊢ fg x x * ((kt x y - TT) * ((kt x y + kt (J x) (J y)) / 2 - TT) * fg y y) ≤ (fg x x * ((kt x y * (-2 * TT) + kt x y * un x (J y)) * fg y y) + fg x x * ((kt x y * (-2 * TT) + kt x y * un (J x) y) * fg y y)) / 2 + fg x x * (TT ^ 2 * fg y y) + 25 / 16 * (fg x x * (k2 x y ^ 2 * fg y y)) + … / 2
    have p (x y) : 0 ≤ kt x y := by pos
    have : 0 ≤ fg x x := by pos
    have : 0 ≤ fg y y := by pos
    have a := sq_le_un (J x) (J y) (p ..) (p x y) le_rfl; rw [J_J] at a
    --> a : kt x y * kt (J x) (J y) ≤ kt x y * un (J x) y + 25 / 16 * k2 (J x) (J y) ^ 2 + (kt x y - kt (J x) (J y)) * (kt (J x) (J y) - min (kt (J x) (J y)) (1.25 * MK))
    linear_combination fg x x * fg y y / 2 * (sq_le_un x y (p ..) (p x y) le_rfl + a)
  --> ⊢ ∑ x, (fv x * (av row0 x - 1)) ^ 2 ≤ MP * b6
  · simp only [mul_pow]; /-> ⊢ ∑ x, fv x ^ 2 * (av row0 x - 1) ^ 2 ≤ MP * b6 -/ exact (sum_jensen _ _).trans a6
  --> ⊢ ∑ x, fv x ^ 2 * ∑ x_1, (kt x x_1 - TT) ^ 2 * fg x_1 x_1 ≤ 4 / 3 * MP * (b7 + TT * max (TT * (MP * b3) - 1) 0 * b5) + 73 / 12 * (BOPEN * b19 / 2)
  · refine le_trans ?_ ((add_le_add (mul_le_mul_of_nonneg_left (add_le_add (sub_le_sub_right a7 ((∑ x, fv x ^ 2) * TT)) (T (by pos) a5)) (a := 4 / 3) (by pos))
      (mul_le_mul_of_nonneg_left c1 (a := 73 / 12) (by pos))).trans (by linarith only))
    --> ⊢ … ≤ 4 / 3 * (∑ x, fv x ^ 2 * push0 (vmix 1 0 1) (-2 * TT) 1 x + (∑ i, fv i ^ 2) * TT - (∑ x, fv x ^ 2) * TT + (∑ x, fv x ^ 2) * (TT ^ 2 * ∑ x, fg x x)) + 73 / 12 * ∑ x, fv x ^ 2 * ∑ y, k2 x y ^ 2 * fg y y
    rw [add_sub_cancel_right, sum_mul, sum_push _ _ _ _ _ _]; simp only [mul_sum, ← sum_add_distrib, kk_mix, uu, one_ne_zero, ↓reduceIte]; gcongr 2 with x _ y
    --> x : St;  a✝¹ : x ∈ univ;  y : St;  a✝ : y ∈ univ
    --> ⊢ fv x ^ 2 * ((kt x y - TT) ^ 2 * fg y y) ≤ 4 / 3 * (fv x ^ 2 * ((1 * kk vc x y + 0 * kk (sh * vc) x y + 1 * kk vx x y) * (-2 * TT + un x (J y)) * fg y y) + fv x ^ 2 * (TT ^ 2 * fg y y)) + 73 / 12 * (fv x ^ 2 * (k2 x y ^ 2 * fg y y))
    have := kk.nonneg x y vx.nonneg; have := kk.nonneg y x vx.nonneg; have : 0 ≤ fg y y := by pos
    have b : kk vx y x ^ 2 ≤ k2 x y ^ 2 := by gcongr; rw [k2]; /-> ⊢ kk vx y x ≤ kk vc x y - min (kk vc x y) MK + kk vx x y + kk vx y x -/ linarith [min_le_left (kk vc x y) MK]
    linear_combination fv x ^ 2 * fg y y * (4 / 3 * sq_le_un x y (k := kk vc x y + kk vx x y) (l := kk vc x y + kk vx x y) (by pos) (by pos) (by simpa) + 4 * b +
      sq_nonneg (kk vc x y + kk vx x y - TT - 3 * kk vx y x) / 3)
  --> ⊢ ∑ x, (fv x * sr x) ^ 2 ≤ BOPEN * b22 * (MP * b4)
  · simp only [mul_pow]; /-> ⊢ ∑ x, fv x ^ 2 * sr x ^ 2 ≤ BOPEN * b22 * (MP * b4) -/ exact (sr_le _).trans (mul_le_mul (by simpa only [mul_pow, mul_assoc, mul_sum] using c4) a4 t0 (le_trans (by pos) c4))
  --> ⊢ ∑ x, ∑ y, avg Hm x (J y) ^ 2 ≤ e2
  · grw [← c0, sum_congr rfl fun x _ => sum_J (avg Hm x · ^ 2)]; /-> ⊢ ∑ x, ∑ x_1, avg Hm x x_1 ^ 2 ≤ hsH -/ simpa [hsH] using avg_sq Hm fun _ _ => 1
  --> ⊢ ((fun x => fv (J x)) ⬝ᵥ Matrix.mulVec (fun x y => avg Hm x (J y)) fun x => fv (J x)) ≤ kappa (NJ - 1) (TAU / BW * w / ((1 + max (1 - b5) 0) * (1 + max (1 - b5) 0 ^ 2) * (1 + max (1 - b5) 0 ^ 4 + max (1 - b5) 0 ^ 8) / MP * ((1 + max (1 - b5) 0) * (1 + max (1 - b5) 0 ^ 2) * (1 + max (1 - b5) 0 ^ 4 + max (1 - b5) 0 ^ 8) / MP))) (e2 / (TAU / BW))
  · have b {a w e} (h : ∀ j < NJ, a ≤ dAL j * w + dBE j * e) (j) (hj : j < NJ) : a ≤ kappa j w e := by
      clear * - h hj; induction j <;> rw [kappa] <;> grind
    refine le_trans ?_ (b hw _ (by decide))
    --> ⊢ … ≤ ∑ x, ∑ y, fv (J x) * fv y * av3 (Hm x) y
    rw [← sum_avg _, avg_av3]; refine sum_le_sum fun x _ => ?_
    --> x : St;  x✝ : x ∈ univ
    --> ⊢ (fun x => fv (J x)) x * Matrix.mulVec (fun x y => avg Hm x (J y)) (fun x => fv (J x)) x ≤ ∑ y, fv (J x) * fv y * avg Hm x y
    rw [← sum_J]; simp only [Matrix.mulVec, dotProduct, mul_sum]; apply le_of_eq; congr! 1; /-> a✝ : x✝ ∈ univ  ⊢ fv (J x) * (avg Hm x (J x✝) * fv (J x✝)) = fv (J x) * fv (J x✝) * avg Hm x (J x✝) -/ ring
  --> x : St  ⊢ v (J x) ≤ ∑ x_1, (fv x * kt x x_1 * fv x_1 + avg Hm x (J x_1)) * v x_1
  · simpa only [avg_VH] using hv x

theorem means_nonneg : 0 ≤ mn 0 0 ∧ 0 ≤ hsW ∧ 0 ≤ bm 18 := by
  consts; exact ⟨le_trans (by pos) lawA.1, (white_law le_rfl le_rfl le_rfl).1, le_trans (by unfold hsH; pos) bm_law.1⟩

end

end
end

section -- Up.Black


/-! Each attempt produces any given pair of blocks with probability at least its weight over `3 * BOPEN`. -/
set_option maxHeartbeats 300000
set_option maxRecDepth 10000
set_option exponentiation.threshold 1000
noncomputable section
open Finset Classical Numerics Chance
attribute [local irreducible] UNIT
attribute [-simp] CharP.cast_eq_zero

theorem batch_eq (d) : batch d = ∑ i ∈ range 32, 2 ^ i * attempt (part (part d i) 0) := by
  have (eq := eS) S (d l) := chain.Z d (23 - l)
  --> S : Draw → ℕ → ℕ;  eS : S = fun d l => chain.Z d (23 - l)
  have (eq := eA) A (d) (l : ℕ) := if l = 23 then 0 else if 10 < l then chain.Z d 1 else chain.Z d 12
  --> A : Draw → ℕ → ℕ
  --> eA : A = fun d l => if l = 23 then 0 else if 10 < l then chain.Z d 1 else chain.Z d 12
  have w (D : ℕ → Draw) (l) (hl : l < 23) : walk l (S (D 0) (l + 1)) (A (D 0) (l + 1)) (D 0) (S (D 1) (l + 1)) (A (D 1) (l + 1)) (D 1) (S (D 2) (l + 1)) (A (D 2) (l + 1)) (D 2) (S (D 3) (l + 1)) (A (D 3) (l + 1)) (D 3) (S (D 4) (l + 1)) (A (D 4) (l + 1)) (D 4) (S (D 5) (l + 1)) (A (D 5) (l + 1)) (D 5) (S (D 6) (l + 1)) (A (D 6) (l + 1)) (D 6) (S (D 7) (l + 1)) (A (D 7) (l + 1)) (D 7) (S (D 8) (l + 1)) (A (D 8) (l + 1)) (D 8) (S (D 9) (l + 1)) (A (D 9) (l + 1)) (D 9) (S (D 10) (l + 1)) (A (D 10) (l + 1)) (D 10) (S (D 11) (l + 1)) (A (D 11) (l + 1)) (D 11) (S (D 12) (l + 1)) (A (D 12) (l + 1)) (D 12) (S (D 13) (l + 1)) (A (D 13) (l + 1)) (D 13) (S (D 14) (l + 1)) (A (D 14) (l + 1)) (D 14) (S (D 15) (l + 1)) (A (D 15) (l + 1)) (D 15) (S (D 16) (l + 1)) (A (D 16) (l + 1)) (D 16) (S (D 17) (l + 1)) (A (D 17) (l + 1)) (D 17) (S (D 18) (l + 1)) (A (D 18) (l + 1)) (D 18) (S (D 19) (l + 1)) (A (D 19) (l + 1)) (D 19) (S (D 20) (l + 1)) (A (D 20) (l + 1)) (D 20) (S (D 21) (l + 1)) (A (D 21) (l + 1)) (D 21) (S (D 22) (l + 1)) (A (D 22) (l + 1)) (D 22) (S (D 23) (l + 1)) (A (D 23) (l + 1)) (D 23) (S (D 24) (l + 1)) (A (D 24) (l + 1)) (D 24) (S (D 25) (l + 1)) (A (D 25) (l + 1)) (D 25) (S (D 26) (l + 1)) (A (D 26) (l + 1)) (D 26) (S (D 27) (l + 1)) (A (D 27) (l + 1)) (D 27) (S (D 28) (l + 1)) (A (D 28) (l + 1)) (D 28) (S (D 29) (l + 1)) (A (D 29) (l + 1)) (D 29) (S (D 30) (l + 1)) (A (D 30) (l + 1)) (D 30) (S (D 31) (l + 1)) (A (D 31) (l + 1)) (D 31) =
      ∑ i ∈ range 32, 2 ^ i * attempt (D i) := by
    induction l using Nat.strong_induction_on with | _ l ih =>
    have a (d) : step (23 - l) (enter (23 - l) (S d (l + 1)) (A d (l + 1))) d = S d l := by
      clear ih; symm; simp only [eS]; rw [chain.Z]; /-> ⊢ (if 23 - l = 0 then GD (randint d 0 4194304) else step (23 - l) (enter (23 - l) (chain.Z d (23 - l - 1)) (chain.Z d (23 - l - 12))) d) = step (23 - l) (enter (23 - l) (chain.Z d (23 - (l + 1))) (A d (l + 1))) d -/ interval_cases l <;> simp [enter, eA]
    have b (d) : (if 23 - l = 1 then S d l else if 23 - l = 13 then S d (l + 1) else A d (l + 1)) = A d l := by
      clear ih a; interval_cases l <;> simp [eS, eA]
    simp only [step] at a
    rw [walk.eq_def]; simp only [a, b]
    cases l; /-> hl : 0 < 23;  b : ∀ (d : Draw), (if 23 - 0 = 1 then S d 0 else if 23 - 0 = 13 then S d (0 + 1) else A d (0 + 1)) = A d 0  ⊢ (long) -/ simp [attempt, eS, eA, sum_range_succ]
    --> hl : n✝ + 1 < 23
    --> b : ∀ (d : Draw), (if 23 - (n✝ + 1) = 1 then S d (n✝ + 1) else if 23 - (n✝ + 1) = 13 then S d (n✝ + 1 + 1) else A d (n✝ + 1 + 1)) = A d (n✝ + 1)
    --> ⊢ (long)
    rw [if_neg (by omega), Nat.add_sub_cancel, ih] <;> omega
  rw [← w (fun i => part (part d i) 0) 22 (by omega)]; simp [batch, eS, eA, show ∀ d, chain.Z d 0 = _ from fun d => (chain.Z.eq_def ..).trans (if_pos rfl)]

theorem Cyl.flagged {j q r i o i2 o2 P} (h : Cyl j (q * sd i o i2 o2 * r) P) (a : Flg) :
    Cyl (j + 1) (q * (hw i o a.1 * hw i2 o2 a.1 * r)) fun d => P d ∧ flag (CL (i / 3) (o / 3)) (CL (i2 / 3) (o2 / 3)) j d = a.1 := by
  have s (c e n) : flag.cum c e (n + 1) = flag.cum c e n + FA c n * FA e n := by rw [flag.cum]; /-> ⊢ (if n + 1 = 0 then 0 else flag.cum c e (n + 1 - 1) + FA c (n + 1 - 1) * FA e (n + 1 - 1)) = flag.cum c e n + FA c n * FA e n -/ exact if_neg n.succ_ne_zero
  have t (c e n) : flag.cum c e n = ∑ a ∈ range n, FA c a * FA e a := by
    induction n; rw [flag.cum]; rfl; /-> a✝ : flag.cum c e n✝ = ∑ a ∈ range n✝, FA c a * FA e a  ⊢ flag.cum c e (n✝ + 1) = ∑ a ∈ range (n✝ + 1), FA c a * FA e a -/ simp only [sum_range_succ, *]
  exact h.next (run_cum (s (CL (i / 3) (o / 3)) (CL (i2 / 3) (o2 / 3))) a.2) (q * r * G1 i o * G1 i2 o2)
    (by rw [t, sd_eq, gram_eq]; linarith only) (by simp only [hw, Nat.cast_mul]; linarith only) fun d a b => ⟨a, by simpa only [flag, Nat.reduceSub] using b⟩

theorem lnk_le (u v) : lnk u v ≤ SCALE * ∏ k ∈ range 24, mu u v k := by
  unfold lnk; split; pos; /-> h✝ : ¬0 < bads u v  ⊢ SCALE * ∏ k ∈ range 24, mu u v k ≤ SCALE * ∏ k ∈ range 24, mu u v k -/ rfl

section
variable [Ok] (x y : St) (t : Fin 3) (m n : Mid)

theorem Numerics.flag.simple (c e j) : Simple (flag c e j) := by unfold flag; dsimp only; /-> ⊢ Simple fun d => ∑ i ∈ range 1537, if cum c e (i + 1) ≤ randint d j (cum c e 1538) then 1 else 0 -/ simple
theorem Numerics.step.simple (j c) : Simple (step j c) := by
  by_cases h : level j < 12; swap; /-> h : ¬level j < 12 -/ exact (Simple.const 0).factor fun _ _ _ => by simp (disch := omega) only [step, stepA, if_neg]
  --> h : level j < 12
  obtain ⟨_, _, _, _, _, L⟩ := tables _ h; unfold step; simp only [L.top, rnd]; /-> w✝⁴ w✝³ w✝² : ℕ → ℕ;  w✝¹ : ℕ → ℕ → ℕ → ℕ;  w✝ : ℕ → ℕ → ℕ;  L : Level (level j) w✝⁴ w✝³ w✝² w✝¹ w✝  ⊢ (long) -/ simple
theorem chain_simple (j) : Simple (chain.Z · j) := by
    induction j using Nat.strong_induction_on with | _ j ih =>
    --> ih : ∀ m < j, Simple fun x => chain.Z x m
    rw [funext (chain.Z.eq_def · j)]; split; /-> h✝ : j = 0  ⊢ Simple fun x => GD (randint x 0 4194304) -/ simple
    --> h✝ : ¬j = 0  ⊢ Simple fun x => step j (enter j (chain.Z x (j - 1)) (chain.Z x (j - 12))) x
    have := inst% ih (j - 1); have := inst% ih (j - 12); clear ih; /-> this✝ : Simple fun x => chain.Z x (j - 1);  this : Simple fun x => chain.Z x (j - 12) -/ simple
theorem rowAt_simple (k) : Simple fun d => chain.Z d (when ((k + 12 * randint d 24 2) % 24)) :=
  (Simple.rand 24 2).bind (fun c d => chain.Z d (when ((k + 12 * c) % 24))) fun _ => chain_simple _
theorem attempt.simple : Simple attempt := by have := chain_simple; unfold attempt seam; /-> this : ∀ (j : ℕ), Simple fun x => chain.Z x j  ⊢ Simple fun d => if fits (turn (chain.Z d 23)) (back (chain.Z d 12)) = 0 ∨ fits (turn (chain.Z d 12)) (back (chain.Z d 23)) = 0 then 0 else 1 -/ simple

def colOf (F : ℕ → ℕ) (d c) := ∑ k ∈ range 24, P3 k * dg (F (rowAt d k)) c
abbrev rowOf (k) := (row x.1.1 x.2.1.1 ◀ m) y.1.1 y.2.1.1 k
def Yields (c : Fin 2) (d) :=
  letI f (F : ℕ → ℕ) (k j) := flag (CL (F (rowOf x y m k) / 3) (F (rowOf x y m (k + 1)) / 3))
    (CL (F (rowOf x (tw t • y) n k) / 3) (F (rowOf x (tw t • y) n (k + 1)) / 3)) j d
  (((((Closes d ∧ randint d 24 2 = c) ∧ rowAt d 0 / 59049 = t ∧ colOf RA d 0 = x.1.1 ∧ colOf RA d 1 = x.2.1.1 ∧ colOf RA d 2 = m.1.1 ∧ colOf RA d 3 = m.2.1.1 ∧ colOf RA d 4 = m.2.2.1 ∧ colOf RA d 5 = y.1.1 ∧ colOf RA d 6 = y.2.1.1 ∧ colOf RC d 2 = n.1.1 ∧ colOf RC d 3 = n.2.1.1 ∧ colOf RC d 4 = n.2.2.1) ∧
    f RV 10 26 = dJA x.2.2.1.1) ∧ f RV 22 27 = dJA x.2.2.2.1) ∧ f (·) 10 28 = y.2.2.1.1) ∧ f (·) 22 29 = y.2.2.2.1 

attribute [local irreducible] wg mu sd lnk hw BOPEN SCALE END in
theorem blocks_law (h : W x m y * W x n (tw t • y) ≠ 0) : W x m y * W x n (tw t • y) / (3 * BOPEN) ≤ ∑ c, Pr (Yields x y t m n c) := by
  obtain ⟨R, j⟩ : ∃ R : ℕ → ℕ, ∀ k < 24, R k / 59049 = t ∧ RA (R k) = rowOf x y m k ∧ RC (R k) = rowOf x (tw t • y) n k := by
    refine ⟨fun k => JOIN (rowOf x y m k) (mids n k) t, fun k hk => ?_⟩
    --> k : ℕ;  hk : k < 24
    --> ⊢ (fun k => JOIN (rowOf x y m k) (mids n k) ↑t) k / 59049 = ↑t ∧ RA ((fun k => JOIN (rowOf x y m k) (mids n k) ↑t) k) = rowOf x y m k ∧ RC ((fun k => JOIN (rowOf x y m k) (mids n k) ↑t) k) = rowOf x (tw t • y) n k
    simp only [Ok.join _ (row.lt ..) _ (mids.lt ..) _ t.2, true_and, show rowOf x y m k % 9 = dg x.1.1 k + 3 * dg x.2.1.1 k ∧
      rowOf x y m k / 243 % 3 = dg y.1.1 k ∧ rowOf x y m k / 729 = dg y.2.1.1 k by unfold rowOf row; om]
    --> ⊢ dg x.1.val k + 3 * dg x.2.1.val k + 9 * mids n k + 243 * pm (↑t) (dg y.1.val k) + 729 * pm (↑t) (dg y.2.1.val k) = rowOf x (tw t • y) n k
    simp [rowOf, row, mids, hk, tw]; /-> ⊢ dg x.1.val k + 3 * dg x.2.1.val k + 9 * (dg n.1.val k + 3 * dg n.2.1.val k + 9 * dg n.2.2.val k) = dg x.1.val k + 3 * dg x.2.1.val k + 9 * dg n.1.val k + 27 * dg n.2.1.val k + 81 * dg n.2.2.val k -/ omega
  have B := BOPEN_pos
  --> B : 0 < BOPEN
  let s (F : ℕ → ℕ) k := sd (F (rowOf x y m k)) (F (rowOf x y m (k + 1))) (F (rowOf x (tw t • y) n k)) (F (rowOf x (tw t • y) n (k + 1)))
  obtain ⟨θ, e, a⟩ := turned_law (R := R) fun k hk => by
    --> k : ℕ;  hk : k < 24  ⊢ Trip (R (T0 k)) (R (T1 k)) (R k)
    have a := j k hk; have b := j _ (T0.lt k); have c := j _ (T1.lt k)
    --> a : R k / 59049 = ↑t ∧ RA (R k) = rowOf x y m k ∧ RC (R k) = rowOf x (tw t • y) n k
    --> b : R (T0 k) / 59049 = ↑t ∧ RA (R (T0 k)) = rowOf x y m (T0 k) ∧ RC (R (T0 k)) = rowOf x (tw t • y) n (T0 k)
    --> c : R (T1 k) / 59049 = ↑t ∧ RA (R (T1 k)) = rowOf x y m (T1 k) ∧ RC (R (T1 k)) = rowOf x (tw t • y) n (T1 k)
    refine ⟨by omega, by omega, ?_, ?_⟩ <;> simp only [a, b, c]
    --> ⊢ Tri 7 (dg (rowOf x y m (T0 k))) (dg (rowOf x y m (T1 k))) (dg (rowOf x y m k))
    exacts [wt_ne (left_ne_zero_of_mul h) k hk, wt_ne (right_ne_zero_of_mul h) k hk]
  --> θ : Fin 2 → ℝ;  e : ∑ c, θ c = 1
  --> a : ∀ (c : Fin 2), 0 ≤ θ c ∧ Cyl 26 (θ c * ((∏ k ∈ range 24, lk k (R (T1 k)) (R k) * wg R k) / ↑UNIT / 2 ^ 802)) fun d => (Closes d ∧ randint d 24 2 = ↑c) ∧ ∀ k < 24, rowAt d k = R k
  rw [← one_mul (_ / _), ← e, sum_mul]; refine sum_le_sum fun c _ => ?_
  --> c : Fin 2;  x✝ : c ∈ univ
  --> ⊢ θ c * (W x m y * W x n (tw t • y) / (3 * BOPEN)) ≤ Pr (Yields x y t m n c)
  obtain ⟨θ0, a⟩ := a c
  --> θ0 : 0 ≤ θ c
  --> a : Cyl 26 (θ c * ((∏ k ∈ range 24, lk k (R (T1 k)) (R k) * wg R k) / ↑UNIT / 2 ^ 802)) fun d => (Closes d ∧ randint d 24 2 = ↑c) ∧ ∀ k < 24, rowAt d k = R k
  refine (a.mono (q := θ c * (lnk x.2.1.1 x.1.1 * lnk y.1.1 y.2.1.1) ^ 2 / (3 * BOPEN) * s (·) 22 * s (·) 10 * s RV 22 * s RV 10 * 1) (fun _ => id) ?first
    |>.flagged (Jf x.2.2.1) |>.flagged (Jf x.2.2.2) |>.flagged y.2.2.1 |>.flagged y.2.2.2
    |>.mono (fun d => .imp_left <| .imp_left <| .imp_left <| .imp_left <| .imp_right ?b) ?c).le
  case b =>
    --> d : Draw
    --> ⊢ (∀ k < 24, rowAt d k = R k) → rowAt d 0 / 59049 = ↑t ∧ colOf RA d 0 = x.1.val ∧ colOf RA d 1 = x.2.1.val ∧ colOf RA d 2 = m.1.val ∧ colOf RA d 3 = m.2.1.val ∧ colOf RA d 4 = m.2.2.val ∧ colOf RA d 5 = y.1.val ∧ colOf RA d 6 = y.2.1.val ∧ colOf RC d 2 = n.1.val ∧ colOf RC d 3 = n.2.1.val ∧ colOf RC d 4 = n.2.2.val
    intro e
    --> e : ∀ k < 24, rowAt d k = R k
    have k {F i} {u : Col} (h : ∀ k < 24, dg (F (R k)) i = dg u.1 k) : colOf F d i = u.1 :=
      .trans (sum_congr rfl (by simp +contextual [e, h])) ((enc_dg u.1 24).trans (Nat.mod_eq_of_lt u.2))
    and_intros; simp [e, j]; /-> ⊢ colOf RA d 0 = x.1.val -/ all_goals apply k; simp +contextual [j]
  case c =>
    grw [W_le, W_le]; simp only [rowOf, Prod.smul_fst, Prod.smul_snd, smul_col, lnk_pc (tw t).2, Jf, show ∀ a : Flg, tw t • a = a by fin_cases t <;> exact fun _ => rfl]
    push_cast; apply le_of_eq; ring; all_goals clear * - θ0; pos
  --> ⊢ θ c * (lnk x.2.1.val x.1.val * lnk y.1.val y.2.1.val) ^ 2 / (3 * BOPEN) * s (fun x => x) 22 * s (fun x => x) 10 * s RV 22 * s RV 10 * 1 ≤ θ c * ((∏ k ∈ range 24, lk k (R (T1 k)) (R k) * wg R k) / ↑UNIT / 2 ^ 802)
  have l : (lnk x.2.1.1 x.1.1 * lnk y.1.1 y.2.1.1) ^ 2 ≤ SCALE ^ 4 * ∏ k ∈ range 24, wg R k / 2 ^ 24 := by
    clear * - j
    refine (pow_le_pow_left₀ (mul_nonneg (lnk0 ..) (lnk0 ..)) (mul_le_mul (lnk_le ..) (lnk_le ..) (lnk0 ..) ((lnk0 ..).trans (lnk_le ..))) 2).trans ?_
    --> ⊢ ((SCALE * ∏ k ∈ range 24, mu x.2.1.val x.1.val k) * (SCALE * ∏ k ∈ range 24, mu y.1.val y.2.1.val k)) ^ 2 ≤ …
    rw [mul_mul_mul_comm, mul_pow, ← prod_mul_distrib, ← prod_pow, ← sq, ← pow_mul]
    --> ⊢ SCALE ^ (2 * 2) * ∏ x_1 ∈ range 24, (mu x.2.1.val x.1.val x_1 * mu y.1.val y.2.1.val x_1) ^ 2 ≤ …
    refine mul_le_mul_of_nonneg_left (prod_le_prod (fun _ _ => sq_nonneg _) fun k hk => ?_) (pow_pos SCALE_pos _).le
    --> k : ℕ;  hk : k ∈ range 24  ⊢ (mu x.2.1.val x.1.val k * mu y.1.val y.2.1.val k) ^ 2 ≤ wg R k / 2 ^ 24
    have e (k) (hk : k < 24) : END (R k) 0 = duo x.2.1.1 x.1.1 k ∧ END (R k) 1 = duo y.1.1 y.2.1.1 k := by
      have := (j k hk).2.1; clear j; simp only [RA, row] at this; opened END duo; /-> this : 1 * dg (R k) 4 + 3 * dg (R k) 0 + 9 * dg (R k) 5 + 27 * dg (R k) 1 + 81 * dg (R k) 7 + 243 * dg (R k) 3 + 729 * dg (R k) 9 = 1 * dg x.1.val k + 3 * dg x.2.1.val k + 9 * dg m.1.val k + 27 * dg m.2.1.val k + 81 * dg m.2.2.val k + 243 * dg y.1.val k + 729 * dg y.2.1.val k  ⊢ 3 * dg (R k) 0 + dg (R k) 4 = 3 * dg x.2.1.val k + dg x.1.val k ∧ 3 * dg (R k) 3 + dg (R k) 9 = 3 * dg y.1.val k + dg y.2.1.val k -/ om
    have a (n : ℕ) : (n / 16777216 : ℝ) ^ 2 ≤ (n ^ 2 / 68719476736 + 1 : ℕ) / 4096 := by
      have := Nat.lt_mul_div_succ (n ^ 2) (show 0 < 68719476736 by omega); generalize _ + 1 = m at *; rify at this; /-> j : ∀ k < 24, R k / 59049 = ↑t ∧ RA (R k) = rowOf x y m✝ k ∧ RC (R k) = rowOf x (tw t • y) n✝ k;  m : ℕ;  this : ↑n ^ 2 < 68719476736 * ↑m  ⊢ (↑n / 16777216) ^ 2 ≤ ↑m / 4096 -/ linarith only [this]
    simp only [wg, wgt, cw, mu, prod_range_succ, prod_range_zero, e, mem_range.1 hk, T0.lt, T1.lt]
    grw [mul_pow, a, a]; push_cast; linarith only
  simp only [mul_div_assoc (θ c), mul_assoc (θ c)]; refine mul_le_mul_of_nonneg_left ?_ θ0
  --> ⊢ … / (3 * BOPEN) * s (fun x => x) 22 * s (fun x => x) 10 * s RV 22 * s RV 10 * 1 ≤ … / 2 ^ 802
  clear * - l j B; have := sd.nonneg
  --> this : ∀ (i o j p : ℕ), 0 ≤ sd i o j p
  grw [l, BOPEN] <;> try with_reducible apply sd.nonneg
  --> ⊢ (SCALE ^ 4 * ∏ k ∈ range 24, wg R k / 2 ^ 24) / (3 * (↑UNIT * SCALE ^ 4 * 2 ^ 558 / 3)) * s (fun x => x) 22 * s (fun x => x) 10 * s RV 22 * s RV 10 * 1 ≤ …
  rw [← div_div_div_cancel_right₀ (pow_pos SCALE_pos 4).ne', mul_div_cancel_left₀ _ (pow_pos SCALE_pos 4).ne', mul_div_cancel₀ _ three_ne_zero]
  --> ⊢ (∏ k ∈ range 24, wg R k / 2 ^ 24) / (↑UNIT * SCALE ^ 4 * 2 ^ 558 / SCALE ^ 4) * s (fun x => x) 22 * s (fun x => x) 10 * s RV 22 * s RV 10 * 1 ≤ …
  simp only [mul_div_right_comm _ _ (SCALE ^ 4), div_mul_cancel₀ _ (pow_pos SCALE_pos 4).ne']
  --> ⊢ (∏ k ∈ range 24, wg R k / 2 ^ 24) / (↑UNIT * 2 ^ 558) * s (fun x => x) 22 * s (fun x => x) 10 * s RV 22 * s RV 10 * 1 ≤ …
  clear l B; generalize UNIT = U
  --> U : ℕ
  --> ⊢ (∏ k ∈ range 24, wg R k / 2 ^ 24) / (↑U * 2 ^ 558) * s (fun x => x) 22 * s (fun x => x) 10 * s RV 22 * s RV 10 * 1 ≤ … / ↑U / 2 ^ 802
  simp only [prod_range_succ, prod_range_zero, lnAt, triAt, lvAt, DVl, T1, lk, L1, s, j, Nat.reduceAdd, Nat.reduceMod, Nat.reduceSub, Nat.reduceLT,
    Nat.reduceLeDiff, Nat.reduceEqDiff, ↓reduceIte, or_self, or_true, true_or]
  apply le_of_eq; ring

def caught (d) := if attempt d = 0 then 0 else chain d
def black (d) := caught (part d 0) (part d 1)
theorem caught_cases (P : (Draw → ℕ) → Prop) (h0 : P fun _ => 0) (h : ∀ c0 c1 a b c2 c3 c4 c5 c6 a2 b2 e f g h i, P ((judge ▦) e f g h i)) (d) : P (caught d) := by
  have k {p} {_ : Decidable p} {f} (_ : P f) : P (if p then 0 else f ·) := by split <;> assumption
  unfold caught; split; /-> h✝ : attempt d = 0  ⊢ P 0 -/ exacts [h0, k (k (h ..))]
theorem caught_simple : Simple caught := by
  have k {p : Draw → Prop} {_ : DecidablePred p} {f : Draw → Draw → ℕ} (a : Simple p) (b : Simple f) : Simple fun d e => if p d then 0 else f d e :=
    (a.pair b).factor (by simp +contextual)
  have := chain_simple; have := rowAt_simple
  --> this✝ : ∀ (j : ℕ), Simple fun x => chain.Z x j
  --> this : ∀ (k : ℕ), Simple fun d => chain.Z d (when ((k + 12 * randint d 24 2) % 24))
  refine .cond (by simple) (.const _) (k ?_ (k (f := fun d => judge _ _ _ _ _ _ _ _ _ _ _ _ _ _ _ _) ?_ ?_)) <;> (try dsimp only) <;> clear k <;> simple
theorem black_ex (φ : ℕ → ℝ) : Simple black ∧ Ex (fun d => φ (black d)) = Ex fun d => Ex fun e => φ (caught d e) := by
  let f (d) : {f // Simple f} := ⟨caught d, caught_cases _ (.const _) judge.simple d⟩
  have a : Simple f := caught_simple.factor fun _ _ h => Subtype.ext h
  refine ⟨(a.sub1 0).bind (·.1 <| part · 1) (·.2.sub1 1), ?_⟩
  --> ⊢ (Ex fun d => φ (black d)) = Ex fun d => Ex fun e => φ (caught d e)
  exact (Ex_bind 0 f (fun a d => φ (a.1 (part d 1))) (hg := fun a => (a.2.sub1 1).map φ)).trans (Ex_congr fun d => Ex_part _ 1 ((f d).2.map φ))

theorem black_law (φ : ℕ → ℝ) (φ0 : ∀ r, 0 ≤ φ r) : BS (fun x y t m n => Ex fun d => φ (jd x y t m n d)) ≤ BOPEN * Ex fun d => φ (black d) := by
  have B := BOPEN_pos
  --> B : 0 < BOPEN
  have b := le_Ex (fun i : St × St × Fin 3 × Mid × Mid × Fin 2 => Yields i.1 i.2.1 i.2.2.1 i.2.2.2.1 i.2.2.2.2.1 i.2.2.2.2.2)
    (φ := fun (x, y, t, m, n, c) => if W x m y * W x n (tw t • y) = 0 then 0 else Ex fun d => φ (jd x y t m n d)) ?_ ?_
    (by have := chain_simple; have := rowAt_simple; unfold Yields colOf Closes skipped rowAt; simple) (by pos) (caught_simple.map fun f => Ex fun e => φ (f e))
  --> b : (∑ i, Pr (Yields i.1 i.2.1 i.2.2.1 i.2.2.2.1 i.2.2.2.2.1 i.2.2.2.2.2) * match i with | (x, y, t, m, n, c) => if W x m y * W x n (tw t • y) = 0 then 0 else Ex fun d => φ (jd x y t m n d)) ≤ Ex fun d => Ex fun e => φ (caught d e)
  · grw [(black_ex φ).2, ← div_le_iff₀' B, ← b]; clear b
    --> ⊢ … / BOPEN ≤ ∑ i, Pr (Yields i.1 i.2.1 i.2.2.1 i.2.2.2.1 i.2.2.2.2.1 i.2.2.2.2.2) * match i with | (x, y, t, m, n, c) => if W x m y * W x n (tw t • y) = 0 then 0 else Ex fun d => φ (jd x y t m n d)
    simp only [Fintype.sum_prod_type (α₁ := St), Fintype.sum_prod_type (α₁ := Mid), Fintype.sum_prod_type (α₁ := Fin 3), BS, ← sum_mul, sum_div]
    --> ⊢ ∑ x, ∑ x_1, ∑ x_2, ∑ x_3, ∑ i, (W x x_3 x_1 * W x i (tw x_2 • x_1) * Ex fun d => φ (jd x x_1 x_2 x_3 i d)) / 3 / BOPEN ≤ ∑ x, ∑ x_1, ∑ x_2, ∑ x_3, ∑ x_4, (∑ i, Pr (Yields x x_1 x_2 x_3 x_4 i)) * if W x x_3 x_1 * W x x_4 (tw x_2 • x_1) = 0 then 0 else Ex fun d => φ (jd x x_1 x_2 x_3 x_4 d)
    gcongr 5 with x _ y _ t _ m _ n; split_ifs with h; /-> x : St;  a✝⁴ : x ∈ univ;  y : St;  a✝³ : y ∈ univ;  t : Fin 3;  a✝² : t ∈ univ;  m : Mid;  a✝¹ : m ∈ univ;  n : Mid;  a✝ : n ∈ univ;  h : W x m y * W x n (tw t • y) = 0  ⊢ (W x m y * W x n (tw t • y) * Ex fun d => φ (jd x y t m n d)) / 3 / BOPEN ≤ (∑ i, Pr (Yields x y t m n i)) * 0 -/ simp only [h, zero_mul, zero_div, mul_zero, le_rfl]
    --> x : St;  a✝⁴ : x ∈ univ;  y : St;  a✝³ : y ∈ univ;  t : Fin 3;  a✝² : t ∈ univ;  m : Mid
    --> a✝¹ : m ∈ univ;  n : Mid;  a✝ : n ∈ univ;  h : ¬W x m y * W x n (tw t • y) = 0
    --> ⊢ (W x m y * W x n (tw t • y) * Ex fun d => φ (jd x y t m n d)) / 3 / BOPEN ≤ (∑ i, Pr (Yields x y t m n i)) * Ex fun d => φ (jd x y t m n d)
    grw [← blocks_law x y t m n h]; apply le_of_eq; ring; /-> ⊢ 0 ≤ Ex fun d => φ (jd x y t m n d) -/ pos
  --> ⊢ ∀ (i j : St × St × Fin 3 × Mid × Mid × Fin 2) (d : Draw), Yields i.1 i.2.1 i.2.2.1 i.2.2.2.1 i.2.2.2.2.1 i.2.2.2.2.2 d → Yields j.1 j.2.1 j.2.2.1 j.2.2.2.1 j.2.2.2.2.1 j.2.2.2.2.2 d → j = i
  · rintro ⟨x, y, t, m, n, c⟩ ⟨x', y', t', m', n', c'⟩ d a b
    --> x y : St;  t : Fin 3;  m n : Mid;  c : Fin 2;  x' y' : St;  t' : Fin 3;  m' n' : Mid;  c' : Fin 2
    --> d : Draw
    --> a : Yields (x, y, t, m, n, c).1 (x, y, t, m, n, c).2.1 (x, y, t, m, n, c).2.2.1 (x, y, t, m, n, c).2.2.2.1 (x, y, t, m, n, c).2.2.2.2.1 (x, y, t, m, n, c).2.2.2.2.2 d
    --> b : Yields (x', y', t', m', n', c').1 (x', y', t', m', n', c').2.1 (x', y', t', m', n', c').2.2.1 (x', y', t', m', n', c').2.2.2.1 (x', y', t', m', n', c').2.2.2.2.1 (x', y', t', m', n', c').2.2.2.2.2 d
    --> ⊢ (x', y', t', m', n', c') = (x, y, t, m, n, c)
    have p := a.1.1.1.1.2; simp only [b.1.1.1.1.2] at p
    --> p : ↑t' = ↑t ∧ x'.1.val = x.1.val ∧ x'.2.1.val = x.2.1.val ∧ m'.1.val = m.1.val ∧ m'.2.1.val = m.2.1.val ∧ m'.2.2.val = m.2.2.val ∧ y'.1.val = y.1.val ∧ y'.2.1.val = y.2.1.val ∧ n'.1.val = n.1.val ∧ n'.2.1.val = n.2.1.val ∧ n'.2.2.val = n.2.2.val
    simp only [Yields, rowOf, Prod.smul_fst, Prod.smul_snd, smul_col, tw, p] at a b
    have k (a b : Flg) : dJA a.1 = dJA b.1 ↔ a.1 = b.1 := ⟨fun h => by simpa using congrArg dJA h, congrArg _⟩
    simp only [b, k] at a
    --> a : (((((True ∧ ↑c' = ↑c) ∧ True ∧ True ∧ True ∧ True ∧ True ∧ True ∧ True ∧ True ∧ True ∧ True ∧ True) ∧ x'.2.2.1.val = x.2.2.1.val) ∧ x'.2.2.2.val = x.2.2.2.val) ∧ y'.2.2.1.val = y.2.2.1.val) ∧ y'.2.2.2.val = y.2.2.2.val
    ext <;> simp only [p, a]
  --> ⊢ ∀ (i : St × St × Fin 3 × Mid × Mid × Fin 2) (d : Draw), Yields i.1 i.2.1 i.2.2.1 i.2.2.2.1 i.2.2.2.2.1 i.2.2.2.2.2 d → (match i with | (x, y, t, m, n, c) => if W x m y * W x n (tw t • y) = 0 then 0 else Ex fun d => φ (jd x y t m n d)) ≤ Ex fun e => φ (caught d e)
  · rintro ⟨x, y, t, m, n, c⟩ d h
    --> x y : St;  t : Fin 3;  m n : Mid;  c : Fin 2;  d : Draw
    --> h : Yields (x, y, t, m, n, c).1 (x, y, t, m, n, c).2.1 (x, y, t, m, n, c).2.2.1 (x, y, t, m, n, c).2.2.2.1 (x, y, t, m, n, c).2.2.2.2.1 (x, y, t, m, n, c).2.2.2.2.2 d
    --> ⊢ (match (x, y, t, m, n, c) with | (x, y, t, m, n, c) => …) ≤ Ex fun e => φ (caught d e)
    simp only [Yields, rowOf, RV_row, Prod.smul_fst, Prod.smul_snd, smul_col, tw, colOf, Closes, skipped, rowAt] at h
    generalize (randint d 24 2 = c) = p at h
    --> p : Prop
    dsimp only; split_ifs with k; /-> k : W x m y * W x n (tw t • y) = 0  ⊢ 0 ≤ Ex fun e => φ (caught d e) -/ exact Ex_nonneg fun _ => φ0 _
    --> k : ¬W x m y * W x n (tw t • y) = 0  ⊢ (Ex fun d => φ (jd x y t m n d)) ≤ Ex fun e => φ (caught d e)
    simp only [h, k, caught, one_ne_zero, ↓reduceIte, chain, closed, cls, dJA_dJA, WQ_eq, le_rfl,
      show (wt ◁ x ◀ n) (pc t y.1.1) (pc t y.2.1.1) y.2.2.1.1 y.2.2.2.1 = W x n (tw t • y) by clear h; fin_cases t <;> rfl]

end

end
end

section -- Up.Trial

/-! If the tests can pass, the transfer matrix does not grow. -/
set_option maxHeartbeats 1000000
set_option maxRecDepth 10000
set_option exponentiation.threshold 1000
noncomputable section
open Finset Classical Numerics Chance

macro:80 f:term:80 " ⊡ " l:term:81 : term => return Lean.Syntax.mkApp f (← (Array.range 14).mapM fun i => `($l $(Lean.quote i)))
theorem cover_ok {a b c : ℝ} (l : ℕ → ℝ) (hN : a + b + c ≤ l 0) {k x y z s} (h : cover k x y z s ⊡ l = 1)
    (ha : x ≤ a ∧ a ≤ x + s) (hb : y ≤ b ∧ b ≤ y + s) (hc : z ≤ c ∧ c ≤ z + s) : ∃ u ≤ a + b + c, ∃ x ≥ a, ∃ y ≥ b, ∃ z ≥ c,
    cell u x y z ⊡ l < 0 := by
  induction k using Nat.strong_induction_on generalizing x y z s with | _ k ih =>
  --> ih : ∀ m < k, ∀ {x y z s : ℝ}, cover m x y z s (l 0) (l 1) (l 2) (l 3) (l 4) (l 5) (l 6) (l 7) (l 8) (l 9) (l 10) (l 11) (l 12) (l 13) = 1 → x ≤ a ∧ a ≤ x + s → y ≤ b ∧ b ≤ y + s → z ≤ c ∧ c ≤ z + s → ∃ u ≤ a + b + c, ∃ x ≥ a, ∃ y ≥ b, ∃ z ≥ c, cell u x y z (l 0) (l 1) (l 2) (l 3) (l 4) (l 5) (l 6) (l 7) (l 8) (l 9) (l 10) (l 11) (l 12) (l 13) < 0
  rw [cover] at h; split_ifs at h with e f g
  --> e : l 0 < x + y + z ∨ cell (x + y + z) (x + s) (y + s) (z + s) (l 0) (l 1) (l 2) (l 3) (l 4) (l 5) (l 6) (l 7) (l 8) (l 9) (l 10) (l 11) (l 12) (l 13) < 0
  --> h : 1 = 1
  · exact ⟨_, by linarith, _, ha.2, _, hb.2, _, hc.2, e.resolve_left (by linarith)⟩
  --> e : ¬(l 0 < x + y + z ∨ cell (x + y + z) (x + s) (y + s) (z + s) (l 0) (l 1) (l 2) (l 3) (l 4) (l 5) (l 6) (l 7) (l 8) (l 9) (l 10) (l 11) (l 12) (l 13) < 0)
  --> f : ¬k = 0;  h : 1 = 1
  have p {x a} (h : x ≤ a ∧ a ≤ x + s) : x ≤ a ∧ a ≤ x + s / 2 ∨ x + s / 2 ≤ a ∧ a ≤ x + s / 2 + s / 2 := by clear * - h; grind
  rcases p ha with a | a <;> rcases p hb with b | b <;> rcases p hc with c | c <;> exact ih (k - 1) (by omega) (by simp only [g]) a b c

section
variable [Ok]
def gen (s) := if s < 2 then sample s else if s = 2 then bleach else black
def mom (i) := Ex fun d => stat i (gen (i / 6) d)
def payOf (s k l c d) := if s < 3 then ∏ i ∈ range ([SA, SB].getD s SW), gain s k l c (gen s (part d i)) else
  ∏ i ∈ range SK, ∏ j ∈ range 32, gain s k l c (gen s (part (part d i) j))
def wealth (j d) := ∏ s ∈ range 4, (if s = dTS j / 6 then payOf s (dTS j) (dLAM j) (dCEN j) else payOf s 0 0 0) (part d s)
def nats (d j) := Real.log (1000000000 * ((randint (part d 4) 0 4096 + 1 : ℕ) / 4096) / (dWT j * wealth j d))
def spent (s) := NUM s * dBASE s * mom (6 * s)

omit [Ok] in theorem bits_get {a : ℕ → ℕ} (h : ∀ i, a i < 2) {j n} (hj : j < n) : (∑ i ∈ range n, 2 ^ i * a i) / 2 ^ j % 2 = a j := by
  induction n generalizing a j with | zero => omega | succ n ih =>
  --> ih : ∀ {a : ℕ → ℕ}, (∀ (i : ℕ), a i < 2) → ∀ {j : ℕ}, j < n → (∑ i ∈ range n, 2 ^ i * a i) / 2 ^ j % 2 = a j
  --> hj : j < n + 1  ⊢ (∑ i ∈ range (n + 1), 2 ^ i * a i) / 2 ^ j % 2 = a j
  simp only [sum_range_succ', pow_succ', mul_assoc, ← mul_sum]; have := h 0
  --> this : a 0 < 2  ⊢ (2 * ∑ i ∈ range n, 2 ^ i * a (i + 1) + 2 ^ 0 * a 0) / 2 ^ j % 2 = a j
  rcases j with _ | j; /-> hj : 0 < n + 1  ⊢ (2 * ∑ i ∈ range n, 2 ^ i * a (i + 1) + 2 ^ 0 * a 0) / 2 ^ 0 % 2 = a 0 -/ omega
  --> hj : j + 1 < n + 1
  --> ⊢ (2 * ∑ i ∈ range n, 2 ^ i * a (i + 1) + 2 ^ 0 * a 0) / 2 ^ (j + 1) % 2 = a (j + 1)
  rw [pow_succ', ← Nat.div_div_eq_div_mul, ← ih (h <| · + 1) (j := j) (by omega)]; congr 2; /-> ⊢ (2 * ∑ i ∈ range n, 2 ^ i * a (i + 1) + 2 ^ 0 * a 0) / 2 = ∑ i ∈ range n, 2 ^ i * a (i + 1) -/ omega
theorem trial_eq (d) : trial d = cover 10 0 0 0 (1.001 * nats d 0) ⊡ nats d := by
  unfold trial; extract_lets A B WH BM BK BZ pay PAY n
  --> A B WH BM : ℕ → ℕ;  BK : ℕ → ℕ → ℕ;  BZ : ℕ → ℕ;  pay : ℕ → ℕ → ℝ → ℝ → ℝ;  PAY n : ℕ → ℝ
  --> l0✝ l1✝ l2✝ l3✝ l4✝ l5✝ l6✝ l7✝ l8✝ l9✝ l10✝ l11✝ l12✝ l13✝ : ℝ
  --> ⊢ cover 10 0 0 0 (1.001 * l0✝) l0✝ l1✝ l2✝ l3✝ l4✝ l5✝ l6✝ l7✝ l8✝ l9✝ l10✝ l11✝ l12✝ l13✝ = …
  have a (i j) (h : j ∈ range 32) : black (part (part (part d 3) i) j) = BK i j := by
    refine .trans ?_ (ite_eq_right_iff.2 (by simp +contextual [found])).symm
    --> ⊢ black (part (part (part d 3) i) j) = found (BM i) j (part (part d 3) i)
    change _ = found (batch _) _ _; rw [batch_eq, found, bits_get (by intro; unfold attempt seam; split <;> omega) (mem_range.1 h), black, caught, ite_apply]; /-> ⊢ (if attempt (part (part (part (part d 3) i) j) 0) = 0 then 0 (part (part (part (part d 3) i) j) 1) else chain (part (part (part (part d 3) i) j) 0) (part (part (part (part d 3) i) j) 1)) = if attempt (part (part (part (part d 3) i) j) 0) = 0 then 0 else chain (part (part (part (part d 3) i) j) 0) (part (part (part (part d 3) i) j) 1) -/ rfl
  have b (s k l c) (h : s ∈ range 4) : pay s k l c = payOf s k l c (part d s) := by
    fin_cases h <;> simp [pay, payOf, gen, A, B, WH]
    --> ⊢ (∏ i ∈ range SK, if BZ i = 0 then (1 + l * c) ^ 32 else ∏ j ∈ range 32, gain 3 k l c (BK i j)) = ∏ x ∈ range SK, ∏ x_1 ∈ range 32, gain 3 k l c (black (part (part (part d 3) x) x_1))
    refine prod_congr rfl fun i _ => ?_; simp +contextual only [a, ite_eq_right_iff, BZ, sum_eq_zero_iff, Nat.min_eq_zero_iff, one_ne_zero, or_false]; /-> i : ℕ;  x✝ : i ∈ range SK  ⊢ (∀ i_1 ∈ range 32, BK i i_1 = 0) → (1 + l * c) ^ 32 = ∏ x ∈ range 32, gain 3 k l c 0 -/ simp [gain, stat]
  rw [show nats d = n by ext; simp only [n, nats, PAY, wealth, ite_apply]; congr! 4 with s h; /-> x✝ s : ℕ;  h : s ∈ range 4  ⊢ (if s = dTS x✝ / 6 then payOf s (dTS x✝) (dLAM x✝) (dCEN x✝) (part d s) else payOf s 0 0 0 (part d s)) = if s = dTS x✝ / 6 then pay s (dTS x✝) (dLAM x✝) (dCEN x✝) else pay s 0 0 0 -/ simp only [b, h]]

theorem gen_ok (s) (h : s < 4) : Simple (gen s) ∧ ∀ d, Rec s (gen s d) := by
  have k {p} {_ : Decidable p} {s a b} (_ : Rec s a) (_ : Rec s b) : Rec s (ite p a b) := by split <;> assumption
  have p {s y a b c e f} : Rec s (pack s y a b c e f) := .inr ⟨_, _, _, _, _, _, rfl⟩
  interval_cases s <;> simp only [gen, Nat.reduceLT, Nat.reduceEqDiff, ↓reduceIte, sample, begin]
  --> h : 0 < 4
  --> ⊢ Simple (sample 0) ∧ ∀ (d : Draw), Rec 0 (if retry 0 (part d 0) = 0 then 0 else thin (retry 0 (part d 0) / 64) (others (retry 0 (part d 0)) (part d 0) / 2365444) (others (retry 0 (part d 0)) (part d 0) / 1538 % 1538) (others (retry 0 (part d 0)) (part d 0) % 1538) (part d 1))
  exacts [⟨sample.simple _, fun _ => k (.inl rfl) (k p p)⟩, ⟨sample.simple _, fun _ => k (.inl rfl) p⟩, ⟨by simple_def bleach, fun _ => p⟩,
    ⟨(black_ex 0).1, fun _ => caught_cases (fun f => Rec 3 (f _)) (.inl rfl) (by intros; exact k p (k p p)) _⟩]

theorem pay_bet {s k l c} (h : s < 4) (l0 : 0 ≤ l) (e : l = 0 ∨ k / 6 = s)
    (p : letI T (F : ℕ → ℝ) := dBASE s * (F (6 * s) + STEP (6 * s)) + l * (F k + STEP k - c) < 1; T PP ∧ T QQ) :
    Bet (payOf s k l c) (spent s + NUM s * l * (mom k - c)) ∧ ∀ d, 0 < payOf s k l c d := by
  obtain ⟨_, r⟩ := gen_ok s h
  --> left✝ : Simple (gen s);  r : ∀ (d : Draw), Rec s (gen s d)
  have : 0 ≤ dBASE s := by obtain ⟨-, -, _, _, _, _, -⟩ := Ok.base; /-> left✝³ : dBASE 1 = 0;  left✝² : 0 < dBASE 0;  left✝¹ : 0 < dBASE 2;  left✝ : 0 < dBASE 3 -/ interval_cases s <;> linarith
  have g (d) : 0 < gain s k l c (gen s d) := by
    obtain ⟨y, y0, y1, a⟩ := stat_le (r d)
    --> y : ℝ;  y0 : 0 ≤ y;  y1 : y ≤ 1
    --> a : ∀ (i : ℕ), i < 24 ∧ i / 6 = s → stat i (gen s d) ≤ PP i + y * (QQ i - PP i) + STEP i
    have b : l * stat k (gen s d) ≤ l * (PP k + y * (QQ k - PP k) + STEP k) := by rcases e with e | e; simp [e]; /-> e : k / 6 = s -/ grw [inst% a k]
    have := convex_Iio (1 : ℝ) p.1 p.2 (sub_nonneg.2 y1) y0 (by simp)
    --> this : (1 - y) • (dBASE s * (PP (6 * s) + STEP (6 * s)) + l * (PP k + STEP k - c)) + y • (dBASE s * (QQ (6 * s) + STEP (6 * s)) + l * (QQ k + STEP k - c)) ∈ Set.Iio 1
    simp at this; grw [gain, inst% a (6 * s)]; /-> this : (1 - y) * … + y * … < 1  ⊢ 0 < 1 - (dBASE s * (PP (6 * s) + y * (QQ (6 * s) - PP (6 * s)) + STEP (6 * s)) + l * (stat k (gen s d) - c)) -/ linarith
  have b : Bet (fun d => gain s k l c (gen s d)) (dBASE s * mom (6 * s) + l * (mom k - c)) :=
    .of (by unfold gain; ex_lin; rcases e with e | e <;> simp [mom, e]) fun d => (g d).le
  unfold payOf; split
  --> h✝ : s < 3
  --> ⊢ Bet (fun d => ∏ i ∈ range ([SA, SB].getD s SW), gain s k l c (gen s (part d i))) (spent s + NUM s * l * (mom k - c)) ∧ ∀ (d : Draw), 0 < ∏ i ∈ range ([SA, SB].getD s SW), gain s k l c (gen s (part d i))
  · exact ⟨(b.pow _).mono (by interval_cases s <;> simp [spent, NUM] <;> linarith only), fun _ => prod_pos fun _ _ => g _⟩
  --> h✝ : ¬s < 3
  --> ⊢ Bet (fun d => ∏ i ∈ range SK, ∏ j ∈ range 32, gain s k l c (gen s (part (part d i) j))) (spent s + NUM s * l * (mom k - c)) ∧ ∀ (d : Draw), 0 < ∏ i ∈ range SK, ∏ j ∈ range 32, gain s k l c (gen s (part (part d i) j))
  · obtain rfl : s = 3 := by omega
    --> ⊢ Bet (fun d => ∏ i ∈ range SK, ∏ j ∈ range 32, gain 3 k l c (gen 3 (part (part d i) j))) (spent 3 + NUM 3 * l * (mom k - c)) ∧ ∀ (d : Draw), 0 < ∏ i ∈ range SK, ∏ j ∈ range 32, gain 3 k l c (gen 3 (part (part d i) j))
    exact ⟨((b.pow _).pow _).mono (by simp [spent, NUM]; linarith only), fun _ => prod_pos fun _ _ => prod_pos fun _ _ => g _⟩

theorem wealth_bet (j) (h : j < NT) : Bet (wealth j) (spent 0 + spent 2 + spent 3 + NUM (dTS j / 6) * dLAM j * (mom (dTS j) - dCEN j)) ∧ ∀ d, 0 < wealth j d := by
  obtain ⟨t, -, l, p⟩ := Ok.bet j h
  --> t : dTS j < 24;  l : j = 0 ∨ 0 < dLAM j
  --> p : dBASE (dTS j / 6) * (PP (6 * (dTS j / 6)) + STEP (6 * (dTS j / 6))) + dLAM j * (PP (dTS j) + STEP (dTS j) - dCEN j) < 1 ∧ dBASE (dTS j / 6) * (QQ (6 * (dTS j / 6)) + STEP (6 * (dTS j / 6))) + dLAM j * (QQ (dTS j) + STEP (dTS j) - dCEN j) < 1
  have l : 0 ≤ dLAM j := by rcases l with rfl | l; /-> h : 0 < NT;  t : dTS 0 < 24;  p : dBASE (dTS 0 / 6) * (PP (6 * (dTS 0 / 6)) + STEP (6 * (dTS 0 / 6))) + dLAM 0 * (PP (dTS 0) + STEP (dTS 0) - dCEN 0) < 1 ∧ dBASE (dTS 0 / 6) * (QQ (6 * (dTS 0 / 6)) + STEP (6 * (dTS 0 / 6))) + dLAM 0 * (QQ (dTS 0) + STEP (dTS 0) - dCEN 0) < 1  ⊢ 0 ≤ dLAM 0 -/ exacts [Ok.base.2.1.ge, l.le]
  have a (s) (h : s ∈ range 4) : letI f := if s = dTS j / 6 then payOf s (dTS j) (dLAM j) (dCEN j) else payOf s 0 0 0
      Bet f (spent s + if s = dTS j / 6 then NUM s * dLAM j * (mom (dTS j) - dCEN j) else 0) ∧ ∀ d, 0 < f d := by
    rw [mem_range] at h; split; subst s; /-> h : dTS j / 6 < 4  ⊢ Bet (payOf (dTS j / 6) (dTS j) (dLAM j) (dCEN j)) (spent (dTS j / 6) + NUM (dTS j / 6) * dLAM j * (mom (dTS j) - dCEN j)) ∧ ∀ (d : Draw), 0 < payOf (dTS j / 6) (dTS j) (dLAM j) (dCEN j) d -/ exact pay_bet h l (.inr rfl) p
    --> h : s < 4;  h✝ : ¬s = dTS j / 6
    --> ⊢ Bet (payOf s 0 0 0) (spent s + 0) ∧ ∀ (d : Draw), 0 < payOf s 0 0 0 d
    simpa using pay_bet (k := 0) (c := 0) h le_rfl (.inl rfl) (by simpa using Ok.top s h)
  refine ⟨(Bet.prod _ (a · · |>.1)).mono ?_, fun d => prod_pos (a · · |>.2 _)⟩
  --> ⊢ spent 0 + spent 2 + spent 3 + … ≤ ∑ i ∈ range 4, (spent i + if i = dTS j / 6 then NUM i * dLAM j * (mom (dTS j) - dCEN j) else 0)
  rw [sum_add_distrib, sum_ite_eq', if_pos (mem_range.2 (by omega))]; /-> ⊢ … ≤ ∑ x ∈ range 4, spent x + NUM (dTS j / 6) * dLAM j * (mom (dTS j) - dCEN j) -/ simp [sum_range_succ, spent, Ok.base]

theorem not_grows : ¬Grows X := by
  intro gr; have B := BOPEN_pos
  --> gr : Grows X;  B : 0 < BOPEN  ⊢ False
  have N (s) : 0 < NUM s := by unfold NUM SA SB SW SK; /-> ⊢ 0 < ↑(if s = 0 then 107646 else if s = 1 then 17915 else if s = 2 then 54663 else 802318 * 32) -/ split_ifs <;> positivity
  choose b p using wealth_bet; choose _ w l _ using Ok.bet
  --> b : ∀ j < NT, Bet (wealth j) (spent 0 + spent 2 + spent 3 + NUM (dTS j / 6) * dLAM j * (mom (dTS j) - dCEN j))
  --> p : ∀ j < NT, ∀ (d : Draw), 0 < wealth j d;  h✝ : ∀ j < NT, dTS j < 24;  w : ∀ j < NT, 0 < dWT j
  --> l : ∀ j < NT, j = 0 ∨ 0 < dLAM j
  --> a✝ : ∀ j < NT, dBASE (dTS j / 6) * (PP (6 * (dTS j / 6)) + STEP (6 * (dTS j / 6))) + dLAM j * (PP (dTS j) + STEP (dTS j) - dCEN j) < 1 ∧ dBASE (dTS j / 6) * (QQ (6 * (dTS j / 6)) + STEP (6 * (dTS j / 6))) + dLAM j * (QQ (dTS j) + STEP (dTS j) - dCEN j) < 1
  have (eq := e) c (j) := spent 0 + spent 2 + spent 3 + NUM (dTS j / 6) * dLAM j * (mom (dTS j) - dCEN j)
  --> c : ℕ → ℝ
  --> e : c = fun j => spent 0 + spent 2 + spent 3 + NUM (dTS j / 6) * dLAM j * (mom (dTS j) - dCEN j)
  have n (d) (j : Fin NT) := mul_pos (w j j.2) (p j j.2 d)
  --> n : ∀ (d : Draw) (j : Fin NT), 0 < dWT ↑j * wealth (↑j) d
  have s (j : Fin NT) := (b j j.2).s
  --> s : ∀ (j : Fin NT), Simple (wealth ↑j)
  obtain ⟨d, ⟨t, -⟩, h⟩ := markov_rand (P := Passes) (f := fun d => ∑ j : Fin NT, Real.exp (c j) * (dWT j * wealth j d)) Ok.pass.1
    (by
      --> ⊢ (Ex fun d => ∑ j, Real.exp (c ↑j) * (dWT ↑j * wealth (↑j) d)) ≤ 1
      grw [Ex_sum, ← Ok.base.2.2.2.2.2.2, sum_range]; gcongr with j; have := w j j.2
      --> j : Fin NT;  a✝ : j ∈ univ;  this : 0 < dWT ↑j
      --> ⊢ (Ex fun d => Real.exp (c ↑j) * (dWT ↑j * wealth (↑j) d)) ≤ dWT ↑j
      grw [Ex_mul_left, Ex_mul_left, (b j j.2).le, mul_left_comm, ← Real.exp_add, e, add_neg_cancel]; /-> ⊢ dWT ↑j * Real.exp 0 ≤ dWT ↑j -/ simp)
    (by have := (n · · |>.le); exact fun _ => sum_nonneg fun _ _ => mul_nonneg (by pos) (this ..)) (by simple)
    fun d e h => by unfold wealth; congr! 5; apply h; /-> d e : Draw;  h : ∀ (j : ℕ), j ≠ 4 → part d j = part e j;  x✝¹ : Fin NT;  a✝¹ : x✝¹ ∈ univ;  x✝ : ℕ;  a✝ : x✝ ∈ range 4  ⊢ x✝ ≠ 4 -/ grind only [mem_range]
  --> d : Draw
  --> h : ∑ j, Real.exp (c ↑j) * (dWT ↑j * wealth (↑j) d) < 1000000000 * (↑(randint (part d 4) 0 4096 + 1) / 4096)
  --> t : trial d = 1
  have a (j) (hj : j < NT) : c j ≤ nats d j := by
    have m := n d ⟨j, hj⟩
    --> m : 0 < dWT ↑⟨j, hj⟩ * wealth (↑⟨j, hj⟩) d
    rw [nats, Real.le_log_iff_exp_le (div_pos (by positivity) m), le_div_iff₀ m]
    --> ⊢ Real.exp (c j) * (dWT ↑⟨j, hj⟩ * wealth (↑⟨j, hj⟩) d) ≤ 1000000000 * (↑(randint (part d 4) 0 4096 + 1) / 4096)
    exact le_trans (by apply single_le_sum (fun j _ => (mul_pos (Real.exp_pos (c j.1)) (n d j)).le) (mem_univ ⟨j, hj⟩)) h.le
  subst e
  --> h : ∑ j, Real.exp ((fun j => spent 0 + spent 2 + spent 3 + NUM (dTS j / 6) * dLAM j * (mom (dTS j) - dCEN j)) ↑j) * (dWT ↑j * wealth (↑j) d) < …
  --> a : ∀ j < NT, (fun j => spent 0 + spent 2 + spent 3 + NUM (dTS j / 6) * dLAM j * (mom (dTS j) - dCEN j)) j ≤ nats d j
  have z := a 0 (by decide); simp [Ok.base] at z
  --> z : spent 0 + spent 2 + spent 3 ≤ nats d 0
  have k (i) (h : 18 ≤ i ∧ i < 23) : bm i ≤ BOPEN * mom i := by
    rw [mom, show i / 6 = 3 by omega]; refine black_law _ fun r => ?_
    --> r : ℕ  ⊢ 0 ≤ stat i r
    have := (inst% Ok.step i).1; have : 0 ≤ LO i := by cases h; /-> h : ∑ j, Real.exp ((fun j => spent 0 + spent 2 + spent 3 + NUM (dTS j / 6) * dLAM j * (mom (dTS j) - dCEN j)) ↑j) * (dWT ↑j * wealth (↑j) d) < 1000000000 * (↑(randint (part d 4) 0 4096 + 1) / 4096);  this : 0 < STEP i;  left✝ : 18 ≤ i;  right✝ : i < 23 -/ interval_cases i <;> simp [LO]
    unfold stat; /-> ⊢ 0 ≤ if r = 0 then 0 else LO i + STEP i * ↑((r - 1) / POS (i % 6) % WID (i % 6)) -/ pos
  have wl : hsW ≤ mom 12 := white_le
  obtain ⟨m0, m2, m3⟩ := means_nonneg
  --> m0 : 0 ≤ mn 0 0;  m2 : 0 ≤ hsW;  m3 : 0 ≤ bm 18
  have S (s) (h : 0 ≤ mom (6 * s)) (_ : 0 < dBASE s) : 0 ≤ spent s ∧ ∀ x ≥ spent s, mom (6 * s) ≤ x / (NUM s * dBASE s) := by
    have := N s; /-> this : 0 < NUM s -/ exact ⟨by unfold spent; positivity, fun x => (le_div_iff₀' (by positivity)).2⟩
  obtain ⟨-, -, -, _, _, _, -⟩ := Ok.base
  --> left✝² : 0 < dBASE 0;  left✝¹ : 0 < dBASE 2;  left✝ : 0 < dBASE 3
  obtain ⟨_, s0⟩ := S 0 m0 ‹_›; obtain ⟨_, s2⟩ := S 2 (m2.trans wl) ‹_›; obtain ⟨_, s3⟩ := S 3 (nonneg_of_mul_nonneg_right (m3.trans (inst% k 18)) B) ‹_›
  --> left✝² : 0 ≤ spent 0;  s0 : ∀ x ≥ spent 0, mom (6 * 0) ≤ x / (NUM 0 * dBASE 0);  left✝¹ : 0 ≤ spent 2
  --> s2 : ∀ x ≥ spent 2, mom (6 * 2) ≤ x / (NUM 2 * dBASE 2);  left✝ : 0 ≤ spent 3
  --> s3 : ∀ x ≥ spent 3, mom (6 * 3) ≤ x / (NUM 3 * dBASE 3)
  obtain ⟨u, hu, x, hx, y, hy, z, hz, g⟩ := cover_ok (nats d) z (trial_eq d ▸ t) ⟨‹_›, by linarith⟩ ⟨‹_›, by linarith⟩ ⟨‹_›, by linarith⟩
  --> u : ℝ;  hu : u ≤ spent 0 + spent 2 + spent 3;  x : ℝ;  hx : x ≥ spent 0;  y : ℝ;  hy : y ≥ spent 2
  --> z : ℝ;  hz : z ≥ spent 3
  --> g : cell u x y z (nats d 0) (nats d 1) (nats d 2) (nats d 3) (nats d 4) (nats d 5) (nats d 6) (nats d 7) (nats d 8) (nats d 9) (nats d 10) (nats d 11) (nats d 12) (nats d 13) < 0
  have L {i j} (h : j < NT ∧ j ≠ 0) (e : dTS j = i) : mom i ≤ limit j (nats d j - u) := by
    rw [limit, ← sub_le_iff_le_add', le_div_iff₀ (mul_pos (N _) ((l j h.1).resolve_left h.2)), ← e]; /-> ⊢ (mom (dTS j) - dCEN j) * (NUM (dTS j / 6) * dLAM j) ≤ nats d j - u -/ linarith only [a j h.1, hu]
  refine harm_ok gr (s0 x hx) ?_ ?_ ?_ ?_ ?_ ?_ ?_ (wl.trans (s2 y hy)) (by grw [inst% k 18, s3 z hz]) ?_ ?_ ?_ ?_ g
  rotate_left 7
  --> ⊢ bm 19 ≤ BOPEN * limit 10 (nats d 10 - u)
  iterate 4 exact (k _ (by omega)).trans (mul_le_mul_of_nonneg_left (L (by decide) (by simp only [Ok.ts])) B.le)
  --> ⊢ mn 0 1 ≤ min (limit 1 (nats d 1 - u)) (min (limit 2 (nats d 2 - u)) (limit 3 (nats d 3 - u)))
  repeat' with_reducible apply le_min
  --> ⊢ mn 0 1 ≤ limit 1 (nats d 1 - u)
  all_goals exact le_of_eq_of_le (by simp only [Ok.ts]; rfl) (L (by decide) rfl)

end

end
end

section -- Up.Junction

/-! The gauge on a line: its values for the two sides of the line multiply to at least 1. -/
set_option maxHeartbeats 1000000
noncomputable section
open Finset Classical Numerics

def e7 (u : ℕ → ℕ) := 1 * u 0 + 3 * u 1 + 9 * u 2 + 27 * u 3 + 81 * u 4 + 243 * u 5 + 729 * u 6
def meet (i o j p : ℕ) : ℝ := ∑ a : Flg, hw i o a.1 * (hw j p (dJA a.1) : ℝ) / 2 ^ 88
def junc (u v : ℕ → ℕ) := meet (e7 u) (e7 v) (e7 (u <| 11 - ·)) (e7 (v <| 11 - ·))
def gaugeOf (n u v : ℕ) := ∏ j ∈ range n, junc (dg u <| 5 * j + ·) (dg v <| 5 * j + ·)
def dotJ (c p) := ∑ a ∈ range (80 + 729 + 729), FA c a * FA p (dJA a)
theorem junc.nonneg (u v) : 0 ≤ junc u v := by unfold junc meet; /-> ⊢ 0 ≤ ∑ a, ↑(hw (e7 u) (e7 v) a.val) * ↑(hw (e7 fun x => u (11 - x)) (e7 fun x => v (11 - x)) (dJA a.val)) / 2 ^ 88 -/ positivity
theorem gaugeOf.nonneg (n u v) : 0 ≤ gaugeOf n u v := prod_nonneg (by pos)
theorem gaugeOf_le : ∃ B ≥ 1, ∀ n u v, gaugeOf n u v ≤ B ^ n := by
  obtain ⟨B, h⟩ := Finite.exists_le fun x : Lt 2187 × Lt 2187 × Lt 2187 × Lt 2187 => meet ◁ x
  --> B : ℝ
  --> h : ∀ (i : Lt 2187 × Lt 2187 × Lt 2187 × Lt 2187), meet i.1.val i.2.1.val i.2.2.1.val i.2.2.2.val ≤ B
  refine ⟨max B 1, by simp, fun n u v => (prod_le_prod (g := fun _ => max B 1) (by pos) fun j _ => le_max_of_le_left ?_).trans (by simp)⟩
  --> n u v j : ℕ;  x✝ : j ∈ range n  ⊢ (junc (fun x => dg u (5 * j + x)) fun x => dg v (5 * j + x)) ≤ B
  refine h (⟨_, ?_⟩, ⟨_, ?_⟩, ⟨_, ?_⟩, ⟨_, ?_⟩) <;> simp only [e7] <;> om

theorem Tri.shift {w o r x} (h : Tri w o r x) (s n) (hn : s + n ≤ w := by omega) : Tri n (o <| s + ·) (r <| s + ·) (x <| s + ·) :=
  ⟨fun i a => h.ver _ (by omega), fun i a => h.dia (s + i) (by omega)⟩
theorem dd_zero {a b c d e f x} (h1 : N3 a d x) (h2 : N3 b e x) (h3 : N3 c f x) (h : d < 3 ∧ e < 3 ∧ f < 3 ∧ x < 3 := by simp [*]) : dd a b c d e f = 0 :=
  if_neg (by unfold N3 at *; /-> h1 : ¬(a = d ∧ d = x);  h2 : ¬(b = e ∧ e = x);  h3 : ¬(c = f ∧ f = x)  ⊢ ¬(a = d ∧ b = e ∧ c = f ∧ d ≠ e ∧ e ≠ f ∧ d ≠ f) -/ omega)
def Inside (w) (u v : ℕ → ℕ) := ∃ a b, Tri w v u a ∧ Tri w u v b ∧ ∀ i, a i < 3 ∧ u i < 3 ∧ v i < 3 ∧ b i < 3
def encN (u : ℕ → ℕ) (s : ℕ) : ℕ → ℕ | 0 => 0 | n + 1 => u s + 3 * encN u (s + 1) n

theorem dg_encN {u} (h : ∀ i, u i < 3) {n i} (s) (hi : i < n) : dg (encN u s n) i = u (s + i) := by
  rw [← dg_enc (h <| s + ·) hi]; congr; clear hi
  --> ⊢ encN u s n = ∑ i ∈ range n, P3 i * u (s + i)
  induction n generalizing s <;> simp [encN, sum_range_succ', mul_sum, P3, *]; rw [add_comm]; congr! 2; /-> a✝¹ : ∀ (s : ℕ), encN u s n✝ = ∑ i ∈ range n✝, P3 i * u (s + i);  a✝ : x✝ ∈ range n✝  ⊢ 3 * (3 ^ x✝ * u (s + 1 + x✝)) = 3 ^ (x✝ + 1) * u (s + (x✝ + 1)) -/ ring_nf

namespace Inside
variable {u v : ℕ → ℕ} (h : Inside 12 u v)
include h
theorem symm : Inside 12 v u := let ⟨a, b, p, q, r⟩ := h; ⟨b, a, q, p, by simp [r]⟩
theorem rev : Inside 12 (u <| 11 - ·) (v <| 11 - ·) := let ⟨a, b, p, q, r⟩ := h; ⟨_, _, inst% p.rev 11, inst% q.rev 11, by simp [r]⟩
theorem bd (i) : u i < 3 := let ⟨_, _, _, _, r⟩ := h; (r i).2.1
theorem five (s) (hs : s < 8) : D5 (encN u s 5) (encN v s 5) = 0 := by
  simp only [D5, sum_range_succ, sum_range_zero, dg_encN h.bd, dg_encN h.symm.bd, Nat.reduceAdd, Nat.reduceLT]
  --> ⊢ 0 + (eq3 (u (s + 0)) (u (s + 1)) (u (s + 2)) + eq3 (v (s + 0)) (v (s + 1)) (v (s + 2))) + (eq3 (u (s + 1)) (u (s + 2)) (u (s + 3)) + eq3 (v (s + 1)) (v (s + 2)) (v (s + 3))) + (eq3 (u (s + 2)) (u (s + 3)) (u (s + 4)) + eq3 (v (s + 2)) (v (s + 3)) (v (s + 4))) + dd (u (s + 0)) (u (s + 2)) (u (s + 4)) (v (s + 1)) (v (s + 2)) (v (s + 3)) + dd (v (s + 0)) (v (s + 2)) (v (s + 4)) (u (s + 1)) (u (s + 2)) (u (s + 3)) = 0
  obtain ⟨a, b, p, q, r⟩ := h
  --> a b : ℕ → ℕ;  p : Tri 12 v u a;  q : Tri 12 u v b
  --> r : ∀ (i : ℕ), a i < 3 ∧ u i < 3 ∧ v i < 3 ∧ b i < 3
  have k {u v a} (p : Tri 5 u v a) (h : ∀ i, v i < 3 ∧ a i < 3) := And.intro (dd_zero (inst% p.dia 0).1 (inst% p.ver 2) (N3_comm.1 (inst% p.dia 2).2.1))
    (And.intro (inst% p.dia 0).2.2.2.2 (And.intro (inst% p.dia 1).2.2.2.2 (inst% p.dia 2).2.2.2.2))
  --> k : ∀ {u v a : ℕ → ℕ}, Tri 5 u v a → (∀ (i : ℕ), v i < 3 ∧ a i < 3) → dd (u 0) (u 2) (u (2 + 2)) (v (0 + 1)) (v 2) (v (2 + 1)) = 0 ∧ N3 (u 0) (u (0 + 1)) (u (0 + 2)) ∧ N3 (u 1) (u (1 + 1)) (u (1 + 2)) ∧ N3 (u 2) (u (2 + 1)) (u (2 + 2))
  simp only [← eq3_zero] at k
  --> k : ∀ {u v a : ℕ → ℕ}, Tri 5 u v a → (∀ (i : ℕ), v i < 3 ∧ a i < 3) → … ∧ eq3 (u 0) (u (0 + 1)) (u (0 + 2)) = 0 ∧ eq3 (u 1) (u (1 + 1)) (u (1 + 2)) = 0 ∧ eq3 (u 2) (u (2 + 1)) (u (2 + 2)) = 0
  simp only [k (p.shift s 5) (by simp [r]), k (q.shift s 5) (by simp [r])]
theorem codes : letI i := encN u 1 6; letI w := (u <| 11 - ·); letI s := encN w 3 4
    e7 u / 3 = i ∧ e7 u % 243 = encN u 0 5 ∧ i % 243 = encN u 1 5 ∧ i / 3 = encN u 2 5 ∧ e7 u < 2187 ∧ i < 729 ∧ encN u 1 2 < 9 ∧ encN u 3 2 < 9 ∧
    encN w 3 2 + i / 243 * 9 + i / 81 % 3 * 27 = s ∧ i / 9 + 81 * (s / 3 % 3) = encN u 3 5 ∧ s + 81 * (i / 27 % 3) = encN w 3 5 ∧
    encN u 3 4 / 9 = i / 81 ∧ 9 * encN u 3 4 + encN u 1 2 = i := by
  have a (i x) : (u i + 3 * x) / 3 = x ∧ (u i + 3 * x) % 3 = u i := by have := h.bd i; /-> this : u i < 3 -/ omega
  have b (x : ℕ) : x / 243 = x / 81 / 3 ∧ x / 81 = x / 27 / 3 ∧ x / 27 = x / 9 / 3 ∧ x / 9 = x / 3 / 3 := by omega
  have c : ∀ i < 11, u i < 3 := fun i _ => h.bd i
  simp only [Nat.forall_lt_succ_right] at c
  --> c : (((((((((((∀ m < 0, u m < 3) ∧ u 0 < 3) ∧ u 1 < 3) ∧ u 2 < 3) ∧ u 3 < 3) ∧ u 4 < 3) ∧ u 5 < 3) ∧ u 6 < 3) ∧ u 7 < 3) ∧ u 8 < 3) ∧ u 9 < 3) ∧ u 10 < 3
  simp only [encN, e7, a, b, Nat.reduceAdd, Nat.reduceSub]; and_intros <;> first | trivial | omega
variable [Ok]
theorem ends : D6 (encN u 1 6) (encN v 1 6) = 0 ∧ CL (encN v 1 6) (encN u 1 6) = dJC (CL (encN u 1 6) (encN v 1 6)) ∧
    17592186044416 ≤ G1 (e7 u) (e7 v) * G1 (e7 v) (e7 u) := by
  refine ⟨?_, (Ok.cl _ ?_ _ ?_).2.2.resolve_left ?_, (Ok.gg _ ?_ _ ?_).resolve_left ?_⟩ <;> simp [D6, h.codes, h.symm.codes, h.five]
end Inside

theorem le_dotJ [Ok] {c p} (hc : c < 19683) (e : pt c (p % 729) = p) : 2 ^ 18 * RLO c (p % 729) ≤ dotJ c p := by
  have a (c p) (e : dSB (p / 729) = c / 729) : pinw c p ≤ ∑ k ∈ range 729, FA c (80 + k) * FA p (809 + k) := by
    rw [sum_congr rfl fun k h => by rw [FA, if_neg (by omega), if_pos (by grind only [mem_range]), show _ - 80 = pt p k by unfold pt; omega, add_mul], sum_add_distrib]
    --> ⊢ pinw c p ≤ ∑ x ∈ range 729, (if c % 729 + 80 = 80 + x then dT c else 0) * FA p (809 + x) + ∑ x ∈ range 729, cd (dFS c 0 * dTB (pt p x)) 16777216 * FA p (809 + x)
    refine add_le_add (by simp [add_comm 80, Nat.mod_lt]) (Nat.div_le_of_le_mul ?_)
    --> ⊢ dFS c 0 * BGS p ≤ 16777216 * ∑ x ∈ range 729, cd (dFS c 0 * dTB (pt p x)) 16777216 * FA p (809 + x)
    simp only [BGS, mul_sum, ← mul_assoc]; gcongr 2; /-> x : ℕ;  a✝ : x ∈ range 729  ⊢ dFS c 0 * dTB (pt p x) ≤ 16777216 * cd (dFS c 0 * dTB (pt p x)) 16777216 -/ exact (le_cd _).trans_eq (mul_comm ..)
  have s : dSB (c / 729) = p / 729 := by unfold pt at e; /-> e : dSB (c / 729) * 729 + p % 729 = p -/ omega
  rw [RLO, e]; refine (Nat.mul_div_le ..).trans ?_
  --> ⊢ soft c p + pinw c p + pinw p c ≤ dotJ c p
  grw [a p c s, a c p (s ▸ Ok.sb _ (by omega)), dotJ, sum_range_add _ (80 + 729), sum_range_add _ 80]
  --> ⊢ soft c p + ∑ k ∈ range 729, FA c (80 + k) * FA p (809 + k) + ∑ k ∈ range 729, FA p (80 + k) * FA c (809 + k) ≤ ∑ x ∈ range 80, FA c x * FA p (dJA x) + ∑ x ∈ range 729, FA c (80 + x) * FA p (dJA (80 + x)) + ∑ x ∈ range 729, FA c (80 + 729 + x) * FA p (dJA (80 + 729 + x))
  refine le_of_eq (congrArg₂ _ (congrArg₂ _ ?_ (sum_congr rfl fun k h => ?_)) (sum_congr rfl fun k h => ?_))
  --> ⊢ soft c p = ∑ x ∈ range 80, FA c x * FA p (dJA x)
  · rw [soft, sum_blocks _ 20 4]; simp only [sum_blocks _ 5 4, zero_ne_one, false_and, if_false, add_assoc]
  --> k : ℕ;  h : k ∈ range 729  ⊢ FA c (80 + k) * FA p (809 + k) = FA c (80 + k) * FA p (dJA (80 + k))
  · rw [Ok.ja k (mem_range.1 h)]
  --> k : ℕ;  h : k ∈ range 729
  --> ⊢ FA p (80 + k) * FA c (809 + k) = FA c (80 + 729 + k) * FA p (dJA (80 + 729 + k))
  · rw [mem_range] at h; /-> h : k < 729 -/ rw [← Ok.ja k h, (Ok.flag _ (by omega)).2.2.2.1, mul_comm]

theorem Inside.junc_ge [Ok] {u v} (h : Inside 12 u v) : 1 ≤ junc v u * junc u v := by
  have e := And.intro (And.intro h.codes h.symm.codes) (And.intro h.rev.codes h.rev.symm.codes)
  have m (i o j p) : meet i o j p = G1 i o * G1 j p * dotJ (CL (i / 3) (o / 3)) (CL (j / 3) (p / 3)) / 2 ^ 88 := by
    simp only [meet, hw, dotJ, sum_Lt]; push_cast; rw [mul_sum, sum_div]; congr! 1; /-> x✝ : Flg;  a✝ : x✝ ∈ univ  ⊢ ↑(G1 i o) * ↑(FA (CL (i / 3) (o / 3)) x✝.val) * (↑(G1 j p) * ↑(FA (CL (j / 3) (p / 3)) (dJA x✝.val))) / 2 ^ 88 = ↑(G1 i o) * ↑(G1 j p) * (↑(FA (CL (i / 3) (o / 3)) x✝.val) * ↑(FA (CL (j / 3) (p / 3)) (dJA x✝.val))) / 2 ^ 88 -/ ring
  have a := h.ends; have b := h.rev.ends; have f := h.rev.five
  --> a : D6 (encN u 1 6) (encN v 1 6) = 0 ∧ CL (encN v 1 6) (encN u 1 6) = dJC (CL (encN u 1 6) (encN v 1 6)) ∧ 17592186044416 ≤ G1 (e7 u) (e7 v) * G1 (e7 v) (e7 u)
  --> b : D6 (encN (fun x => u (11 - x)) 1 6) (encN (fun x => v (11 - x)) 1 6) = 0 ∧ CL (encN (fun x => v (11 - x)) 1 6) (encN (fun x => u (11 - x)) 1 6) = dJC (CL (encN (fun x => u (11 - x)) 1 6) (encN (fun x => v (11 - x)) 1 6)) ∧ 17592186044416 ≤ G1 (e7 fun x => u (11 - x)) (e7 fun x => v (11 - x)) * G1 (e7 fun x => v (11 - x)) (e7 fun x => u (11 - x))
  --> f : ∀ s < 8, D5 (encN (fun x => u (11 - x)) s 5) (encN (fun x => v (11 - x)) s 5) = 0
  unfold junc; generalize (u <| 11 - ·) = s, (v <| 11 - ·) = t at *
  --> s t : ℕ → ℕ
  --> b : D6 (encN s 1 6) (encN t 1 6) = 0 ∧ CL (encN t 1 6) (encN s 1 6) = dJC (CL (encN s 1 6) (encN t 1 6)) ∧ 17592186044416 ≤ G1 (e7 s) (e7 t) * G1 (e7 t) (e7 s)
  --> f : ∀ s_1 < 8, D5 (encN s s_1 5) (encN t s_1 5) = 0
  --> ⊢ 1 ≤ meet (e7 v) (e7 u) (e7 t) (e7 s) * meet (e7 u) (e7 v) (e7 s) (e7 t)
  have n := Ok.near (encN u 1 6) (by simp [e]) (encN v 1 6) (by simp [e]) (encN s 3 2) (by simp [e]) (encN t 3 2) (by simp [e])
  --> n : 0 < D6 (encN u 1 6) (encN v 1 6) ∨ near (encN u 1 6) (encN v 1 6) (encN s 3 2 + encN u 1 6 / 243 * 9 + encN u 1 6 / 81 % 3 * 27) (encN t 3 2 + encN v 1 6 / 243 * 9 + encN v 1 6 / 81 % 3 * 27) = 0
  simp only [near, a, e, f, h.five, Nat.reduceLT, lt_irrefl, false_or, if_false, add_zero, Ok.cl] at n
  --> n : (if CL (encN s 1 6) (encN t 1 6) / 729 = dSB (CL (encN u 1 6) (encN v 1 6) / 729) then far (CL (encN u 1 6) (encN v 1 6)) (encN s 3 4) (encN t 3 4) else 1) = 0
  split_ifs at n with k
  --> k : CL (encN s 1 6) (encN t 1 6) / 729 = dSB (CL (encN u 1 6) (encN v 1 6) / 729)
  --> n : far (CL (encN u 1 6) (encN v 1 6)) (encN s 3 4) (encN t 3 4) = 0
  obtain ⟨z, z0, z1⟩ : ∃ z < 81, z % 9 = encN s 1 2 ∧ z / 9 = encN t 1 2 :=
    ⟨encN s 1 2 + 9 * encN t 1 2, by have : encN s 1 2 < 9 ∧ encN t 1 2 < 9 := (by simp [e]); clear * - this; /-> ⊢ encN s 1 2 + 9 * encN t 1 2 < 81 ∧ (encN s 1 2 + 9 * encN t 1 2) % 9 = encN s 1 2 ∧ (encN s 1 2 + 9 * encN t 1 2) / 9 = encN t 1 2 -/ omega⟩
  have n := sum_eq_zero_iff.1 n z (mem_range.2 z0)
  simp only [zero_ne_one, false_and, if_false, z1, e, b] at n
  --> n : 1 - OKP (CL (encN u 1 6) (encN v 1 6)) (CL (encN s 1 6) (encN t 1 6) % 729) - 0 = 0
  have c := (Ok.cl (encN u 1 6) (by simp [e]) (encN v 1 6) (by simp [e])).1
  --> c : CL (encN u 1 6) (encN v 1 6) < 19683
  have d := (Ok.cl (encN v 1 6) (by simp [e]) (encN u 1 6) (by simp [e])).1
  --> d : CL (encN v 1 6) (encN u 1 6) < 19683
  simp only [m, e, a, b] at d ⊢
  --> d : dJC (CL (encN u 1 6) (encN v 1 6)) < 19683
  --> ⊢ 1 ≤ ↑(G1 (e7 v) (e7 u)) * ↑(G1 (e7 t) (e7 s)) * ↑(dotJ (dJC (CL (encN u 1 6) (encN v 1 6))) (dJC (CL (encN s 1 6) (encN t 1 6)))) / 2 ^ 88 * (↑(G1 (e7 u) (e7 v)) * ↑(G1 (e7 s) (e7 t)) * ↑(dotJ (CL (encN u 1 6) (encN v 1 6)) (CL (encN s 1 6) (encN t 1 6))) / 2 ^ 88)
  replace a := a.2.2; replace b := b.2.2; clear * - a b c d k n
  --> a : 17592186044416 ≤ G1 (e7 u) (e7 v) * G1 (e7 v) (e7 u)
  --> b : 17592186044416 ≤ G1 (e7 s) (e7 t) * G1 (e7 t) (e7 s)
  generalize CL (encN u 1 6) _ = x, CL (encN s 1 6) (encN t 1 6) = p at *
  --> x p : ℕ;  k : p / 729 = dSB (x / 729);  n : 1 - OKP x (p % 729) - 0 = 0;  c : x < 19683
  --> d : dJC x < 19683  ⊢ 1 ≤ … * ↑(dotJ (dJC x) (dJC p)) / 2 ^ 88 * (… * ↑(dotJ x p) / 2 ^ 88)
  have e : pt x (p % 729) = p := by unfold pt; /-> ⊢ dSB (x / 729) * 729 + p % 729 = p -/ omega
  rw [OKP, e] at n; split_ifs at n with l
  --> l : pt (dJC x) (dJC p % 729) = dJC p ∧ 4503599627370496 ≤ RLO x (p % 729) * RLO (dJC x) (dJC p % 729)
  --> n : 1 - 1 - 0 = 0
  grw [← le_dotJ c e, ← le_dotJ d l.1]
  --> ⊢ 1 ≤ … * ↑(2 ^ 18 * RLO (dJC x) (dJC p % 729)) / 2 ^ 88 * (… * ↑(2 ^ 18 * RLO x (p % 729)) / 2 ^ 88)
  have := Nat.mul_le_mul (Nat.mul_le_mul a b) l.2
  --> this : 17592186044416 * 17592186044416 * 4503599627370496 ≤ G1 (e7 u) (e7 v) * G1 (e7 v) (e7 u) * (G1 (e7 s) (e7 t) * G1 (e7 t) (e7 s)) * (RLO x (p % 729) * RLO (dJC x) (dJC p % 729))
  rify at this; push_cast; /-> this : … ≤ ↑(G1 (e7 u) (e7 v)) * ↑(G1 (e7 v) (e7 u)) * (↑(G1 (e7 s) (e7 t)) * ↑(G1 (e7 t) (e7 s))) * (↑(RLO x (p % 729)) * ↑(RLO (dJC x) (dJC p % 729)))  ⊢ 1 ≤ … * (262144 * ↑(RLO (dJC x) (dJC p % 729))) / 2 ^ 88 * (… * (262144 * ↑(RLO x (p % 729))) / 2 ^ 88) -/ linarith only [this]

end
end

section -- Up.Fold

/-! Cut the square into strips, and double each strip by Cauchy-Schwarz. -/
set_option maxHeartbeats 400000
noncomputable section
open Finset Classical Numerics

theorem paths_fold {S : Type} [Fintype S] {T : S → S → ℝ} {a b : S → ℝ} (h : ∀ x y, T x y ≠ 0 → 1 ≤ a x * b x ∧ 1 ≤ a y * b y)
    (a0 : ∀ x, 0 ≤ a x) (b0 : ∀ x, 0 ≤ b x) (k) :
    (∑ x, paths T (k + 1) x) ^ 2 ≤ (∑ x, b x) * ((∑ x, ∑ y, a x * (b y * T x y ^ 2)) ^ (k + 1) * ∑ x, a x) := by
  have c (k) : ∑ x, a x * paths T k x ^ 2 ≤ (∑ x, ∑ y, a x * (b y * T x y ^ 2)) ^ k * ∑ x, a x := by
    induction k with | zero => simp [paths] | succ k ih =>
    --> ih : ∑ x, a x * paths T k x ^ 2 ≤ (∑ x, ∑ y, a x * (b y * T x y ^ 2)) ^ k * ∑ x, a x
    --> ⊢ ∑ x, a x * paths T (k + 1) x ^ 2 ≤ (∑ x, ∑ y, a x * (b y * T x y ^ 2)) ^ (k + 1) * ∑ x, a x
    grw [pow_succ' _ k, mul_assoc, ← ih, sum_mul]; swap; /-> ⊢ 0 ≤ ∑ x, ∑ y, a x * (b y * T x y ^ 2) -/ pos
    --> ⊢ ∑ x, a x * paths T (k + 1) x ^ 2 ≤ ∑ i, (∑ y, a i * (b y * T i y ^ 2)) * ∑ x, a x * paths T k x ^ 2
    gcongr 1 with x; rw [← mul_sum, mul_assoc]; gcongr; /-> x : S;  a✝ : x ∈ univ  ⊢ 0 ≤ a x -/ pos
    --> x : S;  a✝ : x ∈ univ  ⊢ paths T (k + 1) x ^ 2 ≤ (∑ i, b i * T x i ^ 2) * ∑ x, a x * paths T k x ^ 2
    refine sum_sq_le_sum_mul_sum_of_sq_le_mul _ (by pos) (by pos) fun y _ => ?_
    --> y : S;  x✝ : y ∈ univ  ⊢ (T x y * paths T k y) ^ 2 ≤ b y * T x y ^ 2 * (a y * paths T k y ^ 2)
    by_cases e : T x y = 0; simp [e]; /-> e : ¬T x y = 0 -/ linear_combination (T x y * paths T k y) ^ 2 * (h x y e).2
  grw [← c]; swap; /-> ⊢ 0 ≤ ∑ x, b x -/ pos
  --> ⊢ (∑ x, paths T (k + 1) x) ^ 2 ≤ (∑ x, b x) * ∑ x, a x * paths T (k + 1) x ^ 2
  refine sum_sq_le_sum_mul_sum_of_sq_le_mul _ (by pos) (by pos) fun x _ => ?_
  --> x : S;  x✝ : x ∈ univ  ⊢ paths T (k + 1) x ^ 2 ≤ b x * (a x * paths T (k + 1) x ^ 2)
  by_cases! e : ∀ y, T x y = 0; simp [paths, e]; /-> e : ∃ y, T x y ≠ 0 -/ linear_combination paths T (k + 1) x ^ 2 * (h x _ e.choose_spec).1

theorem upper_of_count {D u : ℝ} (hD : 1 ≤ D) (hu : 0 ≤ u) (h : ∀ L ≥ 24, (Problem.count L : ℝ) ^ 2 ≤ D ^ L * Real.exp (2 * u * L ^ 2)) : Upper u := by
  have t := (tendsto_const_div_atTop_nhds_zero_nat (Real.log D / 2)).add_const u
  --> t : Filter.Tendsto (fun x => Real.log D / 2 / ↑x + u) Filter.atTop (nhds (0 + u))
  rw [zero_add] at t; rw [← t.limsup_eq]
  --> t : Filter.Tendsto (fun x => Real.log D / 2 / ↑x + u) Filter.atTop (nhds u)
  --> ⊢ Upper (Filter.limsup (fun x => Real.log D / 2 / ↑x + u) Filter.atTop)
  refine Filter.limsup_le_limsup (Filter.eventually_atTop.2 ⟨24, fun L l => ?_⟩)
    (Filter.isCoboundedUnder_le_of_le _ (x := 0) fun _ => by positivity) t.isBoundedUnder_le
  --> L : ℕ;  l : 24 ≤ L
  --> ⊢ (fun L => Real.log ↑(Problem.count L) / ↑L ^ 2) L ≤ (fun x => Real.log D / 2 / ↑x + u) L
  have := Real.log_nonneg hD
  --> this : 0 ≤ Real.log D
  rcases (Problem.count L).eq_zero_or_pos with e | e; simp [e]; /-> e : Problem.count L = 0  ⊢ 0 ≤ Real.log D / 2 / ↑L + u -/ positivity
  --> e : Problem.count L > 0
  have := Real.log_le_log (by positivity) (h L l)
  --> this : Real.log (↑(Problem.count L) ^ 2) ≤ Real.log (D ^ L * Real.exp (2 * u * ↑L ^ 2))
  rw [Real.log_mul (by positivity) (by positivity)] at this; simp at this
  --> this : 2 * Real.log ↑(Problem.count L) ≤ ↑L * Real.log D + 2 * u * ↑L ^ 2
  dsimp only; field_simp; /-> ⊢ Real.log ↑(Problem.count L) * 2 ≤ ↑L * (Real.log D + ↑L * 2 * u) -/ linarith

abbrev Block := (Col × Col) × Mid × Col × Col
def rightOf (B : Block) (a : Flg × Flg) := (half B.1.1.1 B.1.2.1 ◀ B.2.1) B.2.2.1.1 B.2.2.2.1 a.1.1 a.2.1
def leftOf (B : Block) (a : Flg × Flg) := (half B.2.2.2.1 B.2.2.1.1 ◀ (Jm B.2.1)) B.1.2.1 B.1.1.1 (dJA a.1.1) (dJA a.2.1)
def Ym (A B : Block) := if B.1 = A.2.2 then ∑ a, rightOf A a * leftOf B a else 0
theorem leftOf.nonneg (B a) : 0 ≤ leftOf B a := half0 ..
theorem Ym.nonneg (A B) : 0 ≤ Ym A B := by unfold Ym rightOf; /-> ⊢ 0 ≤ if B.1 = A.2.2 then ∑ a, half A.1.1.val A.1.2.val A.2.1.1.val A.2.1.2.1.val A.2.1.2.2.val A.2.2.1.val A.2.2.2.val a.1.val a.2.val * leftOf B a else 0 -/ pos
abbrev Tri3 {L} (a b c : Lt (3 ^ L)) := Tri L (dg a.1) (dg b.1) (dg c.1)

theorem bad2_zero {u v w} (h : bad3 u v w = 0) : bad2 u v = 0 := sum_eq_zero fun k hk => ite_eq_right_iff.2 fun a => by
  --> ⊢ dd (dg u (T0 k)) (dg u k) (dg u (k + 2)) (dg v (T1 k)) (dg v k) (dg v (k + 1)) = 0
  rw [bad3_zero] at h
  --> h : ∀ k < 24, N3 (dg u k) (dg v k) (dg w k) ∧ N3 (dg u (T0 k)) (dg v (T1 k)) (dg w k) ∧ N3 (dg u k) (dg v (T1 k)) (dg w (T0 k))
  obtain ⟨b, c⟩ : k + 2 < 24 ∧ T0 (k + 2) = k ∧ T1 (k + 2) = k + 1 := by revert k; /-> ⊢ ∀ k ∈ range 24, k % 12 < 10 → k + 2 < 24 ∧ T0 (k + 2) = k ∧ T1 (k + 2) = k + 1 -/ decide
  exact dd_zero (inst% h k).2.1 (inst% h k).1 (by simpa only [c] using (h _ b).2.2) (by simp)

section
variable [Ok]

theorem grows_Y (h : Grows Ym) : Grows X := by
  obtain ⟨u, u0, ⟨B, p⟩, h⟩ := h
  --> u : Block → ℝ;  u0 : ∀ (x : Block), 0 ≤ u x;  h : ∀ (x : Block), u x ≤ ∑ y, Ym x y * u y;  B : Block
  --> p : 0 < u B
  let v (x : St) := ∑ z, leftOf ((x.1, x.2.1), z) x.2.2 * u ((x.1, x.2.1), z)
  have a (B) : u B ≤ ∑ a, rightOf B a * v (B.2.2.1, B.2.2.2, a) := by
    grw [h, Fintype.sum_prod_type, Fintype.sum_eq_single B.2.2 fun x h => by simp [Ym, h]]
    --> ⊢ ∑ y, Ym B (B.2.2, y) * u (B.2.2, y) ≤ ∑ a, rightOf B a * v (B.2.2.1, B.2.2.2, a)
    simp only [Ym, if_true, v, sum_mul, mul_sum, mul_assoc]; /-> ⊢ ∑ x, ∑ x_1, rightOf B x_1 * (leftOf (B.2.2, x) x_1 * u (B.2.2, x)) ≤ ∑ x, ∑ i, rightOf B x * (leftOf ((B.2.2.1, B.2.2.2), i) x * u ((B.2.2.1, B.2.2.2), i)) -/ rw [sum_comm]
  refine ⟨v, by unfold v; pos, ?_, fun x => ?_⟩
  --> ⊢ ∃ x, 0 < v x
  · by_contra! k; grw [a, k] at p; simp at p; /-> p : 0 < ∑ a, rightOf B a * v (B.2.2.1, B.2.2.2, a);  k : ∀ (x : St), v x ≤ 0;  a : Flg × Flg;  a✝ : a ∈ univ  ⊢ 0 ≤ rightOf B a -/ apply half0
  --> x : St  ⊢ v x ≤ ∑ y, X x y * v y
  conv_lhs => unfold v
  --> ⊢ ∑ z, leftOf ((x.1, x.2.1), z) x.2.2 * u ((x.1, x.2.1), z) ≤ ∑ y, X x y * v y
  grw [a]; swap; /-> z : Mid × Col × Col;  a✝ : z ∈ univ  ⊢ 0 ≤ leftOf ((x.1, x.2.1), z) x.2.2 -/ pos
  --> ⊢ ∑ z, leftOf ((x.1, x.2.1), z) x.2.2 * ∑ a, rightOf ((x.1, x.2.1), z) a * v (((x.1, x.2.1), z).2.2.1, ((x.1, x.2.1), z).2.2.2, a) ≤ ∑ y, X x y * v y
  simp only [X, sum_mul]; rw [sum_comm, Fintype.sum_prod_type]; gcongr 1 with m
  --> m : Mid;  a✝ : m ∈ univ
  --> ⊢ ∑ y, leftOf ((x.1, x.2.1), m, y) x.2.2 * ∑ x_1, rightOf ((x.1, x.2.1), m, y) x_1 * v ((m, y).2.1, (m, y).2.2, x_1) ≤ ∑ x_1, W x m x_1 * v x_1
  simp only [Fintype.sum_prod_type (α₁ := Col), mul_sum, ← mul_assoc, W, wt, leftOf, rightOf, Jm, le_rfl]

theorem le_lnk {u v} (h : bads u v = 0) : 1 / 2 ^ 176 / Real.exp (120 * U) ≤ lnk u v * lnk v u := by
  have := SCALE_pos
  --> this : 0 < SCALE
  rw [lnk, lnk, if_neg (by omega), if_neg (by unfold bads at *; omega), mul_mul_mul_comm, ← prod_mul_distrib]
  --> ⊢ 1 / 2 ^ 176 / Real.exp (120 * U) ≤ SCALE * SCALE * ∏ x ∈ range 24, mu u v x * mu v u x
  grw [← prod_le_prod (f := fun _ => 1) (by simp) fun k _ => ?_]
  --> ⊢ 1 / 2 ^ 176 / Real.exp (120 * U) ≤ SCALE * SCALE * ∏ i ∈ range 24, 1
  · rw [prod_const, card_range, SCALE, Real.exp_neg, show 120 * U = 60 * U + 60 * U by ring, Real.exp_add]; apply le_of_eq; /-> ⊢ 1 / 2 ^ 176 / (Real.exp (60 * U) * Real.exp (60 * U)) = (Real.exp (60 * U))⁻¹ / 2 ^ 88 * ((Real.exp (60 * U))⁻¹ / 2 ^ 88) * 1 ^ 24 -/ field
  --> k : ℕ;  x✝ : k ∈ range 24  ⊢ 1 ≤ mu u v k * mu v u k
  · have e (k) : duo v u k = j9 (duo u v k) := by unfold j9 duo; /-> ⊢ 3 * dg v k + dg u k = 3 * ((3 * dg u k + dg v k) % 3) + (3 * dg u k + dg v k) / 3 -/ om
    have := (inst% Ok.mu (k % 12) 0 (duo u v (T0 k)) (duo u v (T1 k)) (duo u v k)).2.2
    --> this : 281474976710656 ≤ dMU (k % 12) (duo u v (T0 k)) (duo u v (T1 k)) (duo u v k) * dMU (k % 12) (j9 (duo u v (T0 k))) (j9 (duo u v (T1 k))) (j9 (duo u v k))
    simp only [mu, e]; rify at this; /-> this : 281474976710656 ≤ ↑(dMU (k % 12) (duo u v (T0 k)) (duo u v (T1 k)) (duo u v k)) * ↑(dMU (k % 12) (j9 (duo u v (T0 k))) (j9 (duo u v (T1 k))) (j9 (duo u v k)))  ⊢ 1 ≤ ↑(dMU (k % 12) (duo u v (T0 k)) (duo u v (T1 k)) (duo u v k)) / 16777216 * (↑(dMU (k % 12) (j9 (duo u v (T0 k))) (j9 (duo u v (T1 k))) (j9 (duo u v k))) / 16777216) -/ linarith only [this]

theorem le_Ym (c : ℕ → Col) (r : ℕ → ℕ → ℕ) (e : ∀ i, ∀ k < 24, dg (c i).1 k = r k i) (h : ∀ k < 24, Tri 12 (r (T0 k)) (r (T1 k)) (r k)) :
    junc (r 22) (r 23) * junc (r 10) (r 11) / Real.exp (120 * U) ≤ Ym ((c 0, c 1), (c 2, c 3, c 4), c 5, c 6) ((c 5, c 6), (c 7, c 8, c 9), c 10, c 11) := by
  have a (i) (hi : i < 12) : bad1 (c i).1 = 0 := bad1_zero.2 fun k hk => by simp [e, hk, (h k hk).ver i hi]
  have b (i j l) (hi : j = i + 1 ∧ l = i + 2 ∧ l < 12) : bad3 (c i).1 (c j).1 (c l).1 = 0 := bad3_zero.2 fun k hk => by
    --> i j l : ℕ;  hi : j = i + 1 ∧ l = i + 2 ∧ l < 12;  k : ℕ;  hk : k < 24
    --> ⊢ N3 (dg (c i).val k) (dg (c j).val k) (dg (c l).val k) ∧ N3 (dg (c i).val (T0 k)) (dg (c j).val (T1 k)) (dg (c l).val k) ∧ N3 (dg (c i).val k) (dg (c j).val (T1 k)) (dg (c l).val (T0 k))
    simp [e, hi, hk, inst% (h k hk).dia i]
  have d (i j l hi) := (bad3_comm ..).1 (b i j l hi)
  --> d : ∀ (i j l : ℕ), j = i + 1 ∧ l = i + 2 ∧ l < 12 → bad3 (c l).val (c j).val (c i).val = 0
  have l := le_lnk (u := (c 5).1) (v := (c 6).1) (by simp [bads, a, bad2_zero (b 5 6 7 (by omega)), bad2_zero (d 4 5 6 (by omega))])
  --> l : 1 / 2 ^ 176 / Real.exp (120 * U) ≤ lnk (c 5).val (c 6).val * lnk (c 6).val (c 5).val
  rw [Ym, if_pos rfl, Fintype.sum_prod_type_right]; simp only [junc, meet, sum_mul_sum, sum_div]; gcongr 2 with x _ y _
  --> x : Flg;  a✝¹ : x ∈ univ;  y : Flg;  a✝ : y ∈ univ
  --> ⊢ ↑(hw (e7 (r 22)) (e7 (r 23)) x.val) * ↑(hw (e7 fun x => r 22 (11 - x)) (e7 fun x => r 23 (11 - x)) (dJA x.val)) / 2 ^ 88 * (↑(hw (e7 (r 10)) (e7 (r 11)) y.val) * ↑(hw (e7 fun x => r 10 (11 - x)) (e7 fun x => r 11 (11 - x)) (dJA y.val)) / 2 ^ 88) / Real.exp (120 * U) ≤ rightOf … (y, x) * leftOf … (y, x)
  simp only [rightOf, leftOf, Jm]; rw [half, half, if_neg (by simp [a, b]), if_neg (by simp [a, d])]
  simp only [row, e, e7, Nat.reduceSub, Nat.reduceLT]
  grw [mul_assoc (lnk _ _), mul_assoc (lnk _ _) (Nat.cast _), mul_mul_mul_comm, ← l]; apply le_of_eq; field_simp

theorem ring_sum (g : ¬Grows X) : ∃ C ≥ 1, ∀ n L, 5 * n + 7 ≤ L ∧ L < 5 * n + 12 → ∀ (ι : Type) (s : Finset ι) (r : ι → ℕ → Lt (3 ^ L)),
    (∀ i ∈ s, ∀ k < 24, Tri3 (r i (T0 k)) (r i (T1 k)) (r i k)) → (∀ i ∈ s, ∀ j ∈ s, (∀ k < 24, r i k = r j k) → i = j) →
    ∑ i ∈ s, gaugeOf n (r i 22).1 (r i 23).1 * gaugeOf n (r i 10).1 (r i 11).1 ≤ C * Real.exp (120 * U) ^ n := by
  obtain ⟨C, hC⟩ := paths_bounded Ym.nonneg (mt grows_Y g)
  --> C : ℝ;  hC : ∀ (n : ℕ), ∑ x, paths Ym n x ≤ C
  refine ⟨max (Fintype.card (Lt 4 → Col) * C) 1, le_max_right .., fun n L l ι s r h inj => ?_⟩
  --> n L : ℕ;  l : 5 * n + 7 ≤ L ∧ L < 5 * n + 12;  ι : Type;  s : Finset ι;  r : ι → ℕ → Lt (3 ^ L)
  --> h : ∀ i ∈ s, ∀ k < 24, Tri3 (r i (T0 k)) (r i (T1 k)) (r i k)
  --> inj : ∀ i ∈ s, ∀ j ∈ s, (∀ k < 24, r i k = r j k) → i = j
  --> ⊢ … ≤ max (↑(Fintype.card (Lt 4 → Col)) * C) 1 * Real.exp (120 * U) ^ n
  let c i j t := mkCol fun k => dg (r i k).1 (5 * j + t)
  have := sum_le_tagged (W := fun A (_ : Unit) B => Ym A B) (by pos) n s (fun i j => let c := c i j; ((c 0, c 1), (c 2, c 3, c 4), c 5, c 6))
    (fun _ _ => ()) (fun i (t : Lt 4) => c i n (7 + t.1)) fun i a j b p q _ => inj i a j b fun k hk => Lt.ext <| dg_ext L fun z hz => by
      --> i : ι;  a : i ∈ s;  j : ι;  b : j ∈ s;  p : (fun t => c i n (7 + t.val)) = fun t => c j n (7 + t.val)
      --> q : ∀ k ≤ n, (let c := c i k; ((c 0, c 1), (c 2, c 3, c 4), c 5, c 6)) = let c := c j k; ((c 0, c 1), (c 2, c 3, c 4), c 5, c 6)
      --> x✝ : ∀ k < n, () = ();  k : ℕ;  hk : k < 24;  z : ℕ;  hz : z < L
      --> ⊢ dg (r i k).val z = dg (r j k).val z
      obtain ⟨m, t, rfl, hm, ht⟩ : ∃ m t, z = 5 * m + t ∧ m ≤ n ∧ (t < 7 ∨ m = n ∧ 7 ≤ t) := ⟨min (z / 5) n, z - 5 * min (z / 5) n, by omega⟩
      --> ⊢ dg (r i k).val (5 * m + t) = dg (r j k).val (5 * m + t)
      suffices c i m t = c j m t by simpa [c, hk] using congrArg (dg ·.1 k) this
      rcases ht with e | ⟨rfl, e⟩
      --> e : t < 7
      · simp only [Prod.mk.injEq] at q; /-> q : ∀ k ≤ n, (c i k 0 = c j k 0 ∧ c i k 1 = c j k 1) ∧ (c i k 2 = c j k 2 ∧ c i k 3 = c j k 3 ∧ c i k 4 = c j k 4) ∧ c i k 5 = c j k 5 ∧ c i k 6 = c j k 6 -/ interval_cases t <;> simp only [q m hm]
      --> e : 7 ≤ t;  l : 5 * m + 7 ≤ L ∧ L < 5 * m + 12
      --> p : (fun t => c i m (7 + t.val)) = fun t => c j m (7 + t.val)
      --> q : ∀ k ≤ m, (let c := c i k; ((c 0, c 1), (c 2, c 3, c 4), c 5, c 6)) = let c := c j k; ((c 0, c 1), (c 2, c 3, c 4), c 5, c 6)
      --> x✝ : ∀ k < m, () = ();  hm : m ≤ m
      · simpa [e] using congrFun p ⟨t - 7, by omega⟩
  --> this : ∑ i ∈ s, ∏ k ∈ range n, Ym (let c := c i k; ((c 0, c 1), (c 2, c 3, c 4), c 5, c 6)) (let c := c i (k + 1); ((c 0, c 1), (c 2, c 3, c 4), c 5, c 6)) ≤ ↑(Fintype.card (Lt 4 → Col)) * ∑ x, paths (fun x y => ∑ e, Ym x y) n x
  simp only [Fintype.sum_unique (ι := Unit)] at this
  --> this : ∑ x ∈ s, ∏ x_1 ∈ range n, Ym ((c x x_1 0, c x x_1 1), (c x x_1 2, c x x_1 3, c x x_1 4), c x x_1 5, c x x_1 6) ((c x (x_1 + 1) 0, c x (x_1 + 1) 1), (c x (x_1 + 1) 2, c x (x_1 + 1) 3, c x (x_1 + 1) 4), c x (x_1 + 1) 5, c x (x_1 + 1) 6) ≤ ↑(Fintype.card (Lt 4 → Col)) * ∑ x, paths (fun x y => Ym x y) n x
  grw [← div_le_iff₀ (by positivity), ← le_max_left, ← hC n, ← this, sum_div]; gcongr 1 with i hi
  --> i : ι;  hi : i ∈ s
  --> ⊢ … / Real.exp (120 * U) ^ n ≤ ∏ x ∈ range n, Ym ((c i x 0, c i x 1), (c i x 2, c i x 3, c i x 4), c i x 5, c i x 6) ((c i (x + 1) 0, c i (x + 1) 1), (c i (x + 1) 2, c i (x + 1) 3, c i (x + 1) 4), c i (x + 1) 5, c i (x + 1) 6)
  rw [pow_eq_prod_const _ n, gaugeOf, gaugeOf, ← prod_mul_distrib, ← prod_div_distrib]
  --> ⊢ ∏ x ∈ range n, ((junc (fun x_1 => dg (r i 22).val (5 * x + x_1)) fun x_1 => dg (r i 23).val (5 * x + x_1)) * junc (fun x_1 => dg (r i 10).val (5 * x + x_1)) fun x_1 => dg (r i 11).val (5 * x + x_1)) / Real.exp (120 * U) ≤ …
  exact prod_le_prod (by clear * -; pos) fun j hj => le_Ym (c i j) (fun k t => dg (r i k).1 (5 * j + t)) (fun _ _ => dg_mkCol)
    fun k hk => (h i hi k hk).shift _ _ (by have := mem_range.1 hj; /-> j : ℕ;  hj : j ∈ range n;  k : ℕ;  hk : k < 24;  this : j < n  ⊢ 5 * j + 12 ≤ L -/ omega)

def Strip {L} (x : Lt (3 ^ L) × Lt (3 ^ L)) (e : Fin 10 → Lt (3 ^ L)) (y : Lt (3 ^ L) × Lt (3 ^ L)) :=
  ∃ r : ℕ → Lt (3 ^ L), (∀ j < 14, Tri3 (r j) (r (j + 1)) (r (j + 2))) ∧ x = (r 1, r 2) ∧ e = (r <| 3 + ·.1) ∧ y = (r 13, r 14)

theorem strip_sum (g : ¬Grows X) : ∃ C ≥ 1, ∀ n L, 5 * n + 7 ≤ L ∧ L < 5 * n + 12 →
    ∑ x : _ × _, ∑ y : _ × _, gaugeOf n (Lt.val x.2) (Lt.val x.1) * (gaugeOf n (Lt.val y.1) (Lt.val y.2) * (∑ e, ind (@Strip L x e y)) ^ 2) ≤ C * Real.exp (120 * U) ^ n := by
  obtain ⟨C, c, h⟩ := ring_sum g
  --> C : ℝ;  c : C ≥ 1
  --> h : ∀ (n L : ℕ), 5 * n + 7 ≤ L ∧ L < 5 * n + 12 → ∀ (ι : Type) (s : Finset ι) (r : ι → ℕ → Lt (3 ^ L)), (∀ i ∈ s, ∀ k < 24, Tri3 (r i (T0 k)) (r i (T1 k)) (r i k)) → (∀ i ∈ s, ∀ j ∈ s, (∀ k < 24, r i k = r j k) → i = j) → ∑ i ∈ s, gaugeOf n (r i 22).val (r i 23).val * gaugeOf n (r i 10).val (r i 11).val ≤ C * Real.exp (120 * U) ^ n
  refine ⟨C, c, fun n L l => ?_⟩
  --> n L : ℕ;  l : 5 * n + 7 ≤ L ∧ L < 5 * n + 12
  let s : Finset (_ × _ × _ × _) := {i | @Strip L i.1 i.2.2.1 i.2.1 ∧ Strip i.1 i.2.2.2 i.2.1}
  have this (i) (hi : i ∈ s) : ∃ r : ℕ → Lt (3 ^ L), (∀ k < 24, Tri3 (r (T0 k)) (r (T1 k)) (r k)) ∧
      i = ((r 23, r 22), (r 10, r 11), (r ·.1), (r <| 21 - ·.1)) := by
    obtain ⟨x, y, e, f⟩ := i
    --> x y : Lt (3 ^ L) × Lt (3 ^ L);  e f : Fin 10 → Lt (3 ^ L);  hi : (x, y, e, f) ∈ s
    --> ⊢ ∃ r, … ∧ (x, y, e, f) = …
    simp only [s, mem_filter_univ] at hi
    --> hi : Strip x e y ∧ Strip x f y
    obtain ⟨⟨a, p, rfl, rfl, rfl⟩, b, q, x, rfl, y⟩ := hi
    --> a : ℕ → Lt (3 ^ L);  p : ∀ j < 14, Tri3 (a j) (a (j + 1)) (a (j + 2));  b : ℕ → Lt (3 ^ L)
    --> q : ∀ j < 14, Tri3 (b j) (b (j + 1)) (b (j + 2));  x : (a 1, a 2) = (b 1, b 2)
    --> y : (a 13, a 14) = (b 13, b 14)
    --> ⊢ ∃ r, … ∧ ((a 1, a 2), (a 13, a 14), fun x => a (3 + ↑x), fun x => b (3 + ↑x)) = …
    refine ⟨fun k => if k < 12 then a (3 + k) else b (24 - k), fun k hk => ?_, by simp [x, funext_iff, Fin.forall_fin_succ]⟩
    --> k : ℕ;  hk : k < 24
    --> ⊢ Tri3 ((fun k => if k < 12 then a (3 + k) else b (24 - k)) (T0 k)) ((fun k => if k < 12 then a (3 + k) else b (24 - k)) (T1 k)) ((fun k => if k < 12 then a (3 + k) else b (24 - k)) k)
    simp only [Prod.mk.injEq] at x y
    --> x : a 1 = b 1 ∧ a 2 = b 2;  y : a 13 = b 13 ∧ a 14 = b 14
    simp only [Nat.forall_lt_succ_right, Nat.reduceAdd, x, y] at p q
    interval_cases k <;> simp [T0, T1, y, p] <;> apply Tri.symm <;> simp only [q]
  have : Nonempty (Lt (3 ^ L)) := ⟨0, by simp⟩
  choose! r a b using ‹∀ i ∈ s, _›
  --> r : (Lt (3 ^ L) × Lt (3 ^ L)) × (Lt (3 ^ L) × Lt (3 ^ L)) × (Fin 10 → Lt (3 ^ L)) × (Fin 10 → Lt (3 ^ L)) → ℕ → Lt (3 ^ L)
  --> a : ∀ i ∈ s, ∀ k < 24, Tri3 (r i (T0 k)) (r i (T1 k)) (r i k)
  --> b : ∀ i ∈ s, i = ((r i 23, r i 22), (r i 10, r i 11), fun x => r i ↑x, fun x => r i (21 - ↑x))
  refine le_of_eq_of_le ((?_ : _ = ∑ i ∈ s, gaugeOf n i.1.2.1 i.1.1.1 * gaugeOf n i.2.1.1.1 i.2.1.2.1).trans (sum_congr rfl fun i hi => ?_))
    (h n L l _ s r a fun i hi j hj e => ?_)
  --> ⊢ … = ∑ i ∈ s, gaugeOf n i.1.2.val i.1.1.val * gaugeOf n i.2.1.1.val i.2.1.2.val
  · simp only [s, sum_filter, Fintype.sum_prod_type, sq, sum_mul_sum, ← ind_and]; /-> ⊢ ∑ x, ∑ x_1, ∑ x_2, ∑ x_3, gaugeOf n x_1.val x.val * (gaugeOf n x_2.val x_3.val * ∑ x_4, ∑ x_5, ind (Strip (x, x_1) x_4 (x_2, x_3) ∧ Strip (x, x_1) x_5 (x_2, x_3))) = ∑ x, ∑ x_1, ∑ x_2, ∑ x_3, ∑ x_4, ∑ x_5, if Strip (x, x_1) x_4 (x_2, x_3) ∧ Strip (x, x_1) x_5 (x_2, x_3) then gaugeOf n x_1.val x.val * gaugeOf n x_2.val x_3.val else 0 -/ simp only [mul_sum, ind, mul_ite, mul_one, mul_zero]
  --> i : (Lt (3 ^ L) × Lt (3 ^ L)) × (Lt (3 ^ L) × Lt (3 ^ L)) × (Fin 10 → Lt (3 ^ L)) × (Fin 10 → Lt (3 ^ L))
  --> hi : i ∈ s
  --> ⊢ gaugeOf n i.1.2.val i.1.1.val * gaugeOf n i.2.1.1.val i.2.1.2.val = gaugeOf n (r i 22).val (r i 23).val * gaugeOf n (r i 10).val (r i 11).val
  · conv_lhs => rw [b i hi]
  --> i : (Lt (3 ^ L) × Lt (3 ^ L)) × (Lt (3 ^ L) × Lt (3 ^ L)) × (Fin 10 → Lt (3 ^ L)) × (Fin 10 → Lt (3 ^ L))
  --> hi : i ∈ s
  --> j : (Lt (3 ^ L) × Lt (3 ^ L)) × (Lt (3 ^ L) × Lt (3 ^ L)) × (Fin 10 → Lt (3 ^ L)) × (Fin 10 → Lt (3 ^ L))
  --> hj : j ∈ s;  e : ∀ k < 24, r i k = r j k  ⊢ i = j
  · rw [b i hi, b j hj]; /-> ⊢ ((r i 23, r i 22), (r i 10, r i 11), fun x => r i ↑x, fun x => r i (21 - ↑x)) = ((r j 23, r j 22), (r j 10, r j 11), fun x => r j ↑x, fun x => r j (21 - ↑x)) -/ simp (disch := omega) only [e]

theorem upper_of_not_grows (g : ¬Grows X) : Upper U := by
  obtain ⟨C, c1, hC⟩ := strip_sum g; obtain ⟨B, b1, hB⟩ := gaugeOf_le
  --> C : ℝ;  c1 : C ≥ 1
  --> hC : ∀ (n L : ℕ), 5 * n + 7 ≤ L ∧ L < 5 * n + 12 → ∑ x, ∑ y, gaugeOf n x.2.val x.1.val * (gaugeOf n y.1.val y.2.val * (∑ e, ind (Strip x e y)) ^ 2) ≤ C * Real.exp (120 * U) ^ n
  --> B : ℝ;  b1 : B ≥ 1;  hB : ∀ (n u v : ℕ), gaugeOf n u v ≤ B ^ n
  have u : 0 ≤ U := by norm_num [U]
  refine upper_of_count (D := 3 ^ 30 * B ^ 2 * C) (by grw [c1, b1]; norm_num) u fun L l => ?_
  --> L : ℕ;  l : L ≥ 24  ⊢ ↑(Problem.count L) ^ 2 ≤ (3 ^ 30 * B ^ 2 * C) ^ L * Real.exp (2 * U * ↑L ^ 2)
  obtain ⟨n, k, hn, hk⟩ : ∃ n k, (5 * n + 7 ≤ L ∧ L < 5 * n + 12) ∧ (L - 4) / 12 = k + 1 := ⟨(L - 7) / 5, (L - 16) / 12, by omega⟩
  obtain ⟨F, hF⟩ := confs_rep L L fun _ => True
  --> F : (Fin L → Fin L → Fin 3) → Grid
  --> hF : ∀ x ∈ confs L L fun x => True, Valid L L (F x) ∧ True ∧ cutout L L (F x) = x
  obtain ⟨r, hr⟩ : ∃ r : _ → ℕ → Lt (3 ^ L), ∀ x j, ∀ i < L, dg (r x j).1 i = F x i j :=
    ⟨fun x j => ⟨_, enc_lt L fun i _ => (F x i j).2⟩, fun x j _ => dg_enc (F x · j |>.2)⟩
  --> r : (Fin L → Fin L → Fin 3) → ℕ → Lt (3 ^ L)
  --> hr : ∀ (x : Fin L → Fin L → Fin 3) (j i : ℕ), i < L → dg (r x j).val i = ↑(F x i j)
  have st (x hx j) (hj : j ∈ range (k + 1)) : Strip _ _ _ := ⟨(r x <| 12 * j + ·), fun t ht => by
    --> x : Fin L → Fin L → Fin 3;  hx : ?m.381 x;  j : ℕ;  hj : j ∈ range (k + 1);  t : ℕ;  ht : t < 14
    --> ⊢ Tri3 ((fun x_1 => r x (12 * j + x_1)) t) ((fun x_1 => r x (12 * j + x_1)) (t + 1)) ((fun x_1 => r x (12 * j + x_1)) (t + 2))
    obtain ⟨a, b, c, d⟩ := (hF x hx).1
    --> hx : x ∈ confs L L fun x => True
    --> a : ∀ (i j : ℕ), i + 2 < L → j < L → N3 (F x i j) (F x (i + 1) j) (F x (i + 2) j)
    --> b : ∀ (i j : ℕ), i < L → j + 2 < L → N3 (F x i j) (F x i (j + 1)) (F x i (j + 2))
    --> c : ∀ (i j : ℕ), i + 2 < L → j + 2 < L → N3 (F x i j) (F x (i + 1) (j + 1)) (F x (i + 2) (j + 2))
    --> d : ∀ (i j : ℕ), i + 2 < L → j + 2 < L → N3 (F x i (j + 2)) (F x (i + 1) (j + 1)) (F x (i + 2) j)
    have := mem_range.1 hj
    --> this : j < k + 1
    constructor <;> intro i hi <;> simp (disch := omega) only [hr, N3, Fin.val_inj] <;> and_intros
    --> i : ℕ;  hi : i < L
    --> ⊢ ¬(F x i (12 * j + t) = F x i (12 * j + (t + 1)) ∧ F x i (12 * j + (t + 1)) = F x i (12 * j + (t + 2)))
    all_goals with_unfolding_all first | apply a | apply b | apply c | apply d
    --> ⊢ i < L
    all_goals (try simp only [Nat.add_eq]); omega, rfl, rfl, rfl⟩
  --> st : ∀ x ∈ confs L L fun x => True, ∀ j ∈ range (k + 1), Strip ((fun x_1 => r x (12 * j + x_1)) 1, (fun x_1 => r x (12 * j + x_1)) 2) (fun x_1 => (fun x_2 => r x (12 * j + x_2)) (3 + ↑x_1)) ((fun x_1 => r x (12 * j + x_1)) 13, (fun x_1 => r x (12 * j + x_1)) 14)
  have a := sum_le_tagged (W := fun x e y => ind (Strip x e y)) (by pos) (k + 1) (confs L L fun _ => True)
    (fun x j => (r x (12 * j + 1), r x (12 * j + 2))) (fun x j t => r x (12 * j + (3 + t))) (fun x => (r x 0, fun t : Fin 12 => r x (12 * k + 15 + t)))
    fun x hx y hy p q s => by
      --> x : Fin L → Fin L → Fin 3;  hx : x ∈ confs L L fun x => True;  y : Fin L → Fin L → Fin 3
      --> hy : y ∈ confs L L fun x => True
      --> p : (r x 0, fun t => r x (12 * k + 15 + ↑t)) = (r y 0, fun t => r y (12 * k + 15 + ↑t))
      --> q : ∀ k_1 ≤ k + 1, (r x (12 * k_1 + 1), r x (12 * k_1 + 2)) = (r y (12 * k_1 + 1), r y (12 * k_1 + 2))
      --> s : ∀ k_1 < k + 1, (fun t => r x (12 * k_1 + (3 + ↑t))) = fun t => r y (12 * k_1 + (3 + ↑t))  ⊢ x = y
      rw [← (hF x hx).2.2, ← (hF y hy).2.2]; refine cutout_eq.2 fun i j hi hj => Fin.ext ?_
      --> i j : ℕ;  hi : i < L;  hj : j < L  ⊢ ↑(F x i j) = ↑(F y i j)
      rw [← hr x j i hi, ← hr y j i hi]; congr 2
      --> ⊢ r x j = r y j
      simp only [Prod.mk.injEq, funext_iff, Fin.forall_iff] at p q s
      --> p : r x 0 = r y 0 ∧ ∀ i < 12, r x (12 * k + 15 + i) = r y (12 * k + 15 + i)
      --> q : ∀ k_1 ≤ k + 1, r x (12 * k_1 + 1) = r y (12 * k_1 + 1) ∧ r x (12 * k_1 + 2) = r y (12 * k_1 + 2)
      --> s : ∀ k_1 < k + 1, ∀ i < 10, r x (12 * k_1 + (3 + i)) = r y (12 * k_1 + (3 + i))
      by_contra e
      --> e : ¬r x j = r y j  ⊢ False
      have f {z} (h : r x z = r y z) : z ≠ j := fun a => e (a ▸ h)
      have := f p.1; have := (f <| p.2 (j - (12 * k + 15)) ·); have := (f <| s ((j - 1) / 12) · ((j - 1) % 12 - 2) (by omega))
      --> this✝¹ : 0 ≠ j;  this✝ : j - (12 * k + 15) < 12 → 12 * k + 15 + (j - (12 * k + 15)) ≠ j
      --> this : (j - 1) / 12 < k + 1 → 12 * ((j - 1) / 12) + (3 + ((j - 1) % 12 - 2)) ≠ j
      have := fun h => f (q ((j - 1) / 12) h).1; have := fun h => f (q ((j - 1) / 12) h).2; /-> this✝ : (j - 1) / 12 ≤ k + 1 → 12 * ((j - 1) / 12) + 1 ≠ j;  this : (j - 1) / 12 ≤ k + 1 → 12 * ((j - 1) / 12) + 2 ≠ j -/ omega
  --> a : ∑ i ∈ confs L L fun x => True, ∏ k ∈ range (k + 1), ind (Strip (r i (12 * k + 1), r i (12 * k + 2)) (fun t => r i (12 * k + (3 + ↑t))) (r i (12 * (k + 1) + 1), r i (12 * (k + 1) + 2))) ≤ ↑(Fintype.card (Lt (3 ^ L) × (Fin 12 → Lt (3 ^ L)))) * ∑ x, paths (fun x y => ∑ e, ind (Strip x e y)) (k + 1) x
  rw [sum_eq_card_nsmul (b := 1) fun x hx => prod_eq_one fun j hj => by exact if_pos (st x hx j hj), ← count_eq, nsmul_one] at a
  --> a : ↑(Problem.count L) ≤ …
  have G {a u v b : Lt (3 ^ L)} (p : Tri3 a u v) (q : Tri3 u v b) : 1 ≤ gaugeOf n v.1 u.1 * gaugeOf n u.1 v.1 := by
    rw [gaugeOf, gaugeOf, ← prod_mul_distrib]; refine one_le_prod fun j hj => ?_
    --> j : ℕ;  hj : j ∈ range n
    --> ⊢ 1 ≤ (junc (fun x => dg v.val (5 * j + x)) fun x => dg u.val (5 * j + x)) * junc (fun x => dg u.val (5 * j + x)) fun x => dg v.val (5 * j + x)
    have := mem_range.1 hj
    --> this : j < n
    exact Inside.junc_ge ⟨_, _, p.symm.shift (5 * j) 12, q.shift (5 * j) 12, by simp⟩
  have b := paths_fold (T := fun x y => ∑ e, ind (@Strip L x e y)) (a := fun x => gaugeOf n x.2.1 x.1.1) (b := fun x => gaugeOf n x.1.1 x.2.1) (fun x y z => by
    --> x y : Lt (3 ^ L) × Lt (3 ^ L);  z : ∑ e, ind (Strip x e y) ≠ 0
    --> ⊢ 1 ≤ gaugeOf n x.2.val x.1.val * gaugeOf n x.1.val x.2.val ∧ 1 ≤ gaugeOf n y.2.val y.1.val * gaugeOf n y.1.val y.2.val
    obtain ⟨e, r, h, rfl, -, rfl⟩ : ∃ e, Strip x e y := by simpa [ind] using z
    --> ⊢ 1 ≤ gaugeOf n (r 1, r 2).2.val (r 1, r 2).1.val * gaugeOf n (r 1, r 2).1.val (r 1, r 2).2.val ∧ 1 ≤ gaugeOf n (r 13, r 14).2.val (r 13, r 14).1.val * gaugeOf n (r 13, r 14).1.val (r 13, r 14).2.val
    exact ⟨G (inst% h 0) (inst% h 1), G (inst% h 12) (inst% h 13)⟩) (by pos) (by pos) k
  --> b : (∑ x, paths (fun x y => ∑ e, ind (Strip x e y)) (k + 1) x) ^ 2 ≤ (∑ x, gaugeOf n x.1.val x.2.val) * ((∑ x, ∑ y, gaugeOf n x.2.val x.1.val * (gaugeOf n y.1.val y.2.val * (∑ e, ind (Strip x e y)) ^ 2)) ^ (k + 1) * ∑ x, gaugeOf n x.2.val x.1.val)
  replace hC := hC n L hn; clear * - a b hC hB hn hk u b1 c1
  --> hC : ∑ x, ∑ y, gaugeOf n x.2.val x.1.val * (gaugeOf n y.1.val y.2.val * (∑ e, ind (Strip x e y)) ^ 2) ≤ C * Real.exp (120 * U) ^ n
  grw [a, mul_pow, b, hC, hB, hB, mul_pow C, ← pow_mul, ← Real.exp_nat_mul, pow_le_pow_right₀ b1 (show n ≤ L by omega),
    pow_le_pow_right₀ c1 (show k + 1 ≤ L by omega), show ↑(n * (k + 1)) * (120 * U) ≤ 2 * U * L ^ 2 by
      have := Nat.mul_le_mul (show 5 * n ≤ L by omega) (show 12 * (k + 1) ≤ L by omega); rify at this; push_cast; /-> this : 5 * ↑n * (12 * (↑k + 1)) ≤ ↑L * ↑L  ⊢ ↑n * (↑k + 1) * (120 * U) ≤ 2 * U * ↑L ^ 2 -/ linear_combination 2 * U * this]
  --> ⊢ ↑(Fintype.card (Lt (3 ^ L) × (Fin 12 → Lt (3 ^ L)))) ^ 2 * ((∑ x, B ^ L) * (C ^ L * Real.exp (2 * U * ↑L ^ 2) * ∑ x, B ^ n)) ≤ …
  grw [pow_le_pow_right₀ b1 (show n ≤ L by omega)]
  --> ⊢ … * ((∑ x, B ^ L) * (C ^ L * Real.exp (2 * U * ↑L ^ 2) * ∑ x, B ^ L)) ≤ …
  simp [mul_pow, pow_right_comm _ 30, -Nat.reducePow]; apply le_of_eq; /-> ⊢ (3 ^ L) ^ 2 * ((3 ^ L) ^ 12) ^ 2 * (3 ^ L * 3 ^ L * B ^ L * (C ^ L * Real.exp (2 * U * ↑L ^ 2) * (3 ^ L * 3 ^ L * B ^ L))) = (3 ^ L) ^ 30 * (B ^ 2) ^ L * C ^ L * Real.exp (2 * U * ↑L ^ 2) -/ ring
  --> ⊢ 0 ≤ (C * Real.exp (120 * U) ^ n) ^ (k + 1) * ∑ x, gaugeOf n x.2.val x.1.val
  all_goals pos

end

end
end

section -- Up.Main



theorem main : Facts → Upper (0.6547667) :=
  fun h => have : Ok := ⟨h⟩; upper_of_not_grows not_grows

end
```
